# Atomisation energy of CHN: bounds proved in Lean

## Problem

I want rigorous lower and upper bounds on the atomisation energy of hydrogen cyanide (HCN), in hartree. That is the sum of its isolated neutral atoms' ground-state energies minus its own. The Hamiltonian is the nonrelativistic Coulomb one, with fixed point nuclei, and each energy includes their repulsion. The Lean file below gives their positions in bohr. Each energy is the infimum over states of every spin.

## Result

The exact value is between -0.14363 and 1.416821.

## The claim in Lean 4

```lean
import Mathlib

open MeasureTheory

abbrev Space := EuclideanSpace ℝ (Fin 3)

/-- `N` quantum particles: their masses, their potential energy, and a condition on their wave function. -/
structure Particles (N : ℕ) where
  mass : Fin N → ℝ
  potential : (Fin N → Space) → ℝ
  Allowed : ((Fin N → Space) → ℝ) → Prop

def Particles.IsState {N : ℕ} (S : Particles N) (ψ : (Fin N → Space) → ℝ) : Prop :=
  ContDiff ℝ (⊤ : ℕ∞) ψ ∧ HasCompactSupport ψ ∧ S.Allowed ψ ∧ ∫ x, ψ x ^ 2 = 1

noncomputable def kinetic {N : ℕ} (mass : Fin N → ℝ) (ψ : (Fin N → Space) → ℝ)
    (x : Fin N → Space) : ℝ :=
  ∑ i, ∑ k, fderiv ℝ ψ x (Pi.single i (EuclideanSpace.single k 1)) ^ 2 / (2 * mass i)

noncomputable def Particles.energy {N : ℕ} (S : Particles N) (ψ : (Fin N → Space) → ℝ) : ℝ :=
  ∫ x, (kinetic S.mass ψ x + S.potential x * ψ x ^ 2)

noncomputable def Particles.groundEnergy {N : ℕ} (S : Particles N) : ℝ :=
  sInf (S.energy '' {ψ | S.IsState ψ})

/-- The Pauli principle for electrons, of which the first `up` have spin up and the rest spin down. -/
def Pauli {N : ℕ} (up : ℕ) (ψ : (Fin N → Space) → ℝ) : Prop :=
  ∀ i j : Fin N, i ≠ j → (i.val < up ↔ j.val < up) → ∀ x, ψ (x ∘ Equiv.swap i j) = -ψ x

/-- The Coulomb energy of electrons at `x`, among nuclei given as (charge, position). -/
noncomputable def coulomb {N : ℕ} (nuclei : List (ℝ × Space)) (x : Fin N → Space) : ℝ :=
  ∑ i, ((∑ j ∈ Finset.Iio i, 1 / ‖x i - x j‖) - (nuclei.map fun n => n.1 / ‖x i - n.2‖).sum)

/-- The Coulomb repulsion of the nuclei, with each pair counted once. -/
noncomputable def nuclearRepulsion : List (ℝ × Space) → ℝ
  | [] => 0
  | n :: rest => (rest.map fun m => n.1 * m.1 / ‖n.2 - m.2‖).sum + nuclearRepulsion rest

/-- `N` electrons, `up` of them with spin up, among fixed nuclei. -/
noncomputable def molecule (N up : ℕ) (nuclei : List (ℝ × Space)) : Particles N where
  mass _ := 1
  potential x := coulomb nuclei x + nuclearRepulsion nuclei
  Allowed := Pauli up

/-- The same particles, with a further condition on their wave function. -/
def Particles.restrict {N : ℕ} (S : Particles N) (P : ((Fin N → Space) → ℝ) → Prop) : Particles N :=
  { S with Allowed := fun ψ => S.Allowed ψ ∧ P ψ }

/-- The same particles, with `V` added to their potential energy. -/
def Particles.perturb {N : ℕ} (S : Particles N) (V : (Fin N → Space) → ℝ) : Particles N :=
  { S with potential := fun x => S.potential x + V x }

/-- The energy levels, by the min-max principle. They are counted from 0, with multiplicity. -/
noncomputable def Particles.level {N : ℕ} (S : Particles N) (k : ℕ) : ℝ :=
  sInf {E | ∃ ψ : Fin (k + 1) → (Fin N → Space) → ℝ, ∀ c : Fin (k + 1) → ℝ, ∑ a, c a ^ 2 = 1 →
    S.IsState (∑ a, c a • ψ a) ∧ S.energy (∑ a, c a • ψ a) ≤ E}

noncomputable def mean {N : ℕ} (f ψ : (Fin N → Space) → ℝ) : ℝ :=
  ∫ x, f x * ψ x ^ 2

/-- The value of `A` in the ground state, or its least value if there are several: the lower limit of
`A ψ` as the energy of `ψ` tends to the lowest. -/
noncomputable def Particles.groundValue {N : ℕ} (S : Particles N) (A : ((Fin N → Space) → ℝ) → ℝ) : ℝ :=
  sSup {a | ∃ ε > 0, ∀ ψ, S.IsState ψ → S.energy ψ ≤ S.groundEnergy + ε → a ≤ A ψ}

noncomputable def hydrogen : List (ℝ × Space) :=
  [(1, !₂[0, 0, 0])]

noncomputable def carbon : List (ℝ × Space) :=
  [(6, !₂[0, 0, 0])]

noncomputable def nitrogen : List (ℝ × Space) :=
  [(7, !₂[0, 0, 0])]

noncomputable def nuclei : List (ℝ × Space) :=
  [(6, !₂[0, 0, -0.946]), (7, !₂[0, 0, 1.233]), (1, !₂[0, 0, -2.959])]

noncomputable def quantity : ℝ :=
  (molecule 1 1 hydrogen).groundEnergy
    + (molecule 6 3 carbon).groundEnergy
    + (molecule 7 4 nitrogen).groundEnergy
    - (molecule 14 7 nuclei).groundEnergy

def Claim (bound : ℝ) : Prop :=
  bound ≤ quantity
```

## Numerical facts

These assertions were checked in ball arithmetic. The proof assumes them, as the proposition `Facts` about exact real numbers, with their definitions in the namespace `Numerics`. A body of `...` stands for an array in the certificate.

```python
def hp(k:Nat,a:Real,x:Real)->Real:
    return 1 if k==0 else (2*a*x if k==1 else 2*a*(x*hp(k-1,a,x)-(k-1)*hp(k-2,a,x)))
def EE(n:Nat,k:Nat,l:Nat,p:Real,d:Real,e:Real)->Real:
    return (1 if k==0 else 0) if n==0 else (d if n<=l else e)*EE(n-1,k,l,p,d,e)+(k+1)*EE(n-1,k+1,l,p,d,e)+(0 if k==0 else EE(n-1,k-1,l,p,d,e)/(2*p))
def ga(a:Real,x:Real)->Real:
    return exp(-a*x**2)
def P1(a:Real,x:Real)->Real:
    return sqrt(pi)/(2*sqrt(a))*erf(sqrt(a)*x)
def P2(a:Real,x:Real)->Real:
    return x*P1(a,x)+ga(a,x)/(2*a)
def PH(k:Nat,a:Real,x:Real)->Real:
    return P1(a,x) if k==0 else -(hp(k-1,a,x)*ga(a,x))
def bbx(t:Real,a:Real,b:Real,c:Real,d:Real)->Real:
    return max(min(b,d)-max(a,c),0) if t==0 else P2(t,b-c)-P2(t,a-c)-(P2(t,b-d)-P2(t,a-d))
def xr(a:Nat,b:Nat)->Nat:
    return (a+b)%2+2*((a//2+b//2)%2)
def dl(a:Nat,b:Nat)->Real:
    return 1 if a==b else 0
def rn(k:Nat,s:Nat,c:Nat,x:Real)->Nat:
    return c if k==0 else rn(k-1,s//2,c+s if c+s<x else c,x)
def lowE(w:Real,t:Real,m:Real,u:Real)->Real:
    return w*(exp(-t*m)*(1-t*(u-m))) if 0<w else w*exp(-t*u)
def lowR(a:Real,e:Real,m:Real,u:Real)->Real:
    return (a*((3*m-u)/(2*m*sqrt(m))) if 0<a else a/sqrt(u))+e*((2*m-u)/m**2)
def g3(a:Real,b:Real,u:Real)->Real:
    return sqrt(pi/(a+b))**3*exp(-(a*b/(a+b))*u)
def dst(a:Real,b:Real,z:Real)->Real:
    return max(0,max(a-z,z-b))
M_N=14
M_na=3
M_u0=7
M_u1=7
M_lo=-94.2952
M_hi=-93.3055
def M_nZ(i:Nat)->Real: return real(6) if i==0 else real(7) if i==1 else real(1)
def M_nz(i:Nat)->Real: return -0.946 if i==0 else 1.233 if i==1 else -2.959 if i==2 else 0.125

def M_cz(i:Nat)->Real: return 0 if i==0 else M_nz(i-1)
M_en=sum((M_nZ(i)*M_nZ(j)/abs(M_nz(i)-M_nz(j))) for i in range(M_na) for j in range(i))
@table(12001)
def M_g(i:Nat)->Real: return exp(i/220-36)

def M_un()->Nat: ...
def M_upr(i0:Nat)->Real: ...
def M_upl(i0:Nat,i1:Nat)->Nat: ...
@table(M_un())
def M_upa(i:Nat)->Real: return max(M_upr(i),1/1024)
@table(M_un())
def M_upb(i:Nat)->Nat: return M_upl(i,0)%2+2*(M_upl(i,1)%2)
def M_upc(i:Nat,k:Nat)->Nat: return M_upl(i,3) if k==2 else 0

def M_unf()->Nat: ...
def M_ufr(i0:Nat,i1:Nat)->Real: ...
def M_ufl(i0:Nat,i1:Nat)->Nat: ...
@table(M_unf())
def M_ufa(i:Nat)->Real: return max(M_ufr(i,0),1/1024)
@table(M_unf())
def M_ufb(i:Nat)->Real: return max(M_ufr(i,1),0)
@table(M_unf())
def M_ufp(i:Nat)->Real: return M_ufa(i)+M_ufb(i)
@table(M_unf())
def M_ufz(i:Nat)->Real: return (M_ufa(i)*M_cz(M_ufl(i,3))+M_ufb(i)*M_cz(M_ufl(i,4)))/(M_ufa(i)+M_ufb(i))
@table(M_unf())
def M_ufn(i:Nat)->Nat: return M_ufl(i,0)+M_ufl(i,1)+1+M_ufl(i,2)
@table(M_unf(),9)
def M_ufE(i:Nat,k:Nat)->Real: return 0 if k<M_ufl(i,2) else (-1)**M_ufl(i,2)*(ga(M_ufa(i)*M_ufb(i)/(M_ufa(i)+M_ufb(i)),M_cz(M_ufl(i,3))-M_cz(M_ufl(i,4)))*EE(M_ufl(i,0)+M_ufl(i,1),k-M_ufl(i,2),M_ufl(i,0),M_ufa(i)+M_ufb(i),M_ufz(i)-M_cz(M_ufl(i,3)),M_ufz(i)-M_cz(M_ufl(i,4))))
def M_uok(i:Nat,a:Real,l:Nat,z:Nat,b:Real,m:Nat,w:Nat,d:Nat)->Nat: return 1 if M_ufa(i)==a and M_ufb(i)==b and M_ufl(i,0)==l and M_ufl(i,1)==m and M_ufl(i,2)==d and M_ufl(i,3)==z and M_ufl(i,4)==w else 0
def M_uOH(m:Real,i:Nat,j:Nat)->Real:
    d=M_ufz(i)-M_ufz(j)
    @table(M_ufn(i)+M_ufn(j)-1)
    def h(k:Nat)->Real: return hp(k,m,d)
    return ga(m,d)*sum(((M_ufE(i,k) if k%2==0 else -M_ufE(i,k))*sum((M_ufE(j,l)*h(k+l)) for l in range(M_ufn(j)))) for k in range(M_ufn(i)))
def M_uOo(i:Nat,j:Nat)->Real: return sqrt(pi/(M_ufp(i)+M_ufp(j)))*M_uOH(M_ufp(i)*M_ufp(j)/(M_ufp(i)+M_ufp(j)),i,j)
def M_uKk(t:Real,i:Nat,j:Nat)->Real:
    p=M_ufp(i)*M_ufp(j)
    q=p+t*(M_ufp(i)+M_ufp(j))
    return pi/sqrt(q)*M_uOH(p*t/q,i,j)

def M_hnf()->Nat: ...
def M_hfr(i0:Nat,i1:Nat)->Real: ...
def M_hfl(i0:Nat,i1:Nat)->Nat: ...
@table(M_hnf())
def M_hfa(i:Nat)->Real: return max(M_hfr(i,0),1/1024)
@table(M_hnf())
def M_hfb(i:Nat)->Real: return max(M_hfr(i,1),0)
@table(M_hnf())
def M_hfp(i:Nat)->Real: return M_hfa(i)+M_hfb(i)
@table(M_hnf())
def M_hfz(i:Nat)->Real: return (M_hfa(i)*M_cz(M_hfl(i,3))+M_hfb(i)*M_cz(M_hfl(i,4)))/(M_hfa(i)+M_hfb(i))
@table(M_hnf())
def M_hfn(i:Nat)->Nat: return M_hfl(i,0)+M_hfl(i,1)+1+M_hfl(i,2)
@table(M_hnf(),9)
def M_hfE(i:Nat,k:Nat)->Real: return 0 if k<M_hfl(i,2) else (-1)**M_hfl(i,2)*(ga(M_hfa(i)*M_hfb(i)/(M_hfa(i)+M_hfb(i)),M_cz(M_hfl(i,3))-M_cz(M_hfl(i,4)))*EE(M_hfl(i,0)+M_hfl(i,1),k-M_hfl(i,2),M_hfl(i,0),M_hfa(i)+M_hfb(i),M_hfz(i)-M_cz(M_hfl(i,3)),M_hfz(i)-M_cz(M_hfl(i,4))))
def M_hok(i:Nat,a:Real,l:Nat,z:Nat,b:Real,m:Nat,w:Nat,d:Nat)->Nat: return 1 if M_hfa(i)==a and M_hfb(i)==b and M_hfl(i,0)==l and M_hfl(i,1)==m and M_hfl(i,2)==d and M_hfl(i,3)==z and M_hfl(i,4)==w else 0
def M_hOH(m:Real,i:Nat,j:Nat)->Real:
    d=M_hfz(i)-M_hfz(j)
    @table(M_hfn(i)+M_hfn(j)-1)
    def h(k:Nat)->Real: return hp(k,m,d)
    return ga(m,d)*sum(((M_hfE(i,k) if k%2==0 else -M_hfE(i,k))*sum((M_hfE(j,l)*h(k+l)) for l in range(M_hfn(j)))) for k in range(M_hfn(i)))
def M_hOo(i:Nat,j:Nat)->Real: return sqrt(pi/(M_hfp(i)+M_hfp(j)))*M_hOH(M_hfp(i)*M_hfp(j)/(M_hfp(i)+M_hfp(j)),i,j)
def M_hKk(t:Real,i:Nat,j:Nat)->Real:
    p=M_hfp(i)*M_hfp(j)
    q=p+t*(M_hfp(i)+M_hfp(j))
    return pi/sqrt(q)*M_hOH(p*t/q,i,j)

def M_hnv()->Nat: ...
def M_hvc(i0:Nat)->Real: ...
def M_hvt(i0:Nat)->Real: ...
def M_hvA(i0:Nat)->Nat: ...
def M_htau()->Real: ...
def M_hia(i0:Nat,i1:Nat,i2:Nat)->Nat: ...
@table(3+M_hnv())
def M_hcf(j:Nat)->Real: return -M_htau() if j<3 else M_hvc(j-3)
assert 0<M_hnv() and M_hvt(0)==0 and all((0<=M_hvt(j) and M_hvA(j)<M_na) for j in range(M_hnv()))
assert all((all((M_hok(M_hia(i,j,k),M_upa(i),M_upl(i,k),M_upc(i,k),0,0,0,2 if j==k else 0)==1) for j in range(3)) and all((M_hok(M_hia(i,3+j,k),M_upa(i),M_upl(i,k),M_upc(i,k),M_hvt(j),0,M_hvA(j)+1 if k==2 else 0,0)==1) for j in range(M_hnv()))) for i in range(M_un()) for k in range(3))

def M_um()->Nat: ...
def M_usy(i0:Nat)->Nat: ...
def M_uC0(i0:Nat,i1:Nat)->Real: ...
def M_uso(i0:Nat)->Nat: ...
def M_uss(i0:Nat)->Nat: ...
def M_ut(i0:Nat,i1:Nat,i2:Nat,i3:Nat)->Real: ...
def M_urc(i0:Nat)->Real: ...
def M_uec()->Real: ...
def M_uet()->Real: ...
def M_uo3(a:Nat,j:Nat,b:Nat)->Real: return M_hOo(M_hia(a,j,0),M_hia(b,3,0))*M_hOo(M_hia(a,j,1),M_hia(b,3,1))*M_hOo(M_hia(a,j,2),M_hia(b,3,2))
@table(M_un(),M_un())
def M_uSp(a:Nat,b:Nat)->Real: return M_uo3(a,3,b)
@table(M_un(),M_un())
def M_uHp(a:Nat,b:Nat)->Real: return sum((M_hcf(j)*M_uo3(a,j,b)) for j in range(3+M_hnv()))
@table(M_um(),M_un())
def M_uS1(p:Nat,b:Nat)->Real: return sum((M_uC0(p,a)*M_uSp(a,b)) for a in range(M_un()))
@table(M_um(),M_um())
def M_uS0(p:Nat,q:Nat)->Real: return sum((M_uC0(q,b)*M_uS1(p,b)) for b in range(M_un()))
@table(M_um(),M_um())
def M_uG(p:Nat,k:Nat)->Real: return dl(p,k)-sum((sum((M_uG(j,l)*M_uS0(l,p)) for l in range(M_um()))/sum((M_uG(j,l)*M_uS0(l,j)) for l in range(M_um()))*M_uG(j,k)) for j in range(p))
@table(M_um())
def M_unr(p:Nat)->Real: return sum((M_uG(p,l)*M_uS0(l,p)) for l in range(M_um()))
assert all((0<M_unr(p)) for p in range(M_um()))
@table(M_um(),M_un())
def M_uC(p:Nat,a:Nat)->Real: return sum((M_uG(p,k)*M_uC0(k,a)) for k in range(M_um()))/sqrt(M_unr(p))
@table(M_um(),M_un())
def M_uH1(p:Nat,b:Nat)->Real: return sum((M_uC(p,a)*M_uHp(a,b)) for a in range(M_un()))
@table(M_um(),M_um())
def M_uH(p:Nat,q:Nat)->Real: return sum((M_uC(q,b)*M_uH1(p,b)) for b in range(M_un()))

def M_unk()->Nat: ...
def M_ukw(i0:Nat)->Real: ...
def M_ukt(i0:Nat)->Real: ...
def M_unx()->Nat: ...
def M_upx(i0:Nat,i1:Nat,i2:Nat)->Nat: ...
def M_ulo(i0:Nat)->Nat: ...
def M_ucn(i0:Nat)->Nat: ...
assert all((M_upx(i,j,k)<M_unf() and (M_uok(M_upx(i,j,k)+(M_unx() if k==2 else 0),M_upa(i),M_upl(i,k),M_upc(i,k),M_upa(j),M_upl(j,k),M_upc(j,k),0)==1 or M_uok(M_upx(i,j,k)+(M_unx() if k==2 else 0),M_upa(j),M_upl(j,k),M_upc(j,k),M_upa(i),M_upl(i,k),M_upc(i,k),0)==1)) for i in range(M_un()) for j in range(i+1) for k in range(3))
assert all((0<M_upa(i)+M_ukt(t)) for i in range(M_un()) for t in range(M_unk()))
assert all((M_usy(p)<4 and M_ulo(p)+M_ucn(p)<=M_un() and all((M_upb(u)==M_usy(p) if M_ulo(p)<=u and u<M_ulo(p)+M_ucn(p) else M_uC(p,u)==0) for u in range(M_un()))) for p in range(M_um()))
@table(M_unx(),M_unx(),M_unk())
def M_uTX(i:Nat,j:Nat,t:Nat)->Real: return M_uKk(M_ukt(t),i,j) if j<=i else 0
def M_uZ1(i:Nat,j:Nat,t:Nat)->Real: return M_ukw(t)*M_uKk(M_ukt(t),i+M_unx(),j+M_unx())
def M_uZ0(i:Nat,e:Nat,j:Nat,t:Nat)->Real: return M_uZ1(i,j,t)

def M_uZ0n()->Nat: ...
def M_uZ0ro(i0:Nat,i1:Nat)->Nat: ...
def M_uZ0jx(i0:Nat,i1:Nat)->Nat: ...
def M_uZ0k(i0:Nat,i1:Nat)->Nat: ...
def M_uZ0j(i0:Nat,i1:Nat)->Nat: ...
@table(M_uZ0n(),64)
def M_uZ0t(K:Nat,k:Nat)->Real: return M_uZ0(M_uZ0k(0,K),M_uZ0k(1,K),M_uZ0j(0,M_uZ0k(2,K)+k),M_uZ0j(1,M_uZ0k(2,K)+k))
def M_uZ0m(a:Nat,b:Nat,c:Nat,d:Nat)->Real:
    J=M_uZ0jx(c,d)
    K=M_uZ0ro(a,b)+J//64
    k=J%64
    return M_uZ0t(K,k) if M_uZ0k(0,K)==a and M_uZ0k(1,K)==b and M_uZ0j(0,M_uZ0k(2,K)+k)==c and M_uZ0j(1,M_uZ0k(2,K)+k)==d else M_uZ0(a,b,c,d)

def M_uR0(a:Nat,b:Nat,c:Nat,d:Nat)->Real:
    i=max(M_upx(a,b,0),M_upx(c,d,0))
    j=min(M_upx(a,b,0),M_upx(c,d,0))
    k=max(M_upx(a,b,1),M_upx(c,d,1))
    l=min(M_upx(a,b,1),M_upx(c,d,1))
    u=max(M_upx(a,b,2),M_upx(c,d,2))
    v=min(M_upx(a,b,2),M_upx(c,d,2))
    return sum((M_uTX(i,j,t)*M_uTX(k,l,t)*M_uZ0m(u,0,v,t)) for t in range(M_unk()))

def M_uR0n()->Nat: ...
def M_uR0ro(i0:Nat,i1:Nat)->Nat: ...
def M_uR0jx(i0:Nat,i1:Nat)->Nat: ...
def M_uR0k(i0:Nat,i1:Nat)->Nat: ...
def M_uR0j(i0:Nat,i1:Nat)->Nat: ...
@table(M_uR0n(),64)
def M_uR0t(K:Nat,k:Nat)->Real: return M_uR0(M_uR0k(0,K),M_uR0k(1,K),M_uR0j(0,M_uR0k(2,K)+k),M_uR0j(1,M_uR0k(2,K)+k))
def M_uR0m(a:Nat,b:Nat,c:Nat,d:Nat)->Real:
    J=M_uR0jx(c,d)
    K=M_uR0ro(a,b)+J//64
    k=J%64
    return M_uR0t(K,k) if M_uR0k(0,K)==a and M_uR0k(1,K)==b and M_uR0j(0,M_uR0k(2,K)+k)==c and M_uR0j(1,M_uR0k(2,K)+k)==d else M_uR0(a,b,c,d)

def M_uQ0(a:Nat,b:Nat,c:Nat,d:Nat)->Real: return M_uR0m(a,b,c,d) if c<a or (c==a and d<=b) else M_uR0m(c,d,a,b)
def M_uR1(a:Nat,b:Nat,r:Nat,d:Nat)->Real: return sum((M_uC(r,M_ulo(r)+u)*M_uQ0(a,b,max(M_ulo(r)+u,d),min(M_ulo(r)+u,d))) for u in range(M_ucn(r)))

def M_uR1n()->Nat: ...
def M_uR1ro(i0:Nat,i1:Nat)->Nat: ...
def M_uR1jx(i0:Nat,i1:Nat)->Nat: ...
def M_uR1k(i0:Nat,i1:Nat)->Nat: ...
def M_uR1j(i0:Nat,i1:Nat)->Nat: ...
@table(M_uR1n(),64)
def M_uR1t(K:Nat,k:Nat)->Real: return M_uR1(M_uR1k(0,K),M_uR1k(1,K),M_uR1j(0,M_uR1k(2,K)+k),M_uR1j(1,M_uR1k(2,K)+k))
def M_uR1m(a:Nat,b:Nat,c:Nat,d:Nat)->Real:
    J=M_uR1jx(c,d)
    K=M_uR1ro(a,b)+J//64
    k=J%64
    return M_uR1t(K,k) if M_uR1k(0,K)==a and M_uR1k(1,K)==b and M_uR1j(0,M_uR1k(2,K)+k)==c and M_uR1j(1,M_uR1k(2,K)+k)==d else M_uR1(a,b,c,d)

def M_uR2(a:Nat,b:Nat,r:Nat,s:Nat)->Real: return sum((M_uC(s,M_ulo(s)+u)*M_uR1m(a,b,r,M_ulo(s)+u)) for u in range(M_ucn(s)))

def M_uR2n()->Nat: ...
def M_uR2ro(i0:Nat,i1:Nat)->Nat: ...
def M_uR2jx(i0:Nat,i1:Nat)->Nat: ...
def M_uR2k(i0:Nat,i1:Nat)->Nat: ...
def M_uR2j(i0:Nat,i1:Nat)->Nat: ...
@table(M_uR2n(),64)
def M_uR2t(K:Nat,k:Nat)->Real: return M_uR2(M_uR2k(0,K),M_uR2k(1,K),M_uR2j(0,M_uR2k(2,K)+k),M_uR2j(1,M_uR2k(2,K)+k))
def M_uR2m(a:Nat,b:Nat,c:Nat,d:Nat)->Real:
    J=M_uR2jx(c,d)
    K=M_uR2ro(a,b)+J//64
    k=J%64
    return M_uR2t(K,k) if M_uR2k(0,K)==a and M_uR2k(1,K)==b and M_uR2j(0,M_uR2k(2,K)+k)==c and M_uR2j(1,M_uR2k(2,K)+k)==d else M_uR2(a,b,c,d)

def M_uR3(r:Nat,s:Nat,p:Nat,b:Nat)->Real: return sum((M_uC(p,M_ulo(p)+u)*M_uR2m(max(M_ulo(p)+u,b),min(M_ulo(p)+u,b),r,s)) for u in range(M_ucn(p)))

def M_uR3n()->Nat: ...
def M_uR3ro(i0:Nat,i1:Nat)->Nat: ...
def M_uR3jx(i0:Nat,i1:Nat)->Nat: ...
def M_uR3k(i0:Nat,i1:Nat)->Nat: ...
def M_uR3j(i0:Nat,i1:Nat)->Nat: ...
@table(M_uR3n(),64)
def M_uR3t(K:Nat,k:Nat)->Real: return M_uR3(M_uR3k(0,K),M_uR3k(1,K),M_uR3j(0,M_uR3k(2,K)+k),M_uR3j(1,M_uR3k(2,K)+k))
def M_uR3m(a:Nat,b:Nat,c:Nat,d:Nat)->Real:
    J=M_uR3jx(c,d)
    K=M_uR3ro(a,b)+J//64
    k=J%64
    return M_uR3t(K,k) if M_uR3k(0,K)==a and M_uR3k(1,K)==b and M_uR3j(0,M_uR3k(2,K)+k)==c and M_uR3j(1,M_uR3k(2,K)+k)==d else M_uR3(a,b,c,d)

def M_uR4(r:Nat,s:Nat,p:Nat,q:Nat)->Real: return sum((M_uC(q,M_ulo(q)+u)*M_uR3m(r,s,p,M_ulo(q)+u)) for u in range(M_ucn(q)))

def M_uR4n()->Nat: ...
def M_uR4ro(i0:Nat,i1:Nat)->Nat: ...
def M_uR4jx(i0:Nat,i1:Nat)->Nat: ...
def M_uR4k(i0:Nat,i1:Nat)->Nat: ...
def M_uR4j(i0:Nat,i1:Nat)->Nat: ...
@table(M_uR4n(),64)
def M_uR4t(K:Nat,k:Nat)->Real: return M_uR4(M_uR4k(0,K),M_uR4k(1,K),M_uR4j(0,M_uR4k(2,K)+k),M_uR4j(1,M_uR4k(2,K)+k))
def M_uR4m(a:Nat,b:Nat,c:Nat,d:Nat)->Real:
    J=M_uR4jx(c,d)
    K=M_uR4ro(a,b)+J//64
    k=J%64
    return M_uR4t(K,k) if M_uR4k(0,K)==a and M_uR4k(1,K)==b and M_uR4j(0,M_uR4k(2,K)+k)==c and M_uR4j(1,M_uR4k(2,K)+k)==d else M_uR4(a,b,c,d)

def M_uQ4(a:Nat,b:Nat,c:Nat,d:Nat)->Real: return M_uR4m(a,b,c,d) if c<a or (c==a and d<=b) else M_uR4m(c,d,a,b)
def M_uer(p:Nat,q:Nat,r:Nat,s:Nat)->Real: return M_uQ4(max(p,q),min(p,q),max(r,s),min(r,s)) if xr(M_usy(p),M_usy(q))==xr(M_usy(r),M_usy(s)) else 0

def M_urw(B:Nat,j:Nat)->Real: return M_hvc(j) if M_hvA(j)==B else 0
assert all((all((0<=M_hvt(j)) for j in range(M_hnv())) and 0<=0 and 0<=M_nZ(B)+0/sqrt(M_g(0)) and M_urc(B)<=sum((min(M_urw(B,j),0)) for j in range(M_hnv()))+(M_nZ(B)+0/sqrt(M_g(0)))/sqrt(M_g(0)) and M_urc(B)<=sum((min(M_urw(B,j),0)*exp(-M_hvt(j)*M_g(12000))) for j in range(M_hnv()))+min(M_nZ(B),0)/sqrt(M_g(12000)) and all((M_urc(B)<=sum((lowE(M_urw(B,j),M_hvt(j),(M_g(i)+M_g(i+1))/2,M_g(i+e))) for j in range(M_hnv()))+lowR(M_nZ(B),0,(M_g(i)+M_g(i+1))/2,M_g(i+e))) for i in range(12000) for e in range(2))) for B in range(M_na))
assert all((0<=M_ukt(j)) for j in range(M_unk())) and 0<=M_uet() and 0<=(-1)+M_uet()/sqrt(M_g(0)) and M_uec()<=sum((min(M_ukw(j),0)) for j in range(M_unk()))+((-1)+M_uet()/sqrt(M_g(0)))/sqrt(M_g(0)) and M_uec()<=sum((min(M_ukw(j),0)*exp(-M_ukt(j)*M_g(12000))) for j in range(M_unk()))+min((-1),0)/sqrt(M_g(12000)) and all((M_uec()<=sum((lowE(M_ukw(j),M_ukt(j),(M_g(i)+M_g(i+1))/2,M_g(i+e))) for j in range(M_unk()))+lowR((-1),M_uet(),(M_g(i)+M_g(i+1))/2,M_g(i+e))) for i in range(12000) for e in range(2))
assert 1/2+2*M_uet()*(real(M_N)-1)<=M_htau()
M_uv=2*M_um()-M_N
assert M_N<=2*M_um() and sum((dl(M_uss(i),0)) for i in range(M_N))==M_u0 and sum((dl(M_uss(i),1)) for i in range(M_N))==M_u1 and all((M_uso(i)<M_um() and M_uss(i)<2 and all((i==j or not (M_uso(i)==M_uso(j) and M_uss(i)==M_uss(j))) for j in range(2*M_um()))) for i in range(2*M_um()))
def M_ut1(i:Nat,j:Nat,a:Nat,b:Nat)->Real: return M_ut(i,j,a,b)-M_ut(i,j,b,a)
@table(M_N,M_N,M_uv,M_uv)
def M_uT(i:Nat,j:Nat,a:Nat,b:Nat)->Real: return M_ut1(i,j,a,b)-M_ut1(j,i,a,b) if M_uss(i)+M_uss(j)==M_uss(M_N+a)+M_uss(M_N+b) else 0
def M_uh(x:Nat,y:Nat)->Real: return M_uH(M_uso(x),M_uso(y)) if M_uss(x)==M_uss(y) else 0
def M_uV(p:Nat,q:Nat,r:Nat,s:Nat)->Real: return M_uer(M_uso(p),M_uso(r),M_uso(q),M_uso(s)) if M_uss(p)==M_uss(r) and M_uss(q)==M_uss(s) else 0
@table(M_N,M_N,M_N,M_N)
def M_uhh(i:Nat,j:Nat,k:Nat,l:Nat)->Real: return sum((0 if M_uT(i,j,a,b)==0 else M_uT(i,j,a,b)*M_uT(k,l,a,b)) for a in range(M_uv) for b in range(a))
@table(M_N,M_N)
def M_uth(i:Nat,k:Nat)->Real: return sum((M_uhh(i,j,k,j)) for j in range(M_N))
M_utn=1+sum((M_uth(i,i)) for i in range(M_N))/2
@table(M_uv,M_uv)
def M_utp(a:Nat,c:Nat)->Real: return sum((0 if M_uT(i,j,a,b)==0 else M_uT(i,j,a,b)*M_uT(i,j,c,b)) for b in range(M_uv) for i in range(M_N) for j in range(i))
@table(M_N,M_uv,M_N,M_uv)
def M_uW(k:Nat,a:Nat,i:Nat,c:Nat)->Real: return M_uV(i,M_N+a,k,M_N+c)-M_uV(i,M_N+a,M_N+c,k)
def M_ulad(a:Nat,b:Nat)->Real:
    @table(M_uv,M_uv)
    def w(c:Nat,d:Nat)->Real: return M_uV(M_N+a,M_N+b,M_N+c,M_N+d)
    @table(M_uv,M_uv)
    def x(c:Nat,d:Nat)->Real: return w(c,d)-w(d,c)
    return sum((0 if M_uT(i,j,a,b)==0 else M_uT(i,j,a,b)*sum((0 if M_uT(i,j,c,d)==0 else M_uT(i,j,c,d)*x(c,d)) for c in range(M_uv) for d in range(c))) for i in range(M_N) for j in range(i))
M_uE1=sum((M_uh(i,k)*(dl(k,i)*M_utn-M_uth(k,i))) for i in range(M_N) for k in range(M_N))+sum((M_uh(M_N+a,M_N+c)*M_utp(a,c)) for a in range(M_uv) for c in range(M_uv))
M_uE2=sum((M_uV(i,j,k,l)*(dl(l,j)*(dl(k,i)*M_utn-M_uth(k,i))-dl(i,l)*dl(k,j)*M_utn+dl(i,l)*M_uth(k,j)+dl(k,j)*M_uth(l,i)-dl(k,i)*M_uth(l,j)+M_uhh(k,l,i,j))) for i in range(M_N) for j in range(M_N) for k in range(M_N) for l in range(M_N))/2
M_uE3=sum((M_ulad(a,b)) for a in range(M_uv) for b in range(a))
M_uE4=sum((M_uV(i,j,M_N+a,M_N+b)*M_uT(i,j,a,b)) for i in range(M_N) for j in range(M_N) for a in range(M_uv) for b in range(M_uv))
M_uE5=sum((M_uW(k,a,i,c)*(dl(k,i)*M_utp(a,c))) for i in range(M_N) for a in range(M_uv) for k in range(M_N) for c in range(M_uv))-sum((0 if M_uT(k,j,a,b)==0 else M_uT(k,j,a,b)*sum((0 if M_uT(i,j,c,b)==0 else M_uT(i,j,c,b)*M_uW(k,a,i,c)) for i in range(M_N) for c in range(M_uv))) for a in range(M_uv) for k in range(M_N) for j in range(M_N) for b in range(M_uv))
assert 0<M_utn and show((M_uE1+M_uE2+M_uE3+M_uE4+M_uE5)/M_utn+(M_en-M_N*sum((M_urc(B)) for B in range(M_na))-M_N*(real(M_N)-1)/2*M_uec()))<=M_hi

def M_ln()->Nat: ...
def M_lpr(i0:Nat)->Real: ...
def M_lpl(i0:Nat,i1:Nat)->Nat: ...
@table(M_ln())
def M_lpa(i:Nat)->Real: return max(M_lpr(i),1/1024)
@table(M_ln())
def M_lpb(i:Nat)->Nat: return M_lpl(i,0)%2+2*(M_lpl(i,1)%2)
def M_lpc(i:Nat,k:Nat)->Nat: return M_lpl(i,3) if k==2 else 0

def M_lnf()->Nat: ...
def M_lfr(i0:Nat,i1:Nat)->Real: ...
def M_lfl(i0:Nat,i1:Nat)->Nat: ...
@table(M_lnf())
def M_lfa(i:Nat)->Real: return max(M_lfr(i,0),1/1024)
@table(M_lnf())
def M_lfb(i:Nat)->Real: return max(M_lfr(i,1),0)
@table(M_lnf())
def M_lfp(i:Nat)->Real: return M_lfa(i)+M_lfb(i)
@table(M_lnf())
def M_lfz(i:Nat)->Real: return (M_lfa(i)*M_cz(M_lfl(i,3))+M_lfb(i)*M_cz(M_lfl(i,4)))/(M_lfa(i)+M_lfb(i))
@table(M_lnf())
def M_lfn(i:Nat)->Nat: return M_lfl(i,0)+M_lfl(i,1)+1+M_lfl(i,2)
@table(M_lnf(),9)
def M_lfE(i:Nat,k:Nat)->Real: return 0 if k<M_lfl(i,2) else (-1)**M_lfl(i,2)*(ga(M_lfa(i)*M_lfb(i)/(M_lfa(i)+M_lfb(i)),M_cz(M_lfl(i,3))-M_cz(M_lfl(i,4)))*EE(M_lfl(i,0)+M_lfl(i,1),k-M_lfl(i,2),M_lfl(i,0),M_lfa(i)+M_lfb(i),M_lfz(i)-M_cz(M_lfl(i,3)),M_lfz(i)-M_cz(M_lfl(i,4))))
def M_lok(i:Nat,a:Real,l:Nat,z:Nat,b:Real,m:Nat,w:Nat,d:Nat)->Nat: return 1 if M_lfa(i)==a and M_lfb(i)==b and M_lfl(i,0)==l and M_lfl(i,1)==m and M_lfl(i,2)==d and M_lfl(i,3)==z and M_lfl(i,4)==w else 0
def M_lOH(m:Real,i:Nat,j:Nat)->Real:
    d=M_lfz(i)-M_lfz(j)
    @table(M_lfn(i)+M_lfn(j)-1)
    def h(k:Nat)->Real: return hp(k,m,d)
    return ga(m,d)*sum(((M_lfE(i,k) if k%2==0 else -M_lfE(i,k))*sum((M_lfE(j,l)*h(k+l)) for l in range(M_lfn(j)))) for k in range(M_lfn(i)))
def M_lOo(i:Nat,j:Nat)->Real: return sqrt(pi/(M_lfp(i)+M_lfp(j)))*M_lOH(M_lfp(i)*M_lfp(j)/(M_lfp(i)+M_lfp(j)),i,j)
def M_lKk(t:Real,i:Nat,j:Nat)->Real:
    p=M_lfp(i)*M_lfp(j)
    q=p+t*(M_lfp(i)+M_lfp(j))
    return pi/sqrt(q)*M_lOH(p*t/q,i,j)

def M_lm()->Nat: ...
def M_lsy(i0:Nat)->Nat: ...
def M_lC(i0:Nat,i1:Nat)->Real: ...
def M_lh(i0:Nat,i1:Nat)->Real: ...

def M_on()->Nat: ...
def M_opr(i0:Nat)->Real: ...
def M_opl(i0:Nat,i1:Nat)->Nat: ...
@table(M_on())
def M_opa(i:Nat)->Real: return max(M_opr(i),1/1024)
@table(M_on())
def M_opb(i:Nat)->Nat: return M_opl(i,0)%2+2*(M_opl(i,1)%2)
def M_opc(i:Nat,k:Nat)->Nat: return M_opl(i,3) if k==2 else 0

def M_onf()->Nat: ...
def M_ofr(i0:Nat,i1:Nat)->Real: ...
def M_ofl(i0:Nat,i1:Nat)->Nat: ...
@table(M_onf())
def M_ofa(i:Nat)->Real: return max(M_ofr(i,0),1/1024)
@table(M_onf())
def M_ofb(i:Nat)->Real: return max(M_ofr(i,1),0)
@table(M_onf())
def M_ofp(i:Nat)->Real: return M_ofa(i)+M_ofb(i)
@table(M_onf())
def M_ofz(i:Nat)->Real: return (M_ofa(i)*M_cz(M_ofl(i,3))+M_ofb(i)*M_cz(M_ofl(i,4)))/(M_ofa(i)+M_ofb(i))
@table(M_onf())
def M_ofn(i:Nat)->Nat: return M_ofl(i,0)+M_ofl(i,1)+1+M_ofl(i,2)
@table(M_onf(),9)
def M_ofE(i:Nat,k:Nat)->Real: return 0 if k<M_ofl(i,2) else (-1)**M_ofl(i,2)*(ga(M_ofa(i)*M_ofb(i)/(M_ofa(i)+M_ofb(i)),M_cz(M_ofl(i,3))-M_cz(M_ofl(i,4)))*EE(M_ofl(i,0)+M_ofl(i,1),k-M_ofl(i,2),M_ofl(i,0),M_ofa(i)+M_ofb(i),M_ofz(i)-M_cz(M_ofl(i,3)),M_ofz(i)-M_cz(M_ofl(i,4))))
def M_ook(i:Nat,a:Real,l:Nat,z:Nat,b:Real,m:Nat,w:Nat,d:Nat)->Nat: return 1 if M_ofa(i)==a and M_ofb(i)==b and M_ofl(i,0)==l and M_ofl(i,1)==m and M_ofl(i,2)==d and M_ofl(i,3)==z and M_ofl(i,4)==w else 0
def M_oOH(m:Real,i:Nat,j:Nat)->Real:
    d=M_ofz(i)-M_ofz(j)
    @table(M_ofn(i)+M_ofn(j)-1)
    def h(k:Nat)->Real: return hp(k,m,d)
    return ga(m,d)*sum(((M_ofE(i,k) if k%2==0 else -M_ofE(i,k))*sum((M_ofE(j,l)*h(k+l)) for l in range(M_ofn(j)))) for k in range(M_ofn(i)))
def M_oOo(i:Nat,j:Nat)->Real: return sqrt(pi/(M_ofp(i)+M_ofp(j)))*M_oOH(M_ofp(i)*M_ofp(j)/(M_ofp(i)+M_ofp(j)),i,j)
def M_oKk(t:Real,i:Nat,j:Nat)->Real:
    p=M_ofp(i)*M_ofp(j)
    q=p+t*(M_ofp(i)+M_ofp(j))
    return pi/sqrt(q)*M_oOH(p*t/q,i,j)

def M_onv()->Nat: ...
def M_ovc(i0:Nat)->Real: ...
def M_ovt(i0:Nat)->Real: ...
def M_ovA(i0:Nat)->Nat: ...
def M_otau()->Real: ...
def M_oia(i0:Nat,i1:Nat,i2:Nat)->Nat: ...
@table(3+M_onv())
def M_ocf(j:Nat)->Real: return -M_otau() if j<3 else M_ovc(j-3)
assert 0<M_onv() and M_ovt(0)==0 and all((0<=M_ovt(j) and M_ovA(j)<M_na) for j in range(M_onv()))
assert all((all((M_ook(M_oia(i,j,k),M_opa(i),M_opl(i,k),M_opc(i,k),0,0,0,2 if j==k else 0)==1) for j in range(3)) and all((M_ook(M_oia(i,3+j,k),M_opa(i),M_opl(i,k),M_opc(i,k),M_ovt(j),0,M_ovA(j)+1 if k==2 else 0,0)==1) for j in range(M_onv()))) for i in range(M_on()) for k in range(3))

def M_ons()->Nat: ...
def M_ost(i0:Nat)->Real: ...
def M_osw(i0:Nat)->Real: ...
def M_oip(i0:Nat,i1:Nat)->Nat: ...
def M_onx()->Nat: ...
def M_oeps()->Real: ...
def M_oka()->Real: ...
assert M_ost(0)==0 and 0<=M_oeps() and 0<M_otau()-M_oeps() and 0<M_oka() and 0<M_ons() and all((0<=M_ost(s) and 0<=M_osw(s)) for s in range(M_ons()))
def M_oms(u:Real)->Real: return sum((M_osw(s)*(1 if M_ost(s)==0 else sqrt(pi/M_ost(s))**3*exp(-u/(4*M_ost(s))))) for s in range(M_ons()))
def M_oug(i:Nat)->Real: return (exp(i/1000)-1)/100
assert 1<=((M_otau()-M_oeps())*M_oug(28000)+M_oka())*M_osw(0) and all((1<=((M_otau()-M_oeps())*M_oug(i)+M_oka())*M_oms(M_oug(i+1))) for i in range(28000))
assert all((M_ook(M_oip(i,k),M_lpa(i),M_lpl(i,k),M_lpc(i,k),0,0,0,0)==1) for i in range(M_ln()) for k in range(3))
def M_oG0(i:Nat,e:Nat,j:Nat,s:Nat)->Real: return M_oOo(i,j) if M_ost(s)==0 else M_oKk(M_ost(s),i,j)

def M_oG0n()->Nat: ...
def M_oG0ro(i0:Nat,i1:Nat)->Nat: ...
def M_oG0jx(i0:Nat,i1:Nat)->Nat: ...
def M_oG0k(i0:Nat,i1:Nat)->Nat: ...
def M_oG0j(i0:Nat,i1:Nat)->Nat: ...
@table(M_oG0n(),64)
def M_oG0t(K:Nat,k:Nat)->Real: return M_oG0(M_oG0k(0,K),M_oG0k(1,K),M_oG0j(0,M_oG0k(2,K)+k),M_oG0j(1,M_oG0k(2,K)+k))
def M_oG0m(a:Nat,b:Nat,c:Nat,d:Nat)->Real:
    J=M_oG0jx(c,d)
    K=M_oG0ro(a,b)+J//64
    k=J%64
    return M_oG0t(K,k) if M_oG0k(0,K)==a and M_oG0k(1,K)==b and M_oG0j(0,M_oG0k(2,K)+k)==c and M_oG0j(1,M_oG0k(2,K)+k)==d else M_oG0(a,b,c,d)

def M_oG(i:Nat,j:Nat,s:Nat)->Real: return M_oG0m(max(i,j),0,min(i,j),s)
assert all((M_ofl(i,0)%2==M_ofl(j,0)%2 or all((M_oG(i,j,s)==0) for s in range(M_ons()))) for i in range(M_onx()) for j in range(M_onx()))
assert all((M_oia(i,j,k)<M_onx() and M_ofl(M_oia(i,j,k),0)==M_opl(i,k)) for i in range(M_on()) for j in range(3+M_onv()) for k in range(2))
def M_ogi(a:Nat,b:Nat,c:Nat,d:Nat,e:Nat,f:Nat)->Real: return sum((M_osw(s)*(M_oG(a,d,s)*M_oG(b,e,s)*M_oG(c,f,s))) for s in range(M_ons()))
def M_ooi(a:Nat,b:Nat,c:Nat,d:Nat,e:Nat,f:Nat)->Real: return M_oG(a,d,0)*M_oG(b,e,0)*M_oG(c,f,0)
@table(M_on(),M_on())
def M_oA(k:Nat,l:Nat)->Real: return sum((M_ocf(j)*M_ooi(M_oia(k,j,0),M_oia(k,j,1),M_oia(k,j,2),M_oia(l,3,0),M_oia(l,3,1),M_oia(l,3,2))) for j in range(3+M_onv()))
assert psd(M_on(),lambda i,j:sum((M_oA(k,i)*M_oA(k,j)) for k in range(M_on()))-0.0000000000000000000001*dl(i,j))
@table(M_ln(),M_on())
def M_oSu(a:Nat,l:Nat)->Real: return M_ooi(M_oip(a,0),M_oip(a,1),M_oip(a,2),M_oia(l,3,0),M_oia(l,3,1),M_oia(l,3,2))
@table(M_lm(),M_on())
def M_oS(p:Nat,l:Nat)->Real: return sum((M_lC(p,a)*M_oSu(a,l)) for a in range(M_ln()))
@table(M_lm(),M_ln())
def M_oOu(p:Nat,b:Nat)->Real: return sum((M_lC(p,a)*M_ooi(M_oip(a,0),M_oip(a,1),M_oip(a,2),M_oip(b,0),M_oip(b,1),M_oip(b,2))) for a in range(M_ln()))
assert psd(M_lm(),lambda p,q:dl(p,q)-sum((M_lC(q,b)*M_oOu(p,b)) for b in range(M_ln())))
def M_oL(i0:Nat,i1:Nat)->Real: ...
def M_oY(i0:Nat,i1:Nat)->Real: ...
def M_oX(i0:Nat,i1:Nat)->Real: ...
def M_or()->Nat: ...
def M_ork(i0:Nat)->Nat: ...
def M_onb()->Nat: ...
def M_osb(i0:Nat)->Real: ...
def M_oco(i0:Nat)->Real: ...
def M_oiv(i0:Nat,i1:Nat)->Nat: ...
def M_obi(i0:Nat,i1:Nat)->Nat: ...
def M_oR()->Nat: ...
def M_otr(i0:Nat,i1:Nat)->Nat: ...
def M_ota(i0:Nat,i1:Nat)->Real: ...
def M_otb(i0:Nat,i1:Nat)->Real: ...
def M_otL(i0:Nat)->Real: ...
def M_oro()->Real: ...
def M_oS2(p:Nat,i:Nat)->Real: return M_oS(p,i) if i<M_on() else dl(p,i-M_on())
def M_oL2(p:Nat,i:Nat)->Real: return 0 if i<M_on() else M_oL(p,i-M_on())
@table(M_lm(),M_on()+M_lm())
def M_ohS(p:Nat,j:Nat)->Real: return sum((M_lh(p,q)*M_oS2(q,j)) for q in range(M_lm()))
assert psd(M_on()+M_lm(),lambda i,j:(M_oA(i,j) if i<M_on() and j<M_on() else 0)+sum((M_oL2(p,i)*M_oL2(p,j)) for p in range(M_lm()))-sum((M_oS2(p,i)*M_ohS(p,j)) for p in range(M_lm())))
def M_oba(b:Nat,k:Nat)->Real: return M_oco(M_oiv(M_obi(b,k),0))
def M_obb(b:Nat,k:Nat)->Real: return M_oco(M_oiv(M_obi(b,k),1))
assert all((M_oba(b,k)<=M_obb(b,k)) for b in range(M_onb()) for k in range(3))
assert all((0<=M_ovt(j) and (M_ovc(j)<=0 or M_ovt(j)==0) and M_ota(M_oR(),2)+M_oro()<=M_nz(M_ovA(j)) and M_nz(M_ovA(j))+M_oro()<=M_otb(M_oR(),2)) for j in range(M_onv()))
assert 0<=M_oro() and M_ota(M_oR(),0)+M_oro()<=0 and M_ota(M_oR(),1)+M_oro()<=0 and M_oro()<=M_otb(M_oR(),0) and M_oro()<=M_otb(M_oR(),1) and M_otr(3,M_oR())==0 and M_otr(4,M_oR())==M_onb() and M_oka()<=sum((M_ovc(j)*exp(-M_ovt(j)*M_oro()**2)) for j in range(M_onv()))
def M_otu(i:Nat)->Real: return M_oka()-sum((M_ovc(j)*exp(-M_ovt(j)*(dst(M_ota(i,0),M_otb(i,0),0)**2+dst(M_ota(i,1),M_otb(i,1),0)**2+dst(M_ota(i,2),M_otb(i,2),M_nz(M_ovA(j)))**2))) for j in range(M_onv()))
assert all((M_otr(3,i)<=M_otr(4,i) and all((M_ota(i,k)<M_otb(i,k) and M_otb(i,k)-M_ota(i,k)<=M_otL(i)) for k in range(3)) and ((M_otr(1,i)<i and M_otr(2,i)<i and M_otr(3,M_otr(1,i))==M_otr(3,i) and M_otr(4,M_otr(1,i))==M_otr(3,M_otr(2,i)) and M_otr(4,M_otr(2,i))==M_otr(4,i) and all((M_ota(M_otr(1,i),k)==M_ota(i,k) and M_otb(M_otr(2,i),k)==M_otb(i,k) and (M_otb(M_otr(1,i),k)==M_ota(M_otr(2,i),k) if k==M_otr(0,i) else M_otb(M_otr(1,i),k)==M_otb(i,k) and M_ota(M_otr(2,i),k)==M_ota(i,k))) for k in range(3))) if M_otr(0,i)<3 else (M_otu(i)<=0 if M_otr(0,i)==3 else M_otr(4,i)==M_otr(3,i)+1 and 0<=M_otu(i) and M_otu(i)*(M_otL(i)/3.14)**2<=M_oeps() and M_otu(i)/((M_otb(i,0)-M_ota(i,0))*((M_otb(i,1)-M_ota(i,1))*(M_otb(i,2)-M_ota(i,2))))<=M_osb(M_otr(3,i))**2 and all((M_oba(M_otr(3,i),k)==M_ota(i,k) and M_obb(M_otr(3,i),k)==M_otb(i,k)) for k in range(3))))) for i in range(M_oR()+1))
def M_oph(e:Nat,i:Nat,p:Real)->Real: return sum((M_ofE(i,k)*PH(k,p,M_oco(e)-M_ofz(i))) for k in range(M_ofn(i)))
def M_oP(e:Nat,z:Nat,i:Nat,s:Nat)->Real: return M_oph(e,i,M_ofp(i)) if M_ost(s)==0 else sqrt(pi/(M_ost(s)+M_ofp(i)))*M_oph(e,i,M_ost(s)*M_ofp(i)/(M_ost(s)+M_ofp(i)))

def M_oPn()->Nat: ...
def M_oPro(i0:Nat,i1:Nat)->Nat: ...
def M_oPjx(i0:Nat,i1:Nat)->Nat: ...
def M_oPk(i0:Nat,i1:Nat)->Nat: ...
def M_oPj(i0:Nat,i1:Nat)->Nat: ...
@table(M_oPn(),64)
def M_oPt(K:Nat,k:Nat)->Real: return M_oP(M_oPk(0,K),M_oPk(1,K),M_oPj(0,M_oPk(2,K)+k),M_oPj(1,M_oPk(2,K)+k))
def M_oPm(a:Nat,b:Nat,c:Nat,d:Nat)->Real:
    J=M_oPjx(c,d)
    K=M_oPro(a,b)+J//64
    k=J%64
    return M_oPt(K,k) if M_oPk(0,K)==a and M_oPk(1,K)==b and M_oPj(0,M_oPk(2,K)+k)==c and M_oPj(1,M_oPk(2,K)+k)==d else M_oP(a,b,c,d)

def M_oQ(I:Nat,z:Nat,i:Nat,s:Nat)->Real: return M_oPm(M_oiv(I,1),0,i,s)-M_oPm(M_oiv(I,0),0,i,s)

def M_oQn()->Nat: ...
def M_oQro(i0:Nat,i1:Nat)->Nat: ...
def M_oQjx(i0:Nat,i1:Nat)->Nat: ...
def M_oQk(i0:Nat,i1:Nat)->Nat: ...
def M_oQj(i0:Nat,i1:Nat)->Nat: ...
@table(M_oQn(),64)
def M_oQt(K:Nat,k:Nat)->Real: return M_oQ(M_oQk(0,K),M_oQk(1,K),M_oQj(0,M_oQk(2,K)+k),M_oQj(1,M_oQk(2,K)+k))
def M_oQm(a:Nat,b:Nat,c:Nat,d:Nat)->Real:
    J=M_oQjx(c,d)
    K=M_oQro(a,b)+J//64
    k=J%64
    return M_oQt(K,k) if M_oQk(0,K)==a and M_oQk(1,K)==b and M_oQj(0,M_oQk(2,K)+k)==c and M_oQj(1,M_oQk(2,K)+k)==d else M_oQ(a,b,c,d)

def M_oB(I:Nat,z:Nat,J:Nat,s:Nat)->Real: return bbx(M_ost(s),M_oco(M_oiv(I,0)),M_oco(M_oiv(I,1)),M_oco(M_oiv(J,0)),M_oco(M_oiv(J,1)))

def M_oBn()->Nat: ...
def M_oBro(i0:Nat,i1:Nat)->Nat: ...
def M_oBjx(i0:Nat,i1:Nat)->Nat: ...
def M_oBk(i0:Nat,i1:Nat)->Nat: ...
def M_oBj(i0:Nat,i1:Nat)->Nat: ...
@table(M_oBn(),64)
def M_oBt(K:Nat,k:Nat)->Real: return M_oB(M_oBk(0,K),M_oBk(1,K),M_oBj(0,M_oBk(2,K)+k),M_oBj(1,M_oBk(2,K)+k))
def M_oBm(a:Nat,b:Nat,c:Nat,d:Nat)->Real:
    J=M_oBjx(c,d)
    K=M_oBro(a,b)+J//64
    k=J%64
    return M_oBt(K,k) if M_oBk(0,K)==a and M_oBk(1,K)==b and M_oBj(0,M_oBk(2,K)+k)==c and M_oBj(1,M_oBk(2,K)+k)==d else M_oB(a,b,c,d)

def M_obg(b:Nat,d:Nat,e:Nat,f:Nat)->Real: return M_osb(b)*sum((M_osw(s)*(M_oQm(M_obi(b,0),0,d,s)*M_oQm(M_obi(b,1),0,e,s)*M_oQm(M_obi(b,2),0,f,s))) for s in range(M_ons()))
@table(M_lm(),M_ln())
def M_oLC(i:Nat,a:Nat)->Real: return sum((M_oL(i,p)*M_lC(p,a)) for p in range(M_lm()))
def M_oga(a:Nat,b:Nat,c:Nat,l:Nat)->Real: return sum((M_ocf(j)*M_ogi(a,b,c,M_oia(l,j,0),M_oia(l,j,1),M_oia(l,j,2))) for j in range(3+M_onv()))
@table(M_on(),M_on())
def M_oaa(k:Nat,l:Nat)->Real: return sum((M_ocf(j)*M_oga(M_oia(k,j,0),M_oia(k,j,1),M_oia(k,j,2),l)) for j in range(3+M_onv())) if l<=k and M_opb(k)==M_opb(l) else 0
@table(M_or(),M_on())
def M_oya(r:Nat,l:Nat)->Real: return sum((M_oY(r,k)*M_oaa(max(k,l),min(k,l))) for k in range(M_on()))
@table(M_or(),M_or())
def M_oyy(r:Nat,s:Nat)->Real: return sum((M_oY(s,l)*M_oya(r,l)) for l in range(M_on()))
@table(M_ln(),M_on())
def M_oua(a:Nat,l:Nat)->Real: return M_oga(M_oip(a,0),M_oip(a,1),M_oip(a,2),l)
@table(M_ln(),M_ln())
def M_ouu(a:Nat,b:Nat)->Real: return M_ogi(M_oip(a,0),M_oip(a,1),M_oip(a,2),M_oip(b,0),M_oip(b,1),M_oip(b,2))
@table(M_onb()+M_lm(),M_on())
def M_oGa(i:Nat,l:Nat)->Real: return sum((M_ocf(j)*M_obg(i,M_oia(l,j,0),M_oia(l,j,1),M_oia(l,j,2))) for j in range(3+M_onv())) if i<M_onb() else sum((M_oLC(i-M_onb(),a)*M_oua(a,l)) for a in range(M_ln()))
@table(M_onb()+M_lm(),M_ln())
def M_oGu(i:Nat,b:Nat)->Real: return M_obg(i,M_oip(b,0),M_oip(b,1),M_oip(b,2)) if i<M_onb() else sum((M_oLC(i-M_onb(),a)*M_ouu(a,b)) for a in range(M_ln()))
def M_oGg(i:Nat,j:Nat)->Real: return M_osb(i)*(M_osb(j)*sum((M_osw(s)*(M_oBm(M_obi(i,0),0,M_obi(j,0),s)*M_oBm(M_obi(i,1),0,M_obi(j,1),s)*M_oBm(M_obi(i,2),0,M_obi(j,2),s))) for s in range(M_ons()))) if i<M_onb() else sum((M_oLC(i-M_onb(),b)*M_oGu(j,b)) for b in range(M_ln()))
@table(M_onb()+M_lm(),M_or())
def M_oHh(i:Nat,r:Nat)->Real: return 2*sum((M_oY(r,l)*M_oGa(i,l)) for l in range(M_on()))-sum((M_oX(i,s)*M_oyy(s,r)) for s in range(M_ork(i)))
assert psd(M_onb()+M_lm(),lambda i,j:dl(i,j)-M_oGg(max(i,j),min(i,j))+sum((M_oX(i,r)*M_oHh(j,r)) for r in range(M_ork(i))))

def M_lnk()->Nat: ...
def M_lkw(i0:Nat)->Real: ...
def M_lkt(i0:Nat)->Real: ...
def M_lnx()->Nat: ...
def M_lpx(i0:Nat,i1:Nat,i2:Nat)->Nat: ...
def M_llo(i0:Nat)->Nat: ...
def M_lcn(i0:Nat)->Nat: ...
assert all((M_lpx(i,j,k)<M_lnf() and (M_lok(M_lpx(i,j,k)+(M_lnx() if k==2 else 0),M_lpa(i),M_lpl(i,k),M_lpc(i,k),M_lpa(j),M_lpl(j,k),M_lpc(j,k),0)==1 or M_lok(M_lpx(i,j,k)+(M_lnx() if k==2 else 0),M_lpa(j),M_lpl(j,k),M_lpc(j,k),M_lpa(i),M_lpl(i,k),M_lpc(i,k),0)==1)) for i in range(M_ln()) for j in range(i+1) for k in range(3))
assert all((0<M_lpa(i)+M_lkt(t)) for i in range(M_ln()) for t in range(M_lnk()))
assert all((M_lsy(p)<4 and M_llo(p)+M_lcn(p)<=M_ln() and all((M_lpb(u)==M_lsy(p) if M_llo(p)<=u and u<M_llo(p)+M_lcn(p) else M_lC(p,u)==0) for u in range(M_ln()))) for p in range(M_lm()))
@table(M_lnx(),M_lnx(),M_lnk())
def M_lTX(i:Nat,j:Nat,t:Nat)->Real: return M_lKk(M_lkt(t),i,j) if j<=i else 0
def M_lZ1(i:Nat,j:Nat,t:Nat)->Real: return M_lkw(t)*M_lKk(M_lkt(t),i+M_lnx(),j+M_lnx())
def M_lZ0(i:Nat,e:Nat,j:Nat,t:Nat)->Real: return M_lZ1(i,j,t)

def M_lZ0n()->Nat: ...
def M_lZ0ro(i0:Nat,i1:Nat)->Nat: ...
def M_lZ0jx(i0:Nat,i1:Nat)->Nat: ...
def M_lZ0k(i0:Nat,i1:Nat)->Nat: ...
def M_lZ0j(i0:Nat,i1:Nat)->Nat: ...
@table(M_lZ0n(),64)
def M_lZ0t(K:Nat,k:Nat)->Real: return M_lZ0(M_lZ0k(0,K),M_lZ0k(1,K),M_lZ0j(0,M_lZ0k(2,K)+k),M_lZ0j(1,M_lZ0k(2,K)+k))
def M_lZ0m(a:Nat,b:Nat,c:Nat,d:Nat)->Real:
    J=M_lZ0jx(c,d)
    K=M_lZ0ro(a,b)+J//64
    k=J%64
    return M_lZ0t(K,k) if M_lZ0k(0,K)==a and M_lZ0k(1,K)==b and M_lZ0j(0,M_lZ0k(2,K)+k)==c and M_lZ0j(1,M_lZ0k(2,K)+k)==d else M_lZ0(a,b,c,d)

def M_lR0(a:Nat,b:Nat,c:Nat,d:Nat)->Real:
    i=max(M_lpx(a,b,0),M_lpx(c,d,0))
    j=min(M_lpx(a,b,0),M_lpx(c,d,0))
    k=max(M_lpx(a,b,1),M_lpx(c,d,1))
    l=min(M_lpx(a,b,1),M_lpx(c,d,1))
    u=max(M_lpx(a,b,2),M_lpx(c,d,2))
    v=min(M_lpx(a,b,2),M_lpx(c,d,2))
    return sum((M_lTX(i,j,t)*M_lTX(k,l,t)*M_lZ0m(u,0,v,t)) for t in range(M_lnk()))

def M_lR0n()->Nat: ...
def M_lR0ro(i0:Nat,i1:Nat)->Nat: ...
def M_lR0jx(i0:Nat,i1:Nat)->Nat: ...
def M_lR0k(i0:Nat,i1:Nat)->Nat: ...
def M_lR0j(i0:Nat,i1:Nat)->Nat: ...
@table(M_lR0n(),64)
def M_lR0t(K:Nat,k:Nat)->Real: return M_lR0(M_lR0k(0,K),M_lR0k(1,K),M_lR0j(0,M_lR0k(2,K)+k),M_lR0j(1,M_lR0k(2,K)+k))
def M_lR0m(a:Nat,b:Nat,c:Nat,d:Nat)->Real:
    J=M_lR0jx(c,d)
    K=M_lR0ro(a,b)+J//64
    k=J%64
    return M_lR0t(K,k) if M_lR0k(0,K)==a and M_lR0k(1,K)==b and M_lR0j(0,M_lR0k(2,K)+k)==c and M_lR0j(1,M_lR0k(2,K)+k)==d else M_lR0(a,b,c,d)

def M_lQ0(a:Nat,b:Nat,c:Nat,d:Nat)->Real: return M_lR0m(a,b,c,d) if c<a or (c==a and d<=b) else M_lR0m(c,d,a,b)
def M_lR1(a:Nat,b:Nat,r:Nat,d:Nat)->Real: return sum((M_lC(r,M_llo(r)+u)*M_lQ0(a,b,max(M_llo(r)+u,d),min(M_llo(r)+u,d))) for u in range(M_lcn(r)))

def M_lR1n()->Nat: ...
def M_lR1ro(i0:Nat,i1:Nat)->Nat: ...
def M_lR1jx(i0:Nat,i1:Nat)->Nat: ...
def M_lR1k(i0:Nat,i1:Nat)->Nat: ...
def M_lR1j(i0:Nat,i1:Nat)->Nat: ...
@table(M_lR1n(),64)
def M_lR1t(K:Nat,k:Nat)->Real: return M_lR1(M_lR1k(0,K),M_lR1k(1,K),M_lR1j(0,M_lR1k(2,K)+k),M_lR1j(1,M_lR1k(2,K)+k))
def M_lR1m(a:Nat,b:Nat,c:Nat,d:Nat)->Real:
    J=M_lR1jx(c,d)
    K=M_lR1ro(a,b)+J//64
    k=J%64
    return M_lR1t(K,k) if M_lR1k(0,K)==a and M_lR1k(1,K)==b and M_lR1j(0,M_lR1k(2,K)+k)==c and M_lR1j(1,M_lR1k(2,K)+k)==d else M_lR1(a,b,c,d)

def M_lR2(a:Nat,b:Nat,r:Nat,s:Nat)->Real: return sum((M_lC(s,M_llo(s)+u)*M_lR1m(a,b,r,M_llo(s)+u)) for u in range(M_lcn(s)))

def M_lR2n()->Nat: ...
def M_lR2ro(i0:Nat,i1:Nat)->Nat: ...
def M_lR2jx(i0:Nat,i1:Nat)->Nat: ...
def M_lR2k(i0:Nat,i1:Nat)->Nat: ...
def M_lR2j(i0:Nat,i1:Nat)->Nat: ...
@table(M_lR2n(),64)
def M_lR2t(K:Nat,k:Nat)->Real: return M_lR2(M_lR2k(0,K),M_lR2k(1,K),M_lR2j(0,M_lR2k(2,K)+k),M_lR2j(1,M_lR2k(2,K)+k))
def M_lR2m(a:Nat,b:Nat,c:Nat,d:Nat)->Real:
    J=M_lR2jx(c,d)
    K=M_lR2ro(a,b)+J//64
    k=J%64
    return M_lR2t(K,k) if M_lR2k(0,K)==a and M_lR2k(1,K)==b and M_lR2j(0,M_lR2k(2,K)+k)==c and M_lR2j(1,M_lR2k(2,K)+k)==d else M_lR2(a,b,c,d)

def M_lR3(r:Nat,s:Nat,p:Nat,b:Nat)->Real: return sum((M_lC(p,M_llo(p)+u)*M_lR2m(max(M_llo(p)+u,b),min(M_llo(p)+u,b),r,s)) for u in range(M_lcn(p)))

def M_lR3n()->Nat: ...
def M_lR3ro(i0:Nat,i1:Nat)->Nat: ...
def M_lR3jx(i0:Nat,i1:Nat)->Nat: ...
def M_lR3k(i0:Nat,i1:Nat)->Nat: ...
def M_lR3j(i0:Nat,i1:Nat)->Nat: ...
@table(M_lR3n(),64)
def M_lR3t(K:Nat,k:Nat)->Real: return M_lR3(M_lR3k(0,K),M_lR3k(1,K),M_lR3j(0,M_lR3k(2,K)+k),M_lR3j(1,M_lR3k(2,K)+k))
def M_lR3m(a:Nat,b:Nat,c:Nat,d:Nat)->Real:
    J=M_lR3jx(c,d)
    K=M_lR3ro(a,b)+J//64
    k=J%64
    return M_lR3t(K,k) if M_lR3k(0,K)==a and M_lR3k(1,K)==b and M_lR3j(0,M_lR3k(2,K)+k)==c and M_lR3j(1,M_lR3k(2,K)+k)==d else M_lR3(a,b,c,d)

def M_lR4(r:Nat,s:Nat,p:Nat,q:Nat)->Real: return sum((M_lC(q,M_llo(q)+u)*M_lR3m(r,s,p,M_llo(q)+u)) for u in range(M_lcn(q)))

def M_lR4n()->Nat: ...
def M_lR4ro(i0:Nat,i1:Nat)->Nat: ...
def M_lR4jx(i0:Nat,i1:Nat)->Nat: ...
def M_lR4k(i0:Nat,i1:Nat)->Nat: ...
def M_lR4j(i0:Nat,i1:Nat)->Nat: ...
@table(M_lR4n(),64)
def M_lR4t(K:Nat,k:Nat)->Real: return M_lR4(M_lR4k(0,K),M_lR4k(1,K),M_lR4j(0,M_lR4k(2,K)+k),M_lR4j(1,M_lR4k(2,K)+k))
def M_lR4m(a:Nat,b:Nat,c:Nat,d:Nat)->Real:
    J=M_lR4jx(c,d)
    K=M_lR4ro(a,b)+J//64
    k=J%64
    return M_lR4t(K,k) if M_lR4k(0,K)==a and M_lR4k(1,K)==b and M_lR4j(0,M_lR4k(2,K)+k)==c and M_lR4j(1,M_lR4k(2,K)+k)==d else M_lR4(a,b,c,d)

def M_lQ4(a:Nat,b:Nat,c:Nat,d:Nat)->Real: return M_lR4m(a,b,c,d) if c<a or (c==a and d<=b) else M_lR4m(c,d,a,b)
def M_ler(p:Nat,q:Nat,r:Nat,s:Nat)->Real: return M_lQ4(max(p,q),min(p,q),max(r,s),min(r,s)) if xr(M_lsy(p),M_lsy(q))==xr(M_lsy(r),M_lsy(s)) else 0

def M_pnw()->Nat: ...
def M_pw(i0:Nat)->Real: ...
def M_pa(i0:Nat)->Real: ...
def M_pns()->Nat: ...
def M_pq(i0:Nat,i1:Nat)->Real: ...
def M_pb(i0:Nat,i1:Nat)->Real: ...
def M_pA(i0:Nat)->Nat: ...
def M_pet(i0:Nat)->Real: ...
def M_prc(i0:Nat)->Real: ...
def M_pec()->Real: ...
def M_pK()->Nat: ...
def M_phs()->Real: ...
assert all((0<=M_pw(k) and 0<M_pa(k) and all((0<M_pb(k,s)) for s in range(M_pns()))) for k in range(M_pnw())) and all((M_pA(s)<M_na) for s in range(M_pns()))
@table(M_pnw())
def M_pww(k:Nat)->Real: return -(M_pw(k)*sqrt(pi/(M_pa(k)+M_pa(k)))**3)
@table(M_pnw())
def M_pwt(k:Nat)->Real: return M_pa(k)*M_pa(k)/(M_pa(k)+M_pa(k))
M_pn=M_onv()+M_pnw()*M_pns()
def M_psw(k:Nat,s:Nat)->Real: return M_pw(k)*M_pq(k,s)*sqrt(pi/(M_pa(k)+M_pb(k,s)))**3
def M_pst(k:Nat,s:Nat)->Real: return M_pa(k)*M_pb(k,s)/(M_pa(k)+M_pb(k,s))
@table(M_pn)
def M_puw(j:Nat)->Real: return -M_ovc(j) if j<M_onv() else M_psw((j-M_onv())//M_pns(),(j-M_onv())%M_pns())
@table(M_pn)
def M_put(j:Nat)->Real: return M_ovt(j) if j<M_onv() else M_pst((j-M_onv())//M_pns(),(j-M_onv())%M_pns())
def M_puA(j:Nat)->Nat: return M_ovA(j) if j<M_onv() else M_pA((j-M_onv())%M_pns())
def M_prw(B:Nat,j:Nat)->Real: return M_puw(j) if M_puA(j)==B else 0
assert all((all((0<=M_put(j)) for j in range(M_pn)) and 0<=M_pet(B) and 0<=(-M_nZ(B))+M_pet(B)/sqrt(M_g(0)) and M_prc(B)<=sum((min(M_prw(B,j),0)) for j in range(M_pn))+((-M_nZ(B))+M_pet(B)/sqrt(M_g(0)))/sqrt(M_g(0)) and M_prc(B)<=sum((min(M_prw(B,j),0)*exp(-M_put(j)*M_g(12000))) for j in range(M_pn))+min((-M_nZ(B)),0)/sqrt(M_g(12000)) and all((M_prc(B)<=sum((lowE(M_prw(B,j),M_put(j),(M_g(i)+M_g(i+1))/2,M_g(i+e))) for j in range(M_pn))+lowR((-M_nZ(B)),M_pet(B),(M_g(i)+M_g(i+1))/2,M_g(i+e))) for i in range(12000) for e in range(2))) for B in range(M_na))
assert M_otau()+4*sum((M_pet(B)) for B in range(M_na))<=1/2
@table(M_pK()+1)
def M_pg(i:Nat)->Real: return exp(i*M_phs()-14)
def M_pom(x:Real,y:Real)->Real: return min(sum((lowE(M_lkw(j),M_lkt(j),x,x)) for j in range(M_lnk())),sum((lowE(M_lkw(j),M_lkt(j),x,y)) for j in range(M_lnk())))
@table(M_pK())
def M_po(i:Nat)->Real: return M_pom(M_pg(i),M_pg(i+1))
M_po0=M_pom(0,M_pg(0))
M_po1=sum((M_lkw(j)*exp(-M_lkt(j)*M_pg(M_pK())) if M_lkt(j)<0 else min(M_lkw(j),0)) for j in range(M_lnk()))
assert 0<M_po0 and 0<M_po1 and all((0<M_po(i)) for i in range(M_pK())) and all((0<=M_lkt(j) or 0<=M_lkw(j)) for j in range(M_lnk()))
assert all((0<=M_pwt(j)) for j in range(M_pnw())) and 0<=0 and 0<=1+0/sqrt(M_pg(0)) and 1/M_po0-M_pec()<=sum((min(M_pww(j),0)) for j in range(M_pnw()))+(1+0/sqrt(M_pg(0)))/sqrt(M_pg(0)) and 1/M_po1-M_pec()<=sum((min(M_pww(j),0)*exp(-M_pwt(j)*M_pg(M_pK()))) for j in range(M_pnw()))+min(1,0)/sqrt(M_pg(M_pK())) and all((1/M_po(i)-M_pec()<=sum((lowE(M_pww(j),M_pwt(j),(M_pg(i)+M_pg(i+1))/2,M_pg(i+e))) for j in range(M_pnw()))+lowR(1,0,(M_pg(i)+M_pg(i+1))/2,M_pg(i+e))) for i in range(M_pK()) for e in range(2))
M_pc=sum((M_pw(k)*((M_N*g3(M_pa(k),M_pa(k),0)+sum((M_pq(k,s)*M_pq(k,r)*g3(M_pb(k,s),M_pb(k,r),(M_nz(M_pA(s))-M_nz(M_pA(r)))**2)) for s in range(M_pns()) for r in range(M_pns())))/2)) for k in range(M_pnw()))

def M_zac(i0:Nat)->Nat: ...
def M_zc(i0:Nat,i1:Nat)->Real: ...
def M_zl(i0:Nat,i1:Nat)->Real: ...
def M_zv()->Real: ...
def M_zn(i0:Nat)->Nat: ...
def M_znm()->Nat: ...
def M_zp(i0:Nat,i1:Nat)->Nat: ...
def M_zq(i0:Nat,i1:Nat)->Nat: ...
def M_zI(i0:Nat,i1:Nat,i2:Nat)->Nat: ...
def M_zs(i0:Nat,i1:Nat)->Real: ...
def M_zd(i0:Nat,i1:Nat)->Real: ...
def M_zsa()->Real: ...
def M_zsz()->Real: ...
def M_zea(i0:Nat,i1:Nat)->Real: ...
def M_zez(i0:Nat,i1:Nat)->Real: ...

def M_zSB(i0:Nat,i1:Nat,i2:Nat)->Real: ...
def M_zSn(i0:Nat)->Nat: ...
def M_zSb(g:Nat,k:Nat,a:Nat,b:Nat)->Real: return M_zSB(a,b,k) if xr(M_lsy(a),M_lsy(b))==g and 1<M_zac(a)+M_zac(b) else 0
def M_zSK(a:Nat,b:Nat,c:Nat,d:Nat)->Real:
    g=xr(M_lsy(a),M_lsy(b))
    return sum((M_zSB(a,b,k)*M_zSB(c,d,k)) for k in range(M_zSn(g)))

def M_zSKn()->Nat: ...
def M_zSKro(i0:Nat,i1:Nat)->Nat: ...
def M_zSKjx(i0:Nat,i1:Nat)->Nat: ...
def M_zSKk(i0:Nat,i1:Nat)->Nat: ...
def M_zSKj(i0:Nat,i1:Nat)->Nat: ...
@table(M_zSKn(),64)
def M_zSKt(K:Nat,k:Nat)->Real: return M_zSK(M_zSKk(0,K),M_zSKk(1,K),M_zSKj(0,M_zSKk(2,K)+k),M_zSKj(1,M_zSKk(2,K)+k))
def M_zSKm(a:Nat,b:Nat,c:Nat,d:Nat)->Real:
    J=M_zSKjx(c,d)
    K=M_zSKro(a,b)+J//64
    k=J%64
    return M_zSKt(K,k) if M_zSKk(0,K)==a and M_zSKk(1,K)==b and M_zSKj(0,M_zSKk(2,K)+k)==c and M_zSKj(1,M_zSKk(2,K)+k)==d else M_zSK(a,b,c,d)

def M_zSk(a:Nat,b:Nat,c:Nat,d:Nat)->Real: return (M_zSKm(a,b,c,d) if c<a or (c==a and d<=b) else M_zSKm(c,d,a,b)) if xr(M_lsy(a),M_lsy(b))==xr(M_lsy(c),M_lsy(d)) and 1<M_zac(a)+M_zac(b) and 1<M_zac(c)+M_zac(d) else 0

def M_zTB(i0:Nat,i1:Nat,i2:Nat)->Real: ...
def M_zTn(i0:Nat)->Nat: ...
def M_zTb(g:Nat,k:Nat,a:Nat,b:Nat)->Real: return M_zTB(a,b,k) if xr(M_lsy(a),M_lsy(b))==g and 1<M_zac(a)+M_zac(b) else 0
def M_zTK(a:Nat,b:Nat,c:Nat,d:Nat)->Real:
    g=xr(M_lsy(a),M_lsy(b))
    return sum((M_zTB(a,b,k)*M_zTB(c,d,k)) for k in range(M_zTn(g)))

def M_zTKn()->Nat: ...
def M_zTKro(i0:Nat,i1:Nat)->Nat: ...
def M_zTKjx(i0:Nat,i1:Nat)->Nat: ...
def M_zTKk(i0:Nat,i1:Nat)->Nat: ...
def M_zTKj(i0:Nat,i1:Nat)->Nat: ...
@table(M_zTKn(),64)
def M_zTKt(K:Nat,k:Nat)->Real: return M_zTK(M_zTKk(0,K),M_zTKk(1,K),M_zTKj(0,M_zTKk(2,K)+k),M_zTKj(1,M_zTKk(2,K)+k))
def M_zTKm(a:Nat,b:Nat,c:Nat,d:Nat)->Real:
    J=M_zTKjx(c,d)
    K=M_zTKro(a,b)+J//64
    k=J%64
    return M_zTKt(K,k) if M_zTKk(0,K)==a and M_zTKk(1,K)==b and M_zTKj(0,M_zTKk(2,K)+k)==c and M_zTKj(1,M_zTKk(2,K)+k)==d else M_zTK(a,b,c,d)

def M_zTk(a:Nat,b:Nat,c:Nat,d:Nat)->Real: return (M_zTKm(a,b,c,d) if c<a or (c==a and d<=b) else M_zTKm(c,d,a,b)) if xr(M_lsy(a),M_lsy(b))==xr(M_lsy(c),M_lsy(d)) and 1<M_zac(a)+M_zac(b) and 1<M_zac(c)+M_zac(d) else 0

@table(M_lm(),M_lm())
def M_zA(p:Nat,q:Nat)->Real: return sum((M_zl(k,p)*M_zl(k,q)) for k in range(M_lm()))
assert 0<=M_zv() and 0<M_zsa() and 0<M_zsz() and all((M_lsy(p)==M_lsy(q) or M_zA(p,q)==0) for p in range(M_lm()) for q in range(M_lm()))
assert psd(M_lm(),lambda p,q:M_lh(p,q)-(sum((M_zSk(r,p,r,q)) for r in range(M_lm()))+sum((2*M_zc(g,k)*M_zSb(g,k,p,q)) for g in range(4) for k in range(M_zSn(g)))+3*sum((M_zTk(r,p,r,q)) for r in range(M_lm()))+(real(M_N)-1)*M_zA(p,q)+-M_zv()*dl(p,q)))
def M_zZ0(p:Nat,q:Nat,r:Nat,s:Nat)->Real: return M_zSk(r,p,q,s)-M_zTk(r,p,q,s)-2*M_zTk(s,p,q,r)-dl(q,s)*M_zA(p,r)
def M_zZ(p:Nat,q:Nat,r:Nat,s:Nat)->Real: return M_zZ0(p,q,r,s)+M_zZ0(q,p,s,r)
def M_zO(p:Nat,q:Nat,r:Nat,s:Nat)->Real: return M_ler(p,r,q,s)
def M_zU(p:Nat,q:Nat,r:Nat,s:Nat)->Real: return dl(p,r)*dl(q,s)
def M_zsg(b:Nat)->Real: return 1 if b%2==0 else -1
def M_zZb(b:Nat,I:Nat,J:Nat)->Real: return 2*(M_zZ(M_zp(b,I),M_zq(b,I),M_zp(b,J),M_zq(b,J))+M_zsg(b)*M_zZ(M_zp(b,I),M_zq(b,I),M_zq(b,J),M_zp(b,J)))
def M_zOb(b:Nat,I:Nat,J:Nat)->Real: return 2*(M_zO(M_zp(b,I),M_zq(b,I),M_zp(b,J),M_zq(b,J))+M_zsg(b)*M_zO(M_zp(b,I),M_zq(b,I),M_zq(b,J),M_zp(b,J)))
def M_zUb(b:Nat,I:Nat,J:Nat)->Real: return 2*(M_zU(M_zp(b,I),M_zq(b,I),M_zp(b,J),M_zq(b,J))+M_zsg(b)*M_zU(M_zp(b,I),M_zq(b,I),M_zq(b,J),M_zp(b,J)))

assert all((M_zp(b,I)<M_lm() and M_zq(b,I)<M_lm() and xr(M_lsy(M_zp(b,I)),M_lsy(M_zq(b,I)))==b//2 and all((M_zs(b,I)*M_zd(b,J)*M_zUb(b,I,J)==dl(I,J)) for J in range(M_zn(b)))) for b in range(8) for I in range(M_zn(b)))
assert all(((p==q and e==1) or (M_zI(p,q,e)<M_zn(2*xr(M_lsy(p),M_lsy(q))+e) and M_zp(2*xr(M_lsy(p),M_lsy(q))+e,M_zI(p,q,e))==p and M_zq(2*xr(M_lsy(p),M_lsy(q))+e,M_zI(p,q,e))==q)) for p in range(M_lm()) for q in range(p+1) for e in range(2))
@table(8,M_znm(),M_znm())
def M_za0(b:Nat,I:Nat,J:Nat)->Nat: return rn(26,33554432,0,M_zs(b,I)*M_zs(b,J)*M_zOb(b,I,J)*M_zsa()+33554432.5+dl(I,J)*M_zea(b,I)) if J<=I and I<M_zn(b) else 0
@table(8,M_znm(),M_znm())
def M_zy0(b:Nat,I:Nat,J:Nat)->Nat: return rn(26,33554432,0,M_zd(b,I)*M_zd(b,J)*M_zZb(b,I,J)*M_zsz()+33554432.5+dl(I,J)*M_zez(b,I)) if J<=I and I<M_zn(b) else 0
@table(8,M_znm(),M_znm())
def M_za(b:Nat,I:Nat,J:Nat)->Nat: return M_za0(b,max(I,J),min(I,J))
@table(8,M_znm(),M_znm())
def M_zy(b:Nat,I:Nat,J:Nat)->Nat: return M_zy0(b,max(I,J),min(I,J))
def M_zar(b:Nat,I:Nat,J:Nat)->Real: return (real(M_za(b,I,J))-33554432)/M_zsa()
def M_zyr(b:Nat,I:Nat,J:Nat)->Real: return (real(M_zy(b,I,J))-33554432)/M_zsz()
@table(8,M_znm())
def M_zra(b:Nat,I:Nat)->Nat: return sum((M_za(b,I,k)) for k in range(M_zn(b)))
@table(8,M_znm())
def M_zry(b:Nat,I:Nat)->Nat: return sum((M_zy(b,I,k)) for k in range(M_zn(b)))
@table(8,M_znm(),M_znm())
def M_zc0(b:Nat,I:Nat,J:Nat)->Nat: return sum((M_za(b,I,k)*M_zy(b,J,k)) for k in range(M_zn(b)))+M_zn(b)*1125899906842624+2251799813685248-33554432*(M_zra(b,I)+M_zry(b,J)) if I<M_zn(b) and J<M_zn(b) else 0
@table(8,M_znm())
def M_zrc(b:Nat,I:Nat)->Real: return sum((real(M_zc0(b,I,k))) for k in range(M_zn(b)))
def M_zW(b:Nat,I:Nat,J:Nat)->Real: return (real(sum((M_zc0(b,I,k)%67108864*M_za(b,J,k)) for k in range(M_zn(b))))+67108864*real(sum((M_zc0(b,I,k)//67108864*M_za(b,J,k)) for k in range(M_zn(b))))-33554432*M_zrc(b,I)-2251799813685248*(real(M_zra(b,J))-33554432*real(M_zn(b))))/(M_zsa()*M_zsz()*M_zsa())
assert all((0<M_zc0(b,I,J)) for b in range(8) for I in range(M_zn(b)) for J in range(M_zn(b)))
assert all((psd(M_zn(b),lambda I,J:M_zar(b,I,J)-M_zs(b,I)*M_zs(b,J)*M_zOb(b,I,J)) and psd(M_zn(b),lambda I,J:M_zyr(b,I,J)-M_zd(b,I)*M_zd(b,J)*M_zZb(b,I,J)) and psd(M_zn(b),lambda I,J:0 if I<J else (1 if I==J else 2)*(M_zar(b,I,J)-M_zW(b,I,J)-0.000000000000000000000001*dl(I,J)))) for b in range(8))
assert M_lo<=show(M_en+M_N*sum((M_prc(B)) for B in range(M_na))-M_N*(real(M_N)-1)/2*M_pec()-M_pc-(sum((M_zc(g,k)**2) for g in range(4) for k in range(M_zSn(g)))+M_zv()*M_N))

N_N=7
N_na=1
N_u0=5
N_u1=2
N_lo=-54.8812
N_hi=-54.5575
def N_nZ(i:Nat)->Real: return real(7)
def N_nz(i:Nat)->Real: return real(0)

def N_cz(i:Nat)->Real: return 0 if i==0 else N_nz(i-1)
N_en=sum((N_nZ(i)*N_nZ(j)/abs(N_nz(i)-N_nz(j))) for i in range(N_na) for j in range(i))
@table(12001)
def N_g(i:Nat)->Real: return exp(i/220-36)

def N_un()->Nat: ...
def N_upr(i0:Nat)->Real: ...
def N_upl(i0:Nat,i1:Nat)->Nat: ...
@table(N_un())
def N_upa(i:Nat)->Real: return max(N_upr(i),1/1024)
@table(N_un())
def N_upb(i:Nat)->Nat: return N_upl(i,0)%2+2*(N_upl(i,1)%2)
def N_upc(i:Nat,k:Nat)->Nat: return N_upl(i,3) if k==2 else 0

def N_unf()->Nat: ...
def N_ufr(i0:Nat,i1:Nat)->Real: ...
def N_ufl(i0:Nat,i1:Nat)->Nat: ...
@table(N_unf())
def N_ufa(i:Nat)->Real: return max(N_ufr(i,0),1/1024)
@table(N_unf())
def N_ufb(i:Nat)->Real: return max(N_ufr(i,1),0)
@table(N_unf())
def N_ufp(i:Nat)->Real: return N_ufa(i)+N_ufb(i)
@table(N_unf())
def N_ufz(i:Nat)->Real: return (N_ufa(i)*N_cz(N_ufl(i,3))+N_ufb(i)*N_cz(N_ufl(i,4)))/(N_ufa(i)+N_ufb(i))
@table(N_unf())
def N_ufn(i:Nat)->Nat: return N_ufl(i,0)+N_ufl(i,1)+1+N_ufl(i,2)
@table(N_unf(),9)
def N_ufE(i:Nat,k:Nat)->Real: return 0 if k<N_ufl(i,2) else (-1)**N_ufl(i,2)*(ga(N_ufa(i)*N_ufb(i)/(N_ufa(i)+N_ufb(i)),N_cz(N_ufl(i,3))-N_cz(N_ufl(i,4)))*EE(N_ufl(i,0)+N_ufl(i,1),k-N_ufl(i,2),N_ufl(i,0),N_ufa(i)+N_ufb(i),N_ufz(i)-N_cz(N_ufl(i,3)),N_ufz(i)-N_cz(N_ufl(i,4))))
def N_uok(i:Nat,a:Real,l:Nat,z:Nat,b:Real,m:Nat,w:Nat,d:Nat)->Nat: return 1 if N_ufa(i)==a and N_ufb(i)==b and N_ufl(i,0)==l and N_ufl(i,1)==m and N_ufl(i,2)==d and N_ufl(i,3)==z and N_ufl(i,4)==w else 0
def N_uOH(m:Real,i:Nat,j:Nat)->Real:
    d=N_ufz(i)-N_ufz(j)
    @table(N_ufn(i)+N_ufn(j)-1)
    def h(k:Nat)->Real: return hp(k,m,d)
    return ga(m,d)*sum(((N_ufE(i,k) if k%2==0 else -N_ufE(i,k))*sum((N_ufE(j,l)*h(k+l)) for l in range(N_ufn(j)))) for k in range(N_ufn(i)))
def N_uOo(i:Nat,j:Nat)->Real: return sqrt(pi/(N_ufp(i)+N_ufp(j)))*N_uOH(N_ufp(i)*N_ufp(j)/(N_ufp(i)+N_ufp(j)),i,j)
def N_uKk(t:Real,i:Nat,j:Nat)->Real:
    p=N_ufp(i)*N_ufp(j)
    q=p+t*(N_ufp(i)+N_ufp(j))
    return pi/sqrt(q)*N_uOH(p*t/q,i,j)

def N_hnf()->Nat: ...
def N_hfr(i0:Nat,i1:Nat)->Real: ...
def N_hfl(i0:Nat,i1:Nat)->Nat: ...
@table(N_hnf())
def N_hfa(i:Nat)->Real: return max(N_hfr(i,0),1/1024)
@table(N_hnf())
def N_hfb(i:Nat)->Real: return max(N_hfr(i,1),0)
@table(N_hnf())
def N_hfp(i:Nat)->Real: return N_hfa(i)+N_hfb(i)
@table(N_hnf())
def N_hfz(i:Nat)->Real: return (N_hfa(i)*N_cz(N_hfl(i,3))+N_hfb(i)*N_cz(N_hfl(i,4)))/(N_hfa(i)+N_hfb(i))
@table(N_hnf())
def N_hfn(i:Nat)->Nat: return N_hfl(i,0)+N_hfl(i,1)+1+N_hfl(i,2)
@table(N_hnf(),9)
def N_hfE(i:Nat,k:Nat)->Real: return 0 if k<N_hfl(i,2) else (-1)**N_hfl(i,2)*(ga(N_hfa(i)*N_hfb(i)/(N_hfa(i)+N_hfb(i)),N_cz(N_hfl(i,3))-N_cz(N_hfl(i,4)))*EE(N_hfl(i,0)+N_hfl(i,1),k-N_hfl(i,2),N_hfl(i,0),N_hfa(i)+N_hfb(i),N_hfz(i)-N_cz(N_hfl(i,3)),N_hfz(i)-N_cz(N_hfl(i,4))))
def N_hok(i:Nat,a:Real,l:Nat,z:Nat,b:Real,m:Nat,w:Nat,d:Nat)->Nat: return 1 if N_hfa(i)==a and N_hfb(i)==b and N_hfl(i,0)==l and N_hfl(i,1)==m and N_hfl(i,2)==d and N_hfl(i,3)==z and N_hfl(i,4)==w else 0
def N_hOH(m:Real,i:Nat,j:Nat)->Real:
    d=N_hfz(i)-N_hfz(j)
    @table(N_hfn(i)+N_hfn(j)-1)
    def h(k:Nat)->Real: return hp(k,m,d)
    return ga(m,d)*sum(((N_hfE(i,k) if k%2==0 else -N_hfE(i,k))*sum((N_hfE(j,l)*h(k+l)) for l in range(N_hfn(j)))) for k in range(N_hfn(i)))
def N_hOo(i:Nat,j:Nat)->Real: return sqrt(pi/(N_hfp(i)+N_hfp(j)))*N_hOH(N_hfp(i)*N_hfp(j)/(N_hfp(i)+N_hfp(j)),i,j)
def N_hKk(t:Real,i:Nat,j:Nat)->Real:
    p=N_hfp(i)*N_hfp(j)
    q=p+t*(N_hfp(i)+N_hfp(j))
    return pi/sqrt(q)*N_hOH(p*t/q,i,j)

def N_hnv()->Nat: ...
def N_hvc(i0:Nat)->Real: ...
def N_hvt(i0:Nat)->Real: ...
def N_hvA(i0:Nat)->Nat: ...
def N_htau()->Real: ...
def N_hia(i0:Nat,i1:Nat,i2:Nat)->Nat: ...
@table(3+N_hnv())
def N_hcf(j:Nat)->Real: return -N_htau() if j<3 else N_hvc(j-3)
assert 0<N_hnv() and N_hvt(0)==0 and all((0<=N_hvt(j) and N_hvA(j)<N_na) for j in range(N_hnv()))
assert all((all((N_hok(N_hia(i,j,k),N_upa(i),N_upl(i,k),N_upc(i,k),0,0,0,2 if j==k else 0)==1) for j in range(3)) and all((N_hok(N_hia(i,3+j,k),N_upa(i),N_upl(i,k),N_upc(i,k),N_hvt(j),0,N_hvA(j)+1 if k==2 else 0,0)==1) for j in range(N_hnv()))) for i in range(N_un()) for k in range(3))

def N_um()->Nat: ...
def N_usy(i0:Nat)->Nat: ...
def N_uC0(i0:Nat,i1:Nat)->Real: ...
def N_uso(i0:Nat)->Nat: ...
def N_uss(i0:Nat)->Nat: ...
def N_ut(i0:Nat,i1:Nat,i2:Nat,i3:Nat)->Real: ...
def N_urc(i0:Nat)->Real: ...
def N_uec()->Real: ...
def N_uet()->Real: ...
def N_uo3(a:Nat,j:Nat,b:Nat)->Real: return N_hOo(N_hia(a,j,0),N_hia(b,3,0))*N_hOo(N_hia(a,j,1),N_hia(b,3,1))*N_hOo(N_hia(a,j,2),N_hia(b,3,2))
@table(N_un(),N_un())
def N_uSp(a:Nat,b:Nat)->Real: return N_uo3(a,3,b)
@table(N_un(),N_un())
def N_uHp(a:Nat,b:Nat)->Real: return sum((N_hcf(j)*N_uo3(a,j,b)) for j in range(3+N_hnv()))
@table(N_um(),N_un())
def N_uS1(p:Nat,b:Nat)->Real: return sum((N_uC0(p,a)*N_uSp(a,b)) for a in range(N_un()))
@table(N_um(),N_um())
def N_uS0(p:Nat,q:Nat)->Real: return sum((N_uC0(q,b)*N_uS1(p,b)) for b in range(N_un()))
@table(N_um(),N_um())
def N_uG(p:Nat,k:Nat)->Real: return dl(p,k)-sum((sum((N_uG(j,l)*N_uS0(l,p)) for l in range(N_um()))/sum((N_uG(j,l)*N_uS0(l,j)) for l in range(N_um()))*N_uG(j,k)) for j in range(p))
@table(N_um())
def N_unr(p:Nat)->Real: return sum((N_uG(p,l)*N_uS0(l,p)) for l in range(N_um()))
assert all((0<N_unr(p)) for p in range(N_um()))
@table(N_um(),N_un())
def N_uC(p:Nat,a:Nat)->Real: return sum((N_uG(p,k)*N_uC0(k,a)) for k in range(N_um()))/sqrt(N_unr(p))
@table(N_um(),N_un())
def N_uH1(p:Nat,b:Nat)->Real: return sum((N_uC(p,a)*N_uHp(a,b)) for a in range(N_un()))
@table(N_um(),N_um())
def N_uH(p:Nat,q:Nat)->Real: return sum((N_uC(q,b)*N_uH1(p,b)) for b in range(N_un()))

def N_unk()->Nat: ...
def N_ukw(i0:Nat)->Real: ...
def N_ukt(i0:Nat)->Real: ...
def N_unx()->Nat: ...
def N_upx(i0:Nat,i1:Nat,i2:Nat)->Nat: ...
def N_ulo(i0:Nat)->Nat: ...
def N_ucn(i0:Nat)->Nat: ...
assert all((N_upx(i,j,k)<N_unf() and (N_uok(N_upx(i,j,k)+(N_unx() if k==2 else 0),N_upa(i),N_upl(i,k),N_upc(i,k),N_upa(j),N_upl(j,k),N_upc(j,k),0)==1 or N_uok(N_upx(i,j,k)+(N_unx() if k==2 else 0),N_upa(j),N_upl(j,k),N_upc(j,k),N_upa(i),N_upl(i,k),N_upc(i,k),0)==1)) for i in range(N_un()) for j in range(i+1) for k in range(3))
assert all((0<N_upa(i)+N_ukt(t)) for i in range(N_un()) for t in range(N_unk()))
assert all((N_usy(p)<4 and N_ulo(p)+N_ucn(p)<=N_un() and all((N_upb(u)==N_usy(p) if N_ulo(p)<=u and u<N_ulo(p)+N_ucn(p) else N_uC(p,u)==0) for u in range(N_un()))) for p in range(N_um()))
@table(N_unx(),N_unx(),N_unk())
def N_uTX(i:Nat,j:Nat,t:Nat)->Real: return N_uKk(N_ukt(t),i,j) if j<=i else 0
def N_uZ1(i:Nat,j:Nat,t:Nat)->Real: return N_ukw(t)*N_uKk(N_ukt(t),i+N_unx(),j+N_unx())
def N_uZ0(i:Nat,e:Nat,j:Nat,t:Nat)->Real: return N_uZ1(i,j,t)

def N_uZ0n()->Nat: ...
def N_uZ0ro(i0:Nat,i1:Nat)->Nat: ...
def N_uZ0jx(i0:Nat,i1:Nat)->Nat: ...
def N_uZ0k(i0:Nat,i1:Nat)->Nat: ...
def N_uZ0j(i0:Nat,i1:Nat)->Nat: ...
@table(N_uZ0n(),64)
def N_uZ0t(K:Nat,k:Nat)->Real: return N_uZ0(N_uZ0k(0,K),N_uZ0k(1,K),N_uZ0j(0,N_uZ0k(2,K)+k),N_uZ0j(1,N_uZ0k(2,K)+k))
def N_uZ0m(a:Nat,b:Nat,c:Nat,d:Nat)->Real:
    J=N_uZ0jx(c,d)
    K=N_uZ0ro(a,b)+J//64
    k=J%64
    return N_uZ0t(K,k) if N_uZ0k(0,K)==a and N_uZ0k(1,K)==b and N_uZ0j(0,N_uZ0k(2,K)+k)==c and N_uZ0j(1,N_uZ0k(2,K)+k)==d else N_uZ0(a,b,c,d)

def N_uR0(a:Nat,b:Nat,c:Nat,d:Nat)->Real:
    i=max(N_upx(a,b,0),N_upx(c,d,0))
    j=min(N_upx(a,b,0),N_upx(c,d,0))
    k=max(N_upx(a,b,1),N_upx(c,d,1))
    l=min(N_upx(a,b,1),N_upx(c,d,1))
    u=max(N_upx(a,b,2),N_upx(c,d,2))
    v=min(N_upx(a,b,2),N_upx(c,d,2))
    return sum((N_uTX(i,j,t)*N_uTX(k,l,t)*N_uZ0m(u,0,v,t)) for t in range(N_unk()))

def N_uR0n()->Nat: ...
def N_uR0ro(i0:Nat,i1:Nat)->Nat: ...
def N_uR0jx(i0:Nat,i1:Nat)->Nat: ...
def N_uR0k(i0:Nat,i1:Nat)->Nat: ...
def N_uR0j(i0:Nat,i1:Nat)->Nat: ...
@table(N_uR0n(),64)
def N_uR0t(K:Nat,k:Nat)->Real: return N_uR0(N_uR0k(0,K),N_uR0k(1,K),N_uR0j(0,N_uR0k(2,K)+k),N_uR0j(1,N_uR0k(2,K)+k))
def N_uR0m(a:Nat,b:Nat,c:Nat,d:Nat)->Real:
    J=N_uR0jx(c,d)
    K=N_uR0ro(a,b)+J//64
    k=J%64
    return N_uR0t(K,k) if N_uR0k(0,K)==a and N_uR0k(1,K)==b and N_uR0j(0,N_uR0k(2,K)+k)==c and N_uR0j(1,N_uR0k(2,K)+k)==d else N_uR0(a,b,c,d)

def N_uQ0(a:Nat,b:Nat,c:Nat,d:Nat)->Real: return N_uR0m(a,b,c,d) if c<a or (c==a and d<=b) else N_uR0m(c,d,a,b)
def N_uR1(a:Nat,b:Nat,r:Nat,d:Nat)->Real: return sum((N_uC(r,N_ulo(r)+u)*N_uQ0(a,b,max(N_ulo(r)+u,d),min(N_ulo(r)+u,d))) for u in range(N_ucn(r)))

def N_uR1n()->Nat: ...
def N_uR1ro(i0:Nat,i1:Nat)->Nat: ...
def N_uR1jx(i0:Nat,i1:Nat)->Nat: ...
def N_uR1k(i0:Nat,i1:Nat)->Nat: ...
def N_uR1j(i0:Nat,i1:Nat)->Nat: ...
@table(N_uR1n(),64)
def N_uR1t(K:Nat,k:Nat)->Real: return N_uR1(N_uR1k(0,K),N_uR1k(1,K),N_uR1j(0,N_uR1k(2,K)+k),N_uR1j(1,N_uR1k(2,K)+k))
def N_uR1m(a:Nat,b:Nat,c:Nat,d:Nat)->Real:
    J=N_uR1jx(c,d)
    K=N_uR1ro(a,b)+J//64
    k=J%64
    return N_uR1t(K,k) if N_uR1k(0,K)==a and N_uR1k(1,K)==b and N_uR1j(0,N_uR1k(2,K)+k)==c and N_uR1j(1,N_uR1k(2,K)+k)==d else N_uR1(a,b,c,d)

def N_uR2(a:Nat,b:Nat,r:Nat,s:Nat)->Real: return sum((N_uC(s,N_ulo(s)+u)*N_uR1m(a,b,r,N_ulo(s)+u)) for u in range(N_ucn(s)))

def N_uR2n()->Nat: ...
def N_uR2ro(i0:Nat,i1:Nat)->Nat: ...
def N_uR2jx(i0:Nat,i1:Nat)->Nat: ...
def N_uR2k(i0:Nat,i1:Nat)->Nat: ...
def N_uR2j(i0:Nat,i1:Nat)->Nat: ...
@table(N_uR2n(),64)
def N_uR2t(K:Nat,k:Nat)->Real: return N_uR2(N_uR2k(0,K),N_uR2k(1,K),N_uR2j(0,N_uR2k(2,K)+k),N_uR2j(1,N_uR2k(2,K)+k))
def N_uR2m(a:Nat,b:Nat,c:Nat,d:Nat)->Real:
    J=N_uR2jx(c,d)
    K=N_uR2ro(a,b)+J//64
    k=J%64
    return N_uR2t(K,k) if N_uR2k(0,K)==a and N_uR2k(1,K)==b and N_uR2j(0,N_uR2k(2,K)+k)==c and N_uR2j(1,N_uR2k(2,K)+k)==d else N_uR2(a,b,c,d)

def N_uR3(r:Nat,s:Nat,p:Nat,b:Nat)->Real: return sum((N_uC(p,N_ulo(p)+u)*N_uR2m(max(N_ulo(p)+u,b),min(N_ulo(p)+u,b),r,s)) for u in range(N_ucn(p)))

def N_uR3n()->Nat: ...
def N_uR3ro(i0:Nat,i1:Nat)->Nat: ...
def N_uR3jx(i0:Nat,i1:Nat)->Nat: ...
def N_uR3k(i0:Nat,i1:Nat)->Nat: ...
def N_uR3j(i0:Nat,i1:Nat)->Nat: ...
@table(N_uR3n(),64)
def N_uR3t(K:Nat,k:Nat)->Real: return N_uR3(N_uR3k(0,K),N_uR3k(1,K),N_uR3j(0,N_uR3k(2,K)+k),N_uR3j(1,N_uR3k(2,K)+k))
def N_uR3m(a:Nat,b:Nat,c:Nat,d:Nat)->Real:
    J=N_uR3jx(c,d)
    K=N_uR3ro(a,b)+J//64
    k=J%64
    return N_uR3t(K,k) if N_uR3k(0,K)==a and N_uR3k(1,K)==b and N_uR3j(0,N_uR3k(2,K)+k)==c and N_uR3j(1,N_uR3k(2,K)+k)==d else N_uR3(a,b,c,d)

def N_uR4(r:Nat,s:Nat,p:Nat,q:Nat)->Real: return sum((N_uC(q,N_ulo(q)+u)*N_uR3m(r,s,p,N_ulo(q)+u)) for u in range(N_ucn(q)))

def N_uR4n()->Nat: ...
def N_uR4ro(i0:Nat,i1:Nat)->Nat: ...
def N_uR4jx(i0:Nat,i1:Nat)->Nat: ...
def N_uR4k(i0:Nat,i1:Nat)->Nat: ...
def N_uR4j(i0:Nat,i1:Nat)->Nat: ...
@table(N_uR4n(),64)
def N_uR4t(K:Nat,k:Nat)->Real: return N_uR4(N_uR4k(0,K),N_uR4k(1,K),N_uR4j(0,N_uR4k(2,K)+k),N_uR4j(1,N_uR4k(2,K)+k))
def N_uR4m(a:Nat,b:Nat,c:Nat,d:Nat)->Real:
    J=N_uR4jx(c,d)
    K=N_uR4ro(a,b)+J//64
    k=J%64
    return N_uR4t(K,k) if N_uR4k(0,K)==a and N_uR4k(1,K)==b and N_uR4j(0,N_uR4k(2,K)+k)==c and N_uR4j(1,N_uR4k(2,K)+k)==d else N_uR4(a,b,c,d)

def N_uQ4(a:Nat,b:Nat,c:Nat,d:Nat)->Real: return N_uR4m(a,b,c,d) if c<a or (c==a and d<=b) else N_uR4m(c,d,a,b)
def N_uer(p:Nat,q:Nat,r:Nat,s:Nat)->Real: return N_uQ4(max(p,q),min(p,q),max(r,s),min(r,s)) if xr(N_usy(p),N_usy(q))==xr(N_usy(r),N_usy(s)) else 0

def N_urw(B:Nat,j:Nat)->Real: return N_hvc(j) if N_hvA(j)==B else 0
assert all((all((0<=N_hvt(j)) for j in range(N_hnv())) and 0<=0 and 0<=N_nZ(B)+0/sqrt(N_g(0)) and N_urc(B)<=sum((min(N_urw(B,j),0)) for j in range(N_hnv()))+(N_nZ(B)+0/sqrt(N_g(0)))/sqrt(N_g(0)) and N_urc(B)<=sum((min(N_urw(B,j),0)*exp(-N_hvt(j)*N_g(12000))) for j in range(N_hnv()))+min(N_nZ(B),0)/sqrt(N_g(12000)) and all((N_urc(B)<=sum((lowE(N_urw(B,j),N_hvt(j),(N_g(i)+N_g(i+1))/2,N_g(i+e))) for j in range(N_hnv()))+lowR(N_nZ(B),0,(N_g(i)+N_g(i+1))/2,N_g(i+e))) for i in range(12000) for e in range(2))) for B in range(N_na))
assert all((0<=N_ukt(j)) for j in range(N_unk())) and 0<=N_uet() and 0<=(-1)+N_uet()/sqrt(N_g(0)) and N_uec()<=sum((min(N_ukw(j),0)) for j in range(N_unk()))+((-1)+N_uet()/sqrt(N_g(0)))/sqrt(N_g(0)) and N_uec()<=sum((min(N_ukw(j),0)*exp(-N_ukt(j)*N_g(12000))) for j in range(N_unk()))+min((-1),0)/sqrt(N_g(12000)) and all((N_uec()<=sum((lowE(N_ukw(j),N_ukt(j),(N_g(i)+N_g(i+1))/2,N_g(i+e))) for j in range(N_unk()))+lowR((-1),N_uet(),(N_g(i)+N_g(i+1))/2,N_g(i+e))) for i in range(12000) for e in range(2))
assert 1/2+2*N_uet()*(real(N_N)-1)<=N_htau()
N_uv=2*N_um()-N_N
assert N_N<=2*N_um() and sum((dl(N_uss(i),0)) for i in range(N_N))==N_u0 and sum((dl(N_uss(i),1)) for i in range(N_N))==N_u1 and all((N_uso(i)<N_um() and N_uss(i)<2 and all((i==j or not (N_uso(i)==N_uso(j) and N_uss(i)==N_uss(j))) for j in range(2*N_um()))) for i in range(2*N_um()))
def N_ut1(i:Nat,j:Nat,a:Nat,b:Nat)->Real: return N_ut(i,j,a,b)-N_ut(i,j,b,a)
@table(N_N,N_N,N_uv,N_uv)
def N_uT(i:Nat,j:Nat,a:Nat,b:Nat)->Real: return N_ut1(i,j,a,b)-N_ut1(j,i,a,b) if N_uss(i)+N_uss(j)==N_uss(N_N+a)+N_uss(N_N+b) else 0
def N_uh(x:Nat,y:Nat)->Real: return N_uH(N_uso(x),N_uso(y)) if N_uss(x)==N_uss(y) else 0
def N_uV(p:Nat,q:Nat,r:Nat,s:Nat)->Real: return N_uer(N_uso(p),N_uso(r),N_uso(q),N_uso(s)) if N_uss(p)==N_uss(r) and N_uss(q)==N_uss(s) else 0
@table(N_N,N_N,N_N,N_N)
def N_uhh(i:Nat,j:Nat,k:Nat,l:Nat)->Real: return sum((0 if N_uT(i,j,a,b)==0 else N_uT(i,j,a,b)*N_uT(k,l,a,b)) for a in range(N_uv) for b in range(a))
@table(N_N,N_N)
def N_uth(i:Nat,k:Nat)->Real: return sum((N_uhh(i,j,k,j)) for j in range(N_N))
N_utn=1+sum((N_uth(i,i)) for i in range(N_N))/2
@table(N_uv,N_uv)
def N_utp(a:Nat,c:Nat)->Real: return sum((0 if N_uT(i,j,a,b)==0 else N_uT(i,j,a,b)*N_uT(i,j,c,b)) for b in range(N_uv) for i in range(N_N) for j in range(i))
@table(N_N,N_uv,N_N,N_uv)
def N_uW(k:Nat,a:Nat,i:Nat,c:Nat)->Real: return N_uV(i,N_N+a,k,N_N+c)-N_uV(i,N_N+a,N_N+c,k)
def N_ulad(a:Nat,b:Nat)->Real:
    @table(N_uv,N_uv)
    def w(c:Nat,d:Nat)->Real: return N_uV(N_N+a,N_N+b,N_N+c,N_N+d)
    @table(N_uv,N_uv)
    def x(c:Nat,d:Nat)->Real: return w(c,d)-w(d,c)
    return sum((0 if N_uT(i,j,a,b)==0 else N_uT(i,j,a,b)*sum((0 if N_uT(i,j,c,d)==0 else N_uT(i,j,c,d)*x(c,d)) for c in range(N_uv) for d in range(c))) for i in range(N_N) for j in range(i))
N_uE1=sum((N_uh(i,k)*(dl(k,i)*N_utn-N_uth(k,i))) for i in range(N_N) for k in range(N_N))+sum((N_uh(N_N+a,N_N+c)*N_utp(a,c)) for a in range(N_uv) for c in range(N_uv))
N_uE2=sum((N_uV(i,j,k,l)*(dl(l,j)*(dl(k,i)*N_utn-N_uth(k,i))-dl(i,l)*dl(k,j)*N_utn+dl(i,l)*N_uth(k,j)+dl(k,j)*N_uth(l,i)-dl(k,i)*N_uth(l,j)+N_uhh(k,l,i,j))) for i in range(N_N) for j in range(N_N) for k in range(N_N) for l in range(N_N))/2
N_uE3=sum((N_ulad(a,b)) for a in range(N_uv) for b in range(a))
N_uE4=sum((N_uV(i,j,N_N+a,N_N+b)*N_uT(i,j,a,b)) for i in range(N_N) for j in range(N_N) for a in range(N_uv) for b in range(N_uv))
N_uE5=sum((N_uW(k,a,i,c)*(dl(k,i)*N_utp(a,c))) for i in range(N_N) for a in range(N_uv) for k in range(N_N) for c in range(N_uv))-sum((0 if N_uT(k,j,a,b)==0 else N_uT(k,j,a,b)*sum((0 if N_uT(i,j,c,b)==0 else N_uT(i,j,c,b)*N_uW(k,a,i,c)) for i in range(N_N) for c in range(N_uv))) for a in range(N_uv) for k in range(N_N) for j in range(N_N) for b in range(N_uv))
assert 0<N_utn and show((N_uE1+N_uE2+N_uE3+N_uE4+N_uE5)/N_utn+(N_en-N_N*sum((N_urc(B)) for B in range(N_na))-N_N*(real(N_N)-1)/2*N_uec()))<=N_hi

def N_ln()->Nat: ...
def N_lpr(i0:Nat)->Real: ...
def N_lpl(i0:Nat,i1:Nat)->Nat: ...
@table(N_ln())
def N_lpa(i:Nat)->Real: return max(N_lpr(i),1/1024)
@table(N_ln())
def N_lpb(i:Nat)->Nat: return N_lpl(i,0)%2+2*(N_lpl(i,1)%2)
def N_lpc(i:Nat,k:Nat)->Nat: return N_lpl(i,3) if k==2 else 0

def N_lnf()->Nat: ...
def N_lfr(i0:Nat,i1:Nat)->Real: ...
def N_lfl(i0:Nat,i1:Nat)->Nat: ...
@table(N_lnf())
def N_lfa(i:Nat)->Real: return max(N_lfr(i,0),1/1024)
@table(N_lnf())
def N_lfb(i:Nat)->Real: return max(N_lfr(i,1),0)
@table(N_lnf())
def N_lfp(i:Nat)->Real: return N_lfa(i)+N_lfb(i)
@table(N_lnf())
def N_lfz(i:Nat)->Real: return (N_lfa(i)*N_cz(N_lfl(i,3))+N_lfb(i)*N_cz(N_lfl(i,4)))/(N_lfa(i)+N_lfb(i))
@table(N_lnf())
def N_lfn(i:Nat)->Nat: return N_lfl(i,0)+N_lfl(i,1)+1+N_lfl(i,2)
@table(N_lnf(),9)
def N_lfE(i:Nat,k:Nat)->Real: return 0 if k<N_lfl(i,2) else (-1)**N_lfl(i,2)*(ga(N_lfa(i)*N_lfb(i)/(N_lfa(i)+N_lfb(i)),N_cz(N_lfl(i,3))-N_cz(N_lfl(i,4)))*EE(N_lfl(i,0)+N_lfl(i,1),k-N_lfl(i,2),N_lfl(i,0),N_lfa(i)+N_lfb(i),N_lfz(i)-N_cz(N_lfl(i,3)),N_lfz(i)-N_cz(N_lfl(i,4))))
def N_lok(i:Nat,a:Real,l:Nat,z:Nat,b:Real,m:Nat,w:Nat,d:Nat)->Nat: return 1 if N_lfa(i)==a and N_lfb(i)==b and N_lfl(i,0)==l and N_lfl(i,1)==m and N_lfl(i,2)==d and N_lfl(i,3)==z and N_lfl(i,4)==w else 0
def N_lOH(m:Real,i:Nat,j:Nat)->Real:
    d=N_lfz(i)-N_lfz(j)
    @table(N_lfn(i)+N_lfn(j)-1)
    def h(k:Nat)->Real: return hp(k,m,d)
    return ga(m,d)*sum(((N_lfE(i,k) if k%2==0 else -N_lfE(i,k))*sum((N_lfE(j,l)*h(k+l)) for l in range(N_lfn(j)))) for k in range(N_lfn(i)))
def N_lOo(i:Nat,j:Nat)->Real: return sqrt(pi/(N_lfp(i)+N_lfp(j)))*N_lOH(N_lfp(i)*N_lfp(j)/(N_lfp(i)+N_lfp(j)),i,j)
def N_lKk(t:Real,i:Nat,j:Nat)->Real:
    p=N_lfp(i)*N_lfp(j)
    q=p+t*(N_lfp(i)+N_lfp(j))
    return pi/sqrt(q)*N_lOH(p*t/q,i,j)

def N_lm()->Nat: ...
def N_lsy(i0:Nat)->Nat: ...
def N_lC(i0:Nat,i1:Nat)->Real: ...
def N_lh(i0:Nat,i1:Nat)->Real: ...

def N_on()->Nat: ...
def N_opr(i0:Nat)->Real: ...
def N_opl(i0:Nat,i1:Nat)->Nat: ...
@table(N_on())
def N_opa(i:Nat)->Real: return max(N_opr(i),1/1024)
@table(N_on())
def N_opb(i:Nat)->Nat: return N_opl(i,0)%2+2*(N_opl(i,1)%2)
def N_opc(i:Nat,k:Nat)->Nat: return N_opl(i,3) if k==2 else 0

def N_onf()->Nat: ...
def N_ofr(i0:Nat,i1:Nat)->Real: ...
def N_ofl(i0:Nat,i1:Nat)->Nat: ...
@table(N_onf())
def N_ofa(i:Nat)->Real: return max(N_ofr(i,0),1/1024)
@table(N_onf())
def N_ofb(i:Nat)->Real: return max(N_ofr(i,1),0)
@table(N_onf())
def N_ofp(i:Nat)->Real: return N_ofa(i)+N_ofb(i)
@table(N_onf())
def N_ofz(i:Nat)->Real: return (N_ofa(i)*N_cz(N_ofl(i,3))+N_ofb(i)*N_cz(N_ofl(i,4)))/(N_ofa(i)+N_ofb(i))
@table(N_onf())
def N_ofn(i:Nat)->Nat: return N_ofl(i,0)+N_ofl(i,1)+1+N_ofl(i,2)
@table(N_onf(),9)
def N_ofE(i:Nat,k:Nat)->Real: return 0 if k<N_ofl(i,2) else (-1)**N_ofl(i,2)*(ga(N_ofa(i)*N_ofb(i)/(N_ofa(i)+N_ofb(i)),N_cz(N_ofl(i,3))-N_cz(N_ofl(i,4)))*EE(N_ofl(i,0)+N_ofl(i,1),k-N_ofl(i,2),N_ofl(i,0),N_ofa(i)+N_ofb(i),N_ofz(i)-N_cz(N_ofl(i,3)),N_ofz(i)-N_cz(N_ofl(i,4))))
def N_ook(i:Nat,a:Real,l:Nat,z:Nat,b:Real,m:Nat,w:Nat,d:Nat)->Nat: return 1 if N_ofa(i)==a and N_ofb(i)==b and N_ofl(i,0)==l and N_ofl(i,1)==m and N_ofl(i,2)==d and N_ofl(i,3)==z and N_ofl(i,4)==w else 0
def N_oOH(m:Real,i:Nat,j:Nat)->Real:
    d=N_ofz(i)-N_ofz(j)
    @table(N_ofn(i)+N_ofn(j)-1)
    def h(k:Nat)->Real: return hp(k,m,d)
    return ga(m,d)*sum(((N_ofE(i,k) if k%2==0 else -N_ofE(i,k))*sum((N_ofE(j,l)*h(k+l)) for l in range(N_ofn(j)))) for k in range(N_ofn(i)))
def N_oOo(i:Nat,j:Nat)->Real: return sqrt(pi/(N_ofp(i)+N_ofp(j)))*N_oOH(N_ofp(i)*N_ofp(j)/(N_ofp(i)+N_ofp(j)),i,j)
def N_oKk(t:Real,i:Nat,j:Nat)->Real:
    p=N_ofp(i)*N_ofp(j)
    q=p+t*(N_ofp(i)+N_ofp(j))
    return pi/sqrt(q)*N_oOH(p*t/q,i,j)

def N_onv()->Nat: ...
def N_ovc(i0:Nat)->Real: ...
def N_ovt(i0:Nat)->Real: ...
def N_ovA(i0:Nat)->Nat: ...
def N_otau()->Real: ...
def N_oia(i0:Nat,i1:Nat,i2:Nat)->Nat: ...
@table(3+N_onv())
def N_ocf(j:Nat)->Real: return -N_otau() if j<3 else N_ovc(j-3)
assert 0<N_onv() and N_ovt(0)==0 and all((0<=N_ovt(j) and N_ovA(j)<N_na) for j in range(N_onv()))
assert all((all((N_ook(N_oia(i,j,k),N_opa(i),N_opl(i,k),N_opc(i,k),0,0,0,2 if j==k else 0)==1) for j in range(3)) and all((N_ook(N_oia(i,3+j,k),N_opa(i),N_opl(i,k),N_opc(i,k),N_ovt(j),0,N_ovA(j)+1 if k==2 else 0,0)==1) for j in range(N_onv()))) for i in range(N_on()) for k in range(3))

def N_ons()->Nat: ...
def N_ost(i0:Nat)->Real: ...
def N_osw(i0:Nat)->Real: ...
def N_oip(i0:Nat,i1:Nat)->Nat: ...
def N_onx()->Nat: ...
def N_oeps()->Real: ...
def N_oka()->Real: ...
assert N_ost(0)==0 and 0<=N_oeps() and 0<N_otau()-N_oeps() and 0<N_oka() and 0<N_ons() and all((0<=N_ost(s) and 0<=N_osw(s)) for s in range(N_ons()))
def N_oms(u:Real)->Real: return sum((N_osw(s)*(1 if N_ost(s)==0 else sqrt(pi/N_ost(s))**3*exp(-u/(4*N_ost(s))))) for s in range(N_ons()))
def N_oug(i:Nat)->Real: return (exp(i/1000)-1)/100
assert 1<=((N_otau()-N_oeps())*N_oug(28000)+N_oka())*N_osw(0) and all((1<=((N_otau()-N_oeps())*N_oug(i)+N_oka())*N_oms(N_oug(i+1))) for i in range(28000))
assert all((N_ook(N_oip(i,k),N_lpa(i),N_lpl(i,k),N_lpc(i,k),0,0,0,0)==1) for i in range(N_ln()) for k in range(3))
def N_oG0(i:Nat,e:Nat,j:Nat,s:Nat)->Real: return N_oOo(i,j) if N_ost(s)==0 else N_oKk(N_ost(s),i,j)

def N_oG0n()->Nat: ...
def N_oG0ro(i0:Nat,i1:Nat)->Nat: ...
def N_oG0jx(i0:Nat,i1:Nat)->Nat: ...
def N_oG0k(i0:Nat,i1:Nat)->Nat: ...
def N_oG0j(i0:Nat,i1:Nat)->Nat: ...
@table(N_oG0n(),64)
def N_oG0t(K:Nat,k:Nat)->Real: return N_oG0(N_oG0k(0,K),N_oG0k(1,K),N_oG0j(0,N_oG0k(2,K)+k),N_oG0j(1,N_oG0k(2,K)+k))
def N_oG0m(a:Nat,b:Nat,c:Nat,d:Nat)->Real:
    J=N_oG0jx(c,d)
    K=N_oG0ro(a,b)+J//64
    k=J%64
    return N_oG0t(K,k) if N_oG0k(0,K)==a and N_oG0k(1,K)==b and N_oG0j(0,N_oG0k(2,K)+k)==c and N_oG0j(1,N_oG0k(2,K)+k)==d else N_oG0(a,b,c,d)

def N_oG(i:Nat,j:Nat,s:Nat)->Real: return N_oG0m(max(i,j),0,min(i,j),s)
assert all((N_ofl(i,0)%2==N_ofl(j,0)%2 or all((N_oG(i,j,s)==0) for s in range(N_ons()))) for i in range(N_onx()) for j in range(N_onx()))
assert all((N_oia(i,j,k)<N_onx() and N_ofl(N_oia(i,j,k),0)==N_opl(i,k)) for i in range(N_on()) for j in range(3+N_onv()) for k in range(2))
def N_ogi(a:Nat,b:Nat,c:Nat,d:Nat,e:Nat,f:Nat)->Real: return sum((N_osw(s)*(N_oG(a,d,s)*N_oG(b,e,s)*N_oG(c,f,s))) for s in range(N_ons()))
def N_ooi(a:Nat,b:Nat,c:Nat,d:Nat,e:Nat,f:Nat)->Real: return N_oG(a,d,0)*N_oG(b,e,0)*N_oG(c,f,0)
@table(N_on(),N_on())
def N_oA(k:Nat,l:Nat)->Real: return sum((N_ocf(j)*N_ooi(N_oia(k,j,0),N_oia(k,j,1),N_oia(k,j,2),N_oia(l,3,0),N_oia(l,3,1),N_oia(l,3,2))) for j in range(3+N_onv()))
assert psd(N_on(),lambda i,j:sum((N_oA(k,i)*N_oA(k,j)) for k in range(N_on()))-0.0000000000000000000001*dl(i,j))
@table(N_ln(),N_on())
def N_oSu(a:Nat,l:Nat)->Real: return N_ooi(N_oip(a,0),N_oip(a,1),N_oip(a,2),N_oia(l,3,0),N_oia(l,3,1),N_oia(l,3,2))
@table(N_lm(),N_on())
def N_oS(p:Nat,l:Nat)->Real: return sum((N_lC(p,a)*N_oSu(a,l)) for a in range(N_ln()))
@table(N_lm(),N_ln())
def N_oOu(p:Nat,b:Nat)->Real: return sum((N_lC(p,a)*N_ooi(N_oip(a,0),N_oip(a,1),N_oip(a,2),N_oip(b,0),N_oip(b,1),N_oip(b,2))) for a in range(N_ln()))
assert psd(N_lm(),lambda p,q:dl(p,q)-sum((N_lC(q,b)*N_oOu(p,b)) for b in range(N_ln())))
def N_oL(i0:Nat,i1:Nat)->Real: ...
def N_oY(i0:Nat,i1:Nat)->Real: ...
def N_oX(i0:Nat,i1:Nat)->Real: ...
def N_or()->Nat: ...
def N_ork(i0:Nat)->Nat: ...
def N_onb()->Nat: ...
def N_osb(i0:Nat)->Real: ...
def N_oco(i0:Nat)->Real: ...
def N_oiv(i0:Nat,i1:Nat)->Nat: ...
def N_obi(i0:Nat,i1:Nat)->Nat: ...
def N_oR()->Nat: ...
def N_otr(i0:Nat,i1:Nat)->Nat: ...
def N_ota(i0:Nat,i1:Nat)->Real: ...
def N_otb(i0:Nat,i1:Nat)->Real: ...
def N_otL(i0:Nat)->Real: ...
def N_oro()->Real: ...
def N_oS2(p:Nat,i:Nat)->Real: return N_oS(p,i) if i<N_on() else dl(p,i-N_on())
def N_oL2(p:Nat,i:Nat)->Real: return 0 if i<N_on() else N_oL(p,i-N_on())
@table(N_lm(),N_on()+N_lm())
def N_ohS(p:Nat,j:Nat)->Real: return sum((N_lh(p,q)*N_oS2(q,j)) for q in range(N_lm()))
assert psd(N_on()+N_lm(),lambda i,j:(N_oA(i,j) if i<N_on() and j<N_on() else 0)+sum((N_oL2(p,i)*N_oL2(p,j)) for p in range(N_lm()))-sum((N_oS2(p,i)*N_ohS(p,j)) for p in range(N_lm())))
def N_oba(b:Nat,k:Nat)->Real: return N_oco(N_oiv(N_obi(b,k),0))
def N_obb(b:Nat,k:Nat)->Real: return N_oco(N_oiv(N_obi(b,k),1))
assert all((N_oba(b,k)<=N_obb(b,k)) for b in range(N_onb()) for k in range(3))
assert all((0<=N_ovt(j) and (N_ovc(j)<=0 or N_ovt(j)==0) and N_ota(N_oR(),2)+N_oro()<=N_nz(N_ovA(j)) and N_nz(N_ovA(j))+N_oro()<=N_otb(N_oR(),2)) for j in range(N_onv()))
assert 0<=N_oro() and N_ota(N_oR(),0)+N_oro()<=0 and N_ota(N_oR(),1)+N_oro()<=0 and N_oro()<=N_otb(N_oR(),0) and N_oro()<=N_otb(N_oR(),1) and N_otr(3,N_oR())==0 and N_otr(4,N_oR())==N_onb() and N_oka()<=sum((N_ovc(j)*exp(-N_ovt(j)*N_oro()**2)) for j in range(N_onv()))
def N_otu(i:Nat)->Real: return N_oka()-sum((N_ovc(j)*exp(-N_ovt(j)*(dst(N_ota(i,0),N_otb(i,0),0)**2+dst(N_ota(i,1),N_otb(i,1),0)**2+dst(N_ota(i,2),N_otb(i,2),N_nz(N_ovA(j)))**2))) for j in range(N_onv()))
assert all((N_otr(3,i)<=N_otr(4,i) and all((N_ota(i,k)<N_otb(i,k) and N_otb(i,k)-N_ota(i,k)<=N_otL(i)) for k in range(3)) and ((N_otr(1,i)<i and N_otr(2,i)<i and N_otr(3,N_otr(1,i))==N_otr(3,i) and N_otr(4,N_otr(1,i))==N_otr(3,N_otr(2,i)) and N_otr(4,N_otr(2,i))==N_otr(4,i) and all((N_ota(N_otr(1,i),k)==N_ota(i,k) and N_otb(N_otr(2,i),k)==N_otb(i,k) and (N_otb(N_otr(1,i),k)==N_ota(N_otr(2,i),k) if k==N_otr(0,i) else N_otb(N_otr(1,i),k)==N_otb(i,k) and N_ota(N_otr(2,i),k)==N_ota(i,k))) for k in range(3))) if N_otr(0,i)<3 else (N_otu(i)<=0 if N_otr(0,i)==3 else N_otr(4,i)==N_otr(3,i)+1 and 0<=N_otu(i) and N_otu(i)*(N_otL(i)/3.14)**2<=N_oeps() and N_otu(i)/((N_otb(i,0)-N_ota(i,0))*((N_otb(i,1)-N_ota(i,1))*(N_otb(i,2)-N_ota(i,2))))<=N_osb(N_otr(3,i))**2 and all((N_oba(N_otr(3,i),k)==N_ota(i,k) and N_obb(N_otr(3,i),k)==N_otb(i,k)) for k in range(3))))) for i in range(N_oR()+1))
def N_oph(e:Nat,i:Nat,p:Real)->Real: return sum((N_ofE(i,k)*PH(k,p,N_oco(e)-N_ofz(i))) for k in range(N_ofn(i)))
def N_oP(e:Nat,z:Nat,i:Nat,s:Nat)->Real: return N_oph(e,i,N_ofp(i)) if N_ost(s)==0 else sqrt(pi/(N_ost(s)+N_ofp(i)))*N_oph(e,i,N_ost(s)*N_ofp(i)/(N_ost(s)+N_ofp(i)))

def N_oPn()->Nat: ...
def N_oPro(i0:Nat,i1:Nat)->Nat: ...
def N_oPjx(i0:Nat,i1:Nat)->Nat: ...
def N_oPk(i0:Nat,i1:Nat)->Nat: ...
def N_oPj(i0:Nat,i1:Nat)->Nat: ...
@table(N_oPn(),64)
def N_oPt(K:Nat,k:Nat)->Real: return N_oP(N_oPk(0,K),N_oPk(1,K),N_oPj(0,N_oPk(2,K)+k),N_oPj(1,N_oPk(2,K)+k))
def N_oPm(a:Nat,b:Nat,c:Nat,d:Nat)->Real:
    J=N_oPjx(c,d)
    K=N_oPro(a,b)+J//64
    k=J%64
    return N_oPt(K,k) if N_oPk(0,K)==a and N_oPk(1,K)==b and N_oPj(0,N_oPk(2,K)+k)==c and N_oPj(1,N_oPk(2,K)+k)==d else N_oP(a,b,c,d)

def N_oQ(I:Nat,z:Nat,i:Nat,s:Nat)->Real: return N_oPm(N_oiv(I,1),0,i,s)-N_oPm(N_oiv(I,0),0,i,s)

def N_oQn()->Nat: ...
def N_oQro(i0:Nat,i1:Nat)->Nat: ...
def N_oQjx(i0:Nat,i1:Nat)->Nat: ...
def N_oQk(i0:Nat,i1:Nat)->Nat: ...
def N_oQj(i0:Nat,i1:Nat)->Nat: ...
@table(N_oQn(),64)
def N_oQt(K:Nat,k:Nat)->Real: return N_oQ(N_oQk(0,K),N_oQk(1,K),N_oQj(0,N_oQk(2,K)+k),N_oQj(1,N_oQk(2,K)+k))
def N_oQm(a:Nat,b:Nat,c:Nat,d:Nat)->Real:
    J=N_oQjx(c,d)
    K=N_oQro(a,b)+J//64
    k=J%64
    return N_oQt(K,k) if N_oQk(0,K)==a and N_oQk(1,K)==b and N_oQj(0,N_oQk(2,K)+k)==c and N_oQj(1,N_oQk(2,K)+k)==d else N_oQ(a,b,c,d)

def N_oB(I:Nat,z:Nat,J:Nat,s:Nat)->Real: return bbx(N_ost(s),N_oco(N_oiv(I,0)),N_oco(N_oiv(I,1)),N_oco(N_oiv(J,0)),N_oco(N_oiv(J,1)))

def N_oBn()->Nat: ...
def N_oBro(i0:Nat,i1:Nat)->Nat: ...
def N_oBjx(i0:Nat,i1:Nat)->Nat: ...
def N_oBk(i0:Nat,i1:Nat)->Nat: ...
def N_oBj(i0:Nat,i1:Nat)->Nat: ...
@table(N_oBn(),64)
def N_oBt(K:Nat,k:Nat)->Real: return N_oB(N_oBk(0,K),N_oBk(1,K),N_oBj(0,N_oBk(2,K)+k),N_oBj(1,N_oBk(2,K)+k))
def N_oBm(a:Nat,b:Nat,c:Nat,d:Nat)->Real:
    J=N_oBjx(c,d)
    K=N_oBro(a,b)+J//64
    k=J%64
    return N_oBt(K,k) if N_oBk(0,K)==a and N_oBk(1,K)==b and N_oBj(0,N_oBk(2,K)+k)==c and N_oBj(1,N_oBk(2,K)+k)==d else N_oB(a,b,c,d)

def N_obg(b:Nat,d:Nat,e:Nat,f:Nat)->Real: return N_osb(b)*sum((N_osw(s)*(N_oQm(N_obi(b,0),0,d,s)*N_oQm(N_obi(b,1),0,e,s)*N_oQm(N_obi(b,2),0,f,s))) for s in range(N_ons()))
@table(N_lm(),N_ln())
def N_oLC(i:Nat,a:Nat)->Real: return sum((N_oL(i,p)*N_lC(p,a)) for p in range(N_lm()))
def N_oga(a:Nat,b:Nat,c:Nat,l:Nat)->Real: return sum((N_ocf(j)*N_ogi(a,b,c,N_oia(l,j,0),N_oia(l,j,1),N_oia(l,j,2))) for j in range(3+N_onv()))
@table(N_on(),N_on())
def N_oaa(k:Nat,l:Nat)->Real: return sum((N_ocf(j)*N_oga(N_oia(k,j,0),N_oia(k,j,1),N_oia(k,j,2),l)) for j in range(3+N_onv())) if l<=k and N_opb(k)==N_opb(l) else 0
@table(N_or(),N_on())
def N_oya(r:Nat,l:Nat)->Real: return sum((N_oY(r,k)*N_oaa(max(k,l),min(k,l))) for k in range(N_on()))
@table(N_or(),N_or())
def N_oyy(r:Nat,s:Nat)->Real: return sum((N_oY(s,l)*N_oya(r,l)) for l in range(N_on()))
@table(N_ln(),N_on())
def N_oua(a:Nat,l:Nat)->Real: return N_oga(N_oip(a,0),N_oip(a,1),N_oip(a,2),l)
@table(N_ln(),N_ln())
def N_ouu(a:Nat,b:Nat)->Real: return N_ogi(N_oip(a,0),N_oip(a,1),N_oip(a,2),N_oip(b,0),N_oip(b,1),N_oip(b,2))
@table(N_onb()+N_lm(),N_on())
def N_oGa(i:Nat,l:Nat)->Real: return sum((N_ocf(j)*N_obg(i,N_oia(l,j,0),N_oia(l,j,1),N_oia(l,j,2))) for j in range(3+N_onv())) if i<N_onb() else sum((N_oLC(i-N_onb(),a)*N_oua(a,l)) for a in range(N_ln()))
@table(N_onb()+N_lm(),N_ln())
def N_oGu(i:Nat,b:Nat)->Real: return N_obg(i,N_oip(b,0),N_oip(b,1),N_oip(b,2)) if i<N_onb() else sum((N_oLC(i-N_onb(),a)*N_ouu(a,b)) for a in range(N_ln()))
def N_oGg(i:Nat,j:Nat)->Real: return N_osb(i)*(N_osb(j)*sum((N_osw(s)*(N_oBm(N_obi(i,0),0,N_obi(j,0),s)*N_oBm(N_obi(i,1),0,N_obi(j,1),s)*N_oBm(N_obi(i,2),0,N_obi(j,2),s))) for s in range(N_ons()))) if i<N_onb() else sum((N_oLC(i-N_onb(),b)*N_oGu(j,b)) for b in range(N_ln()))
@table(N_onb()+N_lm(),N_or())
def N_oHh(i:Nat,r:Nat)->Real: return 2*sum((N_oY(r,l)*N_oGa(i,l)) for l in range(N_on()))-sum((N_oX(i,s)*N_oyy(s,r)) for s in range(N_ork(i)))
assert psd(N_onb()+N_lm(),lambda i,j:dl(i,j)-N_oGg(max(i,j),min(i,j))+sum((N_oX(i,r)*N_oHh(j,r)) for r in range(N_ork(i))))

def N_lnk()->Nat: ...
def N_lkw(i0:Nat)->Real: ...
def N_lkt(i0:Nat)->Real: ...
def N_lnx()->Nat: ...
def N_lpx(i0:Nat,i1:Nat,i2:Nat)->Nat: ...
def N_llo(i0:Nat)->Nat: ...
def N_lcn(i0:Nat)->Nat: ...
assert all((N_lpx(i,j,k)<N_lnf() and (N_lok(N_lpx(i,j,k)+(N_lnx() if k==2 else 0),N_lpa(i),N_lpl(i,k),N_lpc(i,k),N_lpa(j),N_lpl(j,k),N_lpc(j,k),0)==1 or N_lok(N_lpx(i,j,k)+(N_lnx() if k==2 else 0),N_lpa(j),N_lpl(j,k),N_lpc(j,k),N_lpa(i),N_lpl(i,k),N_lpc(i,k),0)==1)) for i in range(N_ln()) for j in range(i+1) for k in range(3))
assert all((0<N_lpa(i)+N_lkt(t)) for i in range(N_ln()) for t in range(N_lnk()))
assert all((N_lsy(p)<4 and N_llo(p)+N_lcn(p)<=N_ln() and all((N_lpb(u)==N_lsy(p) if N_llo(p)<=u and u<N_llo(p)+N_lcn(p) else N_lC(p,u)==0) for u in range(N_ln()))) for p in range(N_lm()))
@table(N_lnx(),N_lnx(),N_lnk())
def N_lTX(i:Nat,j:Nat,t:Nat)->Real: return N_lKk(N_lkt(t),i,j) if j<=i else 0
def N_lZ1(i:Nat,j:Nat,t:Nat)->Real: return N_lkw(t)*N_lKk(N_lkt(t),i+N_lnx(),j+N_lnx())
def N_lZ0(i:Nat,e:Nat,j:Nat,t:Nat)->Real: return N_lZ1(i,j,t)

def N_lZ0n()->Nat: ...
def N_lZ0ro(i0:Nat,i1:Nat)->Nat: ...
def N_lZ0jx(i0:Nat,i1:Nat)->Nat: ...
def N_lZ0k(i0:Nat,i1:Nat)->Nat: ...
def N_lZ0j(i0:Nat,i1:Nat)->Nat: ...
@table(N_lZ0n(),64)
def N_lZ0t(K:Nat,k:Nat)->Real: return N_lZ0(N_lZ0k(0,K),N_lZ0k(1,K),N_lZ0j(0,N_lZ0k(2,K)+k),N_lZ0j(1,N_lZ0k(2,K)+k))
def N_lZ0m(a:Nat,b:Nat,c:Nat,d:Nat)->Real:
    J=N_lZ0jx(c,d)
    K=N_lZ0ro(a,b)+J//64
    k=J%64
    return N_lZ0t(K,k) if N_lZ0k(0,K)==a and N_lZ0k(1,K)==b and N_lZ0j(0,N_lZ0k(2,K)+k)==c and N_lZ0j(1,N_lZ0k(2,K)+k)==d else N_lZ0(a,b,c,d)

def N_lR0(a:Nat,b:Nat,c:Nat,d:Nat)->Real:
    i=max(N_lpx(a,b,0),N_lpx(c,d,0))
    j=min(N_lpx(a,b,0),N_lpx(c,d,0))
    k=max(N_lpx(a,b,1),N_lpx(c,d,1))
    l=min(N_lpx(a,b,1),N_lpx(c,d,1))
    u=max(N_lpx(a,b,2),N_lpx(c,d,2))
    v=min(N_lpx(a,b,2),N_lpx(c,d,2))
    return sum((N_lTX(i,j,t)*N_lTX(k,l,t)*N_lZ0m(u,0,v,t)) for t in range(N_lnk()))

def N_lR0n()->Nat: ...
def N_lR0ro(i0:Nat,i1:Nat)->Nat: ...
def N_lR0jx(i0:Nat,i1:Nat)->Nat: ...
def N_lR0k(i0:Nat,i1:Nat)->Nat: ...
def N_lR0j(i0:Nat,i1:Nat)->Nat: ...
@table(N_lR0n(),64)
def N_lR0t(K:Nat,k:Nat)->Real: return N_lR0(N_lR0k(0,K),N_lR0k(1,K),N_lR0j(0,N_lR0k(2,K)+k),N_lR0j(1,N_lR0k(2,K)+k))
def N_lR0m(a:Nat,b:Nat,c:Nat,d:Nat)->Real:
    J=N_lR0jx(c,d)
    K=N_lR0ro(a,b)+J//64
    k=J%64
    return N_lR0t(K,k) if N_lR0k(0,K)==a and N_lR0k(1,K)==b and N_lR0j(0,N_lR0k(2,K)+k)==c and N_lR0j(1,N_lR0k(2,K)+k)==d else N_lR0(a,b,c,d)

def N_lQ0(a:Nat,b:Nat,c:Nat,d:Nat)->Real: return N_lR0m(a,b,c,d) if c<a or (c==a and d<=b) else N_lR0m(c,d,a,b)
def N_lR1(a:Nat,b:Nat,r:Nat,d:Nat)->Real: return sum((N_lC(r,N_llo(r)+u)*N_lQ0(a,b,max(N_llo(r)+u,d),min(N_llo(r)+u,d))) for u in range(N_lcn(r)))

def N_lR1n()->Nat: ...
def N_lR1ro(i0:Nat,i1:Nat)->Nat: ...
def N_lR1jx(i0:Nat,i1:Nat)->Nat: ...
def N_lR1k(i0:Nat,i1:Nat)->Nat: ...
def N_lR1j(i0:Nat,i1:Nat)->Nat: ...
@table(N_lR1n(),64)
def N_lR1t(K:Nat,k:Nat)->Real: return N_lR1(N_lR1k(0,K),N_lR1k(1,K),N_lR1j(0,N_lR1k(2,K)+k),N_lR1j(1,N_lR1k(2,K)+k))
def N_lR1m(a:Nat,b:Nat,c:Nat,d:Nat)->Real:
    J=N_lR1jx(c,d)
    K=N_lR1ro(a,b)+J//64
    k=J%64
    return N_lR1t(K,k) if N_lR1k(0,K)==a and N_lR1k(1,K)==b and N_lR1j(0,N_lR1k(2,K)+k)==c and N_lR1j(1,N_lR1k(2,K)+k)==d else N_lR1(a,b,c,d)

def N_lR2(a:Nat,b:Nat,r:Nat,s:Nat)->Real: return sum((N_lC(s,N_llo(s)+u)*N_lR1m(a,b,r,N_llo(s)+u)) for u in range(N_lcn(s)))

def N_lR2n()->Nat: ...
def N_lR2ro(i0:Nat,i1:Nat)->Nat: ...
def N_lR2jx(i0:Nat,i1:Nat)->Nat: ...
def N_lR2k(i0:Nat,i1:Nat)->Nat: ...
def N_lR2j(i0:Nat,i1:Nat)->Nat: ...
@table(N_lR2n(),64)
def N_lR2t(K:Nat,k:Nat)->Real: return N_lR2(N_lR2k(0,K),N_lR2k(1,K),N_lR2j(0,N_lR2k(2,K)+k),N_lR2j(1,N_lR2k(2,K)+k))
def N_lR2m(a:Nat,b:Nat,c:Nat,d:Nat)->Real:
    J=N_lR2jx(c,d)
    K=N_lR2ro(a,b)+J//64
    k=J%64
    return N_lR2t(K,k) if N_lR2k(0,K)==a and N_lR2k(1,K)==b and N_lR2j(0,N_lR2k(2,K)+k)==c and N_lR2j(1,N_lR2k(2,K)+k)==d else N_lR2(a,b,c,d)

def N_lR3(r:Nat,s:Nat,p:Nat,b:Nat)->Real: return sum((N_lC(p,N_llo(p)+u)*N_lR2m(max(N_llo(p)+u,b),min(N_llo(p)+u,b),r,s)) for u in range(N_lcn(p)))

def N_lR3n()->Nat: ...
def N_lR3ro(i0:Nat,i1:Nat)->Nat: ...
def N_lR3jx(i0:Nat,i1:Nat)->Nat: ...
def N_lR3k(i0:Nat,i1:Nat)->Nat: ...
def N_lR3j(i0:Nat,i1:Nat)->Nat: ...
@table(N_lR3n(),64)
def N_lR3t(K:Nat,k:Nat)->Real: return N_lR3(N_lR3k(0,K),N_lR3k(1,K),N_lR3j(0,N_lR3k(2,K)+k),N_lR3j(1,N_lR3k(2,K)+k))
def N_lR3m(a:Nat,b:Nat,c:Nat,d:Nat)->Real:
    J=N_lR3jx(c,d)
    K=N_lR3ro(a,b)+J//64
    k=J%64
    return N_lR3t(K,k) if N_lR3k(0,K)==a and N_lR3k(1,K)==b and N_lR3j(0,N_lR3k(2,K)+k)==c and N_lR3j(1,N_lR3k(2,K)+k)==d else N_lR3(a,b,c,d)

def N_lR4(r:Nat,s:Nat,p:Nat,q:Nat)->Real: return sum((N_lC(q,N_llo(q)+u)*N_lR3m(r,s,p,N_llo(q)+u)) for u in range(N_lcn(q)))

def N_lR4n()->Nat: ...
def N_lR4ro(i0:Nat,i1:Nat)->Nat: ...
def N_lR4jx(i0:Nat,i1:Nat)->Nat: ...
def N_lR4k(i0:Nat,i1:Nat)->Nat: ...
def N_lR4j(i0:Nat,i1:Nat)->Nat: ...
@table(N_lR4n(),64)
def N_lR4t(K:Nat,k:Nat)->Real: return N_lR4(N_lR4k(0,K),N_lR4k(1,K),N_lR4j(0,N_lR4k(2,K)+k),N_lR4j(1,N_lR4k(2,K)+k))
def N_lR4m(a:Nat,b:Nat,c:Nat,d:Nat)->Real:
    J=N_lR4jx(c,d)
    K=N_lR4ro(a,b)+J//64
    k=J%64
    return N_lR4t(K,k) if N_lR4k(0,K)==a and N_lR4k(1,K)==b and N_lR4j(0,N_lR4k(2,K)+k)==c and N_lR4j(1,N_lR4k(2,K)+k)==d else N_lR4(a,b,c,d)

def N_lQ4(a:Nat,b:Nat,c:Nat,d:Nat)->Real: return N_lR4m(a,b,c,d) if c<a or (c==a and d<=b) else N_lR4m(c,d,a,b)
def N_ler(p:Nat,q:Nat,r:Nat,s:Nat)->Real: return N_lQ4(max(p,q),min(p,q),max(r,s),min(r,s)) if xr(N_lsy(p),N_lsy(q))==xr(N_lsy(r),N_lsy(s)) else 0

def N_pnw()->Nat: ...
def N_pw(i0:Nat)->Real: ...
def N_pa(i0:Nat)->Real: ...
def N_pns()->Nat: ...
def N_pq(i0:Nat,i1:Nat)->Real: ...
def N_pb(i0:Nat,i1:Nat)->Real: ...
def N_pA(i0:Nat)->Nat: ...
def N_pet(i0:Nat)->Real: ...
def N_prc(i0:Nat)->Real: ...
def N_pec()->Real: ...
def N_pK()->Nat: ...
def N_phs()->Real: ...
assert all((0<=N_pw(k) and 0<N_pa(k) and all((0<N_pb(k,s)) for s in range(N_pns()))) for k in range(N_pnw())) and all((N_pA(s)<N_na) for s in range(N_pns()))
@table(N_pnw())
def N_pww(k:Nat)->Real: return -(N_pw(k)*sqrt(pi/(N_pa(k)+N_pa(k)))**3)
@table(N_pnw())
def N_pwt(k:Nat)->Real: return N_pa(k)*N_pa(k)/(N_pa(k)+N_pa(k))
N_pn=N_onv()+N_pnw()*N_pns()
def N_psw(k:Nat,s:Nat)->Real: return N_pw(k)*N_pq(k,s)*sqrt(pi/(N_pa(k)+N_pb(k,s)))**3
def N_pst(k:Nat,s:Nat)->Real: return N_pa(k)*N_pb(k,s)/(N_pa(k)+N_pb(k,s))
@table(N_pn)
def N_puw(j:Nat)->Real: return -N_ovc(j) if j<N_onv() else N_psw((j-N_onv())//N_pns(),(j-N_onv())%N_pns())
@table(N_pn)
def N_put(j:Nat)->Real: return N_ovt(j) if j<N_onv() else N_pst((j-N_onv())//N_pns(),(j-N_onv())%N_pns())
def N_puA(j:Nat)->Nat: return N_ovA(j) if j<N_onv() else N_pA((j-N_onv())%N_pns())
def N_prw(B:Nat,j:Nat)->Real: return N_puw(j) if N_puA(j)==B else 0
assert all((all((0<=N_put(j)) for j in range(N_pn)) and 0<=N_pet(B) and 0<=(-N_nZ(B))+N_pet(B)/sqrt(N_g(0)) and N_prc(B)<=sum((min(N_prw(B,j),0)) for j in range(N_pn))+((-N_nZ(B))+N_pet(B)/sqrt(N_g(0)))/sqrt(N_g(0)) and N_prc(B)<=sum((min(N_prw(B,j),0)*exp(-N_put(j)*N_g(12000))) for j in range(N_pn))+min((-N_nZ(B)),0)/sqrt(N_g(12000)) and all((N_prc(B)<=sum((lowE(N_prw(B,j),N_put(j),(N_g(i)+N_g(i+1))/2,N_g(i+e))) for j in range(N_pn))+lowR((-N_nZ(B)),N_pet(B),(N_g(i)+N_g(i+1))/2,N_g(i+e))) for i in range(12000) for e in range(2))) for B in range(N_na))
assert N_otau()+4*sum((N_pet(B)) for B in range(N_na))<=1/2
@table(N_pK()+1)
def N_pg(i:Nat)->Real: return exp(i*N_phs()-14)
def N_pom(x:Real,y:Real)->Real: return min(sum((lowE(N_lkw(j),N_lkt(j),x,x)) for j in range(N_lnk())),sum((lowE(N_lkw(j),N_lkt(j),x,y)) for j in range(N_lnk())))
@table(N_pK())
def N_po(i:Nat)->Real: return N_pom(N_pg(i),N_pg(i+1))
N_po0=N_pom(0,N_pg(0))
N_po1=sum((N_lkw(j)*exp(-N_lkt(j)*N_pg(N_pK())) if N_lkt(j)<0 else min(N_lkw(j),0)) for j in range(N_lnk()))
assert 0<N_po0 and 0<N_po1 and all((0<N_po(i)) for i in range(N_pK())) and all((0<=N_lkt(j) or 0<=N_lkw(j)) for j in range(N_lnk()))
assert all((0<=N_pwt(j)) for j in range(N_pnw())) and 0<=0 and 0<=1+0/sqrt(N_pg(0)) and 1/N_po0-N_pec()<=sum((min(N_pww(j),0)) for j in range(N_pnw()))+(1+0/sqrt(N_pg(0)))/sqrt(N_pg(0)) and 1/N_po1-N_pec()<=sum((min(N_pww(j),0)*exp(-N_pwt(j)*N_pg(N_pK()))) for j in range(N_pnw()))+min(1,0)/sqrt(N_pg(N_pK())) and all((1/N_po(i)-N_pec()<=sum((lowE(N_pww(j),N_pwt(j),(N_pg(i)+N_pg(i+1))/2,N_pg(i+e))) for j in range(N_pnw()))+lowR(1,0,(N_pg(i)+N_pg(i+1))/2,N_pg(i+e))) for i in range(N_pK()) for e in range(2))
N_pc=sum((N_pw(k)*((N_N*g3(N_pa(k),N_pa(k),0)+sum((N_pq(k,s)*N_pq(k,r)*g3(N_pb(k,s),N_pb(k,r),(N_nz(N_pA(s))-N_nz(N_pA(r)))**2)) for s in range(N_pns()) for r in range(N_pns())))/2)) for k in range(N_pnw()))

def N_zac(i0:Nat)->Nat: ...
def N_zc(i0:Nat,i1:Nat)->Real: ...
def N_zl(i0:Nat,i1:Nat)->Real: ...
def N_zv()->Real: ...
def N_zn(i0:Nat)->Nat: ...
def N_znm()->Nat: ...
def N_zp(i0:Nat,i1:Nat)->Nat: ...
def N_zq(i0:Nat,i1:Nat)->Nat: ...
def N_zI(i0:Nat,i1:Nat,i2:Nat)->Nat: ...
def N_zs(i0:Nat,i1:Nat)->Real: ...
def N_zd(i0:Nat,i1:Nat)->Real: ...
def N_zsa()->Real: ...
def N_zsz()->Real: ...
def N_zea(i0:Nat,i1:Nat)->Real: ...
def N_zez(i0:Nat,i1:Nat)->Real: ...

def N_zSB(i0:Nat,i1:Nat,i2:Nat)->Real: ...
def N_zSn(i0:Nat)->Nat: ...
def N_zSb(g:Nat,k:Nat,a:Nat,b:Nat)->Real: return N_zSB(a,b,k) if xr(N_lsy(a),N_lsy(b))==g and 1<N_zac(a)+N_zac(b) else 0
def N_zSK(a:Nat,b:Nat,c:Nat,d:Nat)->Real:
    g=xr(N_lsy(a),N_lsy(b))
    return sum((N_zSB(a,b,k)*N_zSB(c,d,k)) for k in range(N_zSn(g)))

def N_zSKn()->Nat: ...
def N_zSKro(i0:Nat,i1:Nat)->Nat: ...
def N_zSKjx(i0:Nat,i1:Nat)->Nat: ...
def N_zSKk(i0:Nat,i1:Nat)->Nat: ...
def N_zSKj(i0:Nat,i1:Nat)->Nat: ...
@table(N_zSKn(),64)
def N_zSKt(K:Nat,k:Nat)->Real: return N_zSK(N_zSKk(0,K),N_zSKk(1,K),N_zSKj(0,N_zSKk(2,K)+k),N_zSKj(1,N_zSKk(2,K)+k))
def N_zSKm(a:Nat,b:Nat,c:Nat,d:Nat)->Real:
    J=N_zSKjx(c,d)
    K=N_zSKro(a,b)+J//64
    k=J%64
    return N_zSKt(K,k) if N_zSKk(0,K)==a and N_zSKk(1,K)==b and N_zSKj(0,N_zSKk(2,K)+k)==c and N_zSKj(1,N_zSKk(2,K)+k)==d else N_zSK(a,b,c,d)

def N_zSk(a:Nat,b:Nat,c:Nat,d:Nat)->Real: return (N_zSKm(a,b,c,d) if c<a or (c==a and d<=b) else N_zSKm(c,d,a,b)) if xr(N_lsy(a),N_lsy(b))==xr(N_lsy(c),N_lsy(d)) and 1<N_zac(a)+N_zac(b) and 1<N_zac(c)+N_zac(d) else 0

def N_zTB(i0:Nat,i1:Nat,i2:Nat)->Real: ...
def N_zTn(i0:Nat)->Nat: ...
def N_zTb(g:Nat,k:Nat,a:Nat,b:Nat)->Real: return N_zTB(a,b,k) if xr(N_lsy(a),N_lsy(b))==g and 1<N_zac(a)+N_zac(b) else 0
def N_zTK(a:Nat,b:Nat,c:Nat,d:Nat)->Real:
    g=xr(N_lsy(a),N_lsy(b))
    return sum((N_zTB(a,b,k)*N_zTB(c,d,k)) for k in range(N_zTn(g)))

def N_zTKn()->Nat: ...
def N_zTKro(i0:Nat,i1:Nat)->Nat: ...
def N_zTKjx(i0:Nat,i1:Nat)->Nat: ...
def N_zTKk(i0:Nat,i1:Nat)->Nat: ...
def N_zTKj(i0:Nat,i1:Nat)->Nat: ...
@table(N_zTKn(),64)
def N_zTKt(K:Nat,k:Nat)->Real: return N_zTK(N_zTKk(0,K),N_zTKk(1,K),N_zTKj(0,N_zTKk(2,K)+k),N_zTKj(1,N_zTKk(2,K)+k))
def N_zTKm(a:Nat,b:Nat,c:Nat,d:Nat)->Real:
    J=N_zTKjx(c,d)
    K=N_zTKro(a,b)+J//64
    k=J%64
    return N_zTKt(K,k) if N_zTKk(0,K)==a and N_zTKk(1,K)==b and N_zTKj(0,N_zTKk(2,K)+k)==c and N_zTKj(1,N_zTKk(2,K)+k)==d else N_zTK(a,b,c,d)

def N_zTk(a:Nat,b:Nat,c:Nat,d:Nat)->Real: return (N_zTKm(a,b,c,d) if c<a or (c==a and d<=b) else N_zTKm(c,d,a,b)) if xr(N_lsy(a),N_lsy(b))==xr(N_lsy(c),N_lsy(d)) and 1<N_zac(a)+N_zac(b) and 1<N_zac(c)+N_zac(d) else 0

@table(N_lm(),N_lm())
def N_zA(p:Nat,q:Nat)->Real: return sum((N_zl(k,p)*N_zl(k,q)) for k in range(N_lm()))
assert 0<=N_zv() and 0<N_zsa() and 0<N_zsz() and all((N_lsy(p)==N_lsy(q) or N_zA(p,q)==0) for p in range(N_lm()) for q in range(N_lm()))
assert psd(N_lm(),lambda p,q:N_lh(p,q)-(sum((N_zSk(r,p,r,q)) for r in range(N_lm()))+sum((2*N_zc(g,k)*N_zSb(g,k,p,q)) for g in range(4) for k in range(N_zSn(g)))+3*sum((N_zTk(r,p,r,q)) for r in range(N_lm()))+(real(N_N)-1)*N_zA(p,q)+-N_zv()*dl(p,q)))
def N_zZ0(p:Nat,q:Nat,r:Nat,s:Nat)->Real: return N_zSk(r,p,q,s)-N_zTk(r,p,q,s)-2*N_zTk(s,p,q,r)-dl(q,s)*N_zA(p,r)
def N_zZ(p:Nat,q:Nat,r:Nat,s:Nat)->Real: return N_zZ0(p,q,r,s)+N_zZ0(q,p,s,r)
def N_zO(p:Nat,q:Nat,r:Nat,s:Nat)->Real: return N_ler(p,r,q,s)
def N_zU(p:Nat,q:Nat,r:Nat,s:Nat)->Real: return dl(p,r)*dl(q,s)
def N_zsg(b:Nat)->Real: return 1 if b%2==0 else -1
def N_zZb(b:Nat,I:Nat,J:Nat)->Real: return 2*(N_zZ(N_zp(b,I),N_zq(b,I),N_zp(b,J),N_zq(b,J))+N_zsg(b)*N_zZ(N_zp(b,I),N_zq(b,I),N_zq(b,J),N_zp(b,J)))
def N_zOb(b:Nat,I:Nat,J:Nat)->Real: return 2*(N_zO(N_zp(b,I),N_zq(b,I),N_zp(b,J),N_zq(b,J))+N_zsg(b)*N_zO(N_zp(b,I),N_zq(b,I),N_zq(b,J),N_zp(b,J)))
def N_zUb(b:Nat,I:Nat,J:Nat)->Real: return 2*(N_zU(N_zp(b,I),N_zq(b,I),N_zp(b,J),N_zq(b,J))+N_zsg(b)*N_zU(N_zp(b,I),N_zq(b,I),N_zq(b,J),N_zp(b,J)))

assert all((N_zp(b,I)<N_lm() and N_zq(b,I)<N_lm() and xr(N_lsy(N_zp(b,I)),N_lsy(N_zq(b,I)))==b//2 and all((N_zs(b,I)*N_zd(b,J)*N_zUb(b,I,J)==dl(I,J)) for J in range(N_zn(b)))) for b in range(8) for I in range(N_zn(b)))
assert all(((p==q and e==1) or (N_zI(p,q,e)<N_zn(2*xr(N_lsy(p),N_lsy(q))+e) and N_zp(2*xr(N_lsy(p),N_lsy(q))+e,N_zI(p,q,e))==p and N_zq(2*xr(N_lsy(p),N_lsy(q))+e,N_zI(p,q,e))==q)) for p in range(N_lm()) for q in range(p+1) for e in range(2))
@table(8,N_znm(),N_znm())
def N_za0(b:Nat,I:Nat,J:Nat)->Nat: return rn(26,33554432,0,N_zs(b,I)*N_zs(b,J)*N_zOb(b,I,J)*N_zsa()+33554432.5+dl(I,J)*N_zea(b,I)) if J<=I and I<N_zn(b) else 0
@table(8,N_znm(),N_znm())
def N_zy0(b:Nat,I:Nat,J:Nat)->Nat: return rn(26,33554432,0,N_zd(b,I)*N_zd(b,J)*N_zZb(b,I,J)*N_zsz()+33554432.5+dl(I,J)*N_zez(b,I)) if J<=I and I<N_zn(b) else 0
@table(8,N_znm(),N_znm())
def N_za(b:Nat,I:Nat,J:Nat)->Nat: return N_za0(b,max(I,J),min(I,J))
@table(8,N_znm(),N_znm())
def N_zy(b:Nat,I:Nat,J:Nat)->Nat: return N_zy0(b,max(I,J),min(I,J))
def N_zar(b:Nat,I:Nat,J:Nat)->Real: return (real(N_za(b,I,J))-33554432)/N_zsa()
def N_zyr(b:Nat,I:Nat,J:Nat)->Real: return (real(N_zy(b,I,J))-33554432)/N_zsz()
@table(8,N_znm())
def N_zra(b:Nat,I:Nat)->Nat: return sum((N_za(b,I,k)) for k in range(N_zn(b)))
@table(8,N_znm())
def N_zry(b:Nat,I:Nat)->Nat: return sum((N_zy(b,I,k)) for k in range(N_zn(b)))
@table(8,N_znm(),N_znm())
def N_zc0(b:Nat,I:Nat,J:Nat)->Nat: return sum((N_za(b,I,k)*N_zy(b,J,k)) for k in range(N_zn(b)))+N_zn(b)*1125899906842624+2251799813685248-33554432*(N_zra(b,I)+N_zry(b,J)) if I<N_zn(b) and J<N_zn(b) else 0
@table(8,N_znm())
def N_zrc(b:Nat,I:Nat)->Real: return sum((real(N_zc0(b,I,k))) for k in range(N_zn(b)))
def N_zW(b:Nat,I:Nat,J:Nat)->Real: return (real(sum((N_zc0(b,I,k)%67108864*N_za(b,J,k)) for k in range(N_zn(b))))+67108864*real(sum((N_zc0(b,I,k)//67108864*N_za(b,J,k)) for k in range(N_zn(b))))-33554432*N_zrc(b,I)-2251799813685248*(real(N_zra(b,J))-33554432*real(N_zn(b))))/(N_zsa()*N_zsz()*N_zsa())
assert all((0<N_zc0(b,I,J)) for b in range(8) for I in range(N_zn(b)) for J in range(N_zn(b)))
assert all((psd(N_zn(b),lambda I,J:N_zar(b,I,J)-N_zs(b,I)*N_zs(b,J)*N_zOb(b,I,J)) and psd(N_zn(b),lambda I,J:N_zyr(b,I,J)-N_zd(b,I)*N_zd(b,J)*N_zZb(b,I,J)) and psd(N_zn(b),lambda I,J:0 if I<J else (1 if I==J else 2)*(N_zar(b,I,J)-N_zW(b,I,J)-0.000000000000000000000001*dl(I,J)))) for b in range(8))
assert N_lo<=show(N_en+N_N*sum((N_prc(B)) for B in range(N_na))-N_N*(real(N_N)-1)/2*N_pec()-N_pc-(sum((N_zc(g,k)**2) for g in range(4) for k in range(N_zSn(g)))+N_zv()*N_N))

C_N=6
C_na=1
C_u0=4
C_u1=2
C_lo=-38.0678
C_hi=-37.8209
def C_nZ(i:Nat)->Real: return real(6)
def C_nz(i:Nat)->Real: return real(0)

def C_cz(i:Nat)->Real: return 0 if i==0 else C_nz(i-1)
C_en=sum((C_nZ(i)*C_nZ(j)/abs(C_nz(i)-C_nz(j))) for i in range(C_na) for j in range(i))
@table(12001)
def C_g(i:Nat)->Real: return exp(i/220-36)

def C_un()->Nat: ...
def C_upr(i0:Nat)->Real: ...
def C_upl(i0:Nat,i1:Nat)->Nat: ...
@table(C_un())
def C_upa(i:Nat)->Real: return max(C_upr(i),1/1024)
@table(C_un())
def C_upb(i:Nat)->Nat: return C_upl(i,0)%2+2*(C_upl(i,1)%2)
def C_upc(i:Nat,k:Nat)->Nat: return C_upl(i,3) if k==2 else 0

def C_unf()->Nat: ...
def C_ufr(i0:Nat,i1:Nat)->Real: ...
def C_ufl(i0:Nat,i1:Nat)->Nat: ...
@table(C_unf())
def C_ufa(i:Nat)->Real: return max(C_ufr(i,0),1/1024)
@table(C_unf())
def C_ufb(i:Nat)->Real: return max(C_ufr(i,1),0)
@table(C_unf())
def C_ufp(i:Nat)->Real: return C_ufa(i)+C_ufb(i)
@table(C_unf())
def C_ufz(i:Nat)->Real: return (C_ufa(i)*C_cz(C_ufl(i,3))+C_ufb(i)*C_cz(C_ufl(i,4)))/(C_ufa(i)+C_ufb(i))
@table(C_unf())
def C_ufn(i:Nat)->Nat: return C_ufl(i,0)+C_ufl(i,1)+1+C_ufl(i,2)
@table(C_unf(),9)
def C_ufE(i:Nat,k:Nat)->Real: return 0 if k<C_ufl(i,2) else (-1)**C_ufl(i,2)*(ga(C_ufa(i)*C_ufb(i)/(C_ufa(i)+C_ufb(i)),C_cz(C_ufl(i,3))-C_cz(C_ufl(i,4)))*EE(C_ufl(i,0)+C_ufl(i,1),k-C_ufl(i,2),C_ufl(i,0),C_ufa(i)+C_ufb(i),C_ufz(i)-C_cz(C_ufl(i,3)),C_ufz(i)-C_cz(C_ufl(i,4))))
def C_uok(i:Nat,a:Real,l:Nat,z:Nat,b:Real,m:Nat,w:Nat,d:Nat)->Nat: return 1 if C_ufa(i)==a and C_ufb(i)==b and C_ufl(i,0)==l and C_ufl(i,1)==m and C_ufl(i,2)==d and C_ufl(i,3)==z and C_ufl(i,4)==w else 0
def C_uOH(m:Real,i:Nat,j:Nat)->Real:
    d=C_ufz(i)-C_ufz(j)
    @table(C_ufn(i)+C_ufn(j)-1)
    def h(k:Nat)->Real: return hp(k,m,d)
    return ga(m,d)*sum(((C_ufE(i,k) if k%2==0 else -C_ufE(i,k))*sum((C_ufE(j,l)*h(k+l)) for l in range(C_ufn(j)))) for k in range(C_ufn(i)))
def C_uOo(i:Nat,j:Nat)->Real: return sqrt(pi/(C_ufp(i)+C_ufp(j)))*C_uOH(C_ufp(i)*C_ufp(j)/(C_ufp(i)+C_ufp(j)),i,j)
def C_uKk(t:Real,i:Nat,j:Nat)->Real:
    p=C_ufp(i)*C_ufp(j)
    q=p+t*(C_ufp(i)+C_ufp(j))
    return pi/sqrt(q)*C_uOH(p*t/q,i,j)

def C_hnf()->Nat: ...
def C_hfr(i0:Nat,i1:Nat)->Real: ...
def C_hfl(i0:Nat,i1:Nat)->Nat: ...
@table(C_hnf())
def C_hfa(i:Nat)->Real: return max(C_hfr(i,0),1/1024)
@table(C_hnf())
def C_hfb(i:Nat)->Real: return max(C_hfr(i,1),0)
@table(C_hnf())
def C_hfp(i:Nat)->Real: return C_hfa(i)+C_hfb(i)
@table(C_hnf())
def C_hfz(i:Nat)->Real: return (C_hfa(i)*C_cz(C_hfl(i,3))+C_hfb(i)*C_cz(C_hfl(i,4)))/(C_hfa(i)+C_hfb(i))
@table(C_hnf())
def C_hfn(i:Nat)->Nat: return C_hfl(i,0)+C_hfl(i,1)+1+C_hfl(i,2)
@table(C_hnf(),9)
def C_hfE(i:Nat,k:Nat)->Real: return 0 if k<C_hfl(i,2) else (-1)**C_hfl(i,2)*(ga(C_hfa(i)*C_hfb(i)/(C_hfa(i)+C_hfb(i)),C_cz(C_hfl(i,3))-C_cz(C_hfl(i,4)))*EE(C_hfl(i,0)+C_hfl(i,1),k-C_hfl(i,2),C_hfl(i,0),C_hfa(i)+C_hfb(i),C_hfz(i)-C_cz(C_hfl(i,3)),C_hfz(i)-C_cz(C_hfl(i,4))))
def C_hok(i:Nat,a:Real,l:Nat,z:Nat,b:Real,m:Nat,w:Nat,d:Nat)->Nat: return 1 if C_hfa(i)==a and C_hfb(i)==b and C_hfl(i,0)==l and C_hfl(i,1)==m and C_hfl(i,2)==d and C_hfl(i,3)==z and C_hfl(i,4)==w else 0
def C_hOH(m:Real,i:Nat,j:Nat)->Real:
    d=C_hfz(i)-C_hfz(j)
    @table(C_hfn(i)+C_hfn(j)-1)
    def h(k:Nat)->Real: return hp(k,m,d)
    return ga(m,d)*sum(((C_hfE(i,k) if k%2==0 else -C_hfE(i,k))*sum((C_hfE(j,l)*h(k+l)) for l in range(C_hfn(j)))) for k in range(C_hfn(i)))
def C_hOo(i:Nat,j:Nat)->Real: return sqrt(pi/(C_hfp(i)+C_hfp(j)))*C_hOH(C_hfp(i)*C_hfp(j)/(C_hfp(i)+C_hfp(j)),i,j)
def C_hKk(t:Real,i:Nat,j:Nat)->Real:
    p=C_hfp(i)*C_hfp(j)
    q=p+t*(C_hfp(i)+C_hfp(j))
    return pi/sqrt(q)*C_hOH(p*t/q,i,j)

def C_hnv()->Nat: ...
def C_hvc(i0:Nat)->Real: ...
def C_hvt(i0:Nat)->Real: ...
def C_hvA(i0:Nat)->Nat: ...
def C_htau()->Real: ...
def C_hia(i0:Nat,i1:Nat,i2:Nat)->Nat: ...
@table(3+C_hnv())
def C_hcf(j:Nat)->Real: return -C_htau() if j<3 else C_hvc(j-3)
assert 0<C_hnv() and C_hvt(0)==0 and all((0<=C_hvt(j) and C_hvA(j)<C_na) for j in range(C_hnv()))
assert all((all((C_hok(C_hia(i,j,k),C_upa(i),C_upl(i,k),C_upc(i,k),0,0,0,2 if j==k else 0)==1) for j in range(3)) and all((C_hok(C_hia(i,3+j,k),C_upa(i),C_upl(i,k),C_upc(i,k),C_hvt(j),0,C_hvA(j)+1 if k==2 else 0,0)==1) for j in range(C_hnv()))) for i in range(C_un()) for k in range(3))

def C_um()->Nat: ...
def C_usy(i0:Nat)->Nat: ...
def C_uC0(i0:Nat,i1:Nat)->Real: ...
def C_uso(i0:Nat)->Nat: ...
def C_uss(i0:Nat)->Nat: ...
def C_ut(i0:Nat,i1:Nat,i2:Nat,i3:Nat)->Real: ...
def C_urc(i0:Nat)->Real: ...
def C_uec()->Real: ...
def C_uet()->Real: ...
def C_uo3(a:Nat,j:Nat,b:Nat)->Real: return C_hOo(C_hia(a,j,0),C_hia(b,3,0))*C_hOo(C_hia(a,j,1),C_hia(b,3,1))*C_hOo(C_hia(a,j,2),C_hia(b,3,2))
@table(C_un(),C_un())
def C_uSp(a:Nat,b:Nat)->Real: return C_uo3(a,3,b)
@table(C_un(),C_un())
def C_uHp(a:Nat,b:Nat)->Real: return sum((C_hcf(j)*C_uo3(a,j,b)) for j in range(3+C_hnv()))
@table(C_um(),C_un())
def C_uS1(p:Nat,b:Nat)->Real: return sum((C_uC0(p,a)*C_uSp(a,b)) for a in range(C_un()))
@table(C_um(),C_um())
def C_uS0(p:Nat,q:Nat)->Real: return sum((C_uC0(q,b)*C_uS1(p,b)) for b in range(C_un()))
@table(C_um(),C_um())
def C_uG(p:Nat,k:Nat)->Real: return dl(p,k)-sum((sum((C_uG(j,l)*C_uS0(l,p)) for l in range(C_um()))/sum((C_uG(j,l)*C_uS0(l,j)) for l in range(C_um()))*C_uG(j,k)) for j in range(p))
@table(C_um())
def C_unr(p:Nat)->Real: return sum((C_uG(p,l)*C_uS0(l,p)) for l in range(C_um()))
assert all((0<C_unr(p)) for p in range(C_um()))
@table(C_um(),C_un())
def C_uC(p:Nat,a:Nat)->Real: return sum((C_uG(p,k)*C_uC0(k,a)) for k in range(C_um()))/sqrt(C_unr(p))
@table(C_um(),C_un())
def C_uH1(p:Nat,b:Nat)->Real: return sum((C_uC(p,a)*C_uHp(a,b)) for a in range(C_un()))
@table(C_um(),C_um())
def C_uH(p:Nat,q:Nat)->Real: return sum((C_uC(q,b)*C_uH1(p,b)) for b in range(C_un()))

def C_unk()->Nat: ...
def C_ukw(i0:Nat)->Real: ...
def C_ukt(i0:Nat)->Real: ...
def C_unx()->Nat: ...
def C_upx(i0:Nat,i1:Nat,i2:Nat)->Nat: ...
def C_ulo(i0:Nat)->Nat: ...
def C_ucn(i0:Nat)->Nat: ...
assert all((C_upx(i,j,k)<C_unf() and (C_uok(C_upx(i,j,k)+(C_unx() if k==2 else 0),C_upa(i),C_upl(i,k),C_upc(i,k),C_upa(j),C_upl(j,k),C_upc(j,k),0)==1 or C_uok(C_upx(i,j,k)+(C_unx() if k==2 else 0),C_upa(j),C_upl(j,k),C_upc(j,k),C_upa(i),C_upl(i,k),C_upc(i,k),0)==1)) for i in range(C_un()) for j in range(i+1) for k in range(3))
assert all((0<C_upa(i)+C_ukt(t)) for i in range(C_un()) for t in range(C_unk()))
assert all((C_usy(p)<4 and C_ulo(p)+C_ucn(p)<=C_un() and all((C_upb(u)==C_usy(p) if C_ulo(p)<=u and u<C_ulo(p)+C_ucn(p) else C_uC(p,u)==0) for u in range(C_un()))) for p in range(C_um()))
@table(C_unx(),C_unx(),C_unk())
def C_uTX(i:Nat,j:Nat,t:Nat)->Real: return C_uKk(C_ukt(t),i,j) if j<=i else 0
def C_uZ1(i:Nat,j:Nat,t:Nat)->Real: return C_ukw(t)*C_uKk(C_ukt(t),i+C_unx(),j+C_unx())
def C_uZ0(i:Nat,e:Nat,j:Nat,t:Nat)->Real: return C_uZ1(i,j,t)

def C_uZ0n()->Nat: ...
def C_uZ0ro(i0:Nat,i1:Nat)->Nat: ...
def C_uZ0jx(i0:Nat,i1:Nat)->Nat: ...
def C_uZ0k(i0:Nat,i1:Nat)->Nat: ...
def C_uZ0j(i0:Nat,i1:Nat)->Nat: ...
@table(C_uZ0n(),64)
def C_uZ0t(K:Nat,k:Nat)->Real: return C_uZ0(C_uZ0k(0,K),C_uZ0k(1,K),C_uZ0j(0,C_uZ0k(2,K)+k),C_uZ0j(1,C_uZ0k(2,K)+k))
def C_uZ0m(a:Nat,b:Nat,c:Nat,d:Nat)->Real:
    J=C_uZ0jx(c,d)
    K=C_uZ0ro(a,b)+J//64
    k=J%64
    return C_uZ0t(K,k) if C_uZ0k(0,K)==a and C_uZ0k(1,K)==b and C_uZ0j(0,C_uZ0k(2,K)+k)==c and C_uZ0j(1,C_uZ0k(2,K)+k)==d else C_uZ0(a,b,c,d)

def C_uR0(a:Nat,b:Nat,c:Nat,d:Nat)->Real:
    i=max(C_upx(a,b,0),C_upx(c,d,0))
    j=min(C_upx(a,b,0),C_upx(c,d,0))
    k=max(C_upx(a,b,1),C_upx(c,d,1))
    l=min(C_upx(a,b,1),C_upx(c,d,1))
    u=max(C_upx(a,b,2),C_upx(c,d,2))
    v=min(C_upx(a,b,2),C_upx(c,d,2))
    return sum((C_uTX(i,j,t)*C_uTX(k,l,t)*C_uZ0m(u,0,v,t)) for t in range(C_unk()))

def C_uR0n()->Nat: ...
def C_uR0ro(i0:Nat,i1:Nat)->Nat: ...
def C_uR0jx(i0:Nat,i1:Nat)->Nat: ...
def C_uR0k(i0:Nat,i1:Nat)->Nat: ...
def C_uR0j(i0:Nat,i1:Nat)->Nat: ...
@table(C_uR0n(),64)
def C_uR0t(K:Nat,k:Nat)->Real: return C_uR0(C_uR0k(0,K),C_uR0k(1,K),C_uR0j(0,C_uR0k(2,K)+k),C_uR0j(1,C_uR0k(2,K)+k))
def C_uR0m(a:Nat,b:Nat,c:Nat,d:Nat)->Real:
    J=C_uR0jx(c,d)
    K=C_uR0ro(a,b)+J//64
    k=J%64
    return C_uR0t(K,k) if C_uR0k(0,K)==a and C_uR0k(1,K)==b and C_uR0j(0,C_uR0k(2,K)+k)==c and C_uR0j(1,C_uR0k(2,K)+k)==d else C_uR0(a,b,c,d)

def C_uQ0(a:Nat,b:Nat,c:Nat,d:Nat)->Real: return C_uR0m(a,b,c,d) if c<a or (c==a and d<=b) else C_uR0m(c,d,a,b)
def C_uR1(a:Nat,b:Nat,r:Nat,d:Nat)->Real: return sum((C_uC(r,C_ulo(r)+u)*C_uQ0(a,b,max(C_ulo(r)+u,d),min(C_ulo(r)+u,d))) for u in range(C_ucn(r)))

def C_uR1n()->Nat: ...
def C_uR1ro(i0:Nat,i1:Nat)->Nat: ...
def C_uR1jx(i0:Nat,i1:Nat)->Nat: ...
def C_uR1k(i0:Nat,i1:Nat)->Nat: ...
def C_uR1j(i0:Nat,i1:Nat)->Nat: ...
@table(C_uR1n(),64)
def C_uR1t(K:Nat,k:Nat)->Real: return C_uR1(C_uR1k(0,K),C_uR1k(1,K),C_uR1j(0,C_uR1k(2,K)+k),C_uR1j(1,C_uR1k(2,K)+k))
def C_uR1m(a:Nat,b:Nat,c:Nat,d:Nat)->Real:
    J=C_uR1jx(c,d)
    K=C_uR1ro(a,b)+J//64
    k=J%64
    return C_uR1t(K,k) if C_uR1k(0,K)==a and C_uR1k(1,K)==b and C_uR1j(0,C_uR1k(2,K)+k)==c and C_uR1j(1,C_uR1k(2,K)+k)==d else C_uR1(a,b,c,d)

def C_uR2(a:Nat,b:Nat,r:Nat,s:Nat)->Real: return sum((C_uC(s,C_ulo(s)+u)*C_uR1m(a,b,r,C_ulo(s)+u)) for u in range(C_ucn(s)))

def C_uR2n()->Nat: ...
def C_uR2ro(i0:Nat,i1:Nat)->Nat: ...
def C_uR2jx(i0:Nat,i1:Nat)->Nat: ...
def C_uR2k(i0:Nat,i1:Nat)->Nat: ...
def C_uR2j(i0:Nat,i1:Nat)->Nat: ...
@table(C_uR2n(),64)
def C_uR2t(K:Nat,k:Nat)->Real: return C_uR2(C_uR2k(0,K),C_uR2k(1,K),C_uR2j(0,C_uR2k(2,K)+k),C_uR2j(1,C_uR2k(2,K)+k))
def C_uR2m(a:Nat,b:Nat,c:Nat,d:Nat)->Real:
    J=C_uR2jx(c,d)
    K=C_uR2ro(a,b)+J//64
    k=J%64
    return C_uR2t(K,k) if C_uR2k(0,K)==a and C_uR2k(1,K)==b and C_uR2j(0,C_uR2k(2,K)+k)==c and C_uR2j(1,C_uR2k(2,K)+k)==d else C_uR2(a,b,c,d)

def C_uR3(r:Nat,s:Nat,p:Nat,b:Nat)->Real: return sum((C_uC(p,C_ulo(p)+u)*C_uR2m(max(C_ulo(p)+u,b),min(C_ulo(p)+u,b),r,s)) for u in range(C_ucn(p)))

def C_uR3n()->Nat: ...
def C_uR3ro(i0:Nat,i1:Nat)->Nat: ...
def C_uR3jx(i0:Nat,i1:Nat)->Nat: ...
def C_uR3k(i0:Nat,i1:Nat)->Nat: ...
def C_uR3j(i0:Nat,i1:Nat)->Nat: ...
@table(C_uR3n(),64)
def C_uR3t(K:Nat,k:Nat)->Real: return C_uR3(C_uR3k(0,K),C_uR3k(1,K),C_uR3j(0,C_uR3k(2,K)+k),C_uR3j(1,C_uR3k(2,K)+k))
def C_uR3m(a:Nat,b:Nat,c:Nat,d:Nat)->Real:
    J=C_uR3jx(c,d)
    K=C_uR3ro(a,b)+J//64
    k=J%64
    return C_uR3t(K,k) if C_uR3k(0,K)==a and C_uR3k(1,K)==b and C_uR3j(0,C_uR3k(2,K)+k)==c and C_uR3j(1,C_uR3k(2,K)+k)==d else C_uR3(a,b,c,d)

def C_uR4(r:Nat,s:Nat,p:Nat,q:Nat)->Real: return sum((C_uC(q,C_ulo(q)+u)*C_uR3m(r,s,p,C_ulo(q)+u)) for u in range(C_ucn(q)))

def C_uR4n()->Nat: ...
def C_uR4ro(i0:Nat,i1:Nat)->Nat: ...
def C_uR4jx(i0:Nat,i1:Nat)->Nat: ...
def C_uR4k(i0:Nat,i1:Nat)->Nat: ...
def C_uR4j(i0:Nat,i1:Nat)->Nat: ...
@table(C_uR4n(),64)
def C_uR4t(K:Nat,k:Nat)->Real: return C_uR4(C_uR4k(0,K),C_uR4k(1,K),C_uR4j(0,C_uR4k(2,K)+k),C_uR4j(1,C_uR4k(2,K)+k))
def C_uR4m(a:Nat,b:Nat,c:Nat,d:Nat)->Real:
    J=C_uR4jx(c,d)
    K=C_uR4ro(a,b)+J//64
    k=J%64
    return C_uR4t(K,k) if C_uR4k(0,K)==a and C_uR4k(1,K)==b and C_uR4j(0,C_uR4k(2,K)+k)==c and C_uR4j(1,C_uR4k(2,K)+k)==d else C_uR4(a,b,c,d)

def C_uQ4(a:Nat,b:Nat,c:Nat,d:Nat)->Real: return C_uR4m(a,b,c,d) if c<a or (c==a and d<=b) else C_uR4m(c,d,a,b)
def C_uer(p:Nat,q:Nat,r:Nat,s:Nat)->Real: return C_uQ4(max(p,q),min(p,q),max(r,s),min(r,s)) if xr(C_usy(p),C_usy(q))==xr(C_usy(r),C_usy(s)) else 0

def C_urw(B:Nat,j:Nat)->Real: return C_hvc(j) if C_hvA(j)==B else 0
assert all((all((0<=C_hvt(j)) for j in range(C_hnv())) and 0<=0 and 0<=C_nZ(B)+0/sqrt(C_g(0)) and C_urc(B)<=sum((min(C_urw(B,j),0)) for j in range(C_hnv()))+(C_nZ(B)+0/sqrt(C_g(0)))/sqrt(C_g(0)) and C_urc(B)<=sum((min(C_urw(B,j),0)*exp(-C_hvt(j)*C_g(12000))) for j in range(C_hnv()))+min(C_nZ(B),0)/sqrt(C_g(12000)) and all((C_urc(B)<=sum((lowE(C_urw(B,j),C_hvt(j),(C_g(i)+C_g(i+1))/2,C_g(i+e))) for j in range(C_hnv()))+lowR(C_nZ(B),0,(C_g(i)+C_g(i+1))/2,C_g(i+e))) for i in range(12000) for e in range(2))) for B in range(C_na))
assert all((0<=C_ukt(j)) for j in range(C_unk())) and 0<=C_uet() and 0<=(-1)+C_uet()/sqrt(C_g(0)) and C_uec()<=sum((min(C_ukw(j),0)) for j in range(C_unk()))+((-1)+C_uet()/sqrt(C_g(0)))/sqrt(C_g(0)) and C_uec()<=sum((min(C_ukw(j),0)*exp(-C_ukt(j)*C_g(12000))) for j in range(C_unk()))+min((-1),0)/sqrt(C_g(12000)) and all((C_uec()<=sum((lowE(C_ukw(j),C_ukt(j),(C_g(i)+C_g(i+1))/2,C_g(i+e))) for j in range(C_unk()))+lowR((-1),C_uet(),(C_g(i)+C_g(i+1))/2,C_g(i+e))) for i in range(12000) for e in range(2))
assert 1/2+2*C_uet()*(real(C_N)-1)<=C_htau()
C_uv=2*C_um()-C_N
assert C_N<=2*C_um() and sum((dl(C_uss(i),0)) for i in range(C_N))==C_u0 and sum((dl(C_uss(i),1)) for i in range(C_N))==C_u1 and all((C_uso(i)<C_um() and C_uss(i)<2 and all((i==j or not (C_uso(i)==C_uso(j) and C_uss(i)==C_uss(j))) for j in range(2*C_um()))) for i in range(2*C_um()))
def C_ut1(i:Nat,j:Nat,a:Nat,b:Nat)->Real: return C_ut(i,j,a,b)-C_ut(i,j,b,a)
@table(C_N,C_N,C_uv,C_uv)
def C_uT(i:Nat,j:Nat,a:Nat,b:Nat)->Real: return C_ut1(i,j,a,b)-C_ut1(j,i,a,b) if C_uss(i)+C_uss(j)==C_uss(C_N+a)+C_uss(C_N+b) else 0
def C_uh(x:Nat,y:Nat)->Real: return C_uH(C_uso(x),C_uso(y)) if C_uss(x)==C_uss(y) else 0
def C_uV(p:Nat,q:Nat,r:Nat,s:Nat)->Real: return C_uer(C_uso(p),C_uso(r),C_uso(q),C_uso(s)) if C_uss(p)==C_uss(r) and C_uss(q)==C_uss(s) else 0
@table(C_N,C_N,C_N,C_N)
def C_uhh(i:Nat,j:Nat,k:Nat,l:Nat)->Real: return sum((0 if C_uT(i,j,a,b)==0 else C_uT(i,j,a,b)*C_uT(k,l,a,b)) for a in range(C_uv) for b in range(a))
@table(C_N,C_N)
def C_uth(i:Nat,k:Nat)->Real: return sum((C_uhh(i,j,k,j)) for j in range(C_N))
C_utn=1+sum((C_uth(i,i)) for i in range(C_N))/2
@table(C_uv,C_uv)
def C_utp(a:Nat,c:Nat)->Real: return sum((0 if C_uT(i,j,a,b)==0 else C_uT(i,j,a,b)*C_uT(i,j,c,b)) for b in range(C_uv) for i in range(C_N) for j in range(i))
@table(C_N,C_uv,C_N,C_uv)
def C_uW(k:Nat,a:Nat,i:Nat,c:Nat)->Real: return C_uV(i,C_N+a,k,C_N+c)-C_uV(i,C_N+a,C_N+c,k)
def C_ulad(a:Nat,b:Nat)->Real:
    @table(C_uv,C_uv)
    def w(c:Nat,d:Nat)->Real: return C_uV(C_N+a,C_N+b,C_N+c,C_N+d)
    @table(C_uv,C_uv)
    def x(c:Nat,d:Nat)->Real: return w(c,d)-w(d,c)
    return sum((0 if C_uT(i,j,a,b)==0 else C_uT(i,j,a,b)*sum((0 if C_uT(i,j,c,d)==0 else C_uT(i,j,c,d)*x(c,d)) for c in range(C_uv) for d in range(c))) for i in range(C_N) for j in range(i))
C_uE1=sum((C_uh(i,k)*(dl(k,i)*C_utn-C_uth(k,i))) for i in range(C_N) for k in range(C_N))+sum((C_uh(C_N+a,C_N+c)*C_utp(a,c)) for a in range(C_uv) for c in range(C_uv))
C_uE2=sum((C_uV(i,j,k,l)*(dl(l,j)*(dl(k,i)*C_utn-C_uth(k,i))-dl(i,l)*dl(k,j)*C_utn+dl(i,l)*C_uth(k,j)+dl(k,j)*C_uth(l,i)-dl(k,i)*C_uth(l,j)+C_uhh(k,l,i,j))) for i in range(C_N) for j in range(C_N) for k in range(C_N) for l in range(C_N))/2
C_uE3=sum((C_ulad(a,b)) for a in range(C_uv) for b in range(a))
C_uE4=sum((C_uV(i,j,C_N+a,C_N+b)*C_uT(i,j,a,b)) for i in range(C_N) for j in range(C_N) for a in range(C_uv) for b in range(C_uv))
C_uE5=sum((C_uW(k,a,i,c)*(dl(k,i)*C_utp(a,c))) for i in range(C_N) for a in range(C_uv) for k in range(C_N) for c in range(C_uv))-sum((0 if C_uT(k,j,a,b)==0 else C_uT(k,j,a,b)*sum((0 if C_uT(i,j,c,b)==0 else C_uT(i,j,c,b)*C_uW(k,a,i,c)) for i in range(C_N) for c in range(C_uv))) for a in range(C_uv) for k in range(C_N) for j in range(C_N) for b in range(C_uv))
assert 0<C_utn and show((C_uE1+C_uE2+C_uE3+C_uE4+C_uE5)/C_utn+(C_en-C_N*sum((C_urc(B)) for B in range(C_na))-C_N*(real(C_N)-1)/2*C_uec()))<=C_hi

def C_ln()->Nat: ...
def C_lpr(i0:Nat)->Real: ...
def C_lpl(i0:Nat,i1:Nat)->Nat: ...
@table(C_ln())
def C_lpa(i:Nat)->Real: return max(C_lpr(i),1/1024)
@table(C_ln())
def C_lpb(i:Nat)->Nat: return C_lpl(i,0)%2+2*(C_lpl(i,1)%2)
def C_lpc(i:Nat,k:Nat)->Nat: return C_lpl(i,3) if k==2 else 0

def C_lnf()->Nat: ...
def C_lfr(i0:Nat,i1:Nat)->Real: ...
def C_lfl(i0:Nat,i1:Nat)->Nat: ...
@table(C_lnf())
def C_lfa(i:Nat)->Real: return max(C_lfr(i,0),1/1024)
@table(C_lnf())
def C_lfb(i:Nat)->Real: return max(C_lfr(i,1),0)
@table(C_lnf())
def C_lfp(i:Nat)->Real: return C_lfa(i)+C_lfb(i)
@table(C_lnf())
def C_lfz(i:Nat)->Real: return (C_lfa(i)*C_cz(C_lfl(i,3))+C_lfb(i)*C_cz(C_lfl(i,4)))/(C_lfa(i)+C_lfb(i))
@table(C_lnf())
def C_lfn(i:Nat)->Nat: return C_lfl(i,0)+C_lfl(i,1)+1+C_lfl(i,2)
@table(C_lnf(),9)
def C_lfE(i:Nat,k:Nat)->Real: return 0 if k<C_lfl(i,2) else (-1)**C_lfl(i,2)*(ga(C_lfa(i)*C_lfb(i)/(C_lfa(i)+C_lfb(i)),C_cz(C_lfl(i,3))-C_cz(C_lfl(i,4)))*EE(C_lfl(i,0)+C_lfl(i,1),k-C_lfl(i,2),C_lfl(i,0),C_lfa(i)+C_lfb(i),C_lfz(i)-C_cz(C_lfl(i,3)),C_lfz(i)-C_cz(C_lfl(i,4))))
def C_lok(i:Nat,a:Real,l:Nat,z:Nat,b:Real,m:Nat,w:Nat,d:Nat)->Nat: return 1 if C_lfa(i)==a and C_lfb(i)==b and C_lfl(i,0)==l and C_lfl(i,1)==m and C_lfl(i,2)==d and C_lfl(i,3)==z and C_lfl(i,4)==w else 0
def C_lOH(m:Real,i:Nat,j:Nat)->Real:
    d=C_lfz(i)-C_lfz(j)
    @table(C_lfn(i)+C_lfn(j)-1)
    def h(k:Nat)->Real: return hp(k,m,d)
    return ga(m,d)*sum(((C_lfE(i,k) if k%2==0 else -C_lfE(i,k))*sum((C_lfE(j,l)*h(k+l)) for l in range(C_lfn(j)))) for k in range(C_lfn(i)))
def C_lOo(i:Nat,j:Nat)->Real: return sqrt(pi/(C_lfp(i)+C_lfp(j)))*C_lOH(C_lfp(i)*C_lfp(j)/(C_lfp(i)+C_lfp(j)),i,j)
def C_lKk(t:Real,i:Nat,j:Nat)->Real:
    p=C_lfp(i)*C_lfp(j)
    q=p+t*(C_lfp(i)+C_lfp(j))
    return pi/sqrt(q)*C_lOH(p*t/q,i,j)

def C_lm()->Nat: ...
def C_lsy(i0:Nat)->Nat: ...
def C_lC(i0:Nat,i1:Nat)->Real: ...
def C_lh(i0:Nat,i1:Nat)->Real: ...

def C_on()->Nat: ...
def C_opr(i0:Nat)->Real: ...
def C_opl(i0:Nat,i1:Nat)->Nat: ...
@table(C_on())
def C_opa(i:Nat)->Real: return max(C_opr(i),1/1024)
@table(C_on())
def C_opb(i:Nat)->Nat: return C_opl(i,0)%2+2*(C_opl(i,1)%2)
def C_opc(i:Nat,k:Nat)->Nat: return C_opl(i,3) if k==2 else 0

def C_onf()->Nat: ...
def C_ofr(i0:Nat,i1:Nat)->Real: ...
def C_ofl(i0:Nat,i1:Nat)->Nat: ...
@table(C_onf())
def C_ofa(i:Nat)->Real: return max(C_ofr(i,0),1/1024)
@table(C_onf())
def C_ofb(i:Nat)->Real: return max(C_ofr(i,1),0)
@table(C_onf())
def C_ofp(i:Nat)->Real: return C_ofa(i)+C_ofb(i)
@table(C_onf())
def C_ofz(i:Nat)->Real: return (C_ofa(i)*C_cz(C_ofl(i,3))+C_ofb(i)*C_cz(C_ofl(i,4)))/(C_ofa(i)+C_ofb(i))
@table(C_onf())
def C_ofn(i:Nat)->Nat: return C_ofl(i,0)+C_ofl(i,1)+1+C_ofl(i,2)
@table(C_onf(),9)
def C_ofE(i:Nat,k:Nat)->Real: return 0 if k<C_ofl(i,2) else (-1)**C_ofl(i,2)*(ga(C_ofa(i)*C_ofb(i)/(C_ofa(i)+C_ofb(i)),C_cz(C_ofl(i,3))-C_cz(C_ofl(i,4)))*EE(C_ofl(i,0)+C_ofl(i,1),k-C_ofl(i,2),C_ofl(i,0),C_ofa(i)+C_ofb(i),C_ofz(i)-C_cz(C_ofl(i,3)),C_ofz(i)-C_cz(C_ofl(i,4))))
def C_ook(i:Nat,a:Real,l:Nat,z:Nat,b:Real,m:Nat,w:Nat,d:Nat)->Nat: return 1 if C_ofa(i)==a and C_ofb(i)==b and C_ofl(i,0)==l and C_ofl(i,1)==m and C_ofl(i,2)==d and C_ofl(i,3)==z and C_ofl(i,4)==w else 0
def C_oOH(m:Real,i:Nat,j:Nat)->Real:
    d=C_ofz(i)-C_ofz(j)
    @table(C_ofn(i)+C_ofn(j)-1)
    def h(k:Nat)->Real: return hp(k,m,d)
    return ga(m,d)*sum(((C_ofE(i,k) if k%2==0 else -C_ofE(i,k))*sum((C_ofE(j,l)*h(k+l)) for l in range(C_ofn(j)))) for k in range(C_ofn(i)))
def C_oOo(i:Nat,j:Nat)->Real: return sqrt(pi/(C_ofp(i)+C_ofp(j)))*C_oOH(C_ofp(i)*C_ofp(j)/(C_ofp(i)+C_ofp(j)),i,j)
def C_oKk(t:Real,i:Nat,j:Nat)->Real:
    p=C_ofp(i)*C_ofp(j)
    q=p+t*(C_ofp(i)+C_ofp(j))
    return pi/sqrt(q)*C_oOH(p*t/q,i,j)

def C_onv()->Nat: ...
def C_ovc(i0:Nat)->Real: ...
def C_ovt(i0:Nat)->Real: ...
def C_ovA(i0:Nat)->Nat: ...
def C_otau()->Real: ...
def C_oia(i0:Nat,i1:Nat,i2:Nat)->Nat: ...
@table(3+C_onv())
def C_ocf(j:Nat)->Real: return -C_otau() if j<3 else C_ovc(j-3)
assert 0<C_onv() and C_ovt(0)==0 and all((0<=C_ovt(j) and C_ovA(j)<C_na) for j in range(C_onv()))
assert all((all((C_ook(C_oia(i,j,k),C_opa(i),C_opl(i,k),C_opc(i,k),0,0,0,2 if j==k else 0)==1) for j in range(3)) and all((C_ook(C_oia(i,3+j,k),C_opa(i),C_opl(i,k),C_opc(i,k),C_ovt(j),0,C_ovA(j)+1 if k==2 else 0,0)==1) for j in range(C_onv()))) for i in range(C_on()) for k in range(3))

def C_ons()->Nat: ...
def C_ost(i0:Nat)->Real: ...
def C_osw(i0:Nat)->Real: ...
def C_oip(i0:Nat,i1:Nat)->Nat: ...
def C_onx()->Nat: ...
def C_oeps()->Real: ...
def C_oka()->Real: ...
assert C_ost(0)==0 and 0<=C_oeps() and 0<C_otau()-C_oeps() and 0<C_oka() and 0<C_ons() and all((0<=C_ost(s) and 0<=C_osw(s)) for s in range(C_ons()))
def C_oms(u:Real)->Real: return sum((C_osw(s)*(1 if C_ost(s)==0 else sqrt(pi/C_ost(s))**3*exp(-u/(4*C_ost(s))))) for s in range(C_ons()))
def C_oug(i:Nat)->Real: return (exp(i/1000)-1)/100
assert 1<=((C_otau()-C_oeps())*C_oug(28000)+C_oka())*C_osw(0) and all((1<=((C_otau()-C_oeps())*C_oug(i)+C_oka())*C_oms(C_oug(i+1))) for i in range(28000))
assert all((C_ook(C_oip(i,k),C_lpa(i),C_lpl(i,k),C_lpc(i,k),0,0,0,0)==1) for i in range(C_ln()) for k in range(3))
def C_oG0(i:Nat,e:Nat,j:Nat,s:Nat)->Real: return C_oOo(i,j) if C_ost(s)==0 else C_oKk(C_ost(s),i,j)

def C_oG0n()->Nat: ...
def C_oG0ro(i0:Nat,i1:Nat)->Nat: ...
def C_oG0jx(i0:Nat,i1:Nat)->Nat: ...
def C_oG0k(i0:Nat,i1:Nat)->Nat: ...
def C_oG0j(i0:Nat,i1:Nat)->Nat: ...
@table(C_oG0n(),64)
def C_oG0t(K:Nat,k:Nat)->Real: return C_oG0(C_oG0k(0,K),C_oG0k(1,K),C_oG0j(0,C_oG0k(2,K)+k),C_oG0j(1,C_oG0k(2,K)+k))
def C_oG0m(a:Nat,b:Nat,c:Nat,d:Nat)->Real:
    J=C_oG0jx(c,d)
    K=C_oG0ro(a,b)+J//64
    k=J%64
    return C_oG0t(K,k) if C_oG0k(0,K)==a and C_oG0k(1,K)==b and C_oG0j(0,C_oG0k(2,K)+k)==c and C_oG0j(1,C_oG0k(2,K)+k)==d else C_oG0(a,b,c,d)

def C_oG(i:Nat,j:Nat,s:Nat)->Real: return C_oG0m(max(i,j),0,min(i,j),s)
assert all((C_ofl(i,0)%2==C_ofl(j,0)%2 or all((C_oG(i,j,s)==0) for s in range(C_ons()))) for i in range(C_onx()) for j in range(C_onx()))
assert all((C_oia(i,j,k)<C_onx() and C_ofl(C_oia(i,j,k),0)==C_opl(i,k)) for i in range(C_on()) for j in range(3+C_onv()) for k in range(2))
def C_ogi(a:Nat,b:Nat,c:Nat,d:Nat,e:Nat,f:Nat)->Real: return sum((C_osw(s)*(C_oG(a,d,s)*C_oG(b,e,s)*C_oG(c,f,s))) for s in range(C_ons()))
def C_ooi(a:Nat,b:Nat,c:Nat,d:Nat,e:Nat,f:Nat)->Real: return C_oG(a,d,0)*C_oG(b,e,0)*C_oG(c,f,0)
@table(C_on(),C_on())
def C_oA(k:Nat,l:Nat)->Real: return sum((C_ocf(j)*C_ooi(C_oia(k,j,0),C_oia(k,j,1),C_oia(k,j,2),C_oia(l,3,0),C_oia(l,3,1),C_oia(l,3,2))) for j in range(3+C_onv()))
assert psd(C_on(),lambda i,j:sum((C_oA(k,i)*C_oA(k,j)) for k in range(C_on()))-0.0000000000000000000001*dl(i,j))
@table(C_ln(),C_on())
def C_oSu(a:Nat,l:Nat)->Real: return C_ooi(C_oip(a,0),C_oip(a,1),C_oip(a,2),C_oia(l,3,0),C_oia(l,3,1),C_oia(l,3,2))
@table(C_lm(),C_on())
def C_oS(p:Nat,l:Nat)->Real: return sum((C_lC(p,a)*C_oSu(a,l)) for a in range(C_ln()))
@table(C_lm(),C_ln())
def C_oOu(p:Nat,b:Nat)->Real: return sum((C_lC(p,a)*C_ooi(C_oip(a,0),C_oip(a,1),C_oip(a,2),C_oip(b,0),C_oip(b,1),C_oip(b,2))) for a in range(C_ln()))
assert psd(C_lm(),lambda p,q:dl(p,q)-sum((C_lC(q,b)*C_oOu(p,b)) for b in range(C_ln())))
def C_oL(i0:Nat,i1:Nat)->Real: ...
def C_oY(i0:Nat,i1:Nat)->Real: ...
def C_oX(i0:Nat,i1:Nat)->Real: ...
def C_or()->Nat: ...
def C_ork(i0:Nat)->Nat: ...
def C_onb()->Nat: ...
def C_osb(i0:Nat)->Real: ...
def C_oco(i0:Nat)->Real: ...
def C_oiv(i0:Nat,i1:Nat)->Nat: ...
def C_obi(i0:Nat,i1:Nat)->Nat: ...
def C_oR()->Nat: ...
def C_otr(i0:Nat,i1:Nat)->Nat: ...
def C_ota(i0:Nat,i1:Nat)->Real: ...
def C_otb(i0:Nat,i1:Nat)->Real: ...
def C_otL(i0:Nat)->Real: ...
def C_oro()->Real: ...
def C_oS2(p:Nat,i:Nat)->Real: return C_oS(p,i) if i<C_on() else dl(p,i-C_on())
def C_oL2(p:Nat,i:Nat)->Real: return 0 if i<C_on() else C_oL(p,i-C_on())
@table(C_lm(),C_on()+C_lm())
def C_ohS(p:Nat,j:Nat)->Real: return sum((C_lh(p,q)*C_oS2(q,j)) for q in range(C_lm()))
assert psd(C_on()+C_lm(),lambda i,j:(C_oA(i,j) if i<C_on() and j<C_on() else 0)+sum((C_oL2(p,i)*C_oL2(p,j)) for p in range(C_lm()))-sum((C_oS2(p,i)*C_ohS(p,j)) for p in range(C_lm())))
def C_oba(b:Nat,k:Nat)->Real: return C_oco(C_oiv(C_obi(b,k),0))
def C_obb(b:Nat,k:Nat)->Real: return C_oco(C_oiv(C_obi(b,k),1))
assert all((C_oba(b,k)<=C_obb(b,k)) for b in range(C_onb()) for k in range(3))
assert all((0<=C_ovt(j) and (C_ovc(j)<=0 or C_ovt(j)==0) and C_ota(C_oR(),2)+C_oro()<=C_nz(C_ovA(j)) and C_nz(C_ovA(j))+C_oro()<=C_otb(C_oR(),2)) for j in range(C_onv()))
assert 0<=C_oro() and C_ota(C_oR(),0)+C_oro()<=0 and C_ota(C_oR(),1)+C_oro()<=0 and C_oro()<=C_otb(C_oR(),0) and C_oro()<=C_otb(C_oR(),1) and C_otr(3,C_oR())==0 and C_otr(4,C_oR())==C_onb() and C_oka()<=sum((C_ovc(j)*exp(-C_ovt(j)*C_oro()**2)) for j in range(C_onv()))
def C_otu(i:Nat)->Real: return C_oka()-sum((C_ovc(j)*exp(-C_ovt(j)*(dst(C_ota(i,0),C_otb(i,0),0)**2+dst(C_ota(i,1),C_otb(i,1),0)**2+dst(C_ota(i,2),C_otb(i,2),C_nz(C_ovA(j)))**2))) for j in range(C_onv()))
assert all((C_otr(3,i)<=C_otr(4,i) and all((C_ota(i,k)<C_otb(i,k) and C_otb(i,k)-C_ota(i,k)<=C_otL(i)) for k in range(3)) and ((C_otr(1,i)<i and C_otr(2,i)<i and C_otr(3,C_otr(1,i))==C_otr(3,i) and C_otr(4,C_otr(1,i))==C_otr(3,C_otr(2,i)) and C_otr(4,C_otr(2,i))==C_otr(4,i) and all((C_ota(C_otr(1,i),k)==C_ota(i,k) and C_otb(C_otr(2,i),k)==C_otb(i,k) and (C_otb(C_otr(1,i),k)==C_ota(C_otr(2,i),k) if k==C_otr(0,i) else C_otb(C_otr(1,i),k)==C_otb(i,k) and C_ota(C_otr(2,i),k)==C_ota(i,k))) for k in range(3))) if C_otr(0,i)<3 else (C_otu(i)<=0 if C_otr(0,i)==3 else C_otr(4,i)==C_otr(3,i)+1 and 0<=C_otu(i) and C_otu(i)*(C_otL(i)/3.14)**2<=C_oeps() and C_otu(i)/((C_otb(i,0)-C_ota(i,0))*((C_otb(i,1)-C_ota(i,1))*(C_otb(i,2)-C_ota(i,2))))<=C_osb(C_otr(3,i))**2 and all((C_oba(C_otr(3,i),k)==C_ota(i,k) and C_obb(C_otr(3,i),k)==C_otb(i,k)) for k in range(3))))) for i in range(C_oR()+1))
def C_oph(e:Nat,i:Nat,p:Real)->Real: return sum((C_ofE(i,k)*PH(k,p,C_oco(e)-C_ofz(i))) for k in range(C_ofn(i)))
def C_oP(e:Nat,z:Nat,i:Nat,s:Nat)->Real: return C_oph(e,i,C_ofp(i)) if C_ost(s)==0 else sqrt(pi/(C_ost(s)+C_ofp(i)))*C_oph(e,i,C_ost(s)*C_ofp(i)/(C_ost(s)+C_ofp(i)))

def C_oPn()->Nat: ...
def C_oPro(i0:Nat,i1:Nat)->Nat: ...
def C_oPjx(i0:Nat,i1:Nat)->Nat: ...
def C_oPk(i0:Nat,i1:Nat)->Nat: ...
def C_oPj(i0:Nat,i1:Nat)->Nat: ...
@table(C_oPn(),64)
def C_oPt(K:Nat,k:Nat)->Real: return C_oP(C_oPk(0,K),C_oPk(1,K),C_oPj(0,C_oPk(2,K)+k),C_oPj(1,C_oPk(2,K)+k))
def C_oPm(a:Nat,b:Nat,c:Nat,d:Nat)->Real:
    J=C_oPjx(c,d)
    K=C_oPro(a,b)+J//64
    k=J%64
    return C_oPt(K,k) if C_oPk(0,K)==a and C_oPk(1,K)==b and C_oPj(0,C_oPk(2,K)+k)==c and C_oPj(1,C_oPk(2,K)+k)==d else C_oP(a,b,c,d)

def C_oQ(I:Nat,z:Nat,i:Nat,s:Nat)->Real: return C_oPm(C_oiv(I,1),0,i,s)-C_oPm(C_oiv(I,0),0,i,s)

def C_oQn()->Nat: ...
def C_oQro(i0:Nat,i1:Nat)->Nat: ...
def C_oQjx(i0:Nat,i1:Nat)->Nat: ...
def C_oQk(i0:Nat,i1:Nat)->Nat: ...
def C_oQj(i0:Nat,i1:Nat)->Nat: ...
@table(C_oQn(),64)
def C_oQt(K:Nat,k:Nat)->Real: return C_oQ(C_oQk(0,K),C_oQk(1,K),C_oQj(0,C_oQk(2,K)+k),C_oQj(1,C_oQk(2,K)+k))
def C_oQm(a:Nat,b:Nat,c:Nat,d:Nat)->Real:
    J=C_oQjx(c,d)
    K=C_oQro(a,b)+J//64
    k=J%64
    return C_oQt(K,k) if C_oQk(0,K)==a and C_oQk(1,K)==b and C_oQj(0,C_oQk(2,K)+k)==c and C_oQj(1,C_oQk(2,K)+k)==d else C_oQ(a,b,c,d)

def C_oB(I:Nat,z:Nat,J:Nat,s:Nat)->Real: return bbx(C_ost(s),C_oco(C_oiv(I,0)),C_oco(C_oiv(I,1)),C_oco(C_oiv(J,0)),C_oco(C_oiv(J,1)))

def C_oBn()->Nat: ...
def C_oBro(i0:Nat,i1:Nat)->Nat: ...
def C_oBjx(i0:Nat,i1:Nat)->Nat: ...
def C_oBk(i0:Nat,i1:Nat)->Nat: ...
def C_oBj(i0:Nat,i1:Nat)->Nat: ...
@table(C_oBn(),64)
def C_oBt(K:Nat,k:Nat)->Real: return C_oB(C_oBk(0,K),C_oBk(1,K),C_oBj(0,C_oBk(2,K)+k),C_oBj(1,C_oBk(2,K)+k))
def C_oBm(a:Nat,b:Nat,c:Nat,d:Nat)->Real:
    J=C_oBjx(c,d)
    K=C_oBro(a,b)+J//64
    k=J%64
    return C_oBt(K,k) if C_oBk(0,K)==a and C_oBk(1,K)==b and C_oBj(0,C_oBk(2,K)+k)==c and C_oBj(1,C_oBk(2,K)+k)==d else C_oB(a,b,c,d)

def C_obg(b:Nat,d:Nat,e:Nat,f:Nat)->Real: return C_osb(b)*sum((C_osw(s)*(C_oQm(C_obi(b,0),0,d,s)*C_oQm(C_obi(b,1),0,e,s)*C_oQm(C_obi(b,2),0,f,s))) for s in range(C_ons()))
@table(C_lm(),C_ln())
def C_oLC(i:Nat,a:Nat)->Real: return sum((C_oL(i,p)*C_lC(p,a)) for p in range(C_lm()))
def C_oga(a:Nat,b:Nat,c:Nat,l:Nat)->Real: return sum((C_ocf(j)*C_ogi(a,b,c,C_oia(l,j,0),C_oia(l,j,1),C_oia(l,j,2))) for j in range(3+C_onv()))
@table(C_on(),C_on())
def C_oaa(k:Nat,l:Nat)->Real: return sum((C_ocf(j)*C_oga(C_oia(k,j,0),C_oia(k,j,1),C_oia(k,j,2),l)) for j in range(3+C_onv())) if l<=k and C_opb(k)==C_opb(l) else 0
@table(C_or(),C_on())
def C_oya(r:Nat,l:Nat)->Real: return sum((C_oY(r,k)*C_oaa(max(k,l),min(k,l))) for k in range(C_on()))
@table(C_or(),C_or())
def C_oyy(r:Nat,s:Nat)->Real: return sum((C_oY(s,l)*C_oya(r,l)) for l in range(C_on()))
@table(C_ln(),C_on())
def C_oua(a:Nat,l:Nat)->Real: return C_oga(C_oip(a,0),C_oip(a,1),C_oip(a,2),l)
@table(C_ln(),C_ln())
def C_ouu(a:Nat,b:Nat)->Real: return C_ogi(C_oip(a,0),C_oip(a,1),C_oip(a,2),C_oip(b,0),C_oip(b,1),C_oip(b,2))
@table(C_onb()+C_lm(),C_on())
def C_oGa(i:Nat,l:Nat)->Real: return sum((C_ocf(j)*C_obg(i,C_oia(l,j,0),C_oia(l,j,1),C_oia(l,j,2))) for j in range(3+C_onv())) if i<C_onb() else sum((C_oLC(i-C_onb(),a)*C_oua(a,l)) for a in range(C_ln()))
@table(C_onb()+C_lm(),C_ln())
def C_oGu(i:Nat,b:Nat)->Real: return C_obg(i,C_oip(b,0),C_oip(b,1),C_oip(b,2)) if i<C_onb() else sum((C_oLC(i-C_onb(),a)*C_ouu(a,b)) for a in range(C_ln()))
def C_oGg(i:Nat,j:Nat)->Real: return C_osb(i)*(C_osb(j)*sum((C_osw(s)*(C_oBm(C_obi(i,0),0,C_obi(j,0),s)*C_oBm(C_obi(i,1),0,C_obi(j,1),s)*C_oBm(C_obi(i,2),0,C_obi(j,2),s))) for s in range(C_ons()))) if i<C_onb() else sum((C_oLC(i-C_onb(),b)*C_oGu(j,b)) for b in range(C_ln()))
@table(C_onb()+C_lm(),C_or())
def C_oHh(i:Nat,r:Nat)->Real: return 2*sum((C_oY(r,l)*C_oGa(i,l)) for l in range(C_on()))-sum((C_oX(i,s)*C_oyy(s,r)) for s in range(C_ork(i)))
assert psd(C_onb()+C_lm(),lambda i,j:dl(i,j)-C_oGg(max(i,j),min(i,j))+sum((C_oX(i,r)*C_oHh(j,r)) for r in range(C_ork(i))))

def C_lnk()->Nat: ...
def C_lkw(i0:Nat)->Real: ...
def C_lkt(i0:Nat)->Real: ...
def C_lnx()->Nat: ...
def C_lpx(i0:Nat,i1:Nat,i2:Nat)->Nat: ...
def C_llo(i0:Nat)->Nat: ...
def C_lcn(i0:Nat)->Nat: ...
assert all((C_lpx(i,j,k)<C_lnf() and (C_lok(C_lpx(i,j,k)+(C_lnx() if k==2 else 0),C_lpa(i),C_lpl(i,k),C_lpc(i,k),C_lpa(j),C_lpl(j,k),C_lpc(j,k),0)==1 or C_lok(C_lpx(i,j,k)+(C_lnx() if k==2 else 0),C_lpa(j),C_lpl(j,k),C_lpc(j,k),C_lpa(i),C_lpl(i,k),C_lpc(i,k),0)==1)) for i in range(C_ln()) for j in range(i+1) for k in range(3))
assert all((0<C_lpa(i)+C_lkt(t)) for i in range(C_ln()) for t in range(C_lnk()))
assert all((C_lsy(p)<4 and C_llo(p)+C_lcn(p)<=C_ln() and all((C_lpb(u)==C_lsy(p) if C_llo(p)<=u and u<C_llo(p)+C_lcn(p) else C_lC(p,u)==0) for u in range(C_ln()))) for p in range(C_lm()))
@table(C_lnx(),C_lnx(),C_lnk())
def C_lTX(i:Nat,j:Nat,t:Nat)->Real: return C_lKk(C_lkt(t),i,j) if j<=i else 0
def C_lZ1(i:Nat,j:Nat,t:Nat)->Real: return C_lkw(t)*C_lKk(C_lkt(t),i+C_lnx(),j+C_lnx())
def C_lZ0(i:Nat,e:Nat,j:Nat,t:Nat)->Real: return C_lZ1(i,j,t)

def C_lZ0n()->Nat: ...
def C_lZ0ro(i0:Nat,i1:Nat)->Nat: ...
def C_lZ0jx(i0:Nat,i1:Nat)->Nat: ...
def C_lZ0k(i0:Nat,i1:Nat)->Nat: ...
def C_lZ0j(i0:Nat,i1:Nat)->Nat: ...
@table(C_lZ0n(),64)
def C_lZ0t(K:Nat,k:Nat)->Real: return C_lZ0(C_lZ0k(0,K),C_lZ0k(1,K),C_lZ0j(0,C_lZ0k(2,K)+k),C_lZ0j(1,C_lZ0k(2,K)+k))
def C_lZ0m(a:Nat,b:Nat,c:Nat,d:Nat)->Real:
    J=C_lZ0jx(c,d)
    K=C_lZ0ro(a,b)+J//64
    k=J%64
    return C_lZ0t(K,k) if C_lZ0k(0,K)==a and C_lZ0k(1,K)==b and C_lZ0j(0,C_lZ0k(2,K)+k)==c and C_lZ0j(1,C_lZ0k(2,K)+k)==d else C_lZ0(a,b,c,d)

def C_lR0(a:Nat,b:Nat,c:Nat,d:Nat)->Real:
    i=max(C_lpx(a,b,0),C_lpx(c,d,0))
    j=min(C_lpx(a,b,0),C_lpx(c,d,0))
    k=max(C_lpx(a,b,1),C_lpx(c,d,1))
    l=min(C_lpx(a,b,1),C_lpx(c,d,1))
    u=max(C_lpx(a,b,2),C_lpx(c,d,2))
    v=min(C_lpx(a,b,2),C_lpx(c,d,2))
    return sum((C_lTX(i,j,t)*C_lTX(k,l,t)*C_lZ0m(u,0,v,t)) for t in range(C_lnk()))

def C_lR0n()->Nat: ...
def C_lR0ro(i0:Nat,i1:Nat)->Nat: ...
def C_lR0jx(i0:Nat,i1:Nat)->Nat: ...
def C_lR0k(i0:Nat,i1:Nat)->Nat: ...
def C_lR0j(i0:Nat,i1:Nat)->Nat: ...
@table(C_lR0n(),64)
def C_lR0t(K:Nat,k:Nat)->Real: return C_lR0(C_lR0k(0,K),C_lR0k(1,K),C_lR0j(0,C_lR0k(2,K)+k),C_lR0j(1,C_lR0k(2,K)+k))
def C_lR0m(a:Nat,b:Nat,c:Nat,d:Nat)->Real:
    J=C_lR0jx(c,d)
    K=C_lR0ro(a,b)+J//64
    k=J%64
    return C_lR0t(K,k) if C_lR0k(0,K)==a and C_lR0k(1,K)==b and C_lR0j(0,C_lR0k(2,K)+k)==c and C_lR0j(1,C_lR0k(2,K)+k)==d else C_lR0(a,b,c,d)

def C_lQ0(a:Nat,b:Nat,c:Nat,d:Nat)->Real: return C_lR0m(a,b,c,d) if c<a or (c==a and d<=b) else C_lR0m(c,d,a,b)
def C_lR1(a:Nat,b:Nat,r:Nat,d:Nat)->Real: return sum((C_lC(r,C_llo(r)+u)*C_lQ0(a,b,max(C_llo(r)+u,d),min(C_llo(r)+u,d))) for u in range(C_lcn(r)))

def C_lR1n()->Nat: ...
def C_lR1ro(i0:Nat,i1:Nat)->Nat: ...
def C_lR1jx(i0:Nat,i1:Nat)->Nat: ...
def C_lR1k(i0:Nat,i1:Nat)->Nat: ...
def C_lR1j(i0:Nat,i1:Nat)->Nat: ...
@table(C_lR1n(),64)
def C_lR1t(K:Nat,k:Nat)->Real: return C_lR1(C_lR1k(0,K),C_lR1k(1,K),C_lR1j(0,C_lR1k(2,K)+k),C_lR1j(1,C_lR1k(2,K)+k))
def C_lR1m(a:Nat,b:Nat,c:Nat,d:Nat)->Real:
    J=C_lR1jx(c,d)
    K=C_lR1ro(a,b)+J//64
    k=J%64
    return C_lR1t(K,k) if C_lR1k(0,K)==a and C_lR1k(1,K)==b and C_lR1j(0,C_lR1k(2,K)+k)==c and C_lR1j(1,C_lR1k(2,K)+k)==d else C_lR1(a,b,c,d)

def C_lR2(a:Nat,b:Nat,r:Nat,s:Nat)->Real: return sum((C_lC(s,C_llo(s)+u)*C_lR1m(a,b,r,C_llo(s)+u)) for u in range(C_lcn(s)))

def C_lR2n()->Nat: ...
def C_lR2ro(i0:Nat,i1:Nat)->Nat: ...
def C_lR2jx(i0:Nat,i1:Nat)->Nat: ...
def C_lR2k(i0:Nat,i1:Nat)->Nat: ...
def C_lR2j(i0:Nat,i1:Nat)->Nat: ...
@table(C_lR2n(),64)
def C_lR2t(K:Nat,k:Nat)->Real: return C_lR2(C_lR2k(0,K),C_lR2k(1,K),C_lR2j(0,C_lR2k(2,K)+k),C_lR2j(1,C_lR2k(2,K)+k))
def C_lR2m(a:Nat,b:Nat,c:Nat,d:Nat)->Real:
    J=C_lR2jx(c,d)
    K=C_lR2ro(a,b)+J//64
    k=J%64
    return C_lR2t(K,k) if C_lR2k(0,K)==a and C_lR2k(1,K)==b and C_lR2j(0,C_lR2k(2,K)+k)==c and C_lR2j(1,C_lR2k(2,K)+k)==d else C_lR2(a,b,c,d)

def C_lR3(r:Nat,s:Nat,p:Nat,b:Nat)->Real: return sum((C_lC(p,C_llo(p)+u)*C_lR2m(max(C_llo(p)+u,b),min(C_llo(p)+u,b),r,s)) for u in range(C_lcn(p)))

def C_lR3n()->Nat: ...
def C_lR3ro(i0:Nat,i1:Nat)->Nat: ...
def C_lR3jx(i0:Nat,i1:Nat)->Nat: ...
def C_lR3k(i0:Nat,i1:Nat)->Nat: ...
def C_lR3j(i0:Nat,i1:Nat)->Nat: ...
@table(C_lR3n(),64)
def C_lR3t(K:Nat,k:Nat)->Real: return C_lR3(C_lR3k(0,K),C_lR3k(1,K),C_lR3j(0,C_lR3k(2,K)+k),C_lR3j(1,C_lR3k(2,K)+k))
def C_lR3m(a:Nat,b:Nat,c:Nat,d:Nat)->Real:
    J=C_lR3jx(c,d)
    K=C_lR3ro(a,b)+J//64
    k=J%64
    return C_lR3t(K,k) if C_lR3k(0,K)==a and C_lR3k(1,K)==b and C_lR3j(0,C_lR3k(2,K)+k)==c and C_lR3j(1,C_lR3k(2,K)+k)==d else C_lR3(a,b,c,d)

def C_lR4(r:Nat,s:Nat,p:Nat,q:Nat)->Real: return sum((C_lC(q,C_llo(q)+u)*C_lR3m(r,s,p,C_llo(q)+u)) for u in range(C_lcn(q)))

def C_lR4n()->Nat: ...
def C_lR4ro(i0:Nat,i1:Nat)->Nat: ...
def C_lR4jx(i0:Nat,i1:Nat)->Nat: ...
def C_lR4k(i0:Nat,i1:Nat)->Nat: ...
def C_lR4j(i0:Nat,i1:Nat)->Nat: ...
@table(C_lR4n(),64)
def C_lR4t(K:Nat,k:Nat)->Real: return C_lR4(C_lR4k(0,K),C_lR4k(1,K),C_lR4j(0,C_lR4k(2,K)+k),C_lR4j(1,C_lR4k(2,K)+k))
def C_lR4m(a:Nat,b:Nat,c:Nat,d:Nat)->Real:
    J=C_lR4jx(c,d)
    K=C_lR4ro(a,b)+J//64
    k=J%64
    return C_lR4t(K,k) if C_lR4k(0,K)==a and C_lR4k(1,K)==b and C_lR4j(0,C_lR4k(2,K)+k)==c and C_lR4j(1,C_lR4k(2,K)+k)==d else C_lR4(a,b,c,d)

def C_lQ4(a:Nat,b:Nat,c:Nat,d:Nat)->Real: return C_lR4m(a,b,c,d) if c<a or (c==a and d<=b) else C_lR4m(c,d,a,b)
def C_ler(p:Nat,q:Nat,r:Nat,s:Nat)->Real: return C_lQ4(max(p,q),min(p,q),max(r,s),min(r,s)) if xr(C_lsy(p),C_lsy(q))==xr(C_lsy(r),C_lsy(s)) else 0

def C_pnw()->Nat: ...
def C_pw(i0:Nat)->Real: ...
def C_pa(i0:Nat)->Real: ...
def C_pns()->Nat: ...
def C_pq(i0:Nat,i1:Nat)->Real: ...
def C_pb(i0:Nat,i1:Nat)->Real: ...
def C_pA(i0:Nat)->Nat: ...
def C_pet(i0:Nat)->Real: ...
def C_prc(i0:Nat)->Real: ...
def C_pec()->Real: ...
def C_pK()->Nat: ...
def C_phs()->Real: ...
assert all((0<=C_pw(k) and 0<C_pa(k) and all((0<C_pb(k,s)) for s in range(C_pns()))) for k in range(C_pnw())) and all((C_pA(s)<C_na) for s in range(C_pns()))
@table(C_pnw())
def C_pww(k:Nat)->Real: return -(C_pw(k)*sqrt(pi/(C_pa(k)+C_pa(k)))**3)
@table(C_pnw())
def C_pwt(k:Nat)->Real: return C_pa(k)*C_pa(k)/(C_pa(k)+C_pa(k))
C_pn=C_onv()+C_pnw()*C_pns()
def C_psw(k:Nat,s:Nat)->Real: return C_pw(k)*C_pq(k,s)*sqrt(pi/(C_pa(k)+C_pb(k,s)))**3
def C_pst(k:Nat,s:Nat)->Real: return C_pa(k)*C_pb(k,s)/(C_pa(k)+C_pb(k,s))
@table(C_pn)
def C_puw(j:Nat)->Real: return -C_ovc(j) if j<C_onv() else C_psw((j-C_onv())//C_pns(),(j-C_onv())%C_pns())
@table(C_pn)
def C_put(j:Nat)->Real: return C_ovt(j) if j<C_onv() else C_pst((j-C_onv())//C_pns(),(j-C_onv())%C_pns())
def C_puA(j:Nat)->Nat: return C_ovA(j) if j<C_onv() else C_pA((j-C_onv())%C_pns())
def C_prw(B:Nat,j:Nat)->Real: return C_puw(j) if C_puA(j)==B else 0
assert all((all((0<=C_put(j)) for j in range(C_pn)) and 0<=C_pet(B) and 0<=(-C_nZ(B))+C_pet(B)/sqrt(C_g(0)) and C_prc(B)<=sum((min(C_prw(B,j),0)) for j in range(C_pn))+((-C_nZ(B))+C_pet(B)/sqrt(C_g(0)))/sqrt(C_g(0)) and C_prc(B)<=sum((min(C_prw(B,j),0)*exp(-C_put(j)*C_g(12000))) for j in range(C_pn))+min((-C_nZ(B)),0)/sqrt(C_g(12000)) and all((C_prc(B)<=sum((lowE(C_prw(B,j),C_put(j),(C_g(i)+C_g(i+1))/2,C_g(i+e))) for j in range(C_pn))+lowR((-C_nZ(B)),C_pet(B),(C_g(i)+C_g(i+1))/2,C_g(i+e))) for i in range(12000) for e in range(2))) for B in range(C_na))
assert C_otau()+4*sum((C_pet(B)) for B in range(C_na))<=1/2
@table(C_pK()+1)
def C_pg(i:Nat)->Real: return exp(i*C_phs()-14)
def C_pom(x:Real,y:Real)->Real: return min(sum((lowE(C_lkw(j),C_lkt(j),x,x)) for j in range(C_lnk())),sum((lowE(C_lkw(j),C_lkt(j),x,y)) for j in range(C_lnk())))
@table(C_pK())
def C_po(i:Nat)->Real: return C_pom(C_pg(i),C_pg(i+1))
C_po0=C_pom(0,C_pg(0))
C_po1=sum((C_lkw(j)*exp(-C_lkt(j)*C_pg(C_pK())) if C_lkt(j)<0 else min(C_lkw(j),0)) for j in range(C_lnk()))
assert 0<C_po0 and 0<C_po1 and all((0<C_po(i)) for i in range(C_pK())) and all((0<=C_lkt(j) or 0<=C_lkw(j)) for j in range(C_lnk()))
assert all((0<=C_pwt(j)) for j in range(C_pnw())) and 0<=0 and 0<=1+0/sqrt(C_pg(0)) and 1/C_po0-C_pec()<=sum((min(C_pww(j),0)) for j in range(C_pnw()))+(1+0/sqrt(C_pg(0)))/sqrt(C_pg(0)) and 1/C_po1-C_pec()<=sum((min(C_pww(j),0)*exp(-C_pwt(j)*C_pg(C_pK()))) for j in range(C_pnw()))+min(1,0)/sqrt(C_pg(C_pK())) and all((1/C_po(i)-C_pec()<=sum((lowE(C_pww(j),C_pwt(j),(C_pg(i)+C_pg(i+1))/2,C_pg(i+e))) for j in range(C_pnw()))+lowR(1,0,(C_pg(i)+C_pg(i+1))/2,C_pg(i+e))) for i in range(C_pK()) for e in range(2))
C_pc=sum((C_pw(k)*((C_N*g3(C_pa(k),C_pa(k),0)+sum((C_pq(k,s)*C_pq(k,r)*g3(C_pb(k,s),C_pb(k,r),(C_nz(C_pA(s))-C_nz(C_pA(r)))**2)) for s in range(C_pns()) for r in range(C_pns())))/2)) for k in range(C_pnw()))

def C_zac(i0:Nat)->Nat: ...
def C_zc(i0:Nat,i1:Nat)->Real: ...
def C_zl(i0:Nat,i1:Nat)->Real: ...
def C_zv()->Real: ...
def C_zn(i0:Nat)->Nat: ...
def C_znm()->Nat: ...
def C_zp(i0:Nat,i1:Nat)->Nat: ...
def C_zq(i0:Nat,i1:Nat)->Nat: ...
def C_zI(i0:Nat,i1:Nat,i2:Nat)->Nat: ...
def C_zs(i0:Nat,i1:Nat)->Real: ...
def C_zd(i0:Nat,i1:Nat)->Real: ...
def C_zsa()->Real: ...
def C_zsz()->Real: ...
def C_zea(i0:Nat,i1:Nat)->Real: ...
def C_zez(i0:Nat,i1:Nat)->Real: ...

def C_zSB(i0:Nat,i1:Nat,i2:Nat)->Real: ...
def C_zSn(i0:Nat)->Nat: ...
def C_zSb(g:Nat,k:Nat,a:Nat,b:Nat)->Real: return C_zSB(a,b,k) if xr(C_lsy(a),C_lsy(b))==g and 1<C_zac(a)+C_zac(b) else 0
def C_zSK(a:Nat,b:Nat,c:Nat,d:Nat)->Real:
    g=xr(C_lsy(a),C_lsy(b))
    return sum((C_zSB(a,b,k)*C_zSB(c,d,k)) for k in range(C_zSn(g)))

def C_zSKn()->Nat: ...
def C_zSKro(i0:Nat,i1:Nat)->Nat: ...
def C_zSKjx(i0:Nat,i1:Nat)->Nat: ...
def C_zSKk(i0:Nat,i1:Nat)->Nat: ...
def C_zSKj(i0:Nat,i1:Nat)->Nat: ...
@table(C_zSKn(),64)
def C_zSKt(K:Nat,k:Nat)->Real: return C_zSK(C_zSKk(0,K),C_zSKk(1,K),C_zSKj(0,C_zSKk(2,K)+k),C_zSKj(1,C_zSKk(2,K)+k))
def C_zSKm(a:Nat,b:Nat,c:Nat,d:Nat)->Real:
    J=C_zSKjx(c,d)
    K=C_zSKro(a,b)+J//64
    k=J%64
    return C_zSKt(K,k) if C_zSKk(0,K)==a and C_zSKk(1,K)==b and C_zSKj(0,C_zSKk(2,K)+k)==c and C_zSKj(1,C_zSKk(2,K)+k)==d else C_zSK(a,b,c,d)

def C_zSk(a:Nat,b:Nat,c:Nat,d:Nat)->Real: return (C_zSKm(a,b,c,d) if c<a or (c==a and d<=b) else C_zSKm(c,d,a,b)) if xr(C_lsy(a),C_lsy(b))==xr(C_lsy(c),C_lsy(d)) and 1<C_zac(a)+C_zac(b) and 1<C_zac(c)+C_zac(d) else 0

def C_zTB(i0:Nat,i1:Nat,i2:Nat)->Real: ...
def C_zTn(i0:Nat)->Nat: ...
def C_zTb(g:Nat,k:Nat,a:Nat,b:Nat)->Real: return C_zTB(a,b,k) if xr(C_lsy(a),C_lsy(b))==g and 1<C_zac(a)+C_zac(b) else 0
def C_zTK(a:Nat,b:Nat,c:Nat,d:Nat)->Real:
    g=xr(C_lsy(a),C_lsy(b))
    return sum((C_zTB(a,b,k)*C_zTB(c,d,k)) for k in range(C_zTn(g)))

def C_zTKn()->Nat: ...
def C_zTKro(i0:Nat,i1:Nat)->Nat: ...
def C_zTKjx(i0:Nat,i1:Nat)->Nat: ...
def C_zTKk(i0:Nat,i1:Nat)->Nat: ...
def C_zTKj(i0:Nat,i1:Nat)->Nat: ...
@table(C_zTKn(),64)
def C_zTKt(K:Nat,k:Nat)->Real: return C_zTK(C_zTKk(0,K),C_zTKk(1,K),C_zTKj(0,C_zTKk(2,K)+k),C_zTKj(1,C_zTKk(2,K)+k))
def C_zTKm(a:Nat,b:Nat,c:Nat,d:Nat)->Real:
    J=C_zTKjx(c,d)
    K=C_zTKro(a,b)+J//64
    k=J%64
    return C_zTKt(K,k) if C_zTKk(0,K)==a and C_zTKk(1,K)==b and C_zTKj(0,C_zTKk(2,K)+k)==c and C_zTKj(1,C_zTKk(2,K)+k)==d else C_zTK(a,b,c,d)

def C_zTk(a:Nat,b:Nat,c:Nat,d:Nat)->Real: return (C_zTKm(a,b,c,d) if c<a or (c==a and d<=b) else C_zTKm(c,d,a,b)) if xr(C_lsy(a),C_lsy(b))==xr(C_lsy(c),C_lsy(d)) and 1<C_zac(a)+C_zac(b) and 1<C_zac(c)+C_zac(d) else 0

@table(C_lm(),C_lm())
def C_zA(p:Nat,q:Nat)->Real: return sum((C_zl(k,p)*C_zl(k,q)) for k in range(C_lm()))
assert 0<=C_zv() and 0<C_zsa() and 0<C_zsz() and all((C_lsy(p)==C_lsy(q) or C_zA(p,q)==0) for p in range(C_lm()) for q in range(C_lm()))
assert psd(C_lm(),lambda p,q:C_lh(p,q)-(sum((C_zSk(r,p,r,q)) for r in range(C_lm()))+sum((2*C_zc(g,k)*C_zSb(g,k,p,q)) for g in range(4) for k in range(C_zSn(g)))+3*sum((C_zTk(r,p,r,q)) for r in range(C_lm()))+(real(C_N)-1)*C_zA(p,q)+-C_zv()*dl(p,q)))
def C_zZ0(p:Nat,q:Nat,r:Nat,s:Nat)->Real: return C_zSk(r,p,q,s)-C_zTk(r,p,q,s)-2*C_zTk(s,p,q,r)-dl(q,s)*C_zA(p,r)
def C_zZ(p:Nat,q:Nat,r:Nat,s:Nat)->Real: return C_zZ0(p,q,r,s)+C_zZ0(q,p,s,r)
def C_zO(p:Nat,q:Nat,r:Nat,s:Nat)->Real: return C_ler(p,r,q,s)
def C_zU(p:Nat,q:Nat,r:Nat,s:Nat)->Real: return dl(p,r)*dl(q,s)
def C_zsg(b:Nat)->Real: return 1 if b%2==0 else -1
def C_zZb(b:Nat,I:Nat,J:Nat)->Real: return 2*(C_zZ(C_zp(b,I),C_zq(b,I),C_zp(b,J),C_zq(b,J))+C_zsg(b)*C_zZ(C_zp(b,I),C_zq(b,I),C_zq(b,J),C_zp(b,J)))
def C_zOb(b:Nat,I:Nat,J:Nat)->Real: return 2*(C_zO(C_zp(b,I),C_zq(b,I),C_zp(b,J),C_zq(b,J))+C_zsg(b)*C_zO(C_zp(b,I),C_zq(b,I),C_zq(b,J),C_zp(b,J)))
def C_zUb(b:Nat,I:Nat,J:Nat)->Real: return 2*(C_zU(C_zp(b,I),C_zq(b,I),C_zp(b,J),C_zq(b,J))+C_zsg(b)*C_zU(C_zp(b,I),C_zq(b,I),C_zq(b,J),C_zp(b,J)))

assert all((C_zp(b,I)<C_lm() and C_zq(b,I)<C_lm() and xr(C_lsy(C_zp(b,I)),C_lsy(C_zq(b,I)))==b//2 and all((C_zs(b,I)*C_zd(b,J)*C_zUb(b,I,J)==dl(I,J)) for J in range(C_zn(b)))) for b in range(8) for I in range(C_zn(b)))
assert all(((p==q and e==1) or (C_zI(p,q,e)<C_zn(2*xr(C_lsy(p),C_lsy(q))+e) and C_zp(2*xr(C_lsy(p),C_lsy(q))+e,C_zI(p,q,e))==p and C_zq(2*xr(C_lsy(p),C_lsy(q))+e,C_zI(p,q,e))==q)) for p in range(C_lm()) for q in range(p+1) for e in range(2))
@table(8,C_znm(),C_znm())
def C_za0(b:Nat,I:Nat,J:Nat)->Nat: return rn(26,33554432,0,C_zs(b,I)*C_zs(b,J)*C_zOb(b,I,J)*C_zsa()+33554432.5+dl(I,J)*C_zea(b,I)) if J<=I and I<C_zn(b) else 0
@table(8,C_znm(),C_znm())
def C_zy0(b:Nat,I:Nat,J:Nat)->Nat: return rn(26,33554432,0,C_zd(b,I)*C_zd(b,J)*C_zZb(b,I,J)*C_zsz()+33554432.5+dl(I,J)*C_zez(b,I)) if J<=I and I<C_zn(b) else 0
@table(8,C_znm(),C_znm())
def C_za(b:Nat,I:Nat,J:Nat)->Nat: return C_za0(b,max(I,J),min(I,J))
@table(8,C_znm(),C_znm())
def C_zy(b:Nat,I:Nat,J:Nat)->Nat: return C_zy0(b,max(I,J),min(I,J))
def C_zar(b:Nat,I:Nat,J:Nat)->Real: return (real(C_za(b,I,J))-33554432)/C_zsa()
def C_zyr(b:Nat,I:Nat,J:Nat)->Real: return (real(C_zy(b,I,J))-33554432)/C_zsz()
@table(8,C_znm())
def C_zra(b:Nat,I:Nat)->Nat: return sum((C_za(b,I,k)) for k in range(C_zn(b)))
@table(8,C_znm())
def C_zry(b:Nat,I:Nat)->Nat: return sum((C_zy(b,I,k)) for k in range(C_zn(b)))
@table(8,C_znm(),C_znm())
def C_zc0(b:Nat,I:Nat,J:Nat)->Nat: return sum((C_za(b,I,k)*C_zy(b,J,k)) for k in range(C_zn(b)))+C_zn(b)*1125899906842624+2251799813685248-33554432*(C_zra(b,I)+C_zry(b,J)) if I<C_zn(b) and J<C_zn(b) else 0
@table(8,C_znm())
def C_zrc(b:Nat,I:Nat)->Real: return sum((real(C_zc0(b,I,k))) for k in range(C_zn(b)))
def C_zW(b:Nat,I:Nat,J:Nat)->Real: return (real(sum((C_zc0(b,I,k)%67108864*C_za(b,J,k)) for k in range(C_zn(b))))+67108864*real(sum((C_zc0(b,I,k)//67108864*C_za(b,J,k)) for k in range(C_zn(b))))-33554432*C_zrc(b,I)-2251799813685248*(real(C_zra(b,J))-33554432*real(C_zn(b))))/(C_zsa()*C_zsz()*C_zsa())
assert all((0<C_zc0(b,I,J)) for b in range(8) for I in range(C_zn(b)) for J in range(C_zn(b)))
assert all((psd(C_zn(b),lambda I,J:C_zar(b,I,J)-C_zs(b,I)*C_zs(b,J)*C_zOb(b,I,J)) and psd(C_zn(b),lambda I,J:C_zyr(b,I,J)-C_zd(b,I)*C_zd(b,J)*C_zZb(b,I,J)) and psd(C_zn(b),lambda I,J:0 if I<J else (1 if I==J else 2)*(C_zar(b,I,J)-C_zW(b,I,J)-0.000000000000000000000001*dl(I,J)))) for b in range(8))
assert C_lo<=show(C_en+C_N*sum((C_prc(B)) for B in range(C_na))-C_N*(real(C_N)-1)/2*C_pec()-C_pc-(sum((C_zc(g,k)**2) for g in range(4) for k in range(C_zSn(g)))+C_zv()*C_N))

H_N=1
H_na=1
H_u0=1
H_u1=0
H_lo=-0.50013
H_hi=-0.49998
def H_nZ(i:Nat)->Real: return real(1)
def H_nz(i:Nat)->Real: return real(0)

def H_cz(i:Nat)->Real: return 0 if i==0 else H_nz(i-1)
H_en=sum((H_nZ(i)*H_nZ(j)/abs(H_nz(i)-H_nz(j))) for i in range(H_na) for j in range(i))
@table(12001)
def H_g(i:Nat)->Real: return exp(i/220-36)

def H_un()->Nat: ...
def H_upr(i0:Nat)->Real: ...
def H_upl(i0:Nat,i1:Nat)->Nat: ...
@table(H_un())
def H_upa(i:Nat)->Real: return max(H_upr(i),1/1024)
@table(H_un())
def H_upb(i:Nat)->Nat: return H_upl(i,0)%2+2*(H_upl(i,1)%2)
def H_upc(i:Nat,k:Nat)->Nat: return H_upl(i,3) if k==2 else 0

def H_unf()->Nat: ...
def H_ufr(i0:Nat,i1:Nat)->Real: ...
def H_ufl(i0:Nat,i1:Nat)->Nat: ...
@table(H_unf())
def H_ufa(i:Nat)->Real: return max(H_ufr(i,0),1/1024)
@table(H_unf())
def H_ufb(i:Nat)->Real: return max(H_ufr(i,1),0)
@table(H_unf())
def H_ufp(i:Nat)->Real: return H_ufa(i)+H_ufb(i)
@table(H_unf())
def H_ufz(i:Nat)->Real: return (H_ufa(i)*H_cz(H_ufl(i,3))+H_ufb(i)*H_cz(H_ufl(i,4)))/(H_ufa(i)+H_ufb(i))
@table(H_unf())
def H_ufn(i:Nat)->Nat: return H_ufl(i,0)+H_ufl(i,1)+1+H_ufl(i,2)
@table(H_unf(),9)
def H_ufE(i:Nat,k:Nat)->Real: return 0 if k<H_ufl(i,2) else (-1)**H_ufl(i,2)*(ga(H_ufa(i)*H_ufb(i)/(H_ufa(i)+H_ufb(i)),H_cz(H_ufl(i,3))-H_cz(H_ufl(i,4)))*EE(H_ufl(i,0)+H_ufl(i,1),k-H_ufl(i,2),H_ufl(i,0),H_ufa(i)+H_ufb(i),H_ufz(i)-H_cz(H_ufl(i,3)),H_ufz(i)-H_cz(H_ufl(i,4))))
def H_uok(i:Nat,a:Real,l:Nat,z:Nat,b:Real,m:Nat,w:Nat,d:Nat)->Nat: return 1 if H_ufa(i)==a and H_ufb(i)==b and H_ufl(i,0)==l and H_ufl(i,1)==m and H_ufl(i,2)==d and H_ufl(i,3)==z and H_ufl(i,4)==w else 0
def H_uOH(m:Real,i:Nat,j:Nat)->Real:
    d=H_ufz(i)-H_ufz(j)
    @table(H_ufn(i)+H_ufn(j)-1)
    def h(k:Nat)->Real: return hp(k,m,d)
    return ga(m,d)*sum(((H_ufE(i,k) if k%2==0 else -H_ufE(i,k))*sum((H_ufE(j,l)*h(k+l)) for l in range(H_ufn(j)))) for k in range(H_ufn(i)))
def H_uOo(i:Nat,j:Nat)->Real: return sqrt(pi/(H_ufp(i)+H_ufp(j)))*H_uOH(H_ufp(i)*H_ufp(j)/(H_ufp(i)+H_ufp(j)),i,j)
def H_uKk(t:Real,i:Nat,j:Nat)->Real:
    p=H_ufp(i)*H_ufp(j)
    q=p+t*(H_ufp(i)+H_ufp(j))
    return pi/sqrt(q)*H_uOH(p*t/q,i,j)

def H_hnf()->Nat: ...
def H_hfr(i0:Nat,i1:Nat)->Real: ...
def H_hfl(i0:Nat,i1:Nat)->Nat: ...
@table(H_hnf())
def H_hfa(i:Nat)->Real: return max(H_hfr(i,0),1/1024)
@table(H_hnf())
def H_hfb(i:Nat)->Real: return max(H_hfr(i,1),0)
@table(H_hnf())
def H_hfp(i:Nat)->Real: return H_hfa(i)+H_hfb(i)
@table(H_hnf())
def H_hfz(i:Nat)->Real: return (H_hfa(i)*H_cz(H_hfl(i,3))+H_hfb(i)*H_cz(H_hfl(i,4)))/(H_hfa(i)+H_hfb(i))
@table(H_hnf())
def H_hfn(i:Nat)->Nat: return H_hfl(i,0)+H_hfl(i,1)+1+H_hfl(i,2)
@table(H_hnf(),9)
def H_hfE(i:Nat,k:Nat)->Real: return 0 if k<H_hfl(i,2) else (-1)**H_hfl(i,2)*(ga(H_hfa(i)*H_hfb(i)/(H_hfa(i)+H_hfb(i)),H_cz(H_hfl(i,3))-H_cz(H_hfl(i,4)))*EE(H_hfl(i,0)+H_hfl(i,1),k-H_hfl(i,2),H_hfl(i,0),H_hfa(i)+H_hfb(i),H_hfz(i)-H_cz(H_hfl(i,3)),H_hfz(i)-H_cz(H_hfl(i,4))))
def H_hok(i:Nat,a:Real,l:Nat,z:Nat,b:Real,m:Nat,w:Nat,d:Nat)->Nat: return 1 if H_hfa(i)==a and H_hfb(i)==b and H_hfl(i,0)==l and H_hfl(i,1)==m and H_hfl(i,2)==d and H_hfl(i,3)==z and H_hfl(i,4)==w else 0
def H_hOH(m:Real,i:Nat,j:Nat)->Real:
    d=H_hfz(i)-H_hfz(j)
    @table(H_hfn(i)+H_hfn(j)-1)
    def h(k:Nat)->Real: return hp(k,m,d)
    return ga(m,d)*sum(((H_hfE(i,k) if k%2==0 else -H_hfE(i,k))*sum((H_hfE(j,l)*h(k+l)) for l in range(H_hfn(j)))) for k in range(H_hfn(i)))
def H_hOo(i:Nat,j:Nat)->Real: return sqrt(pi/(H_hfp(i)+H_hfp(j)))*H_hOH(H_hfp(i)*H_hfp(j)/(H_hfp(i)+H_hfp(j)),i,j)
def H_hKk(t:Real,i:Nat,j:Nat)->Real:
    p=H_hfp(i)*H_hfp(j)
    q=p+t*(H_hfp(i)+H_hfp(j))
    return pi/sqrt(q)*H_hOH(p*t/q,i,j)

def H_hnv()->Nat: ...
def H_hvc(i0:Nat)->Real: ...
def H_hvt(i0:Nat)->Real: ...
def H_hvA(i0:Nat)->Nat: ...
def H_htau()->Real: ...
def H_hia(i0:Nat,i1:Nat,i2:Nat)->Nat: ...
@table(3+H_hnv())
def H_hcf(j:Nat)->Real: return -H_htau() if j<3 else H_hvc(j-3)
assert 0<H_hnv() and H_hvt(0)==0 and all((0<=H_hvt(j) and H_hvA(j)<H_na) for j in range(H_hnv()))
assert all((all((H_hok(H_hia(i,j,k),H_upa(i),H_upl(i,k),H_upc(i,k),0,0,0,2 if j==k else 0)==1) for j in range(3)) and all((H_hok(H_hia(i,3+j,k),H_upa(i),H_upl(i,k),H_upc(i,k),H_hvt(j),0,H_hvA(j)+1 if k==2 else 0,0)==1) for j in range(H_hnv()))) for i in range(H_un()) for k in range(3))

def H_um()->Nat: ...
def H_usy(i0:Nat)->Nat: ...
def H_uC0(i0:Nat,i1:Nat)->Real: ...
def H_uso(i0:Nat)->Nat: ...
def H_uss(i0:Nat)->Nat: ...
def H_ut(i0:Nat,i1:Nat,i2:Nat,i3:Nat)->Real: ...
def H_urc(i0:Nat)->Real: ...
def H_uec()->Real: ...
def H_uet()->Real: ...
def H_uo3(a:Nat,j:Nat,b:Nat)->Real: return H_hOo(H_hia(a,j,0),H_hia(b,3,0))*H_hOo(H_hia(a,j,1),H_hia(b,3,1))*H_hOo(H_hia(a,j,2),H_hia(b,3,2))
@table(H_un(),H_un())
def H_uSp(a:Nat,b:Nat)->Real: return H_uo3(a,3,b)
@table(H_un(),H_un())
def H_uHp(a:Nat,b:Nat)->Real: return sum((H_hcf(j)*H_uo3(a,j,b)) for j in range(3+H_hnv()))
@table(H_um(),H_un())
def H_uS1(p:Nat,b:Nat)->Real: return sum((H_uC0(p,a)*H_uSp(a,b)) for a in range(H_un()))
@table(H_um(),H_um())
def H_uS0(p:Nat,q:Nat)->Real: return sum((H_uC0(q,b)*H_uS1(p,b)) for b in range(H_un()))
@table(H_um(),H_um())
def H_uG(p:Nat,k:Nat)->Real: return dl(p,k)-sum((sum((H_uG(j,l)*H_uS0(l,p)) for l in range(H_um()))/sum((H_uG(j,l)*H_uS0(l,j)) for l in range(H_um()))*H_uG(j,k)) for j in range(p))
@table(H_um())
def H_unr(p:Nat)->Real: return sum((H_uG(p,l)*H_uS0(l,p)) for l in range(H_um()))
assert all((0<H_unr(p)) for p in range(H_um()))
@table(H_um(),H_un())
def H_uC(p:Nat,a:Nat)->Real: return sum((H_uG(p,k)*H_uC0(k,a)) for k in range(H_um()))/sqrt(H_unr(p))
@table(H_um(),H_un())
def H_uH1(p:Nat,b:Nat)->Real: return sum((H_uC(p,a)*H_uHp(a,b)) for a in range(H_un()))
@table(H_um(),H_um())
def H_uH(p:Nat,q:Nat)->Real: return sum((H_uC(q,b)*H_uH1(p,b)) for b in range(H_un()))

def H_unk()->Nat: ...
def H_ukw(i0:Nat)->Real: ...
def H_ukt(i0:Nat)->Real: ...
def H_unx()->Nat: ...
def H_upx(i0:Nat,i1:Nat,i2:Nat)->Nat: ...
def H_ulo(i0:Nat)->Nat: ...
def H_ucn(i0:Nat)->Nat: ...
assert all((H_upx(i,j,k)<H_unf() and (H_uok(H_upx(i,j,k)+(H_unx() if k==2 else 0),H_upa(i),H_upl(i,k),H_upc(i,k),H_upa(j),H_upl(j,k),H_upc(j,k),0)==1 or H_uok(H_upx(i,j,k)+(H_unx() if k==2 else 0),H_upa(j),H_upl(j,k),H_upc(j,k),H_upa(i),H_upl(i,k),H_upc(i,k),0)==1)) for i in range(H_un()) for j in range(i+1) for k in range(3))
assert all((0<H_upa(i)+H_ukt(t)) for i in range(H_un()) for t in range(H_unk()))
assert all((H_usy(p)<4 and H_ulo(p)+H_ucn(p)<=H_un() and all((H_upb(u)==H_usy(p) if H_ulo(p)<=u and u<H_ulo(p)+H_ucn(p) else H_uC(p,u)==0) for u in range(H_un()))) for p in range(H_um()))
@table(H_unx(),H_unx(),H_unk())
def H_uTX(i:Nat,j:Nat,t:Nat)->Real: return H_uKk(H_ukt(t),i,j) if j<=i else 0
def H_uZ1(i:Nat,j:Nat,t:Nat)->Real: return H_ukw(t)*H_uKk(H_ukt(t),i+H_unx(),j+H_unx())
def H_uZ0(i:Nat,e:Nat,j:Nat,t:Nat)->Real: return H_uZ1(i,j,t)

def H_uZ0n()->Nat: ...
def H_uZ0ro(i0:Nat,i1:Nat)->Nat: ...
def H_uZ0jx(i0:Nat,i1:Nat)->Nat: ...
def H_uZ0k(i0:Nat,i1:Nat)->Nat: ...
def H_uZ0j(i0:Nat,i1:Nat)->Nat: ...
@table(H_uZ0n(),64)
def H_uZ0t(K:Nat,k:Nat)->Real: return H_uZ0(H_uZ0k(0,K),H_uZ0k(1,K),H_uZ0j(0,H_uZ0k(2,K)+k),H_uZ0j(1,H_uZ0k(2,K)+k))
def H_uZ0m(a:Nat,b:Nat,c:Nat,d:Nat)->Real:
    J=H_uZ0jx(c,d)
    K=H_uZ0ro(a,b)+J//64
    k=J%64
    return H_uZ0t(K,k) if H_uZ0k(0,K)==a and H_uZ0k(1,K)==b and H_uZ0j(0,H_uZ0k(2,K)+k)==c and H_uZ0j(1,H_uZ0k(2,K)+k)==d else H_uZ0(a,b,c,d)

def H_uR0(a:Nat,b:Nat,c:Nat,d:Nat)->Real:
    i=max(H_upx(a,b,0),H_upx(c,d,0))
    j=min(H_upx(a,b,0),H_upx(c,d,0))
    k=max(H_upx(a,b,1),H_upx(c,d,1))
    l=min(H_upx(a,b,1),H_upx(c,d,1))
    u=max(H_upx(a,b,2),H_upx(c,d,2))
    v=min(H_upx(a,b,2),H_upx(c,d,2))
    return sum((H_uTX(i,j,t)*H_uTX(k,l,t)*H_uZ0m(u,0,v,t)) for t in range(H_unk()))

def H_uR0n()->Nat: ...
def H_uR0ro(i0:Nat,i1:Nat)->Nat: ...
def H_uR0jx(i0:Nat,i1:Nat)->Nat: ...
def H_uR0k(i0:Nat,i1:Nat)->Nat: ...
def H_uR0j(i0:Nat,i1:Nat)->Nat: ...
@table(H_uR0n(),64)
def H_uR0t(K:Nat,k:Nat)->Real: return H_uR0(H_uR0k(0,K),H_uR0k(1,K),H_uR0j(0,H_uR0k(2,K)+k),H_uR0j(1,H_uR0k(2,K)+k))
def H_uR0m(a:Nat,b:Nat,c:Nat,d:Nat)->Real:
    J=H_uR0jx(c,d)
    K=H_uR0ro(a,b)+J//64
    k=J%64
    return H_uR0t(K,k) if H_uR0k(0,K)==a and H_uR0k(1,K)==b and H_uR0j(0,H_uR0k(2,K)+k)==c and H_uR0j(1,H_uR0k(2,K)+k)==d else H_uR0(a,b,c,d)

def H_uQ0(a:Nat,b:Nat,c:Nat,d:Nat)->Real: return H_uR0m(a,b,c,d) if c<a or (c==a and d<=b) else H_uR0m(c,d,a,b)
def H_uR1(a:Nat,b:Nat,r:Nat,d:Nat)->Real: return sum((H_uC(r,H_ulo(r)+u)*H_uQ0(a,b,max(H_ulo(r)+u,d),min(H_ulo(r)+u,d))) for u in range(H_ucn(r)))

def H_uR1n()->Nat: ...
def H_uR1ro(i0:Nat,i1:Nat)->Nat: ...
def H_uR1jx(i0:Nat,i1:Nat)->Nat: ...
def H_uR1k(i0:Nat,i1:Nat)->Nat: ...
def H_uR1j(i0:Nat,i1:Nat)->Nat: ...
@table(H_uR1n(),64)
def H_uR1t(K:Nat,k:Nat)->Real: return H_uR1(H_uR1k(0,K),H_uR1k(1,K),H_uR1j(0,H_uR1k(2,K)+k),H_uR1j(1,H_uR1k(2,K)+k))
def H_uR1m(a:Nat,b:Nat,c:Nat,d:Nat)->Real:
    J=H_uR1jx(c,d)
    K=H_uR1ro(a,b)+J//64
    k=J%64
    return H_uR1t(K,k) if H_uR1k(0,K)==a and H_uR1k(1,K)==b and H_uR1j(0,H_uR1k(2,K)+k)==c and H_uR1j(1,H_uR1k(2,K)+k)==d else H_uR1(a,b,c,d)

def H_uR2(a:Nat,b:Nat,r:Nat,s:Nat)->Real: return sum((H_uC(s,H_ulo(s)+u)*H_uR1m(a,b,r,H_ulo(s)+u)) for u in range(H_ucn(s)))

def H_uR2n()->Nat: ...
def H_uR2ro(i0:Nat,i1:Nat)->Nat: ...
def H_uR2jx(i0:Nat,i1:Nat)->Nat: ...
def H_uR2k(i0:Nat,i1:Nat)->Nat: ...
def H_uR2j(i0:Nat,i1:Nat)->Nat: ...
@table(H_uR2n(),64)
def H_uR2t(K:Nat,k:Nat)->Real: return H_uR2(H_uR2k(0,K),H_uR2k(1,K),H_uR2j(0,H_uR2k(2,K)+k),H_uR2j(1,H_uR2k(2,K)+k))
def H_uR2m(a:Nat,b:Nat,c:Nat,d:Nat)->Real:
    J=H_uR2jx(c,d)
    K=H_uR2ro(a,b)+J//64
    k=J%64
    return H_uR2t(K,k) if H_uR2k(0,K)==a and H_uR2k(1,K)==b and H_uR2j(0,H_uR2k(2,K)+k)==c and H_uR2j(1,H_uR2k(2,K)+k)==d else H_uR2(a,b,c,d)

def H_uR3(r:Nat,s:Nat,p:Nat,b:Nat)->Real: return sum((H_uC(p,H_ulo(p)+u)*H_uR2m(max(H_ulo(p)+u,b),min(H_ulo(p)+u,b),r,s)) for u in range(H_ucn(p)))

def H_uR3n()->Nat: ...
def H_uR3ro(i0:Nat,i1:Nat)->Nat: ...
def H_uR3jx(i0:Nat,i1:Nat)->Nat: ...
def H_uR3k(i0:Nat,i1:Nat)->Nat: ...
def H_uR3j(i0:Nat,i1:Nat)->Nat: ...
@table(H_uR3n(),64)
def H_uR3t(K:Nat,k:Nat)->Real: return H_uR3(H_uR3k(0,K),H_uR3k(1,K),H_uR3j(0,H_uR3k(2,K)+k),H_uR3j(1,H_uR3k(2,K)+k))
def H_uR3m(a:Nat,b:Nat,c:Nat,d:Nat)->Real:
    J=H_uR3jx(c,d)
    K=H_uR3ro(a,b)+J//64
    k=J%64
    return H_uR3t(K,k) if H_uR3k(0,K)==a and H_uR3k(1,K)==b and H_uR3j(0,H_uR3k(2,K)+k)==c and H_uR3j(1,H_uR3k(2,K)+k)==d else H_uR3(a,b,c,d)

def H_uR4(r:Nat,s:Nat,p:Nat,q:Nat)->Real: return sum((H_uC(q,H_ulo(q)+u)*H_uR3m(r,s,p,H_ulo(q)+u)) for u in range(H_ucn(q)))

def H_uR4n()->Nat: ...
def H_uR4ro(i0:Nat,i1:Nat)->Nat: ...
def H_uR4jx(i0:Nat,i1:Nat)->Nat: ...
def H_uR4k(i0:Nat,i1:Nat)->Nat: ...
def H_uR4j(i0:Nat,i1:Nat)->Nat: ...
@table(H_uR4n(),64)
def H_uR4t(K:Nat,k:Nat)->Real: return H_uR4(H_uR4k(0,K),H_uR4k(1,K),H_uR4j(0,H_uR4k(2,K)+k),H_uR4j(1,H_uR4k(2,K)+k))
def H_uR4m(a:Nat,b:Nat,c:Nat,d:Nat)->Real:
    J=H_uR4jx(c,d)
    K=H_uR4ro(a,b)+J//64
    k=J%64
    return H_uR4t(K,k) if H_uR4k(0,K)==a and H_uR4k(1,K)==b and H_uR4j(0,H_uR4k(2,K)+k)==c and H_uR4j(1,H_uR4k(2,K)+k)==d else H_uR4(a,b,c,d)

def H_uQ4(a:Nat,b:Nat,c:Nat,d:Nat)->Real: return H_uR4m(a,b,c,d) if c<a or (c==a and d<=b) else H_uR4m(c,d,a,b)
def H_uer(p:Nat,q:Nat,r:Nat,s:Nat)->Real: return H_uQ4(max(p,q),min(p,q),max(r,s),min(r,s)) if xr(H_usy(p),H_usy(q))==xr(H_usy(r),H_usy(s)) else 0

def H_urw(B:Nat,j:Nat)->Real: return H_hvc(j) if H_hvA(j)==B else 0
assert all((all((0<=H_hvt(j)) for j in range(H_hnv())) and 0<=0 and 0<=H_nZ(B)+0/sqrt(H_g(0)) and H_urc(B)<=sum((min(H_urw(B,j),0)) for j in range(H_hnv()))+(H_nZ(B)+0/sqrt(H_g(0)))/sqrt(H_g(0)) and H_urc(B)<=sum((min(H_urw(B,j),0)*exp(-H_hvt(j)*H_g(12000))) for j in range(H_hnv()))+min(H_nZ(B),0)/sqrt(H_g(12000)) and all((H_urc(B)<=sum((lowE(H_urw(B,j),H_hvt(j),(H_g(i)+H_g(i+1))/2,H_g(i+e))) for j in range(H_hnv()))+lowR(H_nZ(B),0,(H_g(i)+H_g(i+1))/2,H_g(i+e))) for i in range(12000) for e in range(2))) for B in range(H_na))
assert all((0<=H_ukt(j)) for j in range(H_unk())) and 0<=H_uet() and 0<=(-1)+H_uet()/sqrt(H_g(0)) and H_uec()<=sum((min(H_ukw(j),0)) for j in range(H_unk()))+((-1)+H_uet()/sqrt(H_g(0)))/sqrt(H_g(0)) and H_uec()<=sum((min(H_ukw(j),0)*exp(-H_ukt(j)*H_g(12000))) for j in range(H_unk()))+min((-1),0)/sqrt(H_g(12000)) and all((H_uec()<=sum((lowE(H_ukw(j),H_ukt(j),(H_g(i)+H_g(i+1))/2,H_g(i+e))) for j in range(H_unk()))+lowR((-1),H_uet(),(H_g(i)+H_g(i+1))/2,H_g(i+e))) for i in range(12000) for e in range(2))
assert 1/2+2*H_uet()*(real(H_N)-1)<=H_htau()
H_uv=2*H_um()-H_N
assert H_N<=2*H_um() and sum((dl(H_uss(i),0)) for i in range(H_N))==H_u0 and sum((dl(H_uss(i),1)) for i in range(H_N))==H_u1 and all((H_uso(i)<H_um() and H_uss(i)<2 and all((i==j or not (H_uso(i)==H_uso(j) and H_uss(i)==H_uss(j))) for j in range(2*H_um()))) for i in range(2*H_um()))
def H_ut1(i:Nat,j:Nat,a:Nat,b:Nat)->Real: return H_ut(i,j,a,b)-H_ut(i,j,b,a)
@table(H_N,H_N,H_uv,H_uv)
def H_uT(i:Nat,j:Nat,a:Nat,b:Nat)->Real: return H_ut1(i,j,a,b)-H_ut1(j,i,a,b) if H_uss(i)+H_uss(j)==H_uss(H_N+a)+H_uss(H_N+b) else 0
def H_uh(x:Nat,y:Nat)->Real: return H_uH(H_uso(x),H_uso(y)) if H_uss(x)==H_uss(y) else 0
def H_uV(p:Nat,q:Nat,r:Nat,s:Nat)->Real: return H_uer(H_uso(p),H_uso(r),H_uso(q),H_uso(s)) if H_uss(p)==H_uss(r) and H_uss(q)==H_uss(s) else 0
@table(H_N,H_N,H_N,H_N)
def H_uhh(i:Nat,j:Nat,k:Nat,l:Nat)->Real: return sum((0 if H_uT(i,j,a,b)==0 else H_uT(i,j,a,b)*H_uT(k,l,a,b)) for a in range(H_uv) for b in range(a))
@table(H_N,H_N)
def H_uth(i:Nat,k:Nat)->Real: return sum((H_uhh(i,j,k,j)) for j in range(H_N))
H_utn=1+sum((H_uth(i,i)) for i in range(H_N))/2
@table(H_uv,H_uv)
def H_utp(a:Nat,c:Nat)->Real: return sum((0 if H_uT(i,j,a,b)==0 else H_uT(i,j,a,b)*H_uT(i,j,c,b)) for b in range(H_uv) for i in range(H_N) for j in range(i))
@table(H_N,H_uv,H_N,H_uv)
def H_uW(k:Nat,a:Nat,i:Nat,c:Nat)->Real: return H_uV(i,H_N+a,k,H_N+c)-H_uV(i,H_N+a,H_N+c,k)
def H_ulad(a:Nat,b:Nat)->Real:
    @table(H_uv,H_uv)
    def w(c:Nat,d:Nat)->Real: return H_uV(H_N+a,H_N+b,H_N+c,H_N+d)
    @table(H_uv,H_uv)
    def x(c:Nat,d:Nat)->Real: return w(c,d)-w(d,c)
    return sum((0 if H_uT(i,j,a,b)==0 else H_uT(i,j,a,b)*sum((0 if H_uT(i,j,c,d)==0 else H_uT(i,j,c,d)*x(c,d)) for c in range(H_uv) for d in range(c))) for i in range(H_N) for j in range(i))
H_uE1=sum((H_uh(i,k)*(dl(k,i)*H_utn-H_uth(k,i))) for i in range(H_N) for k in range(H_N))+sum((H_uh(H_N+a,H_N+c)*H_utp(a,c)) for a in range(H_uv) for c in range(H_uv))
H_uE2=sum((H_uV(i,j,k,l)*(dl(l,j)*(dl(k,i)*H_utn-H_uth(k,i))-dl(i,l)*dl(k,j)*H_utn+dl(i,l)*H_uth(k,j)+dl(k,j)*H_uth(l,i)-dl(k,i)*H_uth(l,j)+H_uhh(k,l,i,j))) for i in range(H_N) for j in range(H_N) for k in range(H_N) for l in range(H_N))/2
H_uE3=sum((H_ulad(a,b)) for a in range(H_uv) for b in range(a))
H_uE4=sum((H_uV(i,j,H_N+a,H_N+b)*H_uT(i,j,a,b)) for i in range(H_N) for j in range(H_N) for a in range(H_uv) for b in range(H_uv))
H_uE5=sum((H_uW(k,a,i,c)*(dl(k,i)*H_utp(a,c))) for i in range(H_N) for a in range(H_uv) for k in range(H_N) for c in range(H_uv))-sum((0 if H_uT(k,j,a,b)==0 else H_uT(k,j,a,b)*sum((0 if H_uT(i,j,c,b)==0 else H_uT(i,j,c,b)*H_uW(k,a,i,c)) for i in range(H_N) for c in range(H_uv))) for a in range(H_uv) for k in range(H_N) for j in range(H_N) for b in range(H_uv))
assert 0<H_utn and show((H_uE1+H_uE2+H_uE3+H_uE4+H_uE5)/H_utn+(H_en-H_N*sum((H_urc(B)) for B in range(H_na))-H_N*(real(H_N)-1)/2*H_uec()))<=H_hi

def H_ln()->Nat: ...
def H_lpr(i0:Nat)->Real: ...
def H_lpl(i0:Nat,i1:Nat)->Nat: ...
@table(H_ln())
def H_lpa(i:Nat)->Real: return max(H_lpr(i),1/1024)
@table(H_ln())
def H_lpb(i:Nat)->Nat: return H_lpl(i,0)%2+2*(H_lpl(i,1)%2)
def H_lpc(i:Nat,k:Nat)->Nat: return H_lpl(i,3) if k==2 else 0

def H_lnf()->Nat: ...
def H_lfr(i0:Nat,i1:Nat)->Real: ...
def H_lfl(i0:Nat,i1:Nat)->Nat: ...
@table(H_lnf())
def H_lfa(i:Nat)->Real: return max(H_lfr(i,0),1/1024)
@table(H_lnf())
def H_lfb(i:Nat)->Real: return max(H_lfr(i,1),0)
@table(H_lnf())
def H_lfp(i:Nat)->Real: return H_lfa(i)+H_lfb(i)
@table(H_lnf())
def H_lfz(i:Nat)->Real: return (H_lfa(i)*H_cz(H_lfl(i,3))+H_lfb(i)*H_cz(H_lfl(i,4)))/(H_lfa(i)+H_lfb(i))
@table(H_lnf())
def H_lfn(i:Nat)->Nat: return H_lfl(i,0)+H_lfl(i,1)+1+H_lfl(i,2)
@table(H_lnf(),9)
def H_lfE(i:Nat,k:Nat)->Real: return 0 if k<H_lfl(i,2) else (-1)**H_lfl(i,2)*(ga(H_lfa(i)*H_lfb(i)/(H_lfa(i)+H_lfb(i)),H_cz(H_lfl(i,3))-H_cz(H_lfl(i,4)))*EE(H_lfl(i,0)+H_lfl(i,1),k-H_lfl(i,2),H_lfl(i,0),H_lfa(i)+H_lfb(i),H_lfz(i)-H_cz(H_lfl(i,3)),H_lfz(i)-H_cz(H_lfl(i,4))))
def H_lok(i:Nat,a:Real,l:Nat,z:Nat,b:Real,m:Nat,w:Nat,d:Nat)->Nat: return 1 if H_lfa(i)==a and H_lfb(i)==b and H_lfl(i,0)==l and H_lfl(i,1)==m and H_lfl(i,2)==d and H_lfl(i,3)==z and H_lfl(i,4)==w else 0
def H_lOH(m:Real,i:Nat,j:Nat)->Real:
    d=H_lfz(i)-H_lfz(j)
    @table(H_lfn(i)+H_lfn(j)-1)
    def h(k:Nat)->Real: return hp(k,m,d)
    return ga(m,d)*sum(((H_lfE(i,k) if k%2==0 else -H_lfE(i,k))*sum((H_lfE(j,l)*h(k+l)) for l in range(H_lfn(j)))) for k in range(H_lfn(i)))
def H_lOo(i:Nat,j:Nat)->Real: return sqrt(pi/(H_lfp(i)+H_lfp(j)))*H_lOH(H_lfp(i)*H_lfp(j)/(H_lfp(i)+H_lfp(j)),i,j)
def H_lKk(t:Real,i:Nat,j:Nat)->Real:
    p=H_lfp(i)*H_lfp(j)
    q=p+t*(H_lfp(i)+H_lfp(j))
    return pi/sqrt(q)*H_lOH(p*t/q,i,j)

def H_lm()->Nat: ...
def H_lsy(i0:Nat)->Nat: ...
def H_lC(i0:Nat,i1:Nat)->Real: ...
def H_lh(i0:Nat,i1:Nat)->Real: ...

def H_on()->Nat: ...
def H_opr(i0:Nat)->Real: ...
def H_opl(i0:Nat,i1:Nat)->Nat: ...
@table(H_on())
def H_opa(i:Nat)->Real: return max(H_opr(i),1/1024)
@table(H_on())
def H_opb(i:Nat)->Nat: return H_opl(i,0)%2+2*(H_opl(i,1)%2)
def H_opc(i:Nat,k:Nat)->Nat: return H_opl(i,3) if k==2 else 0

def H_onf()->Nat: ...
def H_ofr(i0:Nat,i1:Nat)->Real: ...
def H_ofl(i0:Nat,i1:Nat)->Nat: ...
@table(H_onf())
def H_ofa(i:Nat)->Real: return max(H_ofr(i,0),1/1024)
@table(H_onf())
def H_ofb(i:Nat)->Real: return max(H_ofr(i,1),0)
@table(H_onf())
def H_ofp(i:Nat)->Real: return H_ofa(i)+H_ofb(i)
@table(H_onf())
def H_ofz(i:Nat)->Real: return (H_ofa(i)*H_cz(H_ofl(i,3))+H_ofb(i)*H_cz(H_ofl(i,4)))/(H_ofa(i)+H_ofb(i))
@table(H_onf())
def H_ofn(i:Nat)->Nat: return H_ofl(i,0)+H_ofl(i,1)+1+H_ofl(i,2)
@table(H_onf(),9)
def H_ofE(i:Nat,k:Nat)->Real: return 0 if k<H_ofl(i,2) else (-1)**H_ofl(i,2)*(ga(H_ofa(i)*H_ofb(i)/(H_ofa(i)+H_ofb(i)),H_cz(H_ofl(i,3))-H_cz(H_ofl(i,4)))*EE(H_ofl(i,0)+H_ofl(i,1),k-H_ofl(i,2),H_ofl(i,0),H_ofa(i)+H_ofb(i),H_ofz(i)-H_cz(H_ofl(i,3)),H_ofz(i)-H_cz(H_ofl(i,4))))
def H_ook(i:Nat,a:Real,l:Nat,z:Nat,b:Real,m:Nat,w:Nat,d:Nat)->Nat: return 1 if H_ofa(i)==a and H_ofb(i)==b and H_ofl(i,0)==l and H_ofl(i,1)==m and H_ofl(i,2)==d and H_ofl(i,3)==z and H_ofl(i,4)==w else 0
def H_oOH(m:Real,i:Nat,j:Nat)->Real:
    d=H_ofz(i)-H_ofz(j)
    @table(H_ofn(i)+H_ofn(j)-1)
    def h(k:Nat)->Real: return hp(k,m,d)
    return ga(m,d)*sum(((H_ofE(i,k) if k%2==0 else -H_ofE(i,k))*sum((H_ofE(j,l)*h(k+l)) for l in range(H_ofn(j)))) for k in range(H_ofn(i)))
def H_oOo(i:Nat,j:Nat)->Real: return sqrt(pi/(H_ofp(i)+H_ofp(j)))*H_oOH(H_ofp(i)*H_ofp(j)/(H_ofp(i)+H_ofp(j)),i,j)
def H_oKk(t:Real,i:Nat,j:Nat)->Real:
    p=H_ofp(i)*H_ofp(j)
    q=p+t*(H_ofp(i)+H_ofp(j))
    return pi/sqrt(q)*H_oOH(p*t/q,i,j)

def H_onv()->Nat: ...
def H_ovc(i0:Nat)->Real: ...
def H_ovt(i0:Nat)->Real: ...
def H_ovA(i0:Nat)->Nat: ...
def H_otau()->Real: ...
def H_oia(i0:Nat,i1:Nat,i2:Nat)->Nat: ...
@table(3+H_onv())
def H_ocf(j:Nat)->Real: return -H_otau() if j<3 else H_ovc(j-3)
assert 0<H_onv() and H_ovt(0)==0 and all((0<=H_ovt(j) and H_ovA(j)<H_na) for j in range(H_onv()))
assert all((all((H_ook(H_oia(i,j,k),H_opa(i),H_opl(i,k),H_opc(i,k),0,0,0,2 if j==k else 0)==1) for j in range(3)) and all((H_ook(H_oia(i,3+j,k),H_opa(i),H_opl(i,k),H_opc(i,k),H_ovt(j),0,H_ovA(j)+1 if k==2 else 0,0)==1) for j in range(H_onv()))) for i in range(H_on()) for k in range(3))

def H_ons()->Nat: ...
def H_ost(i0:Nat)->Real: ...
def H_osw(i0:Nat)->Real: ...
def H_oip(i0:Nat,i1:Nat)->Nat: ...
def H_onx()->Nat: ...
def H_oeps()->Real: ...
def H_oka()->Real: ...
assert H_ost(0)==0 and 0<=H_oeps() and 0<H_otau()-H_oeps() and 0<H_oka() and 0<H_ons() and all((0<=H_ost(s) and 0<=H_osw(s)) for s in range(H_ons()))
def H_oms(u:Real)->Real: return sum((H_osw(s)*(1 if H_ost(s)==0 else sqrt(pi/H_ost(s))**3*exp(-u/(4*H_ost(s))))) for s in range(H_ons()))
def H_oug(i:Nat)->Real: return (exp(i/1000)-1)/100
assert 1<=((H_otau()-H_oeps())*H_oug(28000)+H_oka())*H_osw(0) and all((1<=((H_otau()-H_oeps())*H_oug(i)+H_oka())*H_oms(H_oug(i+1))) for i in range(28000))
assert all((H_ook(H_oip(i,k),H_lpa(i),H_lpl(i,k),H_lpc(i,k),0,0,0,0)==1) for i in range(H_ln()) for k in range(3))
def H_oG0(i:Nat,e:Nat,j:Nat,s:Nat)->Real: return H_oOo(i,j) if H_ost(s)==0 else H_oKk(H_ost(s),i,j)

def H_oG0n()->Nat: ...
def H_oG0ro(i0:Nat,i1:Nat)->Nat: ...
def H_oG0jx(i0:Nat,i1:Nat)->Nat: ...
def H_oG0k(i0:Nat,i1:Nat)->Nat: ...
def H_oG0j(i0:Nat,i1:Nat)->Nat: ...
@table(H_oG0n(),64)
def H_oG0t(K:Nat,k:Nat)->Real: return H_oG0(H_oG0k(0,K),H_oG0k(1,K),H_oG0j(0,H_oG0k(2,K)+k),H_oG0j(1,H_oG0k(2,K)+k))
def H_oG0m(a:Nat,b:Nat,c:Nat,d:Nat)->Real:
    J=H_oG0jx(c,d)
    K=H_oG0ro(a,b)+J//64
    k=J%64
    return H_oG0t(K,k) if H_oG0k(0,K)==a and H_oG0k(1,K)==b and H_oG0j(0,H_oG0k(2,K)+k)==c and H_oG0j(1,H_oG0k(2,K)+k)==d else H_oG0(a,b,c,d)

def H_oG(i:Nat,j:Nat,s:Nat)->Real: return H_oG0m(max(i,j),0,min(i,j),s)
assert all((H_ofl(i,0)%2==H_ofl(j,0)%2 or all((H_oG(i,j,s)==0) for s in range(H_ons()))) for i in range(H_onx()) for j in range(H_onx()))
assert all((H_oia(i,j,k)<H_onx() and H_ofl(H_oia(i,j,k),0)==H_opl(i,k)) for i in range(H_on()) for j in range(3+H_onv()) for k in range(2))
def H_ogi(a:Nat,b:Nat,c:Nat,d:Nat,e:Nat,f:Nat)->Real: return sum((H_osw(s)*(H_oG(a,d,s)*H_oG(b,e,s)*H_oG(c,f,s))) for s in range(H_ons()))
def H_ooi(a:Nat,b:Nat,c:Nat,d:Nat,e:Nat,f:Nat)->Real: return H_oG(a,d,0)*H_oG(b,e,0)*H_oG(c,f,0)
@table(H_on(),H_on())
def H_oA(k:Nat,l:Nat)->Real: return sum((H_ocf(j)*H_ooi(H_oia(k,j,0),H_oia(k,j,1),H_oia(k,j,2),H_oia(l,3,0),H_oia(l,3,1),H_oia(l,3,2))) for j in range(3+H_onv()))
assert psd(H_on(),lambda i,j:sum((H_oA(k,i)*H_oA(k,j)) for k in range(H_on()))-0.0000000000000000000001*dl(i,j))
@table(H_ln(),H_on())
def H_oSu(a:Nat,l:Nat)->Real: return H_ooi(H_oip(a,0),H_oip(a,1),H_oip(a,2),H_oia(l,3,0),H_oia(l,3,1),H_oia(l,3,2))
@table(H_lm(),H_on())
def H_oS(p:Nat,l:Nat)->Real: return sum((H_lC(p,a)*H_oSu(a,l)) for a in range(H_ln()))
@table(H_lm(),H_ln())
def H_oOu(p:Nat,b:Nat)->Real: return sum((H_lC(p,a)*H_ooi(H_oip(a,0),H_oip(a,1),H_oip(a,2),H_oip(b,0),H_oip(b,1),H_oip(b,2))) for a in range(H_ln()))
assert psd(H_lm(),lambda p,q:dl(p,q)-sum((H_lC(q,b)*H_oOu(p,b)) for b in range(H_ln())))
def H_oL(i0:Nat,i1:Nat)->Real: ...
def H_oY(i0:Nat,i1:Nat)->Real: ...
def H_oX(i0:Nat,i1:Nat)->Real: ...
def H_or()->Nat: ...
def H_ork(i0:Nat)->Nat: ...
def H_onb()->Nat: ...
def H_osb(i0:Nat)->Real: ...
def H_oco(i0:Nat)->Real: ...
def H_oiv(i0:Nat,i1:Nat)->Nat: ...
def H_obi(i0:Nat,i1:Nat)->Nat: ...
def H_oR()->Nat: ...
def H_otr(i0:Nat,i1:Nat)->Nat: ...
def H_ota(i0:Nat,i1:Nat)->Real: ...
def H_otb(i0:Nat,i1:Nat)->Real: ...
def H_otL(i0:Nat)->Real: ...
def H_oro()->Real: ...
def H_oS2(p:Nat,i:Nat)->Real: return H_oS(p,i) if i<H_on() else dl(p,i-H_on())
def H_oL2(p:Nat,i:Nat)->Real: return 0 if i<H_on() else H_oL(p,i-H_on())
@table(H_lm(),H_on()+H_lm())
def H_ohS(p:Nat,j:Nat)->Real: return sum((H_lh(p,q)*H_oS2(q,j)) for q in range(H_lm()))
assert psd(H_on()+H_lm(),lambda i,j:(H_oA(i,j) if i<H_on() and j<H_on() else 0)+sum((H_oL2(p,i)*H_oL2(p,j)) for p in range(H_lm()))-sum((H_oS2(p,i)*H_ohS(p,j)) for p in range(H_lm())))
def H_oba(b:Nat,k:Nat)->Real: return H_oco(H_oiv(H_obi(b,k),0))
def H_obb(b:Nat,k:Nat)->Real: return H_oco(H_oiv(H_obi(b,k),1))
assert all((H_oba(b,k)<=H_obb(b,k)) for b in range(H_onb()) for k in range(3))
assert all((0<=H_ovt(j) and (H_ovc(j)<=0 or H_ovt(j)==0) and H_ota(H_oR(),2)+H_oro()<=H_nz(H_ovA(j)) and H_nz(H_ovA(j))+H_oro()<=H_otb(H_oR(),2)) for j in range(H_onv()))
assert 0<=H_oro() and H_ota(H_oR(),0)+H_oro()<=0 and H_ota(H_oR(),1)+H_oro()<=0 and H_oro()<=H_otb(H_oR(),0) and H_oro()<=H_otb(H_oR(),1) and H_otr(3,H_oR())==0 and H_otr(4,H_oR())==H_onb() and H_oka()<=sum((H_ovc(j)*exp(-H_ovt(j)*H_oro()**2)) for j in range(H_onv()))
def H_otu(i:Nat)->Real: return H_oka()-sum((H_ovc(j)*exp(-H_ovt(j)*(dst(H_ota(i,0),H_otb(i,0),0)**2+dst(H_ota(i,1),H_otb(i,1),0)**2+dst(H_ota(i,2),H_otb(i,2),H_nz(H_ovA(j)))**2))) for j in range(H_onv()))
assert all((H_otr(3,i)<=H_otr(4,i) and all((H_ota(i,k)<H_otb(i,k) and H_otb(i,k)-H_ota(i,k)<=H_otL(i)) for k in range(3)) and ((H_otr(1,i)<i and H_otr(2,i)<i and H_otr(3,H_otr(1,i))==H_otr(3,i) and H_otr(4,H_otr(1,i))==H_otr(3,H_otr(2,i)) and H_otr(4,H_otr(2,i))==H_otr(4,i) and all((H_ota(H_otr(1,i),k)==H_ota(i,k) and H_otb(H_otr(2,i),k)==H_otb(i,k) and (H_otb(H_otr(1,i),k)==H_ota(H_otr(2,i),k) if k==H_otr(0,i) else H_otb(H_otr(1,i),k)==H_otb(i,k) and H_ota(H_otr(2,i),k)==H_ota(i,k))) for k in range(3))) if H_otr(0,i)<3 else (H_otu(i)<=0 if H_otr(0,i)==3 else H_otr(4,i)==H_otr(3,i)+1 and 0<=H_otu(i) and H_otu(i)*(H_otL(i)/3.14)**2<=H_oeps() and H_otu(i)/((H_otb(i,0)-H_ota(i,0))*((H_otb(i,1)-H_ota(i,1))*(H_otb(i,2)-H_ota(i,2))))<=H_osb(H_otr(3,i))**2 and all((H_oba(H_otr(3,i),k)==H_ota(i,k) and H_obb(H_otr(3,i),k)==H_otb(i,k)) for k in range(3))))) for i in range(H_oR()+1))
def H_oph(e:Nat,i:Nat,p:Real)->Real: return sum((H_ofE(i,k)*PH(k,p,H_oco(e)-H_ofz(i))) for k in range(H_ofn(i)))
def H_oP(e:Nat,z:Nat,i:Nat,s:Nat)->Real: return H_oph(e,i,H_ofp(i)) if H_ost(s)==0 else sqrt(pi/(H_ost(s)+H_ofp(i)))*H_oph(e,i,H_ost(s)*H_ofp(i)/(H_ost(s)+H_ofp(i)))

def H_oPn()->Nat: ...
def H_oPro(i0:Nat,i1:Nat)->Nat: ...
def H_oPjx(i0:Nat,i1:Nat)->Nat: ...
def H_oPk(i0:Nat,i1:Nat)->Nat: ...
def H_oPj(i0:Nat,i1:Nat)->Nat: ...
@table(H_oPn(),64)
def H_oPt(K:Nat,k:Nat)->Real: return H_oP(H_oPk(0,K),H_oPk(1,K),H_oPj(0,H_oPk(2,K)+k),H_oPj(1,H_oPk(2,K)+k))
def H_oPm(a:Nat,b:Nat,c:Nat,d:Nat)->Real:
    J=H_oPjx(c,d)
    K=H_oPro(a,b)+J//64
    k=J%64
    return H_oPt(K,k) if H_oPk(0,K)==a and H_oPk(1,K)==b and H_oPj(0,H_oPk(2,K)+k)==c and H_oPj(1,H_oPk(2,K)+k)==d else H_oP(a,b,c,d)

def H_oQ(I:Nat,z:Nat,i:Nat,s:Nat)->Real: return H_oPm(H_oiv(I,1),0,i,s)-H_oPm(H_oiv(I,0),0,i,s)

def H_oQn()->Nat: ...
def H_oQro(i0:Nat,i1:Nat)->Nat: ...
def H_oQjx(i0:Nat,i1:Nat)->Nat: ...
def H_oQk(i0:Nat,i1:Nat)->Nat: ...
def H_oQj(i0:Nat,i1:Nat)->Nat: ...
@table(H_oQn(),64)
def H_oQt(K:Nat,k:Nat)->Real: return H_oQ(H_oQk(0,K),H_oQk(1,K),H_oQj(0,H_oQk(2,K)+k),H_oQj(1,H_oQk(2,K)+k))
def H_oQm(a:Nat,b:Nat,c:Nat,d:Nat)->Real:
    J=H_oQjx(c,d)
    K=H_oQro(a,b)+J//64
    k=J%64
    return H_oQt(K,k) if H_oQk(0,K)==a and H_oQk(1,K)==b and H_oQj(0,H_oQk(2,K)+k)==c and H_oQj(1,H_oQk(2,K)+k)==d else H_oQ(a,b,c,d)

def H_oB(I:Nat,z:Nat,J:Nat,s:Nat)->Real: return bbx(H_ost(s),H_oco(H_oiv(I,0)),H_oco(H_oiv(I,1)),H_oco(H_oiv(J,0)),H_oco(H_oiv(J,1)))

def H_oBn()->Nat: ...
def H_oBro(i0:Nat,i1:Nat)->Nat: ...
def H_oBjx(i0:Nat,i1:Nat)->Nat: ...
def H_oBk(i0:Nat,i1:Nat)->Nat: ...
def H_oBj(i0:Nat,i1:Nat)->Nat: ...
@table(H_oBn(),64)
def H_oBt(K:Nat,k:Nat)->Real: return H_oB(H_oBk(0,K),H_oBk(1,K),H_oBj(0,H_oBk(2,K)+k),H_oBj(1,H_oBk(2,K)+k))
def H_oBm(a:Nat,b:Nat,c:Nat,d:Nat)->Real:
    J=H_oBjx(c,d)
    K=H_oBro(a,b)+J//64
    k=J%64
    return H_oBt(K,k) if H_oBk(0,K)==a and H_oBk(1,K)==b and H_oBj(0,H_oBk(2,K)+k)==c and H_oBj(1,H_oBk(2,K)+k)==d else H_oB(a,b,c,d)

def H_obg(b:Nat,d:Nat,e:Nat,f:Nat)->Real: return H_osb(b)*sum((H_osw(s)*(H_oQm(H_obi(b,0),0,d,s)*H_oQm(H_obi(b,1),0,e,s)*H_oQm(H_obi(b,2),0,f,s))) for s in range(H_ons()))
@table(H_lm(),H_ln())
def H_oLC(i:Nat,a:Nat)->Real: return sum((H_oL(i,p)*H_lC(p,a)) for p in range(H_lm()))
def H_oga(a:Nat,b:Nat,c:Nat,l:Nat)->Real: return sum((H_ocf(j)*H_ogi(a,b,c,H_oia(l,j,0),H_oia(l,j,1),H_oia(l,j,2))) for j in range(3+H_onv()))
@table(H_on(),H_on())
def H_oaa(k:Nat,l:Nat)->Real: return sum((H_ocf(j)*H_oga(H_oia(k,j,0),H_oia(k,j,1),H_oia(k,j,2),l)) for j in range(3+H_onv())) if l<=k and H_opb(k)==H_opb(l) else 0
@table(H_or(),H_on())
def H_oya(r:Nat,l:Nat)->Real: return sum((H_oY(r,k)*H_oaa(max(k,l),min(k,l))) for k in range(H_on()))
@table(H_or(),H_or())
def H_oyy(r:Nat,s:Nat)->Real: return sum((H_oY(s,l)*H_oya(r,l)) for l in range(H_on()))
@table(H_ln(),H_on())
def H_oua(a:Nat,l:Nat)->Real: return H_oga(H_oip(a,0),H_oip(a,1),H_oip(a,2),l)
@table(H_ln(),H_ln())
def H_ouu(a:Nat,b:Nat)->Real: return H_ogi(H_oip(a,0),H_oip(a,1),H_oip(a,2),H_oip(b,0),H_oip(b,1),H_oip(b,2))
@table(H_onb()+H_lm(),H_on())
def H_oGa(i:Nat,l:Nat)->Real: return sum((H_ocf(j)*H_obg(i,H_oia(l,j,0),H_oia(l,j,1),H_oia(l,j,2))) for j in range(3+H_onv())) if i<H_onb() else sum((H_oLC(i-H_onb(),a)*H_oua(a,l)) for a in range(H_ln()))
@table(H_onb()+H_lm(),H_ln())
def H_oGu(i:Nat,b:Nat)->Real: return H_obg(i,H_oip(b,0),H_oip(b,1),H_oip(b,2)) if i<H_onb() else sum((H_oLC(i-H_onb(),a)*H_ouu(a,b)) for a in range(H_ln()))
def H_oGg(i:Nat,j:Nat)->Real: return H_osb(i)*(H_osb(j)*sum((H_osw(s)*(H_oBm(H_obi(i,0),0,H_obi(j,0),s)*H_oBm(H_obi(i,1),0,H_obi(j,1),s)*H_oBm(H_obi(i,2),0,H_obi(j,2),s))) for s in range(H_ons()))) if i<H_onb() else sum((H_oLC(i-H_onb(),b)*H_oGu(j,b)) for b in range(H_ln()))
@table(H_onb()+H_lm(),H_or())
def H_oHh(i:Nat,r:Nat)->Real: return 2*sum((H_oY(r,l)*H_oGa(i,l)) for l in range(H_on()))-sum((H_oX(i,s)*H_oyy(s,r)) for s in range(H_ork(i)))
assert psd(H_onb()+H_lm(),lambda i,j:dl(i,j)-H_oGg(max(i,j),min(i,j))+sum((H_oX(i,r)*H_oHh(j,r)) for r in range(H_ork(i))))

def H_lnk()->Nat: ...
def H_lkw(i0:Nat)->Real: ...
def H_lkt(i0:Nat)->Real: ...
def H_lnx()->Nat: ...
def H_lpx(i0:Nat,i1:Nat,i2:Nat)->Nat: ...
def H_llo(i0:Nat)->Nat: ...
def H_lcn(i0:Nat)->Nat: ...
assert all((H_lpx(i,j,k)<H_lnf() and (H_lok(H_lpx(i,j,k)+(H_lnx() if k==2 else 0),H_lpa(i),H_lpl(i,k),H_lpc(i,k),H_lpa(j),H_lpl(j,k),H_lpc(j,k),0)==1 or H_lok(H_lpx(i,j,k)+(H_lnx() if k==2 else 0),H_lpa(j),H_lpl(j,k),H_lpc(j,k),H_lpa(i),H_lpl(i,k),H_lpc(i,k),0)==1)) for i in range(H_ln()) for j in range(i+1) for k in range(3))
assert all((0<H_lpa(i)+H_lkt(t)) for i in range(H_ln()) for t in range(H_lnk()))
assert all((H_lsy(p)<4 and H_llo(p)+H_lcn(p)<=H_ln() and all((H_lpb(u)==H_lsy(p) if H_llo(p)<=u and u<H_llo(p)+H_lcn(p) else H_lC(p,u)==0) for u in range(H_ln()))) for p in range(H_lm()))
@table(H_lnx(),H_lnx(),H_lnk())
def H_lTX(i:Nat,j:Nat,t:Nat)->Real: return H_lKk(H_lkt(t),i,j) if j<=i else 0
def H_lZ1(i:Nat,j:Nat,t:Nat)->Real: return H_lkw(t)*H_lKk(H_lkt(t),i+H_lnx(),j+H_lnx())
def H_lZ0(i:Nat,e:Nat,j:Nat,t:Nat)->Real: return H_lZ1(i,j,t)

def H_lZ0n()->Nat: ...
def H_lZ0ro(i0:Nat,i1:Nat)->Nat: ...
def H_lZ0jx(i0:Nat,i1:Nat)->Nat: ...
def H_lZ0k(i0:Nat,i1:Nat)->Nat: ...
def H_lZ0j(i0:Nat,i1:Nat)->Nat: ...
@table(H_lZ0n(),64)
def H_lZ0t(K:Nat,k:Nat)->Real: return H_lZ0(H_lZ0k(0,K),H_lZ0k(1,K),H_lZ0j(0,H_lZ0k(2,K)+k),H_lZ0j(1,H_lZ0k(2,K)+k))
def H_lZ0m(a:Nat,b:Nat,c:Nat,d:Nat)->Real:
    J=H_lZ0jx(c,d)
    K=H_lZ0ro(a,b)+J//64
    k=J%64
    return H_lZ0t(K,k) if H_lZ0k(0,K)==a and H_lZ0k(1,K)==b and H_lZ0j(0,H_lZ0k(2,K)+k)==c and H_lZ0j(1,H_lZ0k(2,K)+k)==d else H_lZ0(a,b,c,d)

def H_lR0(a:Nat,b:Nat,c:Nat,d:Nat)->Real:
    i=max(H_lpx(a,b,0),H_lpx(c,d,0))
    j=min(H_lpx(a,b,0),H_lpx(c,d,0))
    k=max(H_lpx(a,b,1),H_lpx(c,d,1))
    l=min(H_lpx(a,b,1),H_lpx(c,d,1))
    u=max(H_lpx(a,b,2),H_lpx(c,d,2))
    v=min(H_lpx(a,b,2),H_lpx(c,d,2))
    return sum((H_lTX(i,j,t)*H_lTX(k,l,t)*H_lZ0m(u,0,v,t)) for t in range(H_lnk()))

def H_lR0n()->Nat: ...
def H_lR0ro(i0:Nat,i1:Nat)->Nat: ...
def H_lR0jx(i0:Nat,i1:Nat)->Nat: ...
def H_lR0k(i0:Nat,i1:Nat)->Nat: ...
def H_lR0j(i0:Nat,i1:Nat)->Nat: ...
@table(H_lR0n(),64)
def H_lR0t(K:Nat,k:Nat)->Real: return H_lR0(H_lR0k(0,K),H_lR0k(1,K),H_lR0j(0,H_lR0k(2,K)+k),H_lR0j(1,H_lR0k(2,K)+k))
def H_lR0m(a:Nat,b:Nat,c:Nat,d:Nat)->Real:
    J=H_lR0jx(c,d)
    K=H_lR0ro(a,b)+J//64
    k=J%64
    return H_lR0t(K,k) if H_lR0k(0,K)==a and H_lR0k(1,K)==b and H_lR0j(0,H_lR0k(2,K)+k)==c and H_lR0j(1,H_lR0k(2,K)+k)==d else H_lR0(a,b,c,d)

def H_lQ0(a:Nat,b:Nat,c:Nat,d:Nat)->Real: return H_lR0m(a,b,c,d) if c<a or (c==a and d<=b) else H_lR0m(c,d,a,b)
def H_lR1(a:Nat,b:Nat,r:Nat,d:Nat)->Real: return sum((H_lC(r,H_llo(r)+u)*H_lQ0(a,b,max(H_llo(r)+u,d),min(H_llo(r)+u,d))) for u in range(H_lcn(r)))

def H_lR1n()->Nat: ...
def H_lR1ro(i0:Nat,i1:Nat)->Nat: ...
def H_lR1jx(i0:Nat,i1:Nat)->Nat: ...
def H_lR1k(i0:Nat,i1:Nat)->Nat: ...
def H_lR1j(i0:Nat,i1:Nat)->Nat: ...
@table(H_lR1n(),64)
def H_lR1t(K:Nat,k:Nat)->Real: return H_lR1(H_lR1k(0,K),H_lR1k(1,K),H_lR1j(0,H_lR1k(2,K)+k),H_lR1j(1,H_lR1k(2,K)+k))
def H_lR1m(a:Nat,b:Nat,c:Nat,d:Nat)->Real:
    J=H_lR1jx(c,d)
    K=H_lR1ro(a,b)+J//64
    k=J%64
    return H_lR1t(K,k) if H_lR1k(0,K)==a and H_lR1k(1,K)==b and H_lR1j(0,H_lR1k(2,K)+k)==c and H_lR1j(1,H_lR1k(2,K)+k)==d else H_lR1(a,b,c,d)

def H_lR2(a:Nat,b:Nat,r:Nat,s:Nat)->Real: return sum((H_lC(s,H_llo(s)+u)*H_lR1m(a,b,r,H_llo(s)+u)) for u in range(H_lcn(s)))

def H_lR2n()->Nat: ...
def H_lR2ro(i0:Nat,i1:Nat)->Nat: ...
def H_lR2jx(i0:Nat,i1:Nat)->Nat: ...
def H_lR2k(i0:Nat,i1:Nat)->Nat: ...
def H_lR2j(i0:Nat,i1:Nat)->Nat: ...
@table(H_lR2n(),64)
def H_lR2t(K:Nat,k:Nat)->Real: return H_lR2(H_lR2k(0,K),H_lR2k(1,K),H_lR2j(0,H_lR2k(2,K)+k),H_lR2j(1,H_lR2k(2,K)+k))
def H_lR2m(a:Nat,b:Nat,c:Nat,d:Nat)->Real:
    J=H_lR2jx(c,d)
    K=H_lR2ro(a,b)+J//64
    k=J%64
    return H_lR2t(K,k) if H_lR2k(0,K)==a and H_lR2k(1,K)==b and H_lR2j(0,H_lR2k(2,K)+k)==c and H_lR2j(1,H_lR2k(2,K)+k)==d else H_lR2(a,b,c,d)

def H_lR3(r:Nat,s:Nat,p:Nat,b:Nat)->Real: return sum((H_lC(p,H_llo(p)+u)*H_lR2m(max(H_llo(p)+u,b),min(H_llo(p)+u,b),r,s)) for u in range(H_lcn(p)))

def H_lR3n()->Nat: ...
def H_lR3ro(i0:Nat,i1:Nat)->Nat: ...
def H_lR3jx(i0:Nat,i1:Nat)->Nat: ...
def H_lR3k(i0:Nat,i1:Nat)->Nat: ...
def H_lR3j(i0:Nat,i1:Nat)->Nat: ...
@table(H_lR3n(),64)
def H_lR3t(K:Nat,k:Nat)->Real: return H_lR3(H_lR3k(0,K),H_lR3k(1,K),H_lR3j(0,H_lR3k(2,K)+k),H_lR3j(1,H_lR3k(2,K)+k))
def H_lR3m(a:Nat,b:Nat,c:Nat,d:Nat)->Real:
    J=H_lR3jx(c,d)
    K=H_lR3ro(a,b)+J//64
    k=J%64
    return H_lR3t(K,k) if H_lR3k(0,K)==a and H_lR3k(1,K)==b and H_lR3j(0,H_lR3k(2,K)+k)==c and H_lR3j(1,H_lR3k(2,K)+k)==d else H_lR3(a,b,c,d)

def H_lR4(r:Nat,s:Nat,p:Nat,q:Nat)->Real: return sum((H_lC(q,H_llo(q)+u)*H_lR3m(r,s,p,H_llo(q)+u)) for u in range(H_lcn(q)))

def H_lR4n()->Nat: ...
def H_lR4ro(i0:Nat,i1:Nat)->Nat: ...
def H_lR4jx(i0:Nat,i1:Nat)->Nat: ...
def H_lR4k(i0:Nat,i1:Nat)->Nat: ...
def H_lR4j(i0:Nat,i1:Nat)->Nat: ...
@table(H_lR4n(),64)
def H_lR4t(K:Nat,k:Nat)->Real: return H_lR4(H_lR4k(0,K),H_lR4k(1,K),H_lR4j(0,H_lR4k(2,K)+k),H_lR4j(1,H_lR4k(2,K)+k))
def H_lR4m(a:Nat,b:Nat,c:Nat,d:Nat)->Real:
    J=H_lR4jx(c,d)
    K=H_lR4ro(a,b)+J//64
    k=J%64
    return H_lR4t(K,k) if H_lR4k(0,K)==a and H_lR4k(1,K)==b and H_lR4j(0,H_lR4k(2,K)+k)==c and H_lR4j(1,H_lR4k(2,K)+k)==d else H_lR4(a,b,c,d)

def H_lQ4(a:Nat,b:Nat,c:Nat,d:Nat)->Real: return H_lR4m(a,b,c,d) if c<a or (c==a and d<=b) else H_lR4m(c,d,a,b)
def H_ler(p:Nat,q:Nat,r:Nat,s:Nat)->Real: return H_lQ4(max(p,q),min(p,q),max(r,s),min(r,s)) if xr(H_lsy(p),H_lsy(q))==xr(H_lsy(r),H_lsy(s)) else 0

def H_pnw()->Nat: ...
def H_pw(i0:Nat)->Real: ...
def H_pa(i0:Nat)->Real: ...
def H_pns()->Nat: ...
def H_pq(i0:Nat,i1:Nat)->Real: ...
def H_pb(i0:Nat,i1:Nat)->Real: ...
def H_pA(i0:Nat)->Nat: ...
def H_pet(i0:Nat)->Real: ...
def H_prc(i0:Nat)->Real: ...
def H_pec()->Real: ...
def H_pK()->Nat: ...
def H_phs()->Real: ...
assert all((0<=H_pw(k) and 0<H_pa(k) and all((0<H_pb(k,s)) for s in range(H_pns()))) for k in range(H_pnw())) and all((H_pA(s)<H_na) for s in range(H_pns()))
@table(H_pnw())
def H_pww(k:Nat)->Real: return -(H_pw(k)*sqrt(pi/(H_pa(k)+H_pa(k)))**3)
@table(H_pnw())
def H_pwt(k:Nat)->Real: return H_pa(k)*H_pa(k)/(H_pa(k)+H_pa(k))
H_pn=H_onv()+H_pnw()*H_pns()
def H_psw(k:Nat,s:Nat)->Real: return H_pw(k)*H_pq(k,s)*sqrt(pi/(H_pa(k)+H_pb(k,s)))**3
def H_pst(k:Nat,s:Nat)->Real: return H_pa(k)*H_pb(k,s)/(H_pa(k)+H_pb(k,s))
@table(H_pn)
def H_puw(j:Nat)->Real: return -H_ovc(j) if j<H_onv() else H_psw((j-H_onv())//H_pns(),(j-H_onv())%H_pns())
@table(H_pn)
def H_put(j:Nat)->Real: return H_ovt(j) if j<H_onv() else H_pst((j-H_onv())//H_pns(),(j-H_onv())%H_pns())
def H_puA(j:Nat)->Nat: return H_ovA(j) if j<H_onv() else H_pA((j-H_onv())%H_pns())
def H_prw(B:Nat,j:Nat)->Real: return H_puw(j) if H_puA(j)==B else 0
assert all((all((0<=H_put(j)) for j in range(H_pn)) and 0<=H_pet(B) and 0<=(-H_nZ(B))+H_pet(B)/sqrt(H_g(0)) and H_prc(B)<=sum((min(H_prw(B,j),0)) for j in range(H_pn))+((-H_nZ(B))+H_pet(B)/sqrt(H_g(0)))/sqrt(H_g(0)) and H_prc(B)<=sum((min(H_prw(B,j),0)*exp(-H_put(j)*H_g(12000))) for j in range(H_pn))+min((-H_nZ(B)),0)/sqrt(H_g(12000)) and all((H_prc(B)<=sum((lowE(H_prw(B,j),H_put(j),(H_g(i)+H_g(i+1))/2,H_g(i+e))) for j in range(H_pn))+lowR((-H_nZ(B)),H_pet(B),(H_g(i)+H_g(i+1))/2,H_g(i+e))) for i in range(12000) for e in range(2))) for B in range(H_na))
assert H_otau()+4*sum((H_pet(B)) for B in range(H_na))<=1/2
@table(H_pK()+1)
def H_pg(i:Nat)->Real: return exp(i*H_phs()-14)
def H_pom(x:Real,y:Real)->Real: return min(sum((lowE(H_lkw(j),H_lkt(j),x,x)) for j in range(H_lnk())),sum((lowE(H_lkw(j),H_lkt(j),x,y)) for j in range(H_lnk())))
@table(H_pK())
def H_po(i:Nat)->Real: return H_pom(H_pg(i),H_pg(i+1))
H_po0=H_pom(0,H_pg(0))
H_po1=sum((H_lkw(j)*exp(-H_lkt(j)*H_pg(H_pK())) if H_lkt(j)<0 else min(H_lkw(j),0)) for j in range(H_lnk()))
assert 0<H_po0 and 0<H_po1 and all((0<H_po(i)) for i in range(H_pK())) and all((0<=H_lkt(j) or 0<=H_lkw(j)) for j in range(H_lnk()))
assert all((0<=H_pwt(j)) for j in range(H_pnw())) and 0<=0 and 0<=1+0/sqrt(H_pg(0)) and 1/H_po0-H_pec()<=sum((min(H_pww(j),0)) for j in range(H_pnw()))+(1+0/sqrt(H_pg(0)))/sqrt(H_pg(0)) and 1/H_po1-H_pec()<=sum((min(H_pww(j),0)*exp(-H_pwt(j)*H_pg(H_pK()))) for j in range(H_pnw()))+min(1,0)/sqrt(H_pg(H_pK())) and all((1/H_po(i)-H_pec()<=sum((lowE(H_pww(j),H_pwt(j),(H_pg(i)+H_pg(i+1))/2,H_pg(i+e))) for j in range(H_pnw()))+lowR(1,0,(H_pg(i)+H_pg(i+1))/2,H_pg(i+e))) for i in range(H_pK()) for e in range(2))
H_pc=sum((H_pw(k)*((H_N*g3(H_pa(k),H_pa(k),0)+sum((H_pq(k,s)*H_pq(k,r)*g3(H_pb(k,s),H_pb(k,r),(H_nz(H_pA(s))-H_nz(H_pA(r)))**2)) for s in range(H_pns()) for r in range(H_pns())))/2)) for k in range(H_pnw()))

def H_zac(i0:Nat)->Nat: ...
def H_zc(i0:Nat,i1:Nat)->Real: ...
def H_zl(i0:Nat,i1:Nat)->Real: ...
def H_zv()->Real: ...
def H_zn(i0:Nat)->Nat: ...
def H_znm()->Nat: ...
def H_zp(i0:Nat,i1:Nat)->Nat: ...
def H_zq(i0:Nat,i1:Nat)->Nat: ...
def H_zI(i0:Nat,i1:Nat,i2:Nat)->Nat: ...
def H_zs(i0:Nat,i1:Nat)->Real: ...
def H_zd(i0:Nat,i1:Nat)->Real: ...
def H_zsa()->Real: ...
def H_zsz()->Real: ...
def H_zea(i0:Nat,i1:Nat)->Real: ...
def H_zez(i0:Nat,i1:Nat)->Real: ...

def H_zSB(i0:Nat,i1:Nat,i2:Nat)->Real: ...
def H_zSn(i0:Nat)->Nat: ...
def H_zSb(g:Nat,k:Nat,a:Nat,b:Nat)->Real: return H_zSB(a,b,k) if xr(H_lsy(a),H_lsy(b))==g and 1<H_zac(a)+H_zac(b) else 0
def H_zSK(a:Nat,b:Nat,c:Nat,d:Nat)->Real:
    g=xr(H_lsy(a),H_lsy(b))
    return sum((H_zSB(a,b,k)*H_zSB(c,d,k)) for k in range(H_zSn(g)))

def H_zSKn()->Nat: ...
def H_zSKro(i0:Nat,i1:Nat)->Nat: ...
def H_zSKjx(i0:Nat,i1:Nat)->Nat: ...
def H_zSKk(i0:Nat,i1:Nat)->Nat: ...
def H_zSKj(i0:Nat,i1:Nat)->Nat: ...
@table(H_zSKn(),64)
def H_zSKt(K:Nat,k:Nat)->Real: return H_zSK(H_zSKk(0,K),H_zSKk(1,K),H_zSKj(0,H_zSKk(2,K)+k),H_zSKj(1,H_zSKk(2,K)+k))
def H_zSKm(a:Nat,b:Nat,c:Nat,d:Nat)->Real:
    J=H_zSKjx(c,d)
    K=H_zSKro(a,b)+J//64
    k=J%64
    return H_zSKt(K,k) if H_zSKk(0,K)==a and H_zSKk(1,K)==b and H_zSKj(0,H_zSKk(2,K)+k)==c and H_zSKj(1,H_zSKk(2,K)+k)==d else H_zSK(a,b,c,d)

def H_zSk(a:Nat,b:Nat,c:Nat,d:Nat)->Real: return (H_zSKm(a,b,c,d) if c<a or (c==a and d<=b) else H_zSKm(c,d,a,b)) if xr(H_lsy(a),H_lsy(b))==xr(H_lsy(c),H_lsy(d)) and 1<H_zac(a)+H_zac(b) and 1<H_zac(c)+H_zac(d) else 0

def H_zTB(i0:Nat,i1:Nat,i2:Nat)->Real: ...
def H_zTn(i0:Nat)->Nat: ...
def H_zTb(g:Nat,k:Nat,a:Nat,b:Nat)->Real: return H_zTB(a,b,k) if xr(H_lsy(a),H_lsy(b))==g and 1<H_zac(a)+H_zac(b) else 0
def H_zTK(a:Nat,b:Nat,c:Nat,d:Nat)->Real:
    g=xr(H_lsy(a),H_lsy(b))
    return sum((H_zTB(a,b,k)*H_zTB(c,d,k)) for k in range(H_zTn(g)))

def H_zTKn()->Nat: ...
def H_zTKro(i0:Nat,i1:Nat)->Nat: ...
def H_zTKjx(i0:Nat,i1:Nat)->Nat: ...
def H_zTKk(i0:Nat,i1:Nat)->Nat: ...
def H_zTKj(i0:Nat,i1:Nat)->Nat: ...
@table(H_zTKn(),64)
def H_zTKt(K:Nat,k:Nat)->Real: return H_zTK(H_zTKk(0,K),H_zTKk(1,K),H_zTKj(0,H_zTKk(2,K)+k),H_zTKj(1,H_zTKk(2,K)+k))
def H_zTKm(a:Nat,b:Nat,c:Nat,d:Nat)->Real:
    J=H_zTKjx(c,d)
    K=H_zTKro(a,b)+J//64
    k=J%64
    return H_zTKt(K,k) if H_zTKk(0,K)==a and H_zTKk(1,K)==b and H_zTKj(0,H_zTKk(2,K)+k)==c and H_zTKj(1,H_zTKk(2,K)+k)==d else H_zTK(a,b,c,d)

def H_zTk(a:Nat,b:Nat,c:Nat,d:Nat)->Real: return (H_zTKm(a,b,c,d) if c<a or (c==a and d<=b) else H_zTKm(c,d,a,b)) if xr(H_lsy(a),H_lsy(b))==xr(H_lsy(c),H_lsy(d)) and 1<H_zac(a)+H_zac(b) and 1<H_zac(c)+H_zac(d) else 0

@table(H_lm(),H_lm())
def H_zA(p:Nat,q:Nat)->Real: return sum((H_zl(k,p)*H_zl(k,q)) for k in range(H_lm()))
assert 0<=H_zv() and 0<H_zsa() and 0<H_zsz() and all((H_lsy(p)==H_lsy(q) or H_zA(p,q)==0) for p in range(H_lm()) for q in range(H_lm()))
assert psd(H_lm(),lambda p,q:H_lh(p,q)-(sum((H_zSk(r,p,r,q)) for r in range(H_lm()))+sum((2*H_zc(g,k)*H_zSb(g,k,p,q)) for g in range(4) for k in range(H_zSn(g)))+3*sum((H_zTk(r,p,r,q)) for r in range(H_lm()))+(real(H_N)-1)*H_zA(p,q)+-H_zv()*dl(p,q)))
def H_zZ0(p:Nat,q:Nat,r:Nat,s:Nat)->Real: return H_zSk(r,p,q,s)-H_zTk(r,p,q,s)-2*H_zTk(s,p,q,r)-dl(q,s)*H_zA(p,r)
def H_zZ(p:Nat,q:Nat,r:Nat,s:Nat)->Real: return H_zZ0(p,q,r,s)+H_zZ0(q,p,s,r)
def H_zO(p:Nat,q:Nat,r:Nat,s:Nat)->Real: return H_ler(p,r,q,s)
def H_zU(p:Nat,q:Nat,r:Nat,s:Nat)->Real: return dl(p,r)*dl(q,s)
def H_zsg(b:Nat)->Real: return 1 if b%2==0 else -1
def H_zZb(b:Nat,I:Nat,J:Nat)->Real: return 2*(H_zZ(H_zp(b,I),H_zq(b,I),H_zp(b,J),H_zq(b,J))+H_zsg(b)*H_zZ(H_zp(b,I),H_zq(b,I),H_zq(b,J),H_zp(b,J)))
def H_zOb(b:Nat,I:Nat,J:Nat)->Real: return 2*(H_zO(H_zp(b,I),H_zq(b,I),H_zp(b,J),H_zq(b,J))+H_zsg(b)*H_zO(H_zp(b,I),H_zq(b,I),H_zq(b,J),H_zp(b,J)))
def H_zUb(b:Nat,I:Nat,J:Nat)->Real: return 2*(H_zU(H_zp(b,I),H_zq(b,I),H_zp(b,J),H_zq(b,J))+H_zsg(b)*H_zU(H_zp(b,I),H_zq(b,I),H_zq(b,J),H_zp(b,J)))

assert all((H_zp(b,I)<H_lm() and H_zq(b,I)<H_lm() and xr(H_lsy(H_zp(b,I)),H_lsy(H_zq(b,I)))==b//2 and all((H_zs(b,I)*H_zd(b,J)*H_zUb(b,I,J)==dl(I,J)) for J in range(H_zn(b)))) for b in range(8) for I in range(H_zn(b)))
assert all(((p==q and e==1) or (H_zI(p,q,e)<H_zn(2*xr(H_lsy(p),H_lsy(q))+e) and H_zp(2*xr(H_lsy(p),H_lsy(q))+e,H_zI(p,q,e))==p and H_zq(2*xr(H_lsy(p),H_lsy(q))+e,H_zI(p,q,e))==q)) for p in range(H_lm()) for q in range(p+1) for e in range(2))
@table(8,H_znm(),H_znm())
def H_za0(b:Nat,I:Nat,J:Nat)->Nat: return rn(26,33554432,0,H_zs(b,I)*H_zs(b,J)*H_zOb(b,I,J)*H_zsa()+33554432.5+dl(I,J)*H_zea(b,I)) if J<=I and I<H_zn(b) else 0
@table(8,H_znm(),H_znm())
def H_zy0(b:Nat,I:Nat,J:Nat)->Nat: return rn(26,33554432,0,H_zd(b,I)*H_zd(b,J)*H_zZb(b,I,J)*H_zsz()+33554432.5+dl(I,J)*H_zez(b,I)) if J<=I and I<H_zn(b) else 0
@table(8,H_znm(),H_znm())
def H_za(b:Nat,I:Nat,J:Nat)->Nat: return H_za0(b,max(I,J),min(I,J))
@table(8,H_znm(),H_znm())
def H_zy(b:Nat,I:Nat,J:Nat)->Nat: return H_zy0(b,max(I,J),min(I,J))
def H_zar(b:Nat,I:Nat,J:Nat)->Real: return (real(H_za(b,I,J))-33554432)/H_zsa()
def H_zyr(b:Nat,I:Nat,J:Nat)->Real: return (real(H_zy(b,I,J))-33554432)/H_zsz()
@table(8,H_znm())
def H_zra(b:Nat,I:Nat)->Nat: return sum((H_za(b,I,k)) for k in range(H_zn(b)))
@table(8,H_znm())
def H_zry(b:Nat,I:Nat)->Nat: return sum((H_zy(b,I,k)) for k in range(H_zn(b)))
@table(8,H_znm(),H_znm())
def H_zc0(b:Nat,I:Nat,J:Nat)->Nat: return sum((H_za(b,I,k)*H_zy(b,J,k)) for k in range(H_zn(b)))+H_zn(b)*1125899906842624+2251799813685248-33554432*(H_zra(b,I)+H_zry(b,J)) if I<H_zn(b) and J<H_zn(b) else 0
@table(8,H_znm())
def H_zrc(b:Nat,I:Nat)->Real: return sum((real(H_zc0(b,I,k))) for k in range(H_zn(b)))
def H_zW(b:Nat,I:Nat,J:Nat)->Real: return (real(sum((H_zc0(b,I,k)%67108864*H_za(b,J,k)) for k in range(H_zn(b))))+67108864*real(sum((H_zc0(b,I,k)//67108864*H_za(b,J,k)) for k in range(H_zn(b))))-33554432*H_zrc(b,I)-2251799813685248*(real(H_zra(b,J))-33554432*real(H_zn(b))))/(H_zsa()*H_zsz()*H_zsa())
assert all((0<H_zc0(b,I,J)) for b in range(8) for I in range(H_zn(b)) for J in range(H_zn(b)))
assert all((psd(H_zn(b),lambda I,J:H_zar(b,I,J)-H_zs(b,I)*H_zs(b,J)*H_zOb(b,I,J)) and psd(H_zn(b),lambda I,J:H_zyr(b,I,J)-H_zd(b,I)*H_zd(b,J)*H_zZb(b,I,J)) and psd(H_zn(b),lambda I,J:0 if I<J else (1 if I==J else 2)*(H_zar(b,I,J)-H_zW(b,I,J)-0.000000000000000000000001*dl(I,J)))) for b in range(8))
assert H_lo<=show(H_en+H_N*sum((H_prc(B)) for B in range(H_na))-H_N*(real(H_N)-1)/2*H_pec()-H_pc-(sum((H_zc(g,k)**2) for g in range(4) for k in range(H_zSn(g)))+H_zv()*H_N))
```

The certificate's arrays, by value or by size: M_un = 157; M_upr: 157; M_upl: 157 × 4; M_unf = 1626; M_ufr: 1626 × 2; M_ufl: 1626 × 5; M_unk = 19; M_ukw: 19; M_ukt: 19; M_unx = 351; M_upx: 157 × 157 × 3; M_ulo: 90; M_ucn: 90; M_um = 90; M_usy: 90; M_uZ0n = 242121; M_uZ0ro: 1275 × 1; M_uZ0jx: 1275 × 19; M_uZ0k: 3 × 242121; M_uZ0j: 2 × 24288; M_uR0n = 323486; M_uR0ro: 157 × 157; M_uR0jx: 157 × 157; M_uR0k: 3 × 323486; M_uR0j: 2 × 12655; M_uR1n = 533558; M_uR1ro: 157 × 157; M_uR1jx: 90 × 157; M_uR1k: 3 × 533558; M_uR1j: 2 × 10044; M_uR2n = 208844; M_uR2ro: 157 × 157; M_uR2jx: 90 × 90; M_uR2k: 3 × 208844; M_uR2j: 2 × 4347; M_uR3n = 102036; M_uR3ro: 90 × 90; M_uR3jx: 90 × 157; M_uR3k: 3 × 102036; M_uR3j: 2 × 10044; M_uR4n = 35577; M_uR4ro: 90 × 90; M_uR4jx: 90 × 90; M_uR4k: 3 × 35577; M_uR4j: 2 × 4347; M_hnf = 7242; M_hfr: 7242 × 2; M_hfl: 7242 × 5; M_hnv = 121; M_hvc: 121; M_hvt: 121; M_hvA: 121; M_htau = 0.500060866612975; M_hia: 157 × 124 × 3; M_uC0: 90 × 157; M_uso: 180; M_uss: 180; M_ut: 14 × 14 × 166 × 166; M_urc = [-1e-09, -1e-09, -1e-09]; M_uec = -0.033823027626434486; M_uet = 2.341023537498856e-06; N_zSB: 72 × 72 × 95; N_zSn = [94, 65, 66, 47]; N_zSKn = 13704; N_zSKro: 72 × 72; N_zSKjx: 72 × 72; N_zSKk: 3 × 13704; N_zSKj: 2 × 2748; N_zTB: 72 × 72 × 91; N_zTn = [90, 55, 55, 36]; N_zTKn = 13704; N_zTKro: 72 × 72; N_zTKjx: 72 × 72; N_zTKk: 3 × 13704; N_zTKj: 2 × 2748; N_zac: 72; N_zc: 4 × 999; N_zl: 72 × 72; N_zv = 0.02446634959577879; N_zn = [807, 735, 646, 646, 646, 646, 529, 529]; ….

The calls to `show` printed:

```text
[-93.30558386293094608569950 +/- 2.26e-24]
[-94.29509310623710414551830 +/- 4.17e-24]
[-54.55824973518931041101323 +/- 1.03e-24]
[-54.88107308322951551712751 +/- 1.35e-24]
[-37.82091641113979982714119 +/- 4.49e-24]
[-38.06765892837568774512338 +/- 6.51e-25]
[-0.4999859879282160143711444 +/- 3.21e-26]
[-0.5001247974657972994450006 +/- 1.01e-26]
```

## Proof

Comments that start with `-->` or `/->` are Lean's own output: what is new in the first goal and its hypotheses before the next tactic, apart from very long entries. In them, … is a subterm that hasn't changed since that goal or hypothesis was last shown.

```lean
set_option maxHeartbeats 1000000
noncomputable section
open MeasureTheory Finset Numerics Filter Topology
open Real
open Function (update)
set_option autoImplicit false

def PG (a:ℝ) (f:ℝ→ℝ) : Prop := ∃ (p:Polynomial ℝ) (b:ℝ), ∀ x, f x = p.eval x * exp (-a*x^2+b*x)
lemma PG.mul {a b f g} (h:PG a f) (k:PG b g) : PG (a+b) (fun x=>f x*g x) := by
  obtain ⟨p,c,h⟩:=h; obtain ⟨q,d,k⟩:=k
  --> p : Polynomial ℝ;  c : ℝ;  h : ∀ (x : ℝ), f x = Polynomial.eval x p * rexp (-a * x ^ 2 + c * x)
  --> q : Polynomial ℝ;  d : ℝ;  k : ∀ (x : ℝ), g x = Polynomial.eval x q * rexp (-b * x ^ 2 + d * x)
  refine ⟨p*q,c+d,fun x=>?_⟩
  --> x : ℝ  ⊢ (fun x => f x * g x) x = Polynomial.eval x (p * q) * rexp (-(a + b) * x ^ 2 + (c + d) * x)
  simp only [h,k,Polynomial.eval_mul]; rw [mul_mul_mul_comm,←exp_add]; congr 2; /-> ⊢ -a * x ^ 2 + c * x + (-b * x ^ 2 + d * x) = -(a + b) * x ^ 2 + (c + d) * x -/ ring
lemma PG.bd {a f} (h:PG a f) (ha:0< a) : ∃ C, 0≤C ∧ ∀ x, |f x| ≤ C*exp (-(a/2)*x^2) := by
  obtain ⟨p,b,h⟩:=h
  --> p : Polynomial ℝ;  b : ℝ;  h : ∀ (x : ℝ), f x = Polynomial.eval x p * rexp (-a * x ^ 2 + b * x)
  simp only [h]; clear h
  --> ⊢ ∃ C, 0 ≤ C ∧ ∀ (x : ℝ), |Polynomial.eval x p * rexp (-a * x ^ 2 + b * x)| ≤ C * rexp (-(a / 2) * x ^ 2)
  induction p using Polynomial.induction_on' with
  | add p q hp hq =>
    --> q : Polynomial ℝ
    --> hp : ∃ C, 0 ≤ C ∧ ∀ (x : ℝ), |Polynomial.eval x p * rexp (-a * x ^ 2 + b * x)| ≤ C * rexp (-(a / 2) * x ^ 2)
    --> hq : ∃ C, 0 ≤ C ∧ ∀ (x : ℝ), |Polynomial.eval x q * rexp (-a * x ^ 2 + b * x)| ≤ C * rexp (-(a / 2) * x ^ 2)
    --> ⊢ ∃ C, 0 ≤ C ∧ ∀ (x : ℝ), |Polynomial.eval x (p + q) * rexp (-a * x ^ 2 + b * x)| ≤ C * rexp (-(a / 2) * x ^ 2)
    obtain ⟨C,c,h⟩:=hp; obtain ⟨D,d,k⟩:=hq
    --> C : ℝ;  c : 0 ≤ C
    --> h : ∀ (x : ℝ), |Polynomial.eval x p * rexp (-a * x ^ 2 + b * x)| ≤ C * rexp (-(a / 2) * x ^ 2);  D : ℝ
    --> d : 0 ≤ D
    --> k : ∀ (x : ℝ), |Polynomial.eval x q * rexp (-a * x ^ 2 + b * x)| ≤ D * rexp (-(a / 2) * x ^ 2)
    exact ⟨C+D,by positivity,fun x=>by rw [Polynomial.eval_add,add_mul,add_mul]; /-> x : ℝ  ⊢ |Polynomial.eval x p * rexp (-a * x ^ 2 + b * x) + Polynomial.eval x q * rexp (-a * x ^ 2 + b * x)| ≤ C * rexp (-(a / 2) * x ^ 2) + D * rexp (-(a / 2) * x ^ 2) -/ exact (abs_add_le _ _).trans (add_le_add (h x) (k x))⟩
  | monomial n c =>
    --> n : ℕ;  c : ℝ
    --> ⊢ ∃ C, 0 ≤ C ∧ ∀ (x : ℝ), |Polynomial.eval x ((Polynomial.monomial n) c) * rexp (-a * x ^ 2 + b * x)| ≤ C * rexp (-(a / 2) * x ^ 2)
    refine ⟨|c| *exp ((n+|b|)^2/(2*a)),by positivity,fun x=>?_⟩
    --> x : ℝ  ⊢ … ≤ |c| * rexp ((↑n + |b|) ^ 2 / (2 * a)) * rexp (-(a / 2) * x ^ 2)
    simp only [Polynomial.eval_monomial,abs_mul,abs_pow,abs_exp,mul_assoc]
    --> ⊢ |c| * (|x| ^ n * rexp (-a * x ^ 2 + b * x)) ≤ |c| * (rexp ((↑n + |b|) ^ 2 / (2 * a)) * rexp (-(a / 2) * x ^ 2))
    gcongr |c| * ?_
    --> ⊢ |x| ^ n * rexp (-a * x ^ 2 + b * x) ≤ rexp ((↑n + |b|) ^ 2 / (2 * a)) * rexp (-(a / 2) * x ^ 2)
    calc _ ≤ exp |x|^n*exp (-a*x^2+b*x) := by gcongr; /-> ⊢ |x| ≤ rexp |x| -/ linarith [add_one_le_exp |x|]
      _ ≤ _ := by
        rw [←Real.exp_nat_mul,←exp_add,←exp_add,exp_le_exp]
        --> ⊢ ↑n * |x| + (-a * x ^ 2 + b * x) ≤ (↑n + |b|) ^ 2 / (2 * a) + -(a / 2) * x ^ 2
        have : (n+|b|)*|x| -a/2*x^2 ≤ (n+|b|)^2/(2*a) := by
          rw [le_div_iff₀ (by positivity),←sq_abs x]; /-> ⊢ ((↑n + |b|) * |x| - a / 2 * |x| ^ 2) * (2 * a) ≤ (↑n + |b|) ^ 2 -/ nlinarith [sq_nonneg (n+|b| -a*|x|)]
        linarith [le_abs_self (b*x),abs_mul b x]
section
variable {X:Type*} [MeasureSpace X] {f g:X→ℝ}
structure Bd (f:X→ℝ) : Prop where
  m : Measurable f
  b : ∃ C, ∀ x, |f x| ≤ C
structure Ni (f:X→ℝ) : Prop where
  i : Integrable f
  b : Bd f
lemma Bd.const (c:ℝ) : Bd (fun _:X=>c) := ⟨measurable_const,_,fun _=>le_rfl⟩
lemma Bd.add (h:Bd f) (k:Bd g) : Bd (fun x=>f x+g x) := …  -- left out, as it's much like another proof
lemma Bd.mul (h:Bd f) (k:Bd g) : Bd (fun x=>f x*g x) := …  -- left out, as it's much like another proof
lemma Bd.sub (h:Bd f) (k:Bd g) : Bd (fun x=>f x-g x) := by simpa [sub_eq_add_neg] using h.add ((Bd.const (-1)).mul k)
lemma Bd.sum {ι} {s:Finset ι} {f:ι→X→ℝ} (h:∀i∈s,Bd (f i)) : Bd (fun x=>∑i∈s,f i x) := by
  rw [←Finset.sum_fn]; exact sum_induction f Bd (fun _ _=>Bd.add) (Bd.const 0) h
lemma Bd.comp {Y:Type*} [MeasureSpace Y] (h:Bd f) {g:Y→X} (k:Measurable g) : Bd (fun y=>f (g y)) :=
  ⟨h.m.comp k,h.b.imp fun _ h _=>h _⟩
lemma Bd.int (h:Bd f) (k:Integrable g) : Integrable (fun x=>f x*g x) := by
  obtain ⟨a,C,h⟩:=h; /-> a : Measurable f;  C : ℝ;  h : ∀ (x : X), |f x| ≤ C -/ exact k.bdd_mul a.aestronglyMeasurable (ae_of_all _ h)
lemma Bd.ni (h:Bd f) (k:Ni g) : Ni (fun x=>f x*g x) := ⟨h.int k.i,h.mul k.b⟩
lemma Ni.mul (h:Ni f) (k:Ni g) : Ni (fun x=>f x*g x) := h.b.ni k
lemma Ni.sq (h:Ni f) : Ni (fun x=>f x^2) := by simpa [pow_two] using h.mul h
lemma Ni.cm (h:Ni f) (c:ℝ) : Ni (fun x=>c*f x) := (Bd.const c).ni h
lemma Ni.add (h:Ni f) (k:Ni g) : Ni (fun x=>f x+g x) := ⟨h.i.add k.i,h.b.add k.b⟩
lemma Ni.sum {ι} {s:Finset ι} {f:ι→X→ℝ} (h:∀i∈s,Ni (f i)) : Ni (fun x=>∑i∈s,f i x) :=
  ⟨integrable_finset_sum _ fun i hi=>(h i hi).i,Bd.sum fun i hi=>(h i hi).b⟩
end
/-- `f` is integrable, with integral `v`. -/
structure HI {X:Type*} [MeasurableSpace X] (μ:Measure X) (f:X→ℝ) (v:ℝ) : Prop where
  i : Integrable f μ
  e : ∫ x,f x ∂μ = v
section
variable {X:Type*} [MeasurableSpace X] {μ:Measure X} {f g:X→ℝ} {u v:ℝ}
lemma hi (h:Integrable f μ) : HI μ f (∫x,f x ∂μ) := ⟨h,rfl⟩
lemma HI.add (h:HI μ f u) (k:HI μ g v) : HI μ (fun x=>f x+g x) (u+v) := ⟨h.i.add k.i,by rw [integral_add h.i k.i,h.e,k.e]⟩
lemma HI.sub (h:HI μ f u) (k:HI μ g v) : HI μ (fun x=>f x-g x) (u-v) := ⟨h.i.sub k.i,by rw [integral_sub h.i k.i,h.e,k.e]⟩
lemma HI.cm (h:HI μ f u) (c:ℝ) : HI μ (fun x=>c*f x) (c*u) := ⟨h.i.const_mul c,by rw [integral_const_mul,h.e]⟩
lemma HI.sum {ι} (s:Finset ι) {f:ι→X→ℝ} {v:ι→ℝ} (h:∀i∈s,HI μ (f i) (v i)) : HI μ (fun x=>∑i∈s,f i x) (∑i∈s,v i) := …  -- left out, as it's much like another proof
lemma HI.cg (h:HI μ f u) (a:∀x,g x=f x) (b:v=u) : HI μ g v := by rwa [funext a,b]
lemma HI.eq (h:HI μ f u) (a:∀x,g x=f x) : ∫x,g x ∂μ=u := (h.cg a rfl).e
lemma HI.ale (h:HI μ f u) (k:HI μ g v) (a:∀ᵐx ∂μ,f x≤ g x) : u≤ v := by rw [←h.e,←k.e]; exact integral_mono_ae h.i k.i a
lemma HI.le (h:HI μ f u) (k:HI μ g v) (a:∀x,f x≤ g x) : u≤ v := h.ale k (ae_of_all _ a)
lemma HI.nn (h:HI μ f u) (a:∀x,0≤ f x) : 0≤ u := h.e ▸ integral_nonneg a
end
macro "sc" : tactic => `(tactic| repeat' (with_reducible_and_instances refine Finset.sum_congr rfl fun _ _ => ?_))
macro "sr" : tactic => `(tactic| ((try simp only [Finset.mul_sum,Finset.sum_mul,Finset.sum_div,←Finset.sum_add_distrib,←Finset.sum_sub_distrib,←Finset.sum_neg_distrib]) <;> sc <;> ring1))
lemma PG.ni {a f} (h:PG a f) (ha:0< a) : Ni f := by
  obtain ⟨C,c,k⟩:=h.bd ha
  --> C : ℝ;  c : 0 ≤ C;  k : ∀ (x : ℝ), |f x| ≤ C * rexp (-(a / 2) * x ^ 2)
  have m : Continuous f := by obtain ⟨p,b,h⟩:=h; rw [funext h]; /-> p : Polynomial ℝ;  b : ℝ;  h : ∀ (x : ℝ), f x = Polynomial.eval x p * rexp (-a * x ^ 2 + b * x)  ⊢ Continuous fun x => Polynomial.eval x p * rexp (-a * x ^ 2 + b * x) -/ fun_prop
  exact ⟨((integrable_exp_neg_mul_sq (half_pos ha)).const_mul C).mono' m.aestronglyMeasurable (ae_of_all _ k),m.measurable,C,
    fun x=>(k x).trans (mul_le_of_le_one_right c (exp_le_one_iff.2 (by nlinarith [sq_nonneg x])))⟩
def He (k:ℕ) (a x:ℝ) := hp k a x*ga a x
lemma hp0 (a x) : hp 0 a x=1 := by rw [hp]; /-> ⊢ (if 0 = 0 then 1 else if 0 = 1 then 2 * a * x else 2 * a * (x * hp (0 - 1) a x - ↑(0 - 1) * hp (0 - 2) a x)) = 1 -/ simp
lemma hps (k a x) : hp (k+1) a x=2*a*(x*hp k a x-k*hp (k-1) a x) := by
  rw [hp]; /-> ⊢ (if k + 1 = 0 then 1 else if k + 1 = 1 then 2 * a * x else 2 * a * (x * hp (k + 1 - 1) a x - ↑(k + 1 - 1) * hp (k + 1 - 2) a x)) = … -/ cases k <;> simp [hp0]
lemma He0 (a x) : He 0 a x=ga a x := by simp [He,hp0]
lemma Hes (k a x) : He (k+1) a x=2*a*(x*He k a x-k*He (k-1) a x) := by simp only [He,hps]; /-> ⊢ 2 * a * (x * hp k a x - ↑k * hp (k - 1) a x) * ga a x = 2 * a * (x * (hp k a x * ga a x) - ↑k * (hp (k - 1) a x * ga a x)) -/ ring
lemma HasDerivAt.cg {f g:ℝ→ℝ} {u v x} (h:HasDerivAt f u x) (a:∀x,g x=f x) (b:v=u) : HasDerivAt g v x := by rwa [funext a,b]
lemma gad (a x) : HasDerivAt (ga a) (-2*a*x*ga a x) x :=
  (((hasDerivAt_pow 2 x).const_mul (-a)).exp).cg (fun _=>rfl) (by simp [ga]; ring)
lemma Hed (k a x) : HasDerivAt (He k a) (-He (k+1) a x) x := by
  induction k using Nat.strong_induction_on with | _ k ih =>
  --> ih : ∀ m < k, HasDerivAt (He m a) (-He (m + 1) a x) x
  cases k with
  --> ih : ∀ m < 0, HasDerivAt (He m a) (-He (m + 1) a x) x  ⊢ HasDerivAt (He 0 a) (-He (0 + 1) a x) x
  | zero => exact (gad a x).cg (He0 a) (by simp [Hes,He0]; /-> ⊢ 2 * a * (x * ga a x) = 2 * a * x * ga a x -/ ring)
  | succ k =>
    --> ih : ∀ m < k + 1, HasDerivAt (He m a) (-He (m + 1) a x) x
    --> ⊢ HasDerivAt (He (k + 1) a) (-He (k + 1 + 1) a x) x
    refine ((((hasDerivAt_id' x).mul (ih k (by omega))).sub ((ih (k-1) (by omega)).const_mul (k:ℝ))).const_mul (2*a)).cg (Hes k a) ?_
    --> ⊢ -He (k + 1 + 1) a x = 2 * a * (1 * He k a x + x * -He (k + 1) a x - ↑k * -He (k - 1 + 1) a x)
    rw [Hes (k+1)]; /-> ⊢ -(2 * a * (x * He (k + 1) a x - ↑(k + 1) * He (k + 1 - 1) a x)) = … -/ cases k <;> simp <;> ring
lemma Hed' (k a z x) : HasDerivAt (fun x=>He k a (x-z)) (-He (k+1) a (x-z)) x := (Hed k a (x-z)).comp_sub_const x z
@[fun_prop] lemma gac (a) : Continuous (ga a) := by unfold ga; fun_prop
lemma pgp (p:Polynomial ℝ) (a z) : PG a (fun x=>p.eval x*ga a (x-z)) :=
  ⟨p*.C (exp (-a*z^2)),2*a*z,fun x=>by simp only [ga,Polynomial.eval_mul,Polynomial.eval_C]; rw [mul_assoc,←exp_add]; congr 2; /-> ⊢ -a * (x - z) ^ 2 = -a * z ^ 2 + (-a * x ^ 2 + 2 * a * z * x) -/ ring⟩
lemma hpp (k a z) : ∃p:Polynomial ℝ,∀x,hp k a (x-z)=p.eval x := by
  induction k using Nat.strong_induction_on with | _ k ih =>
  --> ih : ∀ m < k, ∃ p, ∀ (x : ℝ), hp m a (x - z) = Polynomial.eval x p
  cases k with
  --> ih : ∀ m < 0, ∃ p, ∀ (x : ℝ), hp m a (x - z) = Polynomial.eval x p
  --> ⊢ ∃ p, ∀ (x : ℝ), hp 0 a (x - z) = Polynomial.eval x p
  | zero => exact ⟨1,by simp [hp0]⟩
  | succ k =>
    --> ih : ∀ m < k + 1, ∃ p, ∀ (x : ℝ), hp m a (x - z) = Polynomial.eval x p
    --> ⊢ ∃ p, ∀ (x : ℝ), hp (k + 1) a (x - z) = Polynomial.eval x p
    obtain ⟨p,h⟩:=ih k (by omega); obtain ⟨q,g⟩:=ih (k-1) (by omega)
    --> p : Polynomial ℝ;  h : ∀ (x : ℝ), hp k a (x - z) = Polynomial.eval x p;  q : Polynomial ℝ
    --> g : ∀ (x : ℝ), hp (k - 1) a (x - z) = Polynomial.eval x q
    exact ⟨.C (2*a)*((.X-.C z)*p-.C (k:ℝ)*q),by simp [hps,h,g]⟩
lemma Hepg (k a z) : PG a (fun x=>He k a (x-z)) := by
  obtain ⟨p,h⟩:=hpp k a z; /-> p : Polynomial ℝ;  h : ∀ (x : ℝ), hp k a (x - z) = Polynomial.eval x p -/ simpa only [He,h] using pgp p a z
lemma gaga {a b:ℝ} (h:a+b≠0) (x z w:ℝ) : ga a (x-z)*ga b (x-w)=ga (a*b/(a+b)) (z-w)*ga (a+b) (x-(a*z+b*w)/(a+b)) := by
  simp only [ga,←exp_add]; congr 1; field_simp; /-> ⊢ (-(a * (x - z) ^ 2) + -(b * (x - w) ^ 2)) * (a + b) = -(a * b * (z - w) ^ 2) + -(x * (a + b) - (a * z + b * w)) ^ 2 -/ ring
lemma HeHe {a b:ℝ} (h:0< a+b) (z w:ℝ) (k l) : HI volume (fun x=>He k a (x-z)*He l b (x-w)) (√(π/(a+b))*((-1)^k*He (k+l) (a*b/(a+b)) (z-w))) := by
  have I k l := hi (((Hepg k a z).mul (Hepg l b w)).ni h).i
  --> I : ∀ (k l : ℕ), HI volume (fun x => He k a (x - z) * He l b (x - w)) (∫ (x : ℝ), He k a (x - z) * He l b (x - w))
  have P k l : ∫x,He (k+1) a (x-z)*He l b (x-w) = -∫x,He k a (x-z)*He (l+1) b (x-w) := by
    have J := ((I (k+1) l).add (I k (l+1))).cm (-1)
    --> J : HI volume (fun x => -1 * (He (k + 1) a (x - z) * He l b (x - w) + He k a (x - z) * He (l + 1) b (x - w))) (-1 * ((∫ (x : ℝ), He (k + 1) a (x - z) * He l b (x - w)) + ∫ (x : ℝ), He k a (x - z) * He (l + 1) b (x - w)))
    have := integral_eq_zero_of_hasDerivAt_of_integrable (fun x=>((Hed' k a z x).mul (Hed' l b w x)).cg (fun _=>rfl) (by ring)) J.i (I k l).i
    --> this : ∫ (x : ℝ), -1 * (He (k + 1) a (x - z) * He l b (x - w) + He k a (x - z) * He (l + 1) b (x - w)) = 0
    linarith [J.e]
  refine ⟨(I k l).i,?_⟩
  --> ⊢ ∫ (x : ℝ), He k a (x - z) * He l b (x - w) = √(π / (a + b)) * …
  induction k generalizing l with
  --> ih : ∀ (l : ℕ), ∫ (x : ℝ), He k a (x - z) * He l b (x - w) = √(π / (a + b)) * ((-1) ^ k * He (k + l) (a * b / (a + b)) (z - w))
  --> ⊢ ∫ (x : ℝ), He (k + 1) a (x - z) * He l b (x - w) = √(π / (a + b)) * ((-1) ^ (k + 1) * He (k + 1 + l) (a * b / (a + b)) (z - w))
  | succ k ih => rw [P,ih,show k+1+l=k+(l+1) by omega]; /-> ⊢ -(√(π / (a + b)) * ((-1) ^ k * He (k + (l + 1)) (a * b / (a + b)) (z - w))) = √(π / (a + b)) * ((-1) ^ (k + 1) * He (k + (l + 1)) (a * b / (a + b)) (z - w)) -/ ring
  | zero =>
    --> ⊢ ∫ (x : ℝ), He 0 a (x - z) * He l b (x - w) = √(π / (a + b)) * ((-1) ^ 0 * He (0 + l) (a * b / (a + b)) (z - w))
    simp only [pow_zero,one_mul,zero_add]
    --> ⊢ ∫ (x : ℝ), He 0 a (x - z) * He l b (x - w) = √(π / (a + b)) * He l (a * b / (a + b)) (z - w)
    induction l using Nat.strong_induction_on with | _ l ih =>
    --> ih : ∀ m < l, ∫ (x : ℝ), He 0 a (x - z) * He m b (x - w) = √(π / (a + b)) * He m (a * b / (a + b)) (z - w)
    cases l with
    | zero =>
      --> ih : ∀ m < 0, ∫ (x : ℝ), He 0 a (x - z) * He m b (x - w) = √(π / (a + b)) * He m (a * b / (a + b)) (z - w)
      --> ⊢ ∫ (x : ℝ), He 0 a (x - z) * He 0 b (x - w) = √(π / (a + b)) * He 0 (a * b / (a + b)) (z - w)
      simp only [He0,gaga h.ne',integral_const_mul]
      --> ⊢ ga (a * b / (a + b)) (z - w) * ∫ (a_1 : ℝ), ga (a + b) (a_1 - (a * z + b * w) / (a + b)) = √(π / (a + b)) * ga (a * b / (a + b)) (z - w)
      rw [integral_sub_right_eq_self (ga (a+b))]; simp only [ga,integral_gaussian]; /-> ⊢ rexp (-(a * b / (a + b)) * (z - w) ^ 2) * √(π / (a + b)) = √(π / (a + b)) * rexp (-(a * b / (a + b)) * (z - w) ^ 2) -/ ring
    | succ l =>
      --> ih : ∀ m < l + 1, ∫ (x : ℝ), He 0 a (x - z) * He m b (x - w) = √(π / (a + b)) * He m (a * b / (a + b)) (z - w)
      --> ⊢ ∫ (x : ℝ), He 0 a (x - z) * He (l + 1) b (x - w) = √(π / (a + b)) * He (l + 1) (a * b / (a + b)) (z - w)
      have := ((((I 0 l).cm (z-w)).sub ((I 0 (l-1)).cm l)).cm (2*a*b) |>.add ((I (0+1) l).cm b)).eq (g:=fun x=>a*(He 0 a (x-z)*He (l+1) b (x-w))) (fun x=>by simp only [Hes]; push_cast; /-> x : ℝ  ⊢ a * (He 0 a (x - z) * (2 * b * ((x - w) * He l b (x - w) - ↑l * He (l - 1) b (x - w)))) = 2 * a * b * ((z - w) * (He 0 a (x - z) * He l b (x - w)) - ↑l * (He 0 a (x - z) * He (l - 1) b (x - w))) + b * (2 * a * ((x - z) * He 0 a (x - z) - 0 * He 0 a (x - z)) * He l b (x - w)) -/ ring)
      --> this : ∫ (x : ℝ), a * (He 0 a (x - z) * He (l + 1) b (x - w)) = 2 * a * b * (((z - w) * ∫ (x : ℝ), He 0 a (x - z) * He l b (x - w)) - ↑l * ∫ (x : ℝ), He 0 a (x - z) * He (l - 1) b (x - w)) + b * ∫ (x : ℝ), He (0 + 1) a (x - z) * He l b (x - w)
      rw [integral_const_mul,P,ih l (by omega),ih (l-1) (by omega)] at this
      --> this : a * ∫ (a_1 : ℝ), He 0 a (a_1 - z) * He (l + 1) b (a_1 - w) = 2 * a * b * ((z - w) * (√(π / (a + b)) * He l (a * b / (a + b)) (z - w)) - ↑l * (√(π / (a + b)) * He (l - 1) (a * b / (a + b)) (z - w))) + b * -∫ (x : ℝ), He 0 a (x - z) * He (l + 1) b (x - w)
      apply mul_left_cancel₀ h.ne'
      --> ⊢ (a + b) * … = (a + b) * (√(π / (a + b)) * …)
      rw [Hes l (a*b/(a+b))]
      --> ⊢ … = (a + b) * (√(π / (a + b)) * (2 * (a * b / (a + b)) * ((z - w) * He l (a * b / (a + b)) (z - w) - ↑l * He (l - 1) (a * b / (a + b)) (z - w))))
      have e : (a+b)*(a*b/(a+b))=a*b := by field_simp
      linear_combination this-2*√(π/(a+b))*((z-w)*He l (a*b/(a+b)) (z-w)-l*He (l-1) (a*b/(a+b)) (z-w))*e
def hs (a z:ℝ) (n:ℕ) (E:ℕ→ℝ) (x:ℝ) := ∑k∈range n,E k*He k a (x-z)
lemma hspg (a z n E) : PG a (hs a z n E) := by
  choose p h using fun k=>hpp k a z
  --> p : ℕ → Polynomial ℝ;  h : ∀ (k : ℕ) (x : ℝ), hp k a (x - z) = Polynomial.eval x (p k)
  convert pgp (∑k∈range n,.C (E k)*p k) a z using 2
  --> ⊢ hs a z n E x✝ = Polynomial.eval x✝ (∑ k ∈ range n, Polynomial.C (E k) * p k) * ga a (x✝ - z)
  simp [hs,He,h,Polynomial.eval_finset_sum,sum_mul,mul_assoc]
def OH (m d:ℝ) (n n':ℕ) (E F:ℕ→ℝ) := ga m d*∑k∈range n,(if k%2=0 then E k else -E k)*∑l∈range n',F l*hp (k+l) m d
lemma hshs {a b:ℝ} (h:0< a+b) (z w n n' E F) : ∫x,hs a z n E x*hs b w n' F x=√(π/(a+b))*OH (a*b/(a+b)) (z-w) n n' E F := by
  refine ((HI.sum (range n) fun k _=>HI.sum (range n') fun l _=>(HeHe h z w k l).cm (E k*F l)).cg (fun x=>?_) ?_).e
  --> x : ℝ
  --> ⊢ hs a z n E x * hs b w n' F x = ∑ i ∈ range n, ∑ i_1 ∈ range n', E i * F i_1 * (He i a (x - z) * He i_1 b (x - w))
  · rw [hs,hs,sum_mul_sum]; /-> ⊢ ∑ i ∈ range n, ∑ j ∈ range n', E i * He i a (x - z) * (F j * He j b (x - w)) = … -/ sr
  --> ⊢ … = ∑ i ∈ range n, ∑ i_1 ∈ range n', E i * F i_1 * (√(π / (a + b)) * ((-1) ^ i * He (i + i_1) (a * b / (a + b)) (z - w)))
  · simp only [OH,mul_sum,He,neg_one_pow_eq_ite,Nat.even_iff]; sc; /-> x✝² : x✝³ ∈ range n;  x✝ : x✝¹ ∈ range n'  ⊢ √(π / (a + b)) * (ga (a * b / (a + b)) (z - w) * ((if x✝³ % 2 = 0 then E x✝³ else -E x✝³) * (F x✝¹ * hp (x✝³ + x✝¹) (a * b / (a + b)) (z - w)))) = E x✝³ * F x✝¹ * (√(π / (a + b)) * ((if x✝³ % 2 = 0 then 1 else -1) * (hp (x✝³ + x✝¹) (a * b / (a + b)) (z - w) * ga (a * b / (a + b)) (z - w)))) -/ split_ifs <;> ring
lemma gasw (t x y:ℝ) : ga t (x-y)=ga t (y-x) := by simp only [ga]; congr 1; /-> ⊢ -t * (x - y) ^ 2 = -t * (y - x) ^ 2 -/ ring
lemma hsconv {t b:ℝ} (h:0< t+b) (w n F x) : ∫y,ga t (x-y)*hs b w n F y=√(π/(t+b))*hs (t*b/(t+b)) w n F x := by
  refine ((HI.sum (range n) fun l _=>(HeHe h x w 0 l).cm (F l)).cg (fun y=>?_) ?_).e
  --> y : ℝ  ⊢ ga t (x - y) * hs b w n F y = ∑ i ∈ range n, F i * (He 0 t (y - x) * He i b (y - w))
  · simp only [hs,He0,gasw t x]; /-> ⊢ ga t (y - x) * ∑ k ∈ range n, F k * He k b (y - w) = ∑ x_1 ∈ range n, F x_1 * (ga t (y - x) * He x_1 b (y - w)) -/ sr
  --> ⊢ … = ∑ i ∈ range n, F i * (√(π / (t + b)) * ((-1) ^ 0 * He (0 + i) (t * b / (t + b)) (x - w)))
  · simp only [hs,zero_add]; /-> ⊢ √(π / (t + b)) * ∑ k ∈ range n, F k * He k (t * b / (t + b)) (x - w) = ∑ x_1 ∈ range n, F x_1 * (√(π / (t + b)) * ((-1) ^ 0 * He x_1 (t * b / (t + b)) (x - w))) -/ sr
def J1 (t:ℝ) (f g:ℝ→ℝ) := ∫x,f x*∫y,ga t (x-y)*g y
lemma Jhs {t a b:ℝ} (ha:0< a) (hb:0< b) (h:0< a+2*t) (k:0< b+2*t) (z w n n' E F) : J1 t (hs a z n E) (hs b w n' F)=π/√(a*b+t*(a+b))*OH (a*b*t/(a*b+t*(a+b))) (z-w) n n' E F := by
  have u:0< t+b := by linarith
  have v:0< a*b+t*(a+b) := by nlinarith [mul_pos ha k,mul_pos hb h]
  have e:a+t*b/(t+b)=(a*b+t*(a+b))/(t+b) := by field_simp; /-> ⊢ a * (t + b) + t * b = a * b + t * (a + b) -/ ring
  simp only [J1,hsconv u,mul_left_comm (hs _ _ _ _ _),integral_const_mul]
  --> ⊢ √(π / (t + b)) * ∫ (a_1 : ℝ), hs a z n E a_1 * hs (t * b / (t + b)) w n' F a_1 = …
  rw [hshs (by rw [e]; positivity),←mul_assoc,e,←sqrt_mul (by positivity)]
  --> ⊢ √(π / (t + b) * (π / ((a * b + t * (a + b)) / (t + b)))) * OH (a * (t * b / (t + b)) / ((a * b + t * (a + b)) / (t + b))) (z - w) n n' E F = …
  generalize a*b+t*(a+b)=D at *
  --> D : ℝ;  v : 0 < D;  e : a + t * b / (t + b) = D / (t + b)
  --> ⊢ √(π / (t + b) * (π / (D / (t + b)))) * OH (a * (t * b / (t + b)) / (D / (t + b))) (z - w) n n' E F = π / √D * OH (a * b * t / D) (z - w) n n' E F
  congr 1
  --> ⊢ √(π / (t + b) * (π / (D / (t + b)))) = π / √D
  · rw [show π/(t+b)*(π/(D/(t+b)))=π^2/D by field_simp,sqrt_div (by positivity),sqrt_sq pi_pos.le]
  --> ⊢ OH (a * (t * b / (t + b)) / (D / (t + b))) (z - w) n n' E F = OH (a * b * t / D) (z - w) n n' E F
  · congr 1; /-> ⊢ a * (t * b / (t + b)) / (D / (t + b)) = a * b * t / D -/ field_simp
def pr (a:ℝ) (l:ℕ) (z x:ℝ) := (x-z)^l*ga a (x-z)
lemma prpg (a l z) : PG a (pr a l z) := by convert pgp ((.X-.C z)^l) a z using 2; /-> ⊢ pr a l z x✝ = Polynomial.eval x✝ ((Polynomial.X - Polynomial.C z) ^ l) * ga a (x✝ - z) -/ simp [pr]
lemma EEz (l p d e) : ∀n k,n< k→EE n k l p d e=0 := by
  intro n; induction n with
  --> ⊢ ∀ (k : ℕ), 0 < k → EE 0 k l p d e = 0
  | zero => intro k h; rw [EE]; simp; /-> k : ℕ;  h : 0 < k  ⊢ ¬k = 0 -/ omega
  --> n : ℕ;  ih : ∀ (k : ℕ), n < k → EE n k l p d e = 0  ⊢ ∀ (k : ℕ), n + 1 < k → EE (n + 1) k l p d e = 0
  | succ n ih => intro k h; rw [EE]; /-> k : ℕ;  h : n + 1 < k  ⊢ (if n + 1 = 0 then ↑(if k = 0 then 1 else 0) else (if n + 1 ≤ l then d else e) * EE (n + 1 - 1) k l p d e + ↑(k + 1) * EE (n + 1 - 1) (k + 1) l p d e + if k = 0 then 0 else EE (n + 1 - 1) (k - 1) l p d e / (2 * p)) = 0 -/ simp [ih k (by omega),ih (k+1) (by omega),ih (k-1) (by omega)]
lemma EEs (l) {p} (h:p≠0) (d e x n) : ∑k∈range (n+1),EE n k l p d e*He k p x=(x+d)^(min n l)*(x+e)^(n-l)*ga p x := by
  induction n with
  --> ⊢ ∑ k ∈ range (0 + 1), EE 0 k l p d e * He k p x = (x + d) ^ min 0 l * (x + e) ^ (0 - l) * ga p x
  | zero => simp [He0]; rw [EE]; /-> ⊢ (if 0 = 0 then ↑(if 0 = 0 then 1 else 0) else (if 0 ≤ l then d else e) * EE (0 - 1) 0 l p d e + ↑(0 + 1) * EE (0 - 1) (0 + 1) l p d e + if 0 = 0 then 0 else EE (0 - 1) (0 - 1) l p d e / (2 * p)) * ga p x = ga p x -/ simp
  | succ n ih =>
    --> ih : ∑ k ∈ range (n + 1), EE n k l p d e * He k p x = (x + d) ^ min n l * (x + e) ^ (n - l) * ga p x
    --> ⊢ ∑ k ∈ range (n + 1 + 1), EE (n + 1) k l p d e * He k p x = (x + d) ^ min (n + 1) l * (x + e) ^ (n + 1 - l) * ga p x
    have : (x+d)^(min (n+1) l)*(x+e)^(n+1-l)=(x+if n+1≤ l then d else e)*((x+d)^(min n l)*(x+e)^(n-l)) := by
      split_ifs
      --> h✝ : n + 1 ≤ l
      --> ⊢ (x + d) ^ min (n + 1) l * (x + e) ^ (n + 1 - l) = (x + d) * ((x + d) ^ min n l * (x + e) ^ (n - l))
      · rw [show min (n+1) l=min n l+1 by omega,show n+1-l=n-l by omega]; /-> ⊢ (x + d) ^ (min n l + 1) * (x + e) ^ (n - l) = (x + d) * ((x + d) ^ min n l * (x + e) ^ (n - l)) -/ ring
      --> h✝ : ¬n + 1 ≤ l
      --> ⊢ (x + d) ^ min (n + 1) l * (x + e) ^ (n + 1 - l) = (x + e) * ((x + d) ^ min n l * (x + e) ^ (n - l))
      · rw [show min (n+1) l=min n l by omega,show n+1-l=n-l+1 by omega]; /-> ⊢ (x + d) ^ min n l * (x + e) ^ (n - l + 1) = (x + e) * ((x + d) ^ min n l * (x + e) ^ (n - l)) -/ ring
    rw [this,mul_assoc,←ih]
    --> ⊢ … = (x + if n + 1 ≤ l then d else e) * ∑ k ∈ range (n + 1), EE n k l p d e * He k p x
    conv_lhs => enter [2,k]; rw [EE]
    --> ⊢ ∑ k ∈ range (n + 1 + 1), (if n + 1 = 0 then ↑(if k = 0 then 1 else 0) else (if n + 1 ≤ l then d else e) * EE (n + 1 - 1) k l p d e + ↑(k + 1) * EE (n + 1 - 1) (k + 1) l p d e + if k = 0 then 0 else EE (n + 1 - 1) (k - 1) l p d e / (2 * p)) * He k p x = …
    generalize (if n+1≤ l then d else e)=c
    --> c : ℝ
    --> ⊢ ∑ k ∈ range (n + 1 + 1), (if n + 1 = 0 then ↑(if k = 0 then 1 else 0) else c * EE (n + 1 - 1) k l p d e + … + …) * He k p x = (x + c) * …
    simp only [Nat.succ_ne_zero,if_false,Nat.add_sub_cancel]
    --> ⊢ ∑ x_1 ∈ range (n + 1 + 1), (c * EE n x_1 l p d e + ↑(x_1 + 1) * EE n (x_1 + 1) l p d e + if x_1 = 0 then 0 else EE n (x_1 - 1) l p d e / (2 * p)) * He x_1 p x = …
    simp only [add_mul _ _ (He _ _ _),sum_add_distrib]
    --> ⊢ ∑ x_1 ∈ range (n + 1 + 1), c * EE n x_1 l p d e * He x_1 p x + ∑ x_1 ∈ range (n + 1 + 1), ↑(x_1 + 1) * EE n (x_1 + 1) l p d e * He x_1 p x + ∑ x_1 ∈ range (n + 1 + 1), (if x_1 = 0 then 0 else EE n (x_1 - 1) l p d e / (2 * p)) * He x_1 p x = …
    have a := sum_range_succ' (fun k=>(k:ℝ)*EE n k l p d e*He (k-1) p x) (n+1+1)
    --> a : ∑ k ∈ range (n + 1 + 1 + 1), ↑k * EE n k l p d e * He (k - 1) p x = ∑ k ∈ range (n + 1 + 1), ↑(k + 1) * EE n (k + 1) l p d e * He (k + 1 - 1) p x + ↑0 * EE n 0 l p d e * He (0 - 1) p x
    simp only [Nat.cast_zero,zero_mul,add_zero,Nat.add_sub_cancel] at a
    --> a : … = ∑ x_1 ∈ range (n + 1 + 1), ↑(x_1 + 1) * EE n (x_1 + 1) l p d e * He x_1 p x
    rw [←a,sum_range_succ _ (n+1+1),sum_range_succ _ (n+1),sum_range_succ _ (n+1),sum_range_succ' _ (n+1)]
    simp [EEz l p d e n (n+1) (by omega),EEz l p d e n (n+1+1) (by omega),Hes]
    --> ⊢ ∑ x_1 ∈ range (n + 1), c * EE n x_1 l p d e * He x_1 p x + ∑ x_1 ∈ range (n + 1), ↑x_1 * EE n x_1 l p d e * He (x_1 - 1) p x + ∑ x_1 ∈ range (n + 1), EE n x_1 l p d e / (2 * p) * (2 * p * (x * He x_1 p x - ↑x_1 * He (x_1 - 1) p x)) = …
    simp only [mul_sum,←sum_add_distrib]; sc; field_simp; /-> x✝ : x✝¹ ∈ range (n + 1)  ⊢ EE n x✝¹ l p d e * (c * He x✝¹ p x + ↑x✝¹ * He (x✝¹ - 1) p x + (He x✝¹ p x * x - ↑x✝¹ * He (x✝¹ - 1) p x)) = EE n x✝¹ l p d e * He x✝¹ p x * (x + c) -/ ring
lemma hsd (a z n E) (d:ℕ) : deriv^[d] (hs a z n E)=hs a z (n+d) (fun k=>if k< d then 0 else (-1)^d*E (k-d)) := by
  induction d with
  --> ⊢ deriv^[0] (hs a z n E) = hs a z (n + 0) fun k => if k < 0 then 0 else (-1) ^ 0 * E (k - 0)
  | zero => simp
  | succ d ih =>
    --> ih : deriv^[d] (hs a z n E) = hs a z (n + d) fun k => if k < d then 0 else (-1) ^ d * E (k - d)
    --> ⊢ deriv^[d + 1] (hs a z n E) = hs a z (n + (d + 1)) fun k => if k < d + 1 then 0 else (-1) ^ (d + 1) * E (k - (d + 1))
    rw [Function.iterate_succ_apply',ih]; ext x
    --> x : ℝ
    --> ⊢ deriv (hs a z (n + d) fun k => if k < d then 0 else (-1) ^ d * E (k - d)) x = hs a z (n + (d + 1)) (fun k => …) x
    refine (HasDerivAt.fun_sum fun k _=>(Hed' k a z x).const_mul _).deriv.trans ?_
    --> ⊢ ∑ i ∈ range (n + d), (if i < d then 0 else (-1) ^ d * E (i - d)) * -He (i + 1) a (x - z) = …
    rw [hs,←add_assoc,sum_range_succ']; simp [-sum_neg_distrib]; sc; /-> x✝ : x✝¹ ∈ range (n + d)  ⊢ (-if x✝¹ < d then 0 else (-1) ^ d * E (x✝¹ - d) * He (x✝¹ + 1) a (x - z)) = if x✝¹ < d then 0 else (-1) ^ (d + 1) * E (x✝¹ - d) * He (x✝¹ + 1) a (x - z) -/ split_ifs <;> ring
def FE (a z b w:ℝ) (l m d k:ℕ) := if k< d then 0 else (-1)^d*(ga (a*b/(a+b)) (z-w)*EE (l+m) (k-d) l (a+b) ((a*z+b*w)/(a+b)-z) ((a*z+b*w)/(a+b)-w))
lemma prpr {a b:ℝ} (h:0< a+b) (z w l m d) : hs (a+b) ((a*z+b*w)/(a+b)) (l+m+1+d) (FE a z b w l m d)=deriv^[d] (fun x=>pr a l z x*pr b m w x) := by
  refine (hsd _ _ _ (fun k=>ga (a*b/(a+b)) (z-w)*EE (l+m) k l (a+b) ((a*z+b*w)/(a+b)-z) ((a*z+b*w)/(a+b)-w)) d).symm.trans ?_
  --> ⊢ deriv^[d] (hs (a + b) ((a * z + b * w) / (a + b)) (l + m + 1) fun k => ga (a * b / (a + b)) (z - w) * EE (l + m) k l (a + b) ((a * z + b * w) / (a + b) - z) ((a * z + b * w) / (a + b) - w)) = …
  congr 1; ext x
  --> x : ℝ  ⊢ hs (a + b) ((a * z + b * w) / (a + b)) (l + m + 1) (fun k => …) x = pr a l z x * pr b m w x
  simp only [hs,mul_assoc,←mul_sum,EEs l h.ne',pr]
  --> ⊢ ga (a * b / (a + b)) (z - w) * ((x - (a * z + b * w) / (a + b) + ((a * z + b * w) / (a + b) - z)) ^ min (l + m) l * ((x - (a * z + b * w) / (a + b) + ((a * z + b * w) / (a + b) - w)) ^ (l + m - l) * ga (a + b) (x - (a * z + b * w) / (a + b)))) = (x - z) ^ l * (ga a (x - z) * ((x - w) ^ m * ga b (x - w)))
  simp; /-> ⊢ ga (a * b / (a + b)) (z - w) * ((x - z) ^ l * ((x - w) ^ m * …)) = … -/ linear_combination -(x-z)^l*(x-w)^m*gaga h.ne' x z w
@[simp] lemma pr00 (z x) : pr 0 0 z x=1 := by simp [pr,ga]
lemma prni {a} (h:0< a) (l z d) : Ni (deriv^[d] (pr a l z)) := by
  have := prpr (a:=a) (b:=0) (by simpa) z 0 l 0 d
  --> this : hs (a + 0) ((a * z + 0 * 0) / (a + 0)) (l + 0 + 1 + d) (FE a z 0 0 l 0 d) = deriv^[d] fun x => pr a l z x * pr 0 0 0 x
  simp only [pr00,mul_one] at this; rw [←this]; /-> this : hs (a + 0) ((a * z + 0 * 0) / (a + 0)) (l + 0 + 1 + d) (FE a z 0 0 l 0 d) = deriv^[d] fun x => pr a l z x  ⊢ Ni (hs (a + 0) ((a * z + 0 * 0) / (a + 0)) (l + 0 + 1 + d) (FE a z 0 0 l 0 d)) -/ exact (hspg _ _ _ _).ni (by simpa)
@[fun_prop] lemma prcd (a l z n) : ContDiff ℝ n (pr a l z) := by unfold pr ga; /-> ⊢ ContDiff ℝ n fun x => (x - z) ^ l * rexp (-a * (x - z) ^ 2) -/ fun_prop
def bx (a b:ℝ) : ℝ→ℝ := (Set.Ioc a b).indicator 1
lemma bxni (a b) : Ni (bx a b) := ⟨(integrable_indicator_iff measurableSet_Ioc).2 continuous_const.integrableOn_Ioc,
  measurable_const.indicator measurableSet_Ioc,1,fun x=>by simp only [bx,Set.indicator]; /-> ⊢ |if x ∈ Set.Ioc a b then 1 x else 0| ≤ 1 -/ split_ifs <;> simp⟩
lemma bxi (a b) (f:ℝ→ℝ) : ∫x,bx a b x*f x=∫x in Set.Ioc a b,f x := by
  rw [←integral_indicator measurableSet_Ioc]; congr 1; ext x; /-> x : ℝ  ⊢ bx a b x * f x = (Set.Ioc a b).indicator f x -/ simp [bx,Set.indicator]
lemma bxf {a b:ℝ} (h:a≤ b) {f F:ℝ→ℝ} (d:∀x,HasDerivAt F (f x) x) (c:Continuous f) : ∫x,bx a b x*f x=F b-F a := by
  rw [bxi,←intervalIntegral.integral_of_le h]; /-> ⊢ ∫ (x : ℝ) in a..b, f x = F b - F a -/ exact intervalIntegral.integral_eq_sub_of_hasDerivAt (fun x _=>d x) (c.intervalIntegrable _ _)
lemma P1d {a} (h:0< a) (x) : HasDerivAt (P1 a) (ga a x) x := by
  have c:Continuous fun t:ℝ=>exp (-t^2) := by fun_prop
  refine ((((c.integral_hasStrictDerivAt 0 (√a*x)).hasDerivAt.comp x ((hasDerivAt_id' x).const_mul √a)).const_mul (2/√π)).const_mul (√π/(2*√a))).cg (fun _=>rfl) ?_
  --> ⊢ ga a x = √π / (2 * √a) * (2 / √π * (rexp (-(√a * x) ^ 2) * (√a * 1)))
  rw [mul_pow,sq_sqrt h.le,ga,neg_mul]; /-> ⊢ rexp (-(a * x ^ 2)) = √π / (2 * √a) * (2 / √π * (rexp (-(a * x ^ 2)) * (√a * 1))) -/ field_simp
lemma P2d {a} (h:0< a) (x) : HasDerivAt (P2 a) (P1 a x) x :=
  (((hasDerivAt_id' x).mul (P1d h x)).add ((gad a x).div_const (2*a))).cg (fun _=>rfl) (by field_simp; /-> ⊢ P1 a x = P1 a x + x * ga a x + -(x * ga a x) -/ ring)
lemma PHd {a} (h:0< a) (k x) : HasDerivAt (PH k a) (He k a x) x := by
  cases k with
  --> ⊢ HasDerivAt (PH 0 a) (He 0 a x) x
  | zero => exact (P1d h x).cg (by simp [PH]) (He0 _ _)
  --> ⊢ HasDerivAt (PH (k + 1) a) (He (k + 1) a x) x
  | succ k => exact (Hed k a x).neg.cg (by simp [PH,He]) (by simp)
def Jd (t:ℝ) (f g:ℝ→ℝ) := if t=0 then ∫x,f x*g x else J1 t f g
def BH (a b p z:ℝ) (n:ℕ) (E:ℕ→ℝ) := ∑k∈range n,E k*(PH k p (b-z)-PH k p (a-z))
lemma bxhs {a b p:ℝ} (h:a≤ b) (hp:0< p) (z n E) : ∫x,bx a b x*hs p z n E x=BH a b p z n E := by
  refine (bxf h (fun x=>HasDerivAt.fun_sum (u:=range n) fun k _=>((PHd hp k (x-z)).comp_sub_const x z).const_mul (E k)) ?_).trans (by unfold BH; /-> ⊢ ∑ i ∈ range n, E i * PH i p (b - z) - ∑ i ∈ range n, E i * PH i p (a - z) = ∑ k ∈ range n, E k * (PH k p (b - z) - PH k p (a - z)) -/ sr)
  --> ⊢ Continuous fun x => ∑ i ∈ range n, E i * He i p (x - z)
  exact continuous_finset_sum _ fun k _=>continuous_const.mul (continuous_iff_continuousAt.2 fun x=>(Hed' _ _ _ x).continuousAt)
lemma Jbh {t a b p:ℝ} (ht:0≤ t) (h:a≤ b) (hp:0< p) (z n E) : Jd t (bx a b) (hs p z n E)=if t=0 then BH a b p z n E else √(π/(t+p))*BH a b (t*p/(t+p)) z n E := by
  unfold Jd; split_ifs with e
  --> e : t = 0  ⊢ ∫ (x : ℝ), bx a b x * hs p z n E x = BH a b p z n E
  · exact bxhs h hp ..
  --> e : ¬t = 0  ⊢ J1 t (bx a b) (hs p z n E) = √(π / (t + p)) * BH a b (t * p / (t + p)) z n E
  · have : 0< t := ht.lt_of_ne' e
    simp only [J1,hsconv (add_pos this hp),mul_left_comm (bx _ _ _),integral_const_mul]; /-> ⊢ √(π / (t + p)) * ∫ (a_1 : ℝ), bx a b a_1 * hs (t * p / (t + p)) z n E a_1 = … -/ rw [bxhs h (by positivity)]
lemma Jbb {t a b c d:ℝ} (ht:0≤ t) (h:a≤ b) (k:c≤ d) : Jd t (bx a b) (bx c d)=bbx t a b c d := by
  unfold Jd bbx; split_ifs with e
  --> e : t = 0  ⊢ ∫ (x : ℝ), bx a b x * bx c d x = max (min b d - max a c) 0
  · rw [bxi,bx,setIntegral_indicator measurableSet_Ioc,Set.Ioc_inter_Ioc]; /-> ⊢ ∫ (x : ℝ) in Set.Ioc (max a c) (min b d), 1 x = max (min b d - max a c) 0 -/ simp
  --> e : ¬t = 0  ⊢ J1 t (bx a b) (bx c d) = P2 t (b - c) - P2 t (a - c) - (P2 t (b - d) - P2 t (a - d))
  · have p : 0< t := ht.lt_of_ne' e
    have C : Continuous (P1 t) := continuous_iff_continuousAt.2 fun x=>(P1d p x).continuousAt
    have q x : ∫y,ga t (x-y)*bx c d y=P1 t (x-c)-P1 t (x-d) := by
      simp only [mul_comm (ga _ _)]
      --> ⊢ ∫ (y : ℝ), bx c d y * ga t (x - y) = P1 t (x - c) - P1 t (x - d)
      rw [bxf k (F:=fun y=>-P1 t (x-y)) (fun y=>((P1d p (x-y)).comp_const_sub x y).neg.cg (fun _=>rfl) (by simp)) (by fun_prop)]; /-> ⊢ -P1 t (x - d) - -P1 t (x - c) = P1 t (x - c) - P1 t (x - d) -/ ring
    simp only [J1,q]
    --> ⊢ ∫ (x : ℝ), bx a b x * (P1 t (x - c) - P1 t (x - d)) = …
    rw [bxf h (fun x=>((P2d p (x-c)).comp_sub_const x c).fun_sub ((P2d p (x-d)).comp_sub_const x d)) (by fun_prop)]; /-> ⊢ P2 t (b - c) - P2 t (b - d) - (P2 t (a - c) - P2 t (a - d)) = … -/ ring
lemma Jodd (t) {f g:ℝ→ℝ} {k l:ℕ} (h:∀x,f (-x)=(-1)^k*f x) (h':∀x,g (-x)=(-1)^l*g x) (o:(k+l)%2=1) : J1 t f g=0 := by
  have q x : ∫y,ga t (-x-y)*g y=(-1)^l*∫y,ga t (x-y)*g y := by
    rw [←integral_neg_eq_self,←integral_const_mul]; congr 1; ext y; rw [h',neg_sub_neg,gasw]; /-> y : ℝ  ⊢ ga t (x - y) * ((-1) ^ l * g y) = (-1) ^ l * (ga t (x - y) * g y) -/ ring
  have : J1 t f g=(-1)^(k+l)*J1 t f g := by
    unfold J1; rw [←integral_const_mul,←integral_neg_eq_self]; congr 1; ext x; rw [q,h]; /-> x : ℝ  ⊢ (-1) ^ k * f x * ((-1) ^ l * ∫ (y : ℝ), ga t (x - y) * g y) = (-1) ^ (k + l) * (f x * ∫ (y : ℝ), ga t (x - y) * g y) -/ ring
  rw [(Nat.odd_iff.2 o).neg_one_pow] at this; /-> this : J1 t f g = -1 * J1 t f g -/ linarith
lemma prneg (a l x) : pr a l 0 (-x)=(-1)^l*pr a l 0 x := by simp only [pr,ga,sub_zero,neg_sq]; rw [neg_pow]; /-> ⊢ (-1) ^ l * x ^ l * rexp (-a * x ^ 2) = (-1) ^ l * (x ^ l * rexp (-a * x ^ 2)) -/ ring

def sep (f g h:ℝ→ℝ) (x:Space) := f (x 0)*g (x 1)*h (x 2)
lemma HI.mp {X Y:Type*} [MeasurableSpace X] [MeasurableSpace Y] {μ:Measure X} {ν:Measure Y} (e:X≃ᵐY) (m:MeasurePreserving e μ ν) {f v} (h:HI ν f v) : HI μ (fun x=>f (e x)) v :=
  ⟨(m.integrable_comp_emb e.measurableEmbedding).2 h.i,(m.integral_comp' f).trans h.e⟩
lemma HI.pi3 {X:Type} [MeasureSpace X] [SigmaFinite (volume:Measure X)] {f g h:X→ℝ} {a b c} (A:HI volume f a) (B:HI volume g b) (C:HI volume h c) : HI volume (fun x:Fin 3→X=>f (x 0)*g (x 1)*h (x 2)) (a*b*c) := by
  refine HI.cg ⟨Integrable.fintype_prod (f:=![f,g,h]) (fun i=>?_),integral_fintype_prod_volume_eq_prod ![f,g,h]⟩ ?_ ?_
  --> i : Fin (Nat.succ 0).succ.succ  ⊢ Integrable (![f, g, h] i) volume
  · fin_cases i; /-> ⊢ Integrable (![f, g, h] ((fun i => i) ⟨0, ⋯⟩)) volume -/ exacts [A.i,B.i,C.i]
  --> ⊢ ∀ (x : Fin 3 → X), f (x 0) * g (x 1) * h (x 2) = ∏ i, ![f, g, h] i (x i)
  all_goals simp [Fin.prod_univ_three,A.e,B.e,C.e]
def eS : Space ≃ᵐ (Fin 3→ℝ) := (MeasurableEquiv.toLp 2 _).symm
lemma eSm : MeasurePreserving eS := PiLp.volume_preserving_ofLp _
lemma HI.sep {f g h a b c} (A:HI volume f a) (B:HI volume g b) (C:HI volume h c) : HI volume (sep f g h) (a*b*c) := (A.pi3 B C).mp eS eSm
lemma Ni.sep {f g h} (A:Ni f) (B:Ni g) (C:Ni h) : Ni (sep f g h) :=
  ⟨((hi A.i).sep (hi B.i) (hi C.i)).i,((A.b.comp (by fun_prop)).mul (B.b.comp (by fun_prop))).mul (C.b.comp (by fun_prop))⟩
def G3 (t:ℝ) (x y:Space) := exp (-t*‖x-y‖^2)
lemma n3 (x y:Space) : ‖x-y‖^2=(x 0-y 0)^2+(x 1-y 1)^2+(x 2-y 2)^2 := by simp [EuclideanSpace.norm_sq_eq,Fin.sum_univ_three]
lemma G3e (t x y) : G3 t x y=ga t (x 0-y 0)*ga t (x 1-y 1)*ga t (x 2-y 2) := by simp only [G3,n3,ga,mul_add,exp_add]
lemma G3s (t x y) : G3 t x y=G3 t y x := by rw [G3,G3,norm_sub_rev]
lemma G3bd {X:Type*} [MeasureSpace X] {t} (h:0≤ t) {f g:X→Space} (a:Measurable f) (b:Measurable g) : Bd fun x=>G3 t (f x) (g x) :=
  ⟨by unfold G3; fun_prop,1,fun x=>by simp [G3]; /-> ⊢ 0 ≤ t * ‖f x - g x‖ ^ 2 -/ positivity⟩
def OK (t:ℝ) (f:ℝ→ℝ) := Measurable f ∧ Integrable fun x=>f x*ga (2*min t 0) x
lemma Ni.ok {f t} (h:Ni f) (k:0≤ t) : OK t f := ⟨h.b.m,by simpa [k,ga] using h.i⟩
lemma PG.ok {f a t} (h:PG a f) (p:0< a) (k:0< a+2*t) : OK t f := ⟨(h.ni p).b.m,by
  --> ⊢ Integrable (fun x => f x * ga (2 * min t 0) x) volume
  simpa [He0] using ((h.mul (Hepg 0 (2*min t 0) 0)).ni (by rcases min_choice t 0 with e|e <;> rw [e] <;> linarith)).i⟩
lemma OK.J {t f g} (h:OK t f) (k:OK t g) : HI volume (fun z:ℝ×ℝ=>f z.1*(ga t (z.1-z.2)*g z.2)) (J1 t f g) := by
  have I : Integrable (fun z:ℝ×ℝ=>f z.1*(ga t (z.1-z.2)*g z.2)) (volume.prod volume) := by
    have a:=h.1; have b:=k.1
    --> a : Measurable f;  b : Measurable g
    refine (h.2.mul_prod k.2).mono (by apply Measurable.aestronglyMeasurable; fun_prop) (ae_of_all _ fun ⟨x,y⟩=>?_)
    --> x✝ : ℝ × ℝ;  x y : ℝ
    --> ⊢ ‖f (x, y).1 * (ga t ((x, y).1 - (x, y).2) * g (x, y).2)‖ ≤ ‖f (x, y).1 * ga (2 * min t 0) (x, y).1 * (g (x, y).2 * ga (2 * min t 0) (x, y).2)‖
    simp only [norm_mul,Real.norm_eq_abs,ga,abs_exp]
    --> ⊢ |f x| * (rexp (-t * (x - y) ^ 2) * |g y|) ≤ |f x| * rexp (-(2 * min t 0) * x ^ 2) * (|g y| * rexp (-(2 * min t 0) * y ^ 2))
    rw [mul_mul_mul_comm,←exp_add,mul_comm (exp _),←mul_assoc]
    --> ⊢ |f x| * |g y| * rexp (-t * (x - y) ^ 2) ≤ |f x| * |g y| * rexp (-(2 * min t 0) * x ^ 2 + -(2 * min t 0) * y ^ 2)
    gcongr _*exp ?_
    --> ⊢ -t * (x - y) ^ 2 ≤ -(2 * min t 0) * x ^ 2 + -(2 * min t 0) * y ^ 2
    nlinarith [mul_nonneg (sub_nonneg.2 (min_le_left t 0)) (sq_nonneg (x-y)),mul_nonneg (sub_nonneg.2 (min_le_right t 0)) (sq_nonneg (x+y))]
  exact ⟨I,(integral_prod _ I).trans (by simp only [J1,integral_const_mul])⟩
lemma sepJ {t f g h f' g' h'} (a:OK t f) (b:OK t g) (c:OK t h) (a':OK t f') (b':OK t g') (c':OK t h') :
    HI volume (fun z:Space×Space=>G3 t z.1 z.2*(sep f g h z.1*sep f' g' h' z.2)) (J1 t f f'*J1 t g g'*J1 t h h') := by
  refine ((((a.J a').pi3 (b.J b') (c.J c')).mp _ (volume_measurePreserving_arrowProdEquivProdArrow ℝ ℝ (Fin 3)).symm).mp (eS.prodCongr eS) (eSm.prod eSm)).cg (fun z=>?_) rfl
  --> z : Space × Space  ⊢ (long)
  change _=f (z.1 0)*(ga t (z.1 0-z.2 0)*f' (z.2 0))*(g (z.1 1)*(ga t (z.1 1-z.2 1)*g' (z.2 1)))*(h (z.1 2)*(ga t (z.1 2-z.2 2)*h' (z.2 2)))
  --> ⊢ … = f (z.1.ofLp 0) * (ga t (z.1.ofLp 0 - z.2.ofLp 0) * f' (z.2.ofLp 0)) * (g (z.1.ofLp 1) * (ga t (z.1.ofLp 1 - z.2.ofLp 1) * g' (z.2.ofLp 1))) * (h (z.1.ofLp 2) * (ga t (z.1.ofLp 2 - z.2.ofLp 2) * h' (z.2.ofLp 2)))
  simp only [G3e,sep]; /-> ⊢ ga t (z.1.ofLp 0 - z.2.ofLp 0) * ga t (z.1.ofLp 1 - z.2.ofLp 1) * ga t (z.1.ofLp 2 - z.2.ofLp 2) * (f (z.1.ofLp 0) * g (z.1.ofLp 1) * h (z.1.ofLp 2) * (f' (z.2.ofLp 0) * g' (z.2.ofLp 1) * h' (z.2.ofLp 2))) = … -/ ring
def J3 (t:ℝ) (f g:Space→ℝ) := if t=0 then ∫x,f x*g x else ∫z:Space×Space,G3 t z.1 z.2*(f z.1*g z.2)
lemma J3s (t f g) : J3 t f g=J3 t g f := by
  unfold J3; congr 1
  --> ⊢ ∫ (x : Space), f x * g x = ∫ (x : Space), g x * f x
  · simp only [mul_comm]
  --> ⊢ ∫ (z : Space × Space), G3 t z.1 z.2 * (f z.1 * g z.2) = ∫ (z : Space × Space), G3 t z.1 z.2 * (g z.1 * f z.2)
  · rw [Measure.volume_eq_prod,←integral_prod_swap]; congr 1; ext z; /-> z : Space × Space  ⊢ G3 t z.swap.1 z.swap.2 * (f z.swap.1 * g z.swap.2) = G3 t z.1 z.2 * (g z.1 * f z.2) -/ simp [G3s t z.1,mul_comm]
lemma Jds {t f g} (p:0≤ t) (a:Ni f) (b:Ni g) : Jd t f g=Jd t g f := by
  unfold Jd; congr 1
  --> ⊢ ∫ (x : ℝ), f x * g x = ∫ (x : ℝ), g x * f x
  · simp only [mul_comm]
  --> ⊢ J1 t f g = J1 t g f
  · rw [←((a.ok p).J (b.ok p)).e,←((b.ok p).J (a.ok p)).e,Measure.volume_eq_prod,←integral_prod_swap]; congr 1; ext z; simp [gasw t z.1]; /-> z : ℝ × ℝ  ⊢ f z.2 * (ga t (z.2 - z.1) * g z.1) = g z.1 * (ga t (z.2 - z.1) * f z.2) -/ ring
lemma J3sep {t f g h f' g' h'} (p:0≤ t) (a:Ni f) (b:Ni g) (c:Ni h) (a':Ni f') (b':Ni g') (c':Ni h') : J3 t (sep f g h) (sep f' g' h')=Jd t f f'*Jd t g g'*Jd t h h' := by
  unfold J3 Jd; split_ifs
  --> h✝ : t = 0
  --> ⊢ ∫ (x : Space), sep f g h x * sep f' g' h' x = ((∫ (x : ℝ), f x * f' x) * ∫ (x : ℝ), g x * g' x) * ∫ (x : ℝ), h x * h' x
  · exact ((hi (a.mul a').i).sep (hi (b.mul b').i) (hi (c.mul c').i)).eq fun x=>by simp only [sep]; /-> x : Space  ⊢ f (x.ofLp 0) * g (x.ofLp 1) * h (x.ofLp 2) * (f' (x.ofLp 0) * g' (x.ofLp 1) * h' (x.ofLp 2)) = f (x.ofLp 0) * f' (x.ofLp 0) * (g (x.ofLp 1) * g' (x.ofLp 1)) * (h (x.ofLp 2) * h' (x.ofLp 2)) -/ ring
  --> h✝ : ¬t = 0
  --> ⊢ ∫ (z : Space × Space), G3 t z.1 z.2 * (sep f g h z.1 * sep f' g' h' z.2) = J1 t f f' * J1 t g g' * J1 t h h'
  · exact (sepJ (a.ok p) (b.ok p) (c.ok p) (a'.ok p) (b'.ok p) (c'.ok p)).e
lemma G3G3 {a b:ℝ} (h:0< a+b) (y z:Space) : HI volume (fun x=>G3 a x y*G3 b x z) (g3 a b (‖y-z‖^2)) := by
  have I k := HeHe h (y k) (z k) 0 0
  --> I : ∀ (k : Fin 3), HI volume (fun x => He 0 a (x - y.ofLp k) * He 0 b (x - z.ofLp k)) (√(π / (a + b)) * ((-1) ^ 0 * He (0 + 0) (a * b / (a + b)) (y.ofLp k - z.ofLp k)))
  refine ((I 0).sep (I 1) (I 2)).cg (fun x=>by simp only [sep,G3e,He0]; ring) ?_
  --> ⊢ g3 a b (‖y - z‖ ^ 2) = √(π / (a + b)) * ((-1) ^ 0 * He (0 + 0) (a * b / (a + b)) (y.ofLp 0 - z.ofLp 0)) * (√(π / (a + b)) * ((-1) ^ 0 * He (0 + 0) (a * b / (a + b)) (y.ofLp 1 - z.ofLp 1))) * (√(π / (a + b)) * ((-1) ^ 0 * He (0 + 0) (a * b / (a + b)) (y.ofLp 2 - z.ofLp 2)))
  change _*G3 _ y z=_; simp only [G3e,add_zero,He0]; /-> ⊢ √(π / (a + b)) ^ 3 * (ga (a * b / (a + b)) (y.ofLp 0 - z.ofLp 0) * ga (a * b / (a + b)) (y.ofLp 1 - z.ofLp 1) * ga (a * b / (a + b)) (y.ofLp 2 - z.ofLp 2)) = √(π / (a + b)) * ((-1) ^ 0 * ga (a * b / (a + b)) (y.ofLp 0 - z.ofLp 0)) * (√(π / (a + b)) * ((-1) ^ 0 * ga (a * b / (a + b)) (y.ofLp 1 - z.ofLp 1))) * (√(π / (a + b)) * ((-1) ^ 0 * ga (a * b / (a + b)) (y.ofLp 2 - z.ofLp 2))) -/ ring

def ek (k:Fin 3) : Space := EuclideanSpace.single k 1
def Dv {E:Type*} [NormedAddCommGroup E] [NormedSpace ℝ E] (v:E) (f:E→ℝ) (x:E) := fderiv ℝ f x v
section
variable {E:Type*} [NormedAddCommGroup E] [NormedSpace ℝ E] {f g:E→ℝ}
abbrev Sm (f:E→ℝ) := ContDiff ℝ (⊤:ℕ∞) f
lemma smd (h:Sm f) : Differentiable ℝ f := h.differentiable (by simp)
lemma Dvc (h:Sm f) (v) : Continuous (Dv v f) := (h.continuous_fderiv (by simp)).clm_apply continuous_const
lemma Dvl (h:Sm f) (v x) (t:ℝ) : HasDerivAt (fun t:ℝ=>f (x+t•v)) (Dv v f (x+t•v)) t := by
  have := (smd h (x+t•v)).hasFDerivAt.comp_hasDerivAt t (((hasDerivAt_id' t).smul_const v).const_add x)
  --> this : HasDerivAt (f ∘ fun x_1 => x + x_1 • v) ((fderiv ℝ f (x + t • v)) (1 • v)) t
  rwa [one_smul] at this
lemma Dvl0 (h:Sm f) (v x) : HasDerivAt (fun t:ℝ=>f (x+t•v)) (Dv v f x) 0 := by simpa using Dvl h v x 0
lemma Dve (h:Sm f) {v x d e} {g:ℝ→ℝ} (k:HasDerivAt g d 0) (a:∀t:ℝ,f (x+t•v)=g t) (b:e=d) : Dv v f x=e := (Dvl0 h v x).unique (k.cg a b)
lemma Dvmul (h:Sm f) (k:Sm g) (v) : Dv v (fun x=>f x*g x)=fun x=>Dv v f x*g x+f x*Dv v g x :=
  funext fun x=>Dve (h.mul k) ((Dvl0 h v x).mul (Dvl0 k v x)) (fun _=>rfl) (by simp)
lemma Dvadd (h:Sm f) (k:Sm g) (v) : Dv v (fun x=>f x+g x)=fun x=>Dv v f x+Dv v g x :=
  funext fun x=>Dve (h.add k) ((Dvl0 h v x).add (Dvl0 k v x)) (fun _=>rfl) rfl
lemma Dvcm (h:Sm f) (c:ℝ) (v) : Dv v (fun x=>c*f x)=fun x=>c*Dv v f x :=
  funext fun x=>Dve (contDiff_const.mul h) ((Dvl0 h v x).const_mul c) (fun _=>rfl) rfl
lemma Dvsum {ι} {s:Finset ι} {f:ι→E→ℝ} (h:∀i∈s,Sm (f i)) (v) : Dv v (fun x=>∑i∈s,f i x)=fun x=>∑i∈s,Dv v (f i) x :=
  funext fun x=>Dve (ContDiff.sum h) (HasDerivAt.fun_sum fun i k=>Dvl0 (h i k) v x) (fun _=>rfl) rfl
end
structure W1 (f:Space→ℝ) : Prop where
  s : Sm f
  n : Ni f
  d : ∀k,Ni (Dv (ek k) f)
lemma W1.add {f g} (h:W1 f) (k:W1 g) : W1 (fun x=>f x+g x) := ⟨h.s.add k.s,h.n.add k.n,fun i=>by rw [Dvadd h.s k.s]; /-> ⊢ Ni fun x => Dv (ek i) f x + Dv (ek i) g x -/ exact (h.d i).add (k.d i)⟩
lemma W1.cm {f} (h:W1 f) (c:ℝ) : W1 (fun x=>c*f x) := ⟨contDiff_const.mul h.s,h.n.cm c,fun i=>by rw [Dvcm h.s]; /-> ⊢ Ni fun x => c * Dv (ek i) f x -/ exact (h.d i).cm c⟩
lemma W1.sum {ι} {s:Finset ι} {f:ι→Space→ℝ} (h:∀i∈s,W1 (f i)) : W1 (fun x=>∑i∈s,f i x) :=
  ⟨ContDiff.sum fun i k=>(h i k).s,Ni.sum fun i k=>(h i k).n,fun j=>by rw [Dvsum fun i k=>(h i k).s]; /-> ⊢ Ni fun x => ∑ i ∈ s, Dv (ek j) (f i) x -/ exact Ni.sum fun i k=>(h i k).d j⟩
lemma csni {E:Type*} [NormedAddCommGroup E] [MeasureSpace E] [BorelSpace E] [IsFiniteMeasureOnCompacts (volume:Measure E)] {f:E→ℝ} (c:Continuous f) (h:HasCompactSupport f) : Ni f :=
  ⟨c.integrable_of_hasCompactSupport h,c.measurable,c.bounded_above_of_compact_support h⟩
lemma csW1 {f} (c:Sm f) (h:HasCompactSupport f) : W1 f := ⟨c,csni c.continuous h,fun k=>csni (Dvc c _) (h.fderiv_apply ℝ _)⟩
lemma sepsm {f g h} (a:Sm f) (b:Sm g) (c:Sm h) : Sm (sep f g h) := by unfold Sm sep at *; /-> a : ContDiff ℝ (↑⊤) f;  b : ContDiff ℝ (↑⊤) g;  c : ContDiff ℝ (↑⊤) h  ⊢ ContDiff ℝ ↑⊤ fun x => f (x.ofLp 0) * g (x.ofLp 1) * h (x.ofLp 2) -/ fun_prop
lemma sepD {f g h} (a:Sm f) (b:Sm g) (c:Sm h) (k) : Dv (ek k) (sep f g h)=sep (deriv^[if k.1=0 then 1 else 0] f) (deriv^[if k.1=1 then 1 else 0] g) (deriv^[if k.1=2 then 1 else 0] h) := by
  ext x
  --> x : Space
  --> ⊢ Dv (ek k) (sep f g h) x = sep (deriv^[if ↑k = 0 then 1 else 0] f) (deriv^[if ↑k = 1 then 1 else 0] g) (deriv^[if ↑k = 2 then 1 else 0] h) x
  refine Dve (sepsm a b c) (((Dvl0 a (ek k 0) (x 0)).fun_mul (Dvl0 b (ek k 1) (x 1))).fun_mul (Dvl0 c (ek k 2) (x 2))) (fun _=>rfl) ?_
  --> ⊢ … = (Dv ((ek k).ofLp 0) f (x.ofLp 0) * g (x.ofLp 1 + 0 • (ek k).ofLp 1) + f (x.ofLp 0 + 0 • (ek k).ofLp 0) * Dv ((ek k).ofLp 1) g (x.ofLp 1)) * h (x.ofLp 2 + 0 • (ek k).ofLp 2) + f (x.ofLp 0 + 0 • (ek k).ofLp 0) * g (x.ofLp 1 + 0 • (ek k).ofLp 1) * Dv ((ek k).ofLp 2) h (x.ofLp 2)
  fin_cases k <;> simp [sep,ek,Dv]
def gd (a z:ℝ) (l:ℕ→ℕ) (i j k:ℕ) := sep (deriv^[i] (pr a (l 0) 0)) (deriv^[j] (pr a (l 1) 0)) (deriv^[k] (pr a (l 2) z))
lemma prds (a l z i) : Sm (deriv^[i] (pr a l z)) := (prcd a l z _).iterate_deriv i
lemma gdD (a z l i j k u) : Dv (ek u) (gd a z l i j k)=gd a z l ((if u.1=0 then 1 else 0)+i) ((if u.1=1 then 1 else 0)+j) ((if u.1=2 then 1 else 0)+k) := by
  simp only [gd,sepD (prds _ _ _ _) (prds _ _ _ _) (prds _ _ _ _),Function.iterate_add_apply]
lemma gdW {a} (h:0< a) (z l i j k) : W1 (gd a z l i j k) := by
  have n i j k : Ni (gd a z l i j k) := (prni h _ _ _).sep (prni h _ _ _) (prni h _ _ _)
  exact ⟨sepsm (prds _ _ _ _) (prds _ _ _ _) (prds _ _ _ _),n _ _ _,fun u=>by rw [gdD]; /-> u : Fin 3  ⊢ Ni (gd a z l ((if ↑u = 0 then 1 else 0) + i) ((if ↑u = 1 then 1 else 0) + j) ((if ↑u = 2 then 1 else 0) + k)) -/ apply n⟩
def ip (f g:Space→ℝ) := ∫x,f x*g x
def KE (f g:Space→ℝ) := ∑k,ip (Dv (ek k) f) (Dv (ek k) g)
def AF (τ:ℝ) (V f g:Space→ℝ) := τ*KE f g+∫x,V x*(f x*g x)
lemma ips (f g) : ip f g=ip g f := by simp only [ip,mul_comm]
lemma AFs (τ V f g) : AF τ V f g=AF τ V g f := by simp only [AF,KE,ip,mul_comm]
def lc (n:ℕ) (c:ℕ→ℝ) (f:ℕ→Space→ℝ) (x:Space) := ∑i∈range n,c i*f i x
lemma lcW {n f} (h:∀i< n,W1 (f i)) (c) : W1 (lc n c f) := W1.sum fun i k=>(h i (mem_range.1 k)).cm _
lemma iplc {n f g} (h:∀i< n,Ni (f i)) (k:Ni g) (c) : ip (lc n c f) g=∑i∈range n,c i*ip (f i) g :=
  (HI.sum (range n) fun i m=>(hi ((h i (mem_range.1 m)).mul k).i).cm (c i)).eq fun x=>by unfold lc; /-> ⊢ (∑ i ∈ range n, c i * f i x) * g x = ∑ i ∈ range n, c i * (f i x * g x) -/ sr
lemma ipadd {f g h} (a:Ni f) (b:Ni g) (c:Ni h) : ip (fun x=>f x+g x) h=ip f h+ip g h :=
  ((hi (a.mul c).i).add (hi (b.mul c).i)).eq fun x=>by ring
lemma AFe (τ V f g) : AF τ V f g=τ*KE f g+ip f (fun x=>V x*g x) := by simp only [AF,ip,mul_left_comm]
lemma AFadd {V f g h} (v:Bd V) (a:W1 f) (b:W1 g) (c:W1 h) (τ) : AF τ V (fun x=>f x+g x) h=AF τ V f h+AF τ V g h := by
  simp only [AFe,KE,Dvadd a.s b.s,ipadd (a.d _) (b.d _) (c.d _),ipadd a.n b.n (v.ni c.n),sum_add_distrib]; /-> ⊢ τ * (∑ x, ip (Dv (ek x) f) (Dv (ek x) h) + ∑ x, ip (Dv (ek x) g) (Dv (ek x) h)) + ((ip f fun x => V x * h x) + ip g fun x => V x * h x) = (τ * ∑ x, ip (Dv (ek x) f) (Dv (ek x) h) + ip f fun x => V x * h x) + (τ * ∑ x, ip (Dv (ek x) g) (Dv (ek x) h) + ip g fun x => V x * h x) -/ ring
lemma AFlc {V n f g} (v:Bd V) (h:∀i< n,W1 (f i)) (k:W1 g) (τ c) : AF τ V (lc n c f) g=∑i∈range n,c i*AF τ V (f i) g := by
  have e u : Dv u (lc n c f)=lc n c (fun i=>Dv u (f i)) := by
    unfold lc; rw [Dvsum fun i m=>((h i (mem_range.1 m)).cm (c i)).s]; ext x
    --> x : Space
    --> ⊢ ∑ i ∈ range n, Dv u (fun x => c i * f i x) x = ∑ i ∈ range n, c i * (fun i => Dv u (f i)) i x
    exact sum_congr rfl fun i m=>by rw [Dvcm (h i (mem_range.1 m)).s]
  simp only [AFe,KE,e,fun u=>iplc (fun i m=>(h i m).d u) (k.d u),iplc (fun i m=>(h i m).n) (v.ni k.n)]
  --> ⊢ (τ * ∑ x, ∑ i ∈ range n, c i * ip (Dv (ek x) (f i)) (Dv (ek x) g) + ∑ i ∈ range n, c i * ip (f i) fun x => V x * g x) = ∑ x ∈ range n, c x * (τ * ∑ k, ip (Dv (ek k) (f x)) (Dv (ek k) g) + ip (f x) fun x => V x * g x)
  rw [sum_comm]; simp only [←mul_sum]; rw [mul_sum,←sum_add_distrib]; sc; /-> x✝ : x✝¹ ∈ range n  ⊢ (τ * (c x✝¹ * ∑ i, ip (Dv (ek i) (f x✝¹)) (Dv (ek i) g)) + c x✝¹ * ip (f x✝¹) fun x => V x * g x) = c x✝¹ * (τ * ∑ k, ip (Dv (ek k) (f x✝¹)) (Dv (ek k) g) + ip (f x✝¹) fun x => V x * g x) -/ ring
lemma ibp {f g} (a:W1 f) (b:W1 g) (k) : ip f (Dv (ek k) g)= -ip (Dv (ek k) f) g :=
  integral_mul_fderiv_eq_neg_fderiv_mul_of_integrable ((a.d k).mul b.n).i (a.n.mul (b.d k)).i (a.n.mul b.n).i (fun x _=>smd a.s x) (fun x _=>smd b.s x)
def zp (z:ℝ) : Space := !₂[0,0,z]
def GV (n:ℕ) (c t z:ℕ→ℝ) (x:Space) := ∑j∈range n,c j*G3 (t j) x (zp (z j))
lemma GVbd {n t} (h:∀j< n,0≤ t j) (c z) : Bd (GV n c t z) := Bd.sum fun j m=>(Bd.const _).mul (G3bd (h j (mem_range.1 m)) measurable_id measurable_const)
@[fun_prop] lemma GVc (n c t z) : Continuous (GV n c t z) := by unfold GV G3; /-> ⊢ Continuous fun x => ∑ j ∈ range n, c j * rexp (-t j * ‖x - zp (z j)‖ ^ 2) -/ fun_prop
lemma AFgd {a n t g} (h:0< a) (ht:∀j< n,0≤ t j) (k:W1 g) (τ c y z l) : AF τ (GV n c t y) (gd a z l 0 0 0) g=
    -τ*ip (gd a z l 2 0 0) g+ -τ*ip (gd a z l 0 2 0) g+ -τ*ip (gd a z l 0 0 2) g+∑j∈range n,c j*ip (fun x=>G3 (t j) x (zp (y j))*gd a z l 0 0 0 x) g := by
  unfold AF; congr 1
  --> ⊢ τ * KE (gd a z l 0 0 0) g = …
  · simp only [KE,gdD,ibp (gdW h _ _ _ _ _) k,Fin.sum_univ_three]; simp; /-> ⊢ τ * (-ip (gd a z l 2 0 0) g + -ip (gd a z l 0 2 0) g + -ip (gd a z l 0 0 2) g) = -(τ * ip (gd a z l 2 0 0) g) + -(τ * ip (gd a z l 0 2 0) g) + -(τ * ip (gd a z l 0 0 2) g) -/ ring
  --> ⊢ ∫ (x : Space), GV n c t y x * (gd a z l 0 0 0 x * g x) = …
  · refine Eq.trans ?_ (iplc (fun j m=>(G3bd (ht j m) measurable_id' measurable_const).ni (gdW h _ _ _ _ _).n) k.n c)
    --> ⊢ … = ip (lc n c fun j x => …) g
    unfold ip lc GV; congr 1; ext x; /-> x : Space  ⊢ (∑ j ∈ range n, c j * G3 (t j) x (zp (y j))) * (gd a z l 0 0 0 x * g x) = (∑ i ∈ range n, c i * (fun j x => …) i x) * g x -/ sr

section
open scoped FourierTransform ComplexConjugate RealInnerProductSpace
def FT (f:Space→ℝ) : Space→ℂ := 𝓕 (fun x=>(f x:ℂ))
lemma FTc {f} (h:Ni f) : Continuous (FT f) :=
  VectorFourier.fourierIntegral_continuous Real.continuous_fourierChar continuous_inner h.i.ofReal
lemma Fflip {f g:Space→ℂ} (a:Integrable f) (b:Integrable g) : ∫x,𝓕 f x*g x=∫x,f x*𝓕 g x := by
  have := VectorFourier.integral_fourierIntegral_smul_eq_flip (L:=innerₗ Space) Real.continuous_fourierChar continuous_inner a b
  rw [flip_innerₗ] at this; exact this
lemma FTl2 {f} (h:Ni f) : ∃F:Lp ℂ 2 (volume:Measure Space), F=ᵐ[volume] (fun x=>(f x:ℂ)) ∧ (𝓕 F:Lp ℂ 2 (volume:Measure Space))=ᵐ[volume] FT f := by
  have m : MemLp (fun x=>(f x:ℂ)) 2 volume := ((memLp_two_iff_integrable_sq h.i.1).2 h.sq.i).ofReal
  refine ⟨m.toLp,m.coeFn_toLp,?_⟩
  --> ⊢ ↑↑(𝓕 (MemLp.toLp (fun x => ↑(f x)) m)) =ᵐ[volume] FT f
  refine ae_eq_of_integral_contDiff_smul_eq ((Lp.memLp _).locallyIntegrable (by norm_num)) (FTc h).locallyIntegrable fun g s c=>?_
  --> g : Space → ℝ;  s : ContDiff ℝ (↑⊤) g;  c : HasCompactSupport g
  --> ⊢ ∫ (x : Space), g x • ↑↑(𝓕 (MemLp.toLp (fun x => ↑(f x)) m)) x = ∫ (x : Space), g x • FT f x
  let G : SchwartzMap Space ℂ := (c.comp_left Complex.ofReal_zero).toSchwartzMap (Complex.ofRealCLM.contDiff.comp s)
  have := DFunLike.congr_fun (Lp.fourier_toTemperedDistribution_eq m.toLp) G
  --> this : (𝓕 (Lp.toTemperedDistribution (MemLp.toLp (fun x => ↑(f x)) m))) G = (Lp.toTemperedDistribution (𝓕 (MemLp.toLp (fun x => ↑(f x)) m))) G
  simp only [TemperedDistribution.fourier_apply,Lp.toTemperedDistribution_apply] at this
  --> this : ∫ (x : Space), (𝓕 G) x • ↑↑(MemLp.toLp (fun x => ↑(f x)) m) x = ∫ (x : Space), G x • ↑↑… x
  refine Eq.trans this.symm (Eq.trans ?_ (Fflip G.integrable h.i.ofReal))
  --> ⊢ ∫ (x : Space), (𝓕 G) x • ↑↑(MemLp.toLp (fun x => ↑(f x)) m) x = ∫ (x : Space), 𝓕 (fun x => ↑(algebraMap ℝ ℂ).toMonoidWithZeroHom (g x)) x * ↑(f x)
  exact integral_congr_ae (m.coeFn_toLp.mono fun x e=>by simp only [e]; /-> x : Space;  e : ↑↑(MemLp.toLp (fun x => ↑(f x)) m) x = (fun x => ↑(f x)) x  ⊢ (𝓕 G) x • ↑(f x) = 𝓕 (fun x => { toFun := (↑↑(algebraMap ℝ ℂ)).toFun, map_zero' := ⋯ } (g x)) x * ↑(f x) -/ rfl)
lemma planch {f g} (a:Ni f) (b:Ni g) : HI volume (fun x=>⟪FT f x,FT g x⟫) (ip f g) := by
  obtain ⟨F,p,q⟩:=FTl2 a; obtain ⟨G,r,s⟩:=FTl2 b
  --> F : ↥(Lp ℂ 2 volume);  p : ↑↑F =ᵐ[volume] fun x => ↑(f x);  q : ↑↑(𝓕 F) =ᵐ[volume] FT f
  --> G : ↥(Lp ℂ 2 volume);  r : ↑↑G =ᵐ[volume] fun x => ↑(g x);  s : ↑↑(𝓕 G) =ᵐ[volume] FT g
  have e := q.and s
  --> e : ∀ᵐ (x : Space), ↑↑(𝓕 F) x = FT f x ∧ ↑↑(𝓕 G) x = FT g x
  have k := congrArg RCLike.re (Lp.inner_fourier_eq F G)
  --> k : RCLike.re (inner ℂ (𝓕 F) (𝓕 G)) = RCLike.re (inner ℂ F G)
  rw [L2.inner_def,L2.inner_def,←integral_re (L2.integrable_inner _ _),←integral_re (L2.integrable_inner _ _)] at k
  --> k : ∫ (x : Space), RCLike.re (inner ℂ (↑↑(𝓕 F) x) (↑↑(𝓕 G) x)) = ∫ (x : Space), RCLike.re (inner ℂ (↑↑F x) (↑↑G x))
  refine ⟨(L2.integrable_inner (𝕜:=ℝ) (𝓕 F) (𝓕 G)).congr (e.mono fun x h=>by simp only [h.1,h.2]),Eq.trans ?_ (k.trans ?_)⟩
  --> ⊢ ∫ (x : Space), ⟪FT f x, FT g x⟫ = ∫ (x : Space), RCLike.re (inner ℂ (↑↑(𝓕 F) x) (↑↑(𝓕 G) x))
  · exact integral_congr_ae (e.mono fun x h=>by simp only [h.1,h.2]; /-> x : Space;  h : ↑↑(𝓕 F) x = FT f x ∧ ↑↑(𝓕 G) x = FT g x  ⊢ ⟪FT f x, FT g x⟫ = RCLike.re (inner ℂ (FT f x) (FT g x)) -/ rfl)
  --> ⊢ ∫ (x : Space), RCLike.re (inner ℂ (↑↑F x) (↑↑G x)) = ip f g
  · exact integral_congr_ae ((p.and r).mono fun x h=>by simp [h.1,h.2,mul_comm])
lemma FTD {f} (h:W1 f) (k x) : ‖FT (Dv (ek k) f) x‖^2=4*π^2*x k^2*‖FT f x‖^2 := by
  have d y : HasFDerivAt (fun x=>(f x:ℂ)) (Complex.ofRealCLM.comp (fderiv ℝ f y)) y := Complex.ofRealCLM.hasFDerivAt.comp y (smd h.s y).hasFDerivAt
  have e : fderiv ℝ (fun x=>(f x:ℂ))=fun y=>∑k,Dv (ek k) f y•(Complex.ofRealCLM.comp (EuclideanSpace.proj k:Space→L[ℝ]ℝ)) := by
    funext y; rw [(d y).fderiv]; ext v
    --> y v : Space
    --> ⊢ (Complex.ofRealCLM ∘SL fderiv ℝ f y) v = (∑ k, Dv (ek k) f y • Complex.ofRealCLM ∘SL EuclideanSpace.proj k) v
    have : v=∑k,v k•ek k := by ext i; /-> i : Fin 3  ⊢ v.ofLp i = (∑ k, v.ofLp k • ek k).ofLp i -/ fin_cases i <;> simp [ek,Fin.sum_univ_three]
    conv_lhs => rw [this]
    --> ⊢ … (∑ k, v.ofLp k • ek k) = …
    simp [Dv,mul_comm]
  have I : Integrable (fderiv ℝ (fun x=>(f x:ℂ))) := by
    have J (M:Fin 3→Space→L[ℝ]ℂ) := integrable_finset_sum univ fun k _=>(h.d k).i.smul_const (M k)
    --> J : ∀ (M : Fin 3 → Space →L[ℝ] ℂ), Integrable (fun a => ∑ i, Dv (ek i) f a • M i) volume
    rw [e]; /-> ⊢ Integrable (fun y => ∑ k, Dv (ek k) f y • Complex.ofRealCLM ∘SL EuclideanSpace.proj k) volume -/ exact J fun k=>Complex.ofRealCLM.comp (EuclideanSpace.proj k:Space→L[ℝ]ℝ)
  have := congrArg (fun F=>F x (ek k)) (Real.fourier_fderiv (f:=fun x=>(f x:ℂ)) h.n.i.ofReal (fun y=>(d y).differentiableAt) I)
  --> this : (𝓕 (fderiv ℝ fun x => ↑(f x)) x) (ek k) = (VectorFourier.fourierSMulRight (-innerSL ℝ) (𝓕 fun x => ↑(f x)) x) (ek k)
  simp only [Real.fourier_continuousLinearMap_apply I,fun y=>(d y).fderiv] at this
  --> this : 𝓕 (fun x => (Complex.ofRealCLM ∘SL fderiv ℝ f x) (ek k)) x = …
  change FT (Dv (ek k) f) x=_ at this
  --> this : FT (Dv (ek k) f) x = (VectorFourier.fourierSMulRight (-innerSL ℝ) (𝓕 fun x => ↑(f x)) x) (ek k)
  rw [this]; simp [ek,FT,mul_pow,innerSL_apply_apply ℝ,EuclideanSpace.inner_single_right]; /-> ⊢ 2 ^ 2 * π ^ 2 * (x.ofLp k ^ 2 * ‖𝓕 (fun x => ↑(f x)) x‖ ^ 2) = 4 * π ^ 2 * x.ofLp k ^ 2 * ‖𝓕 (fun x => ↑(f x)) x‖ ^ 2 -/ ring
def mtk (t u:ℝ) := if t=0 then 1 else √(π/t)^3*exp (-u/(4*t))
lemma FTk {f g t} (p:0≤ t) (a:Ni f) (b:Ni g) : HI volume (fun x=>mtk t (4*π^2*‖x‖^2)*⟪FT f x,FT g x⟫) (J3 t f g) := by
  unfold mtk J3; split_ifs with h
  --> h : t = 0  ⊢ HI volume (fun x => 1 * ⟪FT f x, FT g x⟫) (∫ (x : Space), f x * g x)
  · simpa [ip] using planch a b
  --> h : ¬t = 0
  --> ⊢ HI volume (fun x => √(π / t) ^ 3 * rexp (-(4 * π ^ 2 * ‖x‖ ^ 2) / (4 * t)) * ⟪FT f x, FT g x⟫) (∫ (z : Space × Space), G3 t z.1 z.2 * (f z.1 * g z.2))
  have p:0< t := p.lt_of_ne' h
  set m : Space→ℝ := fun x=>√(π/t)^3*exp (-(4*π^2*‖x‖^2)/(4*t))
  have me x : m x=√(π/t)^3*exp (-(π^2/t)*‖x‖^2) := by simp only [m]; congr 2; /-> ⊢ -(4 * π ^ 2 * ‖x‖ ^ 2) / (4 * t) = -(π ^ 2 / t) * ‖x‖ ^ 2 -/ field_simp
  have mi : Integrable m := (((G3G3 (a:=π^2/t) (b:=0) (by positivity) 0 0).cm (√(π/t)^3)).cg (by simp [me,G3]) rfl).i
  have K (d:Space) : ∫x,(m x:ℂ)*Complex.exp ((-2*π*⟪d,x⟫:ℝ)*Complex.I)=(exp (-t*‖d‖^2):ℝ) := by
    have := GaussianFourier.integral_cexp_neg_mul_sq_norm_add (b:=(π^2/t:ℝ)) (by rw [Complex.ofReal_re]; positivity) (-2*π*Complex.I) d
    --> this : ∫ (v : Space), Complex.exp (-↑(π ^ 2 / t) * ↑‖v‖ ^ 2 + -2 * ↑π * Complex.I * ↑⟪d, v⟫) = (↑π / ↑(π ^ 2 / t)) ^ (↑(Module.finrank ℝ Space) / 2) * Complex.exp ((-2 * ↑π * Complex.I) ^ 2 * ↑‖d‖ ^ 2 / (4 * ↑(π ^ 2 / t)))
    have e : ((π:ℂ)/(π^2/t:ℝ))^((Module.finrank ℝ Space:ℂ)/2)=((√(π/t)^3)⁻¹:ℝ) := by
      rw [←inv_pow,←sqrt_inv,sqrt_eq_rpow,←rpow_natCast (_^_),←rpow_mul (by positivity),Complex.ofReal_cpow (by positivity)]
      --> ⊢ (↑π / ↑(π ^ 2 / t)) ^ (↑(Module.finrank ℝ Space) / 2) = ↑(π / t)⁻¹ ^ ↑(1 / 2 * ↑3)
      congr 1
      --> ⊢ ↑π / ↑(π ^ 2 / t) = ↑(π / t)⁻¹
      · push_cast; /-> ⊢ ↑π / (↑π ^ 2 / ↑t) = (↑π / ↑t)⁻¹ -/ field_simp
      --> ⊢ ↑(Module.finrank ℝ Space) / 2 = ↑(1 / 2 * ↑3)
      · norm_num
    rw [e,Complex.ofReal_inv,eq_inv_mul_iff_mul_eq₀ (Complex.ofReal_ne_zero.2 (by positivity)),←integral_const_mul] at this
    --> this : ∫ (a : Space), ↑(√(π / t) ^ 3) * Complex.exp (-↑(π ^ 2 / t) * ↑‖a‖ ^ 2 + -2 * ↑π * Complex.I * ↑⟪d, a⟫) = …
    refine Eq.trans ?_ (this.trans ?_)
    --> ⊢ … = ∫ (a : Space), ↑(√(π / t) ^ 3) * Complex.exp (-↑(π ^ 2 / t) * ↑‖a‖ ^ 2 + -2 * ↑π * Complex.I * ↑⟪d, a⟫)
    · congr 1; ext x; rw [me,Complex.ofReal_mul,mul_assoc,Complex.ofReal_exp,←Complex.exp_add]; congr 2; push_cast; /-> x : Space  ⊢ -(↑π ^ 2 / ↑t) * ↑‖x‖ ^ 2 + -2 * ↑π * ↑⟪d, x⟫ * Complex.I = -(↑π ^ 2 / ↑t) * ↑‖x‖ ^ 2 + -2 * ↑π * Complex.I * ↑⟪d, x⟫ -/ ring
    --> ⊢ Complex.exp ((-2 * ↑π * Complex.I) ^ 2 * ↑‖d‖ ^ 2 / (4 * ↑(π ^ 2 / t))) = ↑(rexp (-t * ‖d‖ ^ 2))
    · push_cast; congr 1; simp only [mul_pow,Complex.I_sq]; field_simp; /-> ⊢ -(2 ^ 2 * ↑‖d‖ ^ 2 * ↑t) = -(↑‖d‖ ^ 2 * 4 * ↑t) -/ ring
  let F (w:Space×Space×Space) : ℂ := (m w.1*(f w.2.1*g w.2.2):ℝ)*Complex.exp ((-2*π*⟪w.2.1-w.2.2,w.1⟫:ℝ)*Complex.I)
  have I : Integrable F (volume.prod (volume.prod volume)) :=
    (mi.mul_prod (a.i.mul_prod b.i)).ofReal.mul_bdd (c:=1) (Continuous.aestronglyMeasurable (by fun_prop)) (ae_of_all _ fun _=>(Complex.norm_exp_ofReal_mul_I _).le)
  have A x : ∫z,F (x,z) ∂volume.prod volume=m x*(FT f x*conj (FT g x)) := by
    simp only [FT,Real.fourier_eq']
    --> ⊢ … = ↑(m x) * ((∫ (v : Space), Complex.exp (↑(-2 * π * ⟪v, x⟫) * Complex.I) • ↑(f v)) * (starRingEnd ℂ) (∫ (v : Space), Complex.exp (↑(-2 * π * ⟪v, x⟫) * Complex.I) • ↑(g v)))
    rw [←integral_conj,←integral_prod_mul,←integral_const_mul]; congr 1; ext z
    --> z : Space × Space
    --> ⊢ F (x, z) = ↑(m x) * (Complex.exp (↑(-2 * π * ⟪z.1, x⟫) * Complex.I) • ↑(f z.1) * (starRingEnd ℂ) (Complex.exp (↑(-2 * π * ⟪z.2, x⟫) * Complex.I) • ↑(g z.2)))
    simp only [F,smul_eq_mul,map_mul,←Complex.exp_conj,Complex.conj_ofReal,Complex.conj_I,inner_sub_left]
    --> ⊢ ↑(m x * (f z.1 * g z.2)) * Complex.exp (↑(-2 * π * (⟪z.1, x⟫ - ⟪z.2, x⟫)) * Complex.I) = ↑(m x) * (… * ↑(f z.1) * (Complex.exp (↑(-2 * π * ⟪z.2, x⟫) * -Complex.I) * ↑(g z.2)))
    rw [mul_mul_mul_comm (Complex.exp _),←Complex.exp_add]; push_cast; /-> ⊢ ↑(m x) * (↑(f z.1) * ↑(g z.2)) * Complex.exp (-2 * ↑π * (↑⟪z.1, x⟫ - ↑⟪z.2, x⟫) * Complex.I) = ↑(m x) * (Complex.exp (-2 * ↑π * ↑⟪z.1, x⟫ * Complex.I + -2 * ↑π * ↑⟪z.2, x⟫ * -Complex.I) * (↑(f z.1) * ↑(g z.2))) -/ ring_nf
  have B z : ∫x,F (x,z)=(G3 t z.1 z.2*(f z.1*g z.2):ℝ) := by
    rw [Complex.ofReal_mul,G3,←K,←integral_mul_const]; congr 1; ext x; simp only [F]; push_cast; /-> x : Space  ⊢ ↑(m x) * (↑(f z.1) * ↑(g z.2)) * Complex.exp (-2 * ↑π * ↑⟪z.1 - z.2, x⟫ * Complex.I) = ↑(m x) * Complex.exp (-2 * ↑π * ↑⟪z.1 - z.2, x⟫ * Complex.I) * (↑(f z.1) * ↑(g z.2)) -/ ring
  refine HI.cg ⟨I.integral_prod_left.re,integral_re I.integral_prod_left⟩ (fun x=>?_) ?_
  --> x : Space  ⊢ … = RCLike.re (∫ (y : Space × Space), F (x, y) ∂volume.prod volume)
  · rw [A,real_inner_comm]; /-> ⊢ … * ⟪FT g x, FT f x⟫ = RCLike.re (↑(m x) * (FT f x * (starRingEnd ℂ) (FT g x))) -/ exact (Complex.re_ofReal_mul _ _).symm
  --> ⊢ ∫ (z : Space × Space), G3 t z.1 z.2 * (f z.1 * g z.2) = RCLike.re (∫ (x : Space), ∫ (y : Space × Space), F (x, y) ∂volume.prod volume)
  · rw [←integral_prod _ I,integral_prod_symm _ I]; simp only [B,integral_complex_ofReal]; /-> ⊢ … = RCLike.re ↑(∫ (z : Space × Space), G3 t z.1 z.2 * (f z.1 * g z.2) ∂volume.prod volume) -/ rfl
lemma dual0 {ι} (s:Finset ι) (c:ι→ℝ) (f:ι→Space→ℝ) (hf:∀i,Ni (f i)) {n:ℕ} {w t:ℕ→ℝ} (ht:∀j< n,0≤ t j) {θ κ:ℝ} (a:0<θ) (b:0<κ)
    (H:∀u,0≤ u→1≤(θ*u+κ)*∑j∈range n,w j*mtk (t j) u) {g} (h:W1 g) :
    2*∑i∈s,c i*ip (f i) g≤θ*KE g g+κ*ip g g+∑i∈s,c i*∑k∈s,c k*∑j∈range n,w j*J3 (t j) (f i) (f k) := by
  refine ((HI.sum s fun i _=>(planch (hf i) h.n).cm _).cm 2).le ((((HI.sum _ fun k _=>planch (h.d k) (h.d k)).cm θ).add ((planch h.n h.n).cm κ)).add
    (HI.sum s fun i _=>(HI.sum s fun k _=>(HI.sum _ fun j m=>(FTk (ht j (mem_range.1 m)) (hf i) (hf k)).cm _).cm _).cm _)) fun x=>?_
  --> x : Space
  --> ⊢ 2 * ∑ i ∈ s, c i * ⟪FT (f i) x, FT g x⟫ ≤ θ * ∑ i, ⟪FT (Dv (ek i) g) x, FT (Dv (ek i) g) x⟫ + κ * ⟪FT g x, FT g x⟫ + ∑ i ∈ s, c i * ∑ i_1 ∈ s, c i_1 * ∑ i_2 ∈ range n, w i_2 * (mtk (t i_2) (4 * π ^ 2 * ‖x‖ ^ 2) * ⟪FT (f i) x, FT (f i_1) x⟫)
  have H:=H (4*π^2*‖x‖^2) (by positivity)
  --> H : 1 ≤ (θ * (4 * π ^ 2 * ‖x‖ ^ 2) + κ) * ∑ j ∈ range n, w j * mtk (t j) (4 * π ^ 2 * ‖x‖ ^ 2)
  simp only [←mul_assoc (w _),←sum_mul]
  --> ⊢ … ≤ … + ∑ x_1 ∈ s, c x_1 * ∑ x_2 ∈ s, c x_2 * ((∑ i ∈ range n, w i * mtk (t i) (4 * π ^ 2 * ‖x‖ ^ 2)) * ⟪FT (f x_1) x, FT (f x_2) x⟫)
  generalize ∑j∈range n,w j*mtk (t j) (4*π^2*‖x‖^2)=M at *
  --> M : ℝ;  H : 1 ≤ (θ * (4 * π ^ 2 * ‖x‖ ^ 2) + κ) * M
  --> ⊢ … ≤ … + ∑ x_1 ∈ s, c x_1 * ∑ x_2 ∈ s, c x_2 * (M * ⟪FT (f x_1) x, FT (f x_2) x⟫)
  simp only [real_inner_self_eq_norm_sq,FTD h,←sum_mul,←mul_sum,←EuclideanSpace.real_norm_sq_eq,mul_left_comm _ M]
  --> ⊢ … ≤ θ * (4 * π ^ 2 * ‖x‖ ^ 2 * ‖FT g x‖ ^ 2) + κ * ‖FT g x‖ ^ 2 + M * ∑ i ∈ s, c i * ∑ i_1 ∈ s, c i_1 * ⟪FT (f i) x, FT (f i_1) x⟫
  have e z : ∑i∈s,c i*⟪FT (f i) x,z⟫=⟪∑i∈s,c i•FT (f i) x,z⟫ := by simp only [sum_inner,real_inner_smul_left]
  have e' z : ∑i∈s,c i*⟪z,FT (f i) x⟫=⟪z,∑i∈s,c i•FT (f i) x⟫ := by simp only [inner_sum,real_inner_smul_right]
  simp only [e',e,real_inner_self_eq_norm_sq]
  --> ⊢ 2 * ⟪∑ i ∈ s, c i • FT (f i) x, FT g x⟫ ≤ … + M * ‖∑ i ∈ s, c i • FT (f i) x‖ ^ 2
  generalize ∑i∈s,c i•FT (f i) x=z
  --> z : ℂ  ⊢ 2 * ⟪z, FT g x⟫ ≤ θ * (4 * π ^ 2 * ‖x‖ ^ 2 * ‖FT g x‖ ^ 2) + κ * ‖FT g x‖ ^ 2 + M * ‖z‖ ^ 2
  have q : 0<θ*(4*π^2*‖x‖^2)+κ := by positivity
  grw [real_inner_le_norm]
  --> ⊢ 2 * (‖z‖ * ‖FT g x‖) ≤ θ * (4 * π ^ 2 * ‖x‖ ^ 2 * ‖FT g x‖ ^ 2) + κ * ‖FT g x‖ ^ 2 + M * ‖z‖ ^ 2
  apply le_of_mul_le_mul_left _ q
  --> ⊢ (θ * (4 * π ^ 2 * ‖x‖ ^ 2) + κ) * (2 * (‖z‖ * ‖FT g x‖)) ≤ (θ * (4 * π ^ 2 * ‖x‖ ^ 2) + κ) * (… + M * ‖z‖ ^ 2)
  linear_combination ‖z‖^2*H+sq_nonneg ((θ*(4*π^2*‖x‖^2)+κ)*‖FT g x‖-‖z‖)
end
abbrev VV := {f:Space→ℝ // Ni f}→₀ℝ
lemma dual {n:ℕ} {w t:ℕ→ℝ} (ht:∀j< n,0≤ t j) {θ κ:ℝ} (a:0<θ) (b:0<κ)
    (H:∀u,0≤ u→1≤(θ*u+κ)*∑j∈range n,w j*mtk (t j) u) {g} (h:W1 g) :
    ∃(e:(Space→ℝ)→VV) (B:VV→ₗ[ℝ]VV→ₗ[ℝ]ℝ) (y:VV→ₗ[ℝ]ℝ), (∀u v,B u v=B v u) ∧ (∀{f},Ni f→y (e f)=ip f g) ∧
      (∀{f k},Ni f→Ni k→B (e f) (e k)=∑j∈range n,w j*J3 (t j) f k) ∧ ∀v,2*y v≤θ*KE g g+κ*ip g g+B v v := by
  classical
  refine ⟨fun f=>if h:Ni f then .single ⟨f,h⟩ 1 else 0,Finsupp.linearCombination ℝ fun f=>Finsupp.linearCombination ℝ fun k=>∑j∈range n,w j*J3 (t j) f.1 k.1,
    Finsupp.linearCombination ℝ fun f=>ip f.1 g,fun u v=>?_,fun a=>by simp [a],fun a b=>by simp [a,b],fun v=>?_⟩
  --> u v : VV
  --> ⊢ ((Finsupp.linearCombination ℝ fun f => Finsupp.linearCombination ℝ fun k => ∑ j ∈ range n, w j * J3 (t j) ↑f ↑k) u) v = ((Finsupp.linearCombination ℝ fun f => Finsupp.linearCombination ℝ fun k => ∑ j ∈ range n, w j * J3 (t j) ↑f ↑k) v) u
  all_goals simp only [Finsupp.linearCombination_apply,Finsupp.sum,LinearMap.sum_apply,LinearMap.smul_apply,smul_eq_mul]
  --> ⊢ ∑ x ∈ u.support, u x * ∑ x_1 ∈ v.support, v x_1 * ∑ j ∈ range n, w j * J3 (t j) ↑x ↑x_1 = ∑ x ∈ v.support, v x * ∑ x_1 ∈ u.support, u x_1 * ∑ j ∈ range n, w j * J3 (t j) ↑x ↑x_1
  · simp only [mul_sum]; rw [sum_comm]; sc; rw [J3s]; /-> x✝⁵ : { f // Ni f };  x✝⁴ : x✝⁵ ∈ v.support;  x✝³ : { f // Ni f };  x✝² : x✝³ ∈ u.support;  x✝ : x✝¹ ∈ range n  ⊢ u x✝³ * (v x✝⁵ * (w x✝¹ * J3 (t x✝¹) ↑x✝⁵ ↑x✝³)) = v x✝⁵ * (u x✝³ * (w x✝¹ * J3 (t x✝¹) ↑x✝⁵ ↑x✝³)) -/ ring
  --> ⊢ 2 * ∑ x ∈ v.support, v x * ip (↑x) g ≤ θ * KE g g + κ * ip g g + ∑ x ∈ v.support, v x * ∑ x_1 ∈ v.support, v x_1 * ∑ j ∈ range n, w j * J3 (t j) ↑x ↑x_1
  · exact dual0 v.support v (fun f=>f.1) (fun f=>f.2) ht a b H h

def Po {X:Type} [MeasurableSpace X] (μ:Measure X) (v:ℝ) (f g:X→ℝ) := ∫x,f x^2 ∂μ≤(∫x,f x ∂μ)^2/v+∫x,g x ∂μ
lemma po1 {f d:ℝ→ℝ} (h:∀x,HasDerivAt f (d x) x) (c:Continuous d) {a b L:ℝ} (l:a< b) (hL:b-a≤L) : Po (volume.restrict (Set.Ioc a b)) (b-a) f fun x=>(L/3.14)^2*d x^2 := by
  have cf : Continuous f := continuous_iff_continuousAt.2 fun x=>(h x).continuousAt
  have p : 0< b-a := by linarith
  have Lp : 0<L := by linarith
  obtain ⟨k,kp,ke⟩ : ∃k:ℝ,0< k ∧ L=3.14/k := ⟨3.14/L,by positivity,by field_simp⟩
  have e : L/3.14=k⁻¹ := by rw [ke]; /-> ⊢ 3.14 / k / 3.14 = k⁻¹ -/ field_simp
  rw [ke,le_div_iff₀ kp] at hL
  --> hL : (b - a) * k ≤ 3.14
  simp only [Po,←intervalIntegral.integral_of_le l.le,e]
  --> ⊢ ∫ (x : ℝ) in a..b, f x ^ 2 ≤ (∫ (x : ℝ) in a..b, f x) ^ 2 / (b - a) + ∫ (x : ℝ) in a..b, k⁻¹ ^ 2 * d x ^ 2
  obtain ⟨m,me⟩ : ∃m,∫x in a..b,f x=m*(b-a) := ⟨_,(div_mul_cancel₀ _ p.ne').symm⟩
  have D {g:ℝ→ℝ} (c:Continuous g) x := (c.integral_hasStrictDerivAt a x).hasDerivAt
  --> D : ∀ {g : ℝ → ℝ}, Continuous g → ∀ (x : ℝ), HasDerivAt (fun u => ∫ (x : ℝ) in a..u, g x) (g x) x
  let F x := (∫t in a..x,f t)-m*(x-a)
  have Fd x : HasDerivAt F (f x-m) x := ((D cf x).sub (((hasDerivAt_id' x).sub_const a).const_mul m)).cg (fun _=>rfl) (by ring)
  let T x := tan (k*(x-(a+b)/2))
  have Td x (i:x∈Set.Icc a b) : HasDerivAt T (k*(1+T x^2)) x := by
    have n : cos (k*(x-(a+b)/2))≠0 := (cos_pos_of_mem_Ioo ⟨by nlinarith [i.1,pi_gt_d2],by nlinarith [i.2,pi_gt_d2]⟩).ne'
    exact ((hasDerivAt_tan n).comp x (((hasDerivAt_id' x).sub_const ((a+b)/2)).const_mul k)).cg (fun _=>rfl) (by rw [←inv_one_add_tan_sq n]; simp [T]; /-> ⊢ k * (1 + tan (k * (x - (a + b) / 2)) ^ 2) = (1 + tan (k * (x - (a + b) / 2)) ^ 2) * k -/ ring)
  have G x (i:x∈Set.Icc a b) := ((((D (g:=fun x=>k⁻¹^2*d x^2) (by fun_prop) x).fun_sub (D (g:=fun x=>f x^2) (by fun_prop) x)).fun_add (((Fd x).fun_mul (h x)).const_mul 2)).fun_add (((Td x i).fun_mul ((Fd x).fun_mul (Fd x))).const_mul k)).fun_add ((hasDerivAt_id' x).const_mul (m^2))
  --> G : ∀ x ∈ Set.Icc a b, HasDerivAt (fun i => ((∫ (x : ℝ) in a..i, k⁻¹ ^ 2 * d x ^ 2) - ∫ (x : ℝ) in a..i, f x ^ 2) + 2 * (F i * f i) + k * (T i * (F i * F i)) + m ^ 2 * i) (k⁻¹ ^ 2 * d x ^ 2 - f x ^ 2 + 2 * ((f x - m) * f x + F x * d x) + k * (k * (1 + T x ^ 2) * (F x * F x) + T x * ((f x - m) * F x + F x * (f x - m))) + m ^ 2 * 1) x
  have := monotoneOn_of_hasDerivWithinAt_nonneg (convex_Icc a b) (fun x i=>(G x i).continuousAt.continuousWithinAt) (fun x i=>(G x (interior_subset i)).hasDerivWithinAt) (fun x _=>by
    --> x : ℝ;  x✝ : x ∈ interior (Set.Icc a b)
    --> ⊢ 0 ≤ k⁻¹ ^ 2 * d x ^ 2 - f x ^ 2 + 2 * ((f x - m) * f x + F x * d x) + k * (k * (1 + T x ^ 2) * (F x * F x) + T x * ((f x - m) * F x + F x * (f x - m))) + m ^ 2 * 1
    linear_combination sq_nonneg (k⁻¹*d x+k*F x)+sq_nonneg (f x-m+k*T x*F x)+2*d x*F x*mul_inv_cancel₀ kp.ne') ⟨le_rfl,l.le⟩ ⟨l.le,le_rfl⟩ l.le
  --> this : (fun i => ((∫ (x : ℝ) in a..i, k⁻¹ ^ 2 * d x ^ 2) - ∫ (x : ℝ) in a..i, f x ^ 2) + 2 * (F i * f i) + k * (T i * (F i * F i)) + m ^ 2 * i) a ≤ (fun i => ((∫ (x : ℝ) in a..i, k⁻¹ ^ 2 * d x ^ 2) - ∫ (x : ℝ) in a..i, f x ^ 2) + 2 * (F i * f i) + k * (T i * (F i * F i)) + m ^ 2 * i) b
  simp only [F,me,intervalIntegral.integral_same,sub_self] at this
  --> this : 0 + 2 * ((0 - m * 0) * f a) + k * (T a * ((0 - m * 0) * (0 - m * 0))) + m ^ 2 * a ≤ ((∫ (x : ℝ) in a..b, k⁻¹ ^ 2 * d x ^ 2) - ∫ (x : ℝ) in a..b, f x ^ 2) + 2 * (0 * f b) + k * (T b * (0 * 0)) + m ^ 2 * b
  rw [me,show (m*(b-a))^2/(b-a)=m^2*(b-a) by field_simp]; /-> ⊢ ∫ (x : ℝ) in a..b, f x ^ 2 ≤ m ^ 2 * (b - a) + ∫ (x : ℝ) in a..b, k⁻¹ ^ 2 * d x ^ 2 -/ linarith
section
variable {X Y:Type} [MeasureSpace X] [MeasureSpace Y] {μ:Measure X} {ν:Measure Y} [IsFiniteMeasure μ] [IsFiniteMeasure ν]
lemma Bd.fi {f:X→ℝ} (h:Bd f) : Integrable f μ := h.b.elim fun C k=>.of_bound h.m.aestronglyMeasurable C (ae_of_all _ k)
lemma Bd.sq {f:X→ℝ} (h:Bd f) : Bd (fun x=>f x^2) := by simpa [pow_two] using h.mul h
lemma Bd.par {f:X×Y→ℝ} (h:Bd f) : Bd fun x=>∫y,f (x,y) ∂ν :=
  ⟨h.m.stronglyMeasurable.integral_prod_right'.measurable,h.b.elim fun C k=>⟨_,fun x=>norm_integral_le_of_norm_le_const (f:=fun y=>f (x,y)) (ae_of_all _ fun y=>k _)⟩⟩
lemma po2 {f g h:X×Y→ℝ} (F:Bd f) (G:Bd g) (H:Bd h) {v w:ℝ} (vp:0< v) (wp:0< w) (hv:μ.real .univ=v) (hw:ν.real .univ=w)
    (a:∀y,Po μ v (fun x=>f (x,y)) fun x=>g (x,y)) (b:∀x,Po ν w (fun y=>f (x,y)) fun y=>h (x,y)) : Po (μ.prod ν) (v*w) f fun z=>g z+h z := by
  have L {k:X×Y→ℝ} (b:Bd k) : HI μ (fun x=>∫y,k (x,y) ∂ν) (∫z,k z ∂μ.prod ν) := ⟨b.par.fi,(integral_prod _ b.fi).symm⟩
  have R {k:X×Y→ℝ} (b:Bd k) : HI ν (fun y=>∫x,k (x,y) ∂μ) (∫z,k z ∂μ.prod ν) := ⟨(b.comp measurable_swap).par.fi,(integral_prod_symm _ b.fi).symm⟩
  set A := fun x=>∫y,f (x,y) ∂ν; set B := fun y=>∫x,f (x,y) ∂μ; set m := ∫z,f z ∂μ.prod ν
  have Ab : Bd A := F.par
  have Bb : Bd B := (F.comp measurable_swap).par
  have A2 := hi (Ab.sq.fi (μ:=μ)); have B2 := hi (Bb.sq.fi (μ:=ν))
  --> A2 : HI μ (fun x => A x ^ 2) (∫ (x : X), A x ^ 2 ∂μ)
  --> B2 : HI ν (fun x => B x ^ 2) (∫ (x : Y), B x ^ 2 ∂ν)
  have a := (R F.sq).le ((B2.cm v⁻¹).add (R G)) fun y=>by rw [inv_mul_eq_div]; /-> y : Y  ⊢ ∫ (x : X), f (x, y) ^ 2 ∂μ ≤ B y ^ 2 / v + ∫ (x : X), g (x, y) ∂μ -/ exact a y
  --> a : ∫ (z : X × Y), f z ^ 2 ∂μ.prod ν ≤ v⁻¹ * ∫ (x : Y), B x ^ 2 ∂ν + ∫ (z : X × Y), g z ∂μ.prod ν
  have b := (L F.sq).le ((A2.cm w⁻¹).add (L H)) fun y=>by rw [inv_mul_eq_div]; /-> y : X  ⊢ ∫ (y_1 : Y), f (y, y_1) ^ 2 ∂ν ≤ A y ^ 2 / w + ∫ (y_1 : Y), h (y, y_1) ∂ν -/ exact b y
  --> b : ∫ (z : X × Y), f z ^ 2 ∂μ.prod ν ≤ w⁻¹ * ∫ (x : X), A x ^ 2 ∂μ + ∫ (z : X × Y), h z ∂μ.prod ν
  have P {p q r s} (a:HI μ p r) (b:HI ν q s) : HI (μ.prod ν) (fun z=>p z.1*q z.2) (r*s) := ⟨a.i.mul_prod b.i,by rw [integral_prod_mul,a.e,b.e]⟩
  have o : HI μ (fun _=>1) v := ⟨by simp,by simpa⟩
  --> o : HI μ (fun x => 1) v
  have o' : HI ν (fun _=>1) w := ⟨by simp,by simpa⟩
  --> o' : HI ν (fun x => 1) w
  have fa : HI (μ.prod ν) (fun z=>A z.1*f z) (∫x,A x^2 ∂μ) := by
    have k := (Ab.comp measurable_fst).mul F; /-> k : Bd fun x => A x.1 * f x -/ exact ⟨k.fi,by rw [←(L k).e]; /-> ⊢ ∫ (x : X), ∫ (y : Y), A (x, y).1 * f (x, y) ∂ν ∂μ = ∫ (x : X), A x ^ 2 ∂μ -/ simp only [integral_const_mul,pow_two,A]⟩
  have fb : HI (μ.prod ν) (fun z=>B z.2*f z) (∫x,B x^2 ∂ν) := by
    have k := (Bb.comp measurable_snd).mul F; /-> k : Bd fun x => B x.2 * f x -/ exact ⟨k.fi,by rw [←(R k).e]; /-> ⊢ ∫ (x : Y), ∫ (x_1 : X), B (x_1, x).2 * f (x_1, x) ∂μ ∂ν = ∫ (x : Y), B x ^ 2 ∂ν -/ simp only [integral_const_mul,pow_two,B]⟩
  have A1 : HI μ A m := L F
  have B1 : HI ν B m := R F
  have F1 : HI (μ.prod ν) f m := hi F.fi
  have := ((hi F.sq.fi).sub (fa.cm (2/w)) |>.sub (fb.cm (2/v)) |>.add ((P A2 o').cm (1/w^2)) |>.add ((P o B2).cm (1/v^2)) |>.add ((P A1 B1).cm (2/v/w))
    |>.add (((F1.sub ((P A1 o').cm (1/w))).sub ((P o B1).cm (1/v))).cm (2*m/v/w)) |>.add ((P o o').cm ((m/v/w)^2))).nn fun z=>by
      --> z : X × Y
      --> ⊢ 0 ≤ f z ^ 2 - 2 / w * (A z.1 * f z) - 2 / v * (B z.2 * f z) + 1 / w ^ 2 * (A z.1 ^ 2 * 1) + 1 / v ^ 2 * (1 * B z.2 ^ 2) + 2 / v / w * (A z.1 * B z.2) + 2 * m / v / w * (f z - 1 / w * (A z.1 * 1) - 1 / v * (1 * B z.2)) + (m / v / w) ^ 2 * (1 * 1)
      linear_combination sq_nonneg (f z-A z.1/w-B z.2/v+m/v/w)
  --> this : 0 ≤ ∫ (x : X × Y), f x ^ 2 ∂μ.prod ν - 2 / w * ∫ (x : X), A x ^ 2 ∂μ - 2 / v * ∫ (x : Y), B x ^ 2 ∂ν + 1 / w ^ 2 * ((∫ (x : X), A x ^ 2 ∂μ) * w) + 1 / v ^ 2 * (v * ∫ (x : Y), B x ^ 2 ∂ν) + 2 / v / w * (m * m) + 2 * m / v / w * (m - 1 / w * (m * w) - 1 / v * (v * m)) + (m / v / w) ^ 2 * (v * w)
  unfold Po; rw [integral_add G.fi H.fi,F1.e]
  --> ⊢ ∫ (x : X × Y), f x ^ 2 ∂μ.prod ν ≤ m ^ 2 / (v * w) + (∫ (a : X × Y), g a ∂μ.prod ν + ∫ (a : X × Y), h a ∂μ.prod ν)
  refine sub_nonneg.1 ((add_nonneg this (sub_nonneg.2 (add_le_add a b))).trans_eq ?_)
  field_simp; ring
end
def cub (a b:ℕ→ℝ) := sep (bx (a 0) (b 0)) (bx (a 1) (b 1)) (bx (a 2) (b 2))
lemma boxni (a b) : Ni (cub a b) := (bxni _ _).sep (bxni _ _) (bxni _ _)
def p3 (z:ℝ×ℝ×ℝ) : Space := !₂[z.1,z.2.1,z.2.2]
lemma boxi (a b) (f:Space→ℝ) : ip (cub a b) f=∫z,f (p3 z) ∂(volume.restrict (Set.Ioc (a 0) (b 0))).prod ((volume.restrict (Set.Ioc (a 1) (b 1))).prod (volume.restrict (Set.Ioc (a 2) (b 2)))) := by
  let e : Space≃ᵐℝ×ℝ×ℝ := eS.trans ((MeasurableEquiv.piFinSuccAbove _ 0).trans ((MeasurableEquiv.refl ℝ).prodCongr MeasurableEquiv.finTwoArrow))
  have m : MeasurePreserving e volume (volume.prod (volume.prod volume)) := (((MeasurePreserving.id volume).prod (volume_preserving_finTwoArrow ℝ)).comp (volume_preserving_piFinSuccAbove (fun _:Fin 3=>ℝ) 0)).comp eSm
  rw [Measure.prod_restrict,Measure.prod_restrict,←integral_indicator (measurableSet_Ioc.prod (measurableSet_Ioc.prod measurableSet_Ioc)),←m.integral_comp',ip]
  --> ⊢ ∫ (x : Space), cub a b x * f x = ∫ (x : Space), (Set.Ioc (a 0) (b 0) ×ˢ Set.Ioc (a 1) (b 1) ×ˢ Set.Ioc (a 2) (b 2)).indicator (fun z => f (p3 z)) (e x)
  congr 1; ext x
  --> x : Space  ⊢ cub a b x * f x = …
  have : p3 (x 0,x 1,x 2)=x := by ext i; /-> i : Fin 3  ⊢ (p3 (x.ofLp 0, x.ofLp 1, x.ofLp 2)).ofLp i = x.ofLp i -/ fin_cases i <;> rfl
  rw [show e x=(x 0,x 1,x 2) from rfl]
  --> ⊢ cub a b x * f x = … (fun z => f (p3 z)) (x.ofLp 0, x.ofLp 1, x.ofLp 2)
  by_cases h:x 0∈Set.Ioc (a 0) (b 0) <;> by_cases k:x 1∈Set.Ioc (a 1) (b 1) <;> by_cases l:x 2∈Set.Ioc (a 2) (b 2) <;> simp [cub,sep,bx,Set.indicator,-Set.mem_Ioc,h,k,l,this]
def gr2 (f:Space→ℝ) (x) := ∑k,Dv (ek k) f x^2
lemma gr2n {f} (h:W1 f) : Ni (gr2 f) := Ni.sum fun k _=>(h.d k).sq
lemma po3 {f} (h:W1 f) {a b:ℕ→ℝ} {L} (l:∀k<3,a k< b k ∧ b k-a k≤L) : ip (cub a b) (fun x=>f x^2)≤ ip (cub a b) f^2/((b 0-a 0)*((b 1-a 1)*(b 2-a 2)))+(L/3.14)^2*ip (cub a b) (gr2 f) := by
  have m : Measurable p3 := by apply Continuous.measurable; unfold p3; /-> ⊢ Continuous fun z => !₂[z.1, z.2.1, z.2.2] -/ fun_prop
  have F := h.n.b.comp m
  --> F : Bd fun y => f (p3 y)
  have G k := (Bd.const ((L/3.14)^2)).mul ((h.d k).sq.b.comp m)
  --> G : ∀ (k : Fin 3), Bd fun x => (L / 3.14) ^ 2 * Dv (ek k) f (p3 x) ^ 2
  have Q (k:Fin 3) (q:ℝ→Space) (e:∀t,q 0+t•ek k=q t) := by
    have := po1 (Dvl h.s (ek k) (q 0)) ((Dvc h.s _).comp (by fun_prop)) (l k k.2).1 (l k k.2).2
    --> this : Po (volume.restrict (Set.Ioc (a ↑k) (b ↑k))) (b ↑k - a ↑k) (fun t => f (q 0 + t • ek k)) fun x => (L / 3.14) ^ 2 * Dv (ek k) f (q 0 + x • ek k) ^ 2
    simp only [e] at this; /-> this : Po … (b ↑k - a ↑k) (fun t => f (q t)) fun x => (L / 3.14) ^ 2 * Dv (ek k) f (q x) ^ 2 -/ exact this
  --> Q : ∀ (k : Fin 3) (q : ℝ → Space), (∀ (t : ℝ), q 0 + t • ek k = q t) → Po (volume.restrict (Set.Ioc (a ↑k) (b ↑k))) (b ↑k - a ↑k) (fun t => f (q t)) fun x => (L / 3.14) ^ 2 * Dv (ek k) f (q x) ^ 2
  have v k (i:k<3:=by omega) := sub_pos.2 (l k i).1
  --> v : ∀ (k : ℕ), autoParam (k < 3) po3._auto_1_1 → 0 < b k - a k
  have w k (i:k<3:=by omega) : (volume.restrict (Set.Ioc (a k) (b k))).real .univ=b k-a k := by simp [(l k i).1.le]
  have := po2 F (G 0) ((G 1).add (G 2)) (v 0) (mul_pos (v 1) (v 2)) (w 0) (by rw [←Set.univ_prod_univ,measureReal_prod_prod,w 1,w 2])
    (fun y=>Q 0 (fun t=>p3 (t,y)) fun t=>by ext i; /-> y : ℝ × ℝ;  t : ℝ;  i : Fin 3  ⊢ (p3 (0, y) + t • ek 0).ofLp i = (p3 (t, y)).ofLp i -/ fin_cases i <;> simp [p3,ek])
    fun x=>po2 (F.comp measurable_prodMk_left) ((G 1).comp measurable_prodMk_left) ((G 2).comp measurable_prodMk_left) (v 1) (v 2) (w 1) (w 2)
      (fun y=>Q 1 (fun t=>p3 (x,t,y)) fun t=>by ext i; fin_cases i <;> simp [p3,ek]) (fun y=>Q 2 (fun t=>p3 (x,y,t)) fun t=>by ext i; /-> x y t : ℝ;  i : Fin 3  ⊢ (p3 (x, y, 0) + t • ek 2).ofLp i = (p3 (x, y, t)).ofLp i -/ fin_cases i <;> simp [p3,ek])
  --> this : Po ((volume.restrict (Set.Ioc (a 0) (b 0))).prod ((volume.restrict (Set.Ioc (a 1) (b 1))).prod (volume.restrict (Set.Ioc (a 2) (b 2))))) ((b 0 - a 0) * ((b 1 - a 1) * (b 2 - a 2))) (fun y => f (p3 y)) fun z => (L / 3.14) ^ 2 * Dv (ek 0) f (p3 z) ^ 2 + ((L / 3.14) ^ 2 * Dv (ek 1) f (p3 z) ^ 2 + (L / 3.14) ^ 2 * Dv (ek 2) f (p3 z) ^ 2)
  simpa only [Po,←mul_add,integral_const_mul,boxi,gr2,Fin.sum_univ_three,add_assoc] using this
lemma boxc (a b x) : cub a b x=0 ∨ cub a b x=1 ∧ ∀z,dst (a 0) (b 0) 0^2+dst (a 1) (b 1) 0^2+dst (a 2) (b 2) z^2≤‖x-zp z‖^2 := by
  have d {a b x:ℝ} (h:x∈Set.Ioc a b) z : dst a b z^2≤(x-z)^2 := by
    rw [←sq_abs (x-z)]; unfold dst; gcongr; simp only [max_le_iff]; /-> ⊢ 0 ≤ |x - z| ∧ a - z ≤ |x - z| ∧ z - b ≤ |x - z| -/ grind
  simp only [cub,sep,bx,Set.indicator]; split_ifs with h k l <;> try (left; simp; done)
  --> h : x.ofLp 0 ∈ Set.Ioc (a 0) (b 0);  k : x.ofLp 1 ∈ Set.Ioc (a 1) (b 1)
  --> l : x.ofLp 2 ∈ Set.Ioc (a 2) (b 2)
  --> ⊢ 1 (x.ofLp 0) * 1 (x.ofLp 1) * 1 (x.ofLp 2) = 0 ∨ 1 (x.ofLp 0) * 1 (x.ofLp 1) * 1 (x.ofLp 2) = 1 ∧ …
  exact .inr ⟨by simp,fun z=>by rw [n3]; /-> z : ℝ  ⊢ … ≤ (x.ofLp 0 - (zp z).ofLp 0) ^ 2 + (x.ofLp 1 - (zp z).ofLp 1) ^ 2 + (x.ofLp 2 - (zp z).ofLp 2) ^ 2 -/ exact add_le_add (add_le_add (d h 0) (d k 0)) (d l z)⟩
lemma bxadd {a b c:ℝ} (h:a≤ b) (k:b≤ c) (x) : bx a c x=bx a b x+bx b c x := by simp only [bx,Set.indicator,Set.mem_Ioc,Pi.one_apply]; /-> ⊢ (if a < x ∧ x ≤ c then 1 else 0) = (if a < x ∧ x ≤ b then 1 else 0) + if b < x ∧ x ≤ c then 1 else 0 -/ grind
lemma tree {f} (h:W1 f) {n nf R:ℕ} {c t z sb L:ℕ→ℝ} {a b a' b':ℕ→ℕ→ℝ} {ty l r lo up:ℕ→ℕ} {κ ε ρ:ℝ} (e:0≤ε)
    (ht:∀j< n,0≤ t j ∧ (c j≤0 ∨ t j=0) ∧ a R 2+ρ≤ z j ∧ z j+ρ≤ b R 2)
    (ro:0≤ρ ∧ a R 0+ρ≤0 ∧ a R 1+ρ≤0 ∧ ρ≤ b R 0 ∧ ρ≤ b R 1 ∧ lo R=0 ∧ up R=nf ∧ κ≤∑j∈range n,c j*exp (-t j*ρ^2))
    (H:∀i<R+1,let u:=κ-∑j∈range n,c j*exp (-t j*(dst (a i 0) (b i 0) 0^2+dst (a i 1) (b i 1) 0^2+dst (a i 2) (b i 2) (z j)^2))
      let v:=(b i 0-a i 0)*((b i 1-a i 1)*(b i 2-a i 2))
      lo i≤ up i ∧ (∀k<3,a i k< b i k ∧ b i k-a i k≤L i) ∧
      if ty i<3 then l i< i ∧ r i< i ∧ lo (l i)=lo i ∧ up (l i)=lo (r i) ∧ up (r i)=up i ∧ ∀k<3,a (l i) k=a i k ∧ b (r i) k=b i k ∧ if k=ty i then b (l i) k=a (r i) k else b (l i) k=b i k ∧ a (r i) k=a i k
      else if ty i=3 then u≤0 else up i=lo i+1 ∧ 0≤ u ∧ u*(L i/3.14)^2≤ε ∧ u/v≤ sb (lo i)^2 ∧ ∀k<3,a' (lo i) k=a i k ∧ b' (lo i) k=b i k) :
    κ*ip f f≤AF ε (GV n c t z) f f+∑j∈range nf,(sb j*ip (cub (a' j) (b' j)) f)^2 := by
  have vb := GVbd (fun j m=>(ht j m).1) c z
  --> vb : Bd (GV n c t z)
  let F x := (κ-GV n c t z x)*f x^2+ -ε*gr2 f x
  have Fn : Ni F := (((Bd.const κ).sub vb).ni h.n.sq).add ((gr2n h).cm _)
  have I i {g} (k:Ni g) : HI volume (fun x=>cub (a i) (b i) x*g x) (ip (cub (a i) (b i)) g) := hi ((boxni _ _).mul k).i
  have g0 x : 0≤ gr2 f x := by unfold gr2; /-> ⊢ 0 ≤ ∑ k, Dv (ek k) f x ^ 2 -/ positivity
  have V x (d:ℕ→ℝ) (k:∀j< n,d j≤‖x-zp (z j)‖^2) : ∑j∈range n,c j*exp (-t j*d j)≤GV n c t z x := sum_le_sum fun j m=>by
    --> x : Space;  d : ℕ → ℝ;  k : ∀ j < n, d j ≤ ‖x - zp (z j)‖ ^ 2;  j : ℕ;  m : j ∈ range n
    --> ⊢ c j * rexp (-t j * d j) ≤ c j * G3 (t j) x (zp (z j))
    rw [mem_range] at m
    --> m : j < n
    obtain ⟨p,q|q,-⟩:=ht j m
    --> p : 0 ≤ t j;  q : c j ≤ 0
    · exact mul_le_mul_of_nonpos_left (exp_le_exp.2 (by nlinarith [k j m])) q
    --> p : 0 ≤ t j;  q : t j = 0
    · simp [q,G3]
  have K i : i<R+1→ip (cub (a i) (b i)) F≤∑j∈Ico (lo i) (up i),(sb j*ip (cub (a' j) (b' j)) f)^2 := by
    induction i using Nat.strong_induction_on with | _ i ih =>
    --> ih : ∀ m < i, m < R + 1 → ip (cub (a m) (b m)) F ≤ ∑ j ∈ Ico (lo m) (up m), (sb j * ip (cub (a' j) (b' j)) f) ^ 2
    intro m
    --> m : i < R + 1
    have H' := H i m
    extract_lets u v at H'
    --> u v : ℝ
    obtain ⟨-,s,q⟩:=H'
    --> s : ∀ k < 3, a i k < b i k ∧ b i k - a i k ≤ L i
    --> q : if ty i < 3 then l i < i ∧ r i < i ∧ lo (l i) = lo i ∧ up (l i) = lo (r i) ∧ up (r i) = up i ∧ ∀ k < 3, a (l i) k = a i k ∧ b (r i) k = b i k ∧ if k = ty i then b (l i) k = a (r i) k else b (l i) k = b i k ∧ a (r i) k = a i k else if ty i = 3 then u ≤ 0 else up i = lo i + 1 ∧ 0 ≤ u ∧ u * (L i / 3.14) ^ 2 ≤ ε ∧ u / v ≤ sb (lo i) ^ 2 ∧ ∀ k < 3, a' (lo i) k = a i k ∧ b' (lo i) k = b i k
    have U := (I i Fn).le (((I i h.n.sq).cm u).sub ((I i (gr2n h)).cm ε)) fun x=>by
      --> x : Space
      --> ⊢ cub (a i) (b i) x * F x ≤ u * (cub (a i) (b i) x * f x ^ 2) - ε * (cub (a i) (b i) x * gr2 f x)
      obtain k|⟨k,d⟩:=boxc (a i) (b i) x <;> simp only [k,F,u]
      --> k : cub (a i) (b i) x = 0
      --> ⊢ 0 * ((κ - GV n c t z x) * f x ^ 2 + -ε * gr2 f x) ≤ (κ - ∑ j ∈ range n, c j * rexp (-t j * (dst (a i 0) (b i 0) 0 ^ 2 + dst (a i 1) (b i 1) 0 ^ 2 + dst (a i 2) (b i 2) (z j) ^ 2))) * (0 * f x ^ 2) - ε * (0 * gr2 f x)
      · simp
      --> k : cub (a i) (b i) x = 1
      --> d : ∀ (z : ℝ), dst (a i 0) (b i 0) 0 ^ 2 + dst (a i 1) (b i 1) 0 ^ 2 + dst (a i 2) (b i 2) z ^ 2 ≤ ‖x - zp z‖ ^ 2
      --> ⊢ 1 * ((κ - GV n c t z x) * f x ^ 2 + -ε * gr2 f x) ≤ (κ - ∑ j ∈ range n, c j * rexp (-t j * (dst (a i 0) (b i 0) 0 ^ 2 + dst (a i 1) (b i 1) 0 ^ 2 + dst (a i 2) (b i 2) (z j) ^ 2))) * (1 * f x ^ 2) - ε * (1 * gr2 f x)
      · linear_combination f x^2*V x _ fun j _=>d (z j)
    --> U : ip (cub (a i) (b i)) F ≤ (u * ip (cub (a i) (b i)) fun x => f x ^ 2) - ε * ip (cub (a i) (b i)) (gr2 f)
    have N {g} (k:Ni g) (p:∀x,0≤ g x) := (I i k).nn fun x=>by obtain k|⟨k,-⟩:=boxc (a i) (b i) x <;> simp [k,p]
    --> N : ∀ {g : Space → ℝ}, Ni g → (∀ (x : Space), 0 ≤ g x) → 0 ≤ ip (cub (a i) (b i)) g
    have n1 := N h.n.sq fun _=>sq_nonneg _
    --> n1 : 0 ≤ ip (cub (a i) (b i)) fun x => f x ^ 2
    have n2 := N (gr2n h) g0
    --> n2 : 0 ≤ ip (cub (a i) (b i)) (gr2 f)
    split_ifs at q with y y
    --> y : ty i < 3
    --> q : l i < i ∧ r i < i ∧ lo (l i) = lo i ∧ up (l i) = lo (r i) ∧ up (r i) = up i ∧ ∀ k < 3, a (l i) k = a i k ∧ b (r i) k = b i k ∧ if k = ty i then b (l i) k = a (r i) k else b (l i) k = b i k ∧ a (r i) k = a i k
    · obtain ⟨p,q,e1,e2,e3,k⟩:=q
      --> p : l i < i;  q : r i < i;  e1 : lo (l i) = lo i;  e2 : up (l i) = lo (r i);  e3 : up (r i) = up i
      --> k : ∀ k < 3, a (l i) k = a i k ∧ b (r i) k = b i k ∧ if k = ty i then b (l i) k = a (r i) k else b (l i) k = b i k ∧ a (r i) k = a i k
      obtain ⟨l1,l2,-⟩:=H (l i) (by omega); obtain ⟨r1,r2,-⟩:=H (r i) (by omega)
      --> l1 : lo (l i) ≤ up (l i);  l2 : ∀ k < 3, a (l i) k < b (l i) k ∧ b (l i) k - a (l i) k ≤ L (l i)
      --> r1 : lo (r i) ≤ up (r i);  r2 : ∀ k < 3, a (r i) k < b (r i) k ∧ b (r i) k - a (r i) k ≤ L (r i)
      rw [←e1,←e3,←sum_Ico_consecutive _ l1 (e2 ▸ r1)]
      --> ⊢ ip (cub (a i) (b i)) F ≤ ∑ i ∈ Ico (lo (l i)) (up (l i)), (sb i * ip (cub (a' i) (b' i)) f) ^ 2 + ∑ i ∈ Ico (up (l i)) (up (r i)), (sb i * ip (cub (a' i) (b' i)) f) ^ 2
      refine le_trans (le_of_eq ?_) (add_le_add (ih _ p (by omega)) (e2 ▸ ih _ q (by omega)))
      --> ⊢ ip (cub (a i) (b i)) F = ip (cub (a (l i)) (b (l i))) F + ip (cub (a (r i)) (b (r i))) F
      refine ((I _ Fn).add (I _ Fn)).eq fun x=>?_
      --> x : Space
      --> ⊢ cub (a i) (b i) x * F x = cub (a (l i)) (b (l i)) x * F x + cub (a (r i)) (b (r i)) x * F x
      have k0:=k 0 (by omega); have k1:=k 1 (by omega); have k2:=k 2 (by omega); have k3:=k _ y
      --> k0 : a (l i) 0 = a i 0 ∧ b (r i) 0 = b i 0 ∧ if 0 = ty i then b (l i) 0 = a (r i) 0 else b (l i) 0 = b i 0 ∧ a (r i) 0 = a i 0
      --> k1 : a (l i) 1 = a i 1 ∧ b (r i) 1 = b i 1 ∧ if 1 = ty i then b (l i) 1 = a (r i) 1 else b (l i) 1 = b i 1 ∧ a (r i) 1 = a i 1
      --> k2 : a (l i) 2 = a i 2 ∧ b (r i) 2 = b i 2 ∧ if 2 = ty i then b (l i) 2 = a (r i) 2 else b (l i) 2 = b i 2 ∧ a (r i) 2 = a i 2
      --> k3 : a (l i) (ty i) = a i (ty i) ∧ b (r i) (ty i) = b i (ty i) ∧ if ty i = ty i then b (l i) (ty i) = a (r i) (ty i) else b (l i) (ty i) = b i (ty i) ∧ a (r i) (ty i) = a i (ty i)
      rw [if_pos rfl] at k3
      --> k3 : a (l i) (ty i) = a i (ty i) ∧ b (r i) (ty i) = b i (ty i) ∧ b (l i) (ty i) = a (r i) (ty i)
      have := bxadd (l2 _ y).1.le (k3.2.2.le.trans (r2 _ y).1.le)
      --> this : ∀ (x : ℝ), bx (a (l i) (ty i)) (b (r i) (ty i)) x = bx (a (l i) (ty i)) (b (l i) (ty i)) x + bx (b (l i) (ty i)) (b (r i) (ty i)) x
      rw [k3.1,k3.2.1] at this
      --> this : ∀ (x : ℝ), bx (a i (ty i)) (b i (ty i)) x = bx (a i (ty i)) (b (l i) (ty i)) x + bx (b (l i) (ty i)) (b i (ty i)) x
      generalize ty i=w at y this k0 k1 k2
      --> w : ℕ;  y : w < 3
      --> this : ∀ (x : ℝ), bx (a i w) (b i w) x = bx (a i w) (b (l i) w) x + bx (b (l i) w) (b i w) x
      --> k0 : a (l i) 0 = a i 0 ∧ b (r i) 0 = b i 0 ∧ if 0 = w then b (l i) 0 = a (r i) 0 else …
      --> k1 : a (l i) 1 = a i 1 ∧ b (r i) 1 = b i 1 ∧ if 1 = w then b (l i) 1 = a (r i) 1 else …
      --> k2 : a (l i) 2 = a i 2 ∧ b (r i) 2 = b i 2 ∧ if 2 = w then b (l i) 2 = a (r i) 2 else …
      interval_cases w <;> norm_num at k0 k1 k2 <;> simp only [cub,sep,this,k0,k1,k2] <;> ring
    --> y✝ : ¬ty i < 3;  y : ty i = 3;  q : u ≤ 0
    · exact le_trans (by nlinarith only [U,n1,n2,q,e]) (sum_nonneg fun _ _=>sq_nonneg _)
    --> y✝ : ¬ty i < 3;  y : ¬ty i = 3
    --> q : up i = lo i + 1 ∧ 0 ≤ u ∧ u * (L i / 3.14) ^ 2 ≤ ε ∧ u / v ≤ sb (lo i) ^ 2 ∧ ∀ k < 3, a' (lo i) k = a i k ∧ b' (lo i) k = b i k
    · obtain ⟨e1,p,q,w,k⟩:=q
      --> e1 : up i = lo i + 1;  p : 0 ≤ u;  q : u * (L i / 3.14) ^ 2 ≤ ε;  w : u / v ≤ sb (lo i) ^ 2
      --> k : ∀ k < 3, a' (lo i) k = a i k ∧ b' (lo i) k = b i k
      have : cub (a' (lo i)) (b' (lo i))=cub (a i) (b i) := by simp [cub,k]
      rw [e1,Nat.Ico_succ_singleton,sum_singleton,this]
      --> ⊢ ip (cub (a i) (b i)) F ≤ (sb (lo i) * ip (cub (a i) (b i)) f) ^ 2
      have P : _≤_/v+_ := po3 h s
      --> P : (ip (cub (a i) (b i)) fun x => f x ^ 2) ≤ ip (cub (a i) (b i)) f ^ 2 / v + (L i / 3.14) ^ 2 * ip (cub (a i) (b i)) (gr2 f)
      clear_value u v
      linear_combination U+u*P+ip (cub (a i) (b i)) (gr2 f)*q+ip (cub (a i) (b i)) f^2*w
  obtain ⟨r0,r1,r2,r3,r4,r5,r6,r7⟩:=ro
  --> r0 : 0 ≤ ρ;  r1 : a R 0 + ρ ≤ 0;  r2 : a R 1 + ρ ≤ 0;  r3 : ρ ≤ b R 0;  r4 : ρ ≤ b R 1;  r5 : lo R = 0
  --> r6 : up R = nf;  r7 : κ ≤ ∑ j ∈ range n, c j * rexp (-t j * ρ ^ 2)
  have K:=K R (by omega)
  --> K : ip (cub (a R) (b R)) F ≤ ∑ j ∈ Ico (lo R) (up R), (sb j * ip (cub (a' j) (b' j)) f) ^ 2
  rw [r5,r6,←range_eq_Ico] at K
  --> K : ip (cub (a R) (b R)) F ≤ ∑ j ∈ range nf, (sb j * ip (cub (a' j) (b' j)) f) ^ 2
  have J : HI volume F (κ*ip f f-AF ε (GV n c t z) f f) := (((hi (h.n.mul h.n).i).cm κ).sub (((HI.sum univ fun k _=>hi ((h.d k).mul (h.d k)).i).cm ε).add (hi (vb.ni (h.n.mul h.n)).i))).cg (fun x=>by simp only [F,gr2,pow_two]; ring) rfl
  have := J.le (I R Fn) fun x=>by
    --> x : Space  ⊢ F x ≤ cub (a R) (b R) x * F x
    by_cases q:x 0∈Set.Ioc (a R 0) (b R 0) ∧ x 1∈Set.Ioc (a R 1) (b R 1) ∧ x 2∈Set.Ioc (a R 2) (b R 2)
    --> q : x.ofLp 0 ∈ Set.Ioc (a R 0) (b R 0) ∧ x.ofLp 1 ∈ Set.Ioc (a R 1) (b R 1) ∧ x.ofLp 2 ∈ Set.Ioc (a R 2) (b R 2)
    · simp [cub,sep,bx,Set.indicator_of_mem,q.1,q.2.1,q.2.2,-Set.mem_Ioc]
    --> q : ¬(x.ofLp 0 ∈ Set.Ioc (a R 0) (b R 0) ∧ x.ofLp 1 ∈ Set.Ioc (a R 1) (b R 1) ∧ x.ofLp 2 ∈ Set.Ioc (a R 2) (b R 2))
    have v := V x (fun _=>ρ^2) fun j m=>by
      --> j : ℕ;  m : j < n  ⊢ ρ ^ 2 ≤ ‖x - zp (z j)‖ ^ 2
      obtain ⟨-,-,u,v⟩:=ht j m
      --> u : a R 2 + ρ ≤ z j;  v : z j + ρ ≤ b R 2
      gcongr; contrapose! q
      --> q : ‖x - zp (z j)‖ < ρ
      --> ⊢ x.ofLp 0 ∈ Set.Ioc (a R 0) (b R 0) ∧ x.ofLp 1 ∈ Set.Ioc (a R 1) (b R 1) ∧ x.ofLp 2 ∈ Set.Ioc (a R 2) (b R 2)
      have k i := abs_lt.1 ((PiLp.norm_apply_le (x-zp (z j)) i).trans_lt q)
      --> k : ∀ (i : Fin 3), -ρ < (x - zp (z j)).ofLp i ∧ (x - zp (z j)).ofLp i < ρ
      have k0:=k 0; have k1:=k 1; have k2:=k 2
      --> k0 : -ρ < (x - zp (z j)).ofLp 0 ∧ (x - zp (z j)).ofLp 0 < ρ
      --> k1 : -ρ < (x - zp (z j)).ofLp 1 ∧ (x - zp (z j)).ofLp 1 < ρ
      --> k2 : -ρ < (x - zp (z j)).ofLp 2 ∧ (x - zp (z j)).ofLp 2 < ρ
      simp [zp] at k0 k1 k2
      --> k0 : -ρ < x.ofLp 0 ∧ x.ofLp 0 < ρ;  k1 : -ρ < x.ofLp 1 ∧ x.ofLp 1 < ρ
      --> k2 : z j < ρ + x.ofLp 2 ∧ x.ofLp 2 - z j < ρ
      refine ⟨⟨?_,?_⟩,⟨?_,?_⟩,?_,?_⟩ <;> linarith [k0.1,k0.2,k1.1,k1.2,k2.1,k2.2]
    --> v : ∑ j ∈ range n, c j * rexp (-t j * ρ ^ 2) ≤ GV n c t z x
    obtain k|⟨k,-⟩:=boxc (a R) (b R) x <;> simp only [k,F]
    --> k : cub (a R) (b R) x = 0
    --> ⊢ (κ - GV n c t z x) * f x ^ 2 + -ε * gr2 f x ≤ 0 * ((κ - GV n c t z x) * f x ^ 2 + -ε * gr2 f x)
    · linear_combination f x^2*(v+r7)+ε*g0 x
    --> k : cub (a R) (b R) x = 1
    --> ⊢ (κ - GV n c t z x) * f x ^ 2 + -ε * gr2 f x ≤ 1 * ((κ - GV n c t z x) * f x ^ 2 + -ε * gr2 f x)
    · simp
  --> this : κ * ip f f - AF ε (GV n c t z) f f ≤ ip (cub (a R) (b R)) F
  linarith

section
variable {E:Type} [NormedAddCommGroup E] [NormedSpace ℝ E] [FiniteDimensional ℝ E] [MeasureSpace E] [BorelSpace E] [(volume:Measure E).IsAddHaarMeasure]
lemma csi {f g:E→ℝ} (c:HasCompactSupport f) (a:Continuous f) (b:Continuous g) : Integrable fun x=>g x*f x^2 := by
  simp only [pow_two]; /-> ⊢ Integrable (fun x => g x * (f x * f x)) volume -/ exact (b.mul (a.mul a)).integrable_of_hasCompactSupport c.mul_left.mul_left
lemma csd {f:E→ℝ} (s:Sm f) (c:HasCompactSupport f) (v) : Integrable fun x=>Dv v f x^2 := (csni (Dvc s v) (c.fderiv_apply ℝ v)).sq.i
lemma hardy {f:E→ℝ} (s:Sm f) (c:HasCompactSupport f) (L:E→Space) (hL:ContDiff ℝ (⊤:ℕ∞) L) (v:Fin 3→E) (hv:∀x k (t:ℝ),L (x+t•v k)=L x+t•ek k) :
    Integrable (fun x=>1/‖L x‖^2*f x^2) ∧ ∫x,1/‖L x‖^2*f x^2≤4*∑k,∫x,Dv (v k) f x^2 := by
  have cL:=hL.continuous; have cf:=s.continuous
  --> cL : Continuous[PseudoMetricSpace.toUniformSpace.toTopologicalSpace, _] L
  --> cf : Continuous[PseudoMetricSpace.toUniformSpace.toTopologicalSpace, _] f
  let g (e:ℝ) x := ‖L x‖^2/(‖L x‖^2+e)^2*f x^2
  have gi e (p:0< e) : Integrable (g e) := csi c cf (Continuous.div (by fun_prop) (by fun_prop) fun x=>by positivity)
  have A e (p:0< e) : ∫x,g e x≤4*∑k,∫x,Dv (v k) f x^2 := by
    let F k x := L x k/(‖L x‖^2+e)
    have Fs k : Sm (F k) := ContDiff.div (by fun_prop) ((hL.norm_sq ℝ).add contDiff_const) fun x=>by positivity
    have Fd k x : Dv (v k) (F k) x=1/(‖L x‖^2+e)-2*F k x^2 := by
      have i:=hasDerivAt_id' (0:ℝ)
      --> i : HasDerivAt (fun x => x) 1 0
      refine Dve (Fs k) ((i.const_add (L x k)).fun_div (((i.const_mul (2*L x k)).fun_add (i.fun_mul i)).const_add (‖L x‖^2+e)) (by simp; positivity)) (fun t=>?_) ?_
      --> t : ℝ  ⊢ F k (x + t • v k) = ((L x).ofLp k + t) / (‖L x‖ ^ 2 + e + (2 * (L x).ofLp k * t + t * t))
      · simp only [F,hv,norm_add_sq_real]; simp [ek,inner_smul_right,EuclideanSpace.inner_single_right,norm_smul]; /-> ⊢ ((L x).ofLp k + t) / (‖L x‖ ^ 2 + 2 * (t * (L x).ofLp k) + t ^ 2 + e) = … -/ ring
      --> ⊢ 1 / (‖L x‖ ^ 2 + e) - 2 * F k x ^ 2 = (1 * (‖L x‖ ^ 2 + e + (2 * (L x).ofLp k * 0 + 0 * 0)) - ((L x).ofLp k + 0) * (2 * (L x).ofLp k * 1 + (1 * 0 + 0 * 1))) / (‖L x‖ ^ 2 + e + (2 * (L x).ofLp k * 0 + 0 * 0)) ^ 2
      · simp [F]; /-> ⊢ (‖L x‖ ^ 2 + e)⁻¹ - 2 * ((L x).ofLp k / (‖L x‖ ^ 2 + e)) ^ 2 = (‖L x‖ ^ 2 + e - (L x).ofLp k * (2 * (L x).ofLp k)) / (‖L x‖ ^ 2 + e) ^ 2 -/ field_simp
    have Z k : HI volume (Dv (v k) fun x=>F k x*(f x*f x)) 0 := by
      have a : Sm fun x=>F k x*(f x*f x) := (Fs k).mul (s.mul s)
      have b : HasCompactSupport fun x=>F k x*(f x*f x) := c.mul_left.mul_left
      have I := (csni (Dvc a (v k)) (b.fderiv_apply ℝ _)).i
      --> I : Integrable (Dv (v k) fun x => F k x * (f x * f x)) volume
      refine ⟨I,?_⟩
      --> ⊢ ∫ (x : E), Dv (v k) (fun x => F k x * (f x * f x)) x = 0
      simpa [Dv] using integral_mul_fderiv_eq_neg_fderiv_mul_of_integrable (μ:=volume) (f:=fun _=>(1:ℝ)) (v:=v k) (by simp) (I.const_mul 1) ((csni a.continuous b).i.const_mul 1) (by simp) (fun x _=>smd a x)
    have := (hi (gi e p)).le ((HI.sum univ fun k _=>(hi (csd s c (v k))).add ((Z k).cm (1/2))).cm 4) fun x=>by
      --> x : E  ⊢ g e x ≤ 4 * ∑ i, (Dv (v i) f x ^ 2 + 1 / 2 * Dv (v i) (fun x => F i x * (f x * f x)) x)
      simp only [Dvmul (Fs _) (s.mul s),Dvmul s s,Fd,Fin.sum_univ_three,g]
      have q : F 0 x^2+F 1 x^2+F 2 x^2=‖L x‖^2/(‖L x‖^2+e)^2 := by
        simp only [F,div_pow,←add_div]; /-> ⊢ ((L x).ofLp 0 ^ 2 + (L x).ofLp 1 ^ 2 + (L x).ofLp 2 ^ 2) / (‖L x‖ ^ 2 + e) ^ 2 = ‖L x‖ ^ 2 / (‖L x‖ ^ 2 + e) ^ 2 -/ rw [EuclideanSpace.real_norm_sq_eq,Fin.sum_univ_three]
      have r : ‖L x‖^2/(‖L x‖^2+e)^2≤1/(‖L x‖^2+e) := by field_simp; /-> ⊢ ‖L x‖ ^ 2 ≤ ‖L x‖ ^ 2 + e -/ linarith
      have S k := sq_nonneg (2*Dv (v k) f x+F k x*f x)
      --> S : ∀ (k : Fin 3), 0 ≤ (2 * Dv (v k) f x + F k x * f x) ^ 2  ⊢ (long)
      linear_combination S 0+S 1+S 2+5*f x^2*q+6*f x^2*r
    --> this : ∫ (x : E), g e x ≤ 4 * ∑ i, ((∫ (x : E), Dv (v i) f x ^ 2) + 1 / 2 * 0)
    simpa using this
  have g0 e x : 0≤ g e x := by positivity
  have B : ∫⁻x,.ofReal (1/‖L x‖^2*f x^2)≤.ofReal (4*∑k,∫x,Dv (v k) f x^2) := by
    refine le_of_tendsto' (lintegral_tendsto_of_tendsto_of_monotone (f:=fun n x=>.ofReal (g (1/(n+1)) x)) (fun n=>(gi _ (by positivity)).aemeasurable.ennreal_ofReal)
      (ae_of_all _ fun x n m h=>by simp only [g]; gcongr) (ae_of_all _ fun x=>ENNReal.tendsto_ofReal (.mul_const _ ?_))) fun n=>?_
    --> x : E  ⊢ Tendsto (fun n => ‖L x‖ ^ 2 / (‖L x‖ ^ 2 + 1 / (↑n + 1)) ^ 2) atTop (𝓝 (1 / ‖L x‖ ^ 2))
    · by_cases h:‖L x‖=0
      --> h : ‖L x‖ = 0
      · simp [h]
      --> h : ¬‖L x‖ = 0
      rw [show 1/‖L x‖^2=‖L x‖^2/(‖L x‖^2+0)^2 by rw [add_zero]; /-> ⊢ 1 / ‖L x‖ ^ 2 = ‖L x‖ ^ 2 / (‖L x‖ ^ 2) ^ 2 -/ field_simp]
      --> ⊢ Tendsto (fun n => ‖L x‖ ^ 2 / (‖L x‖ ^ 2 + 1 / (↑n + 1)) ^ 2) atTop (𝓝 (‖L x‖ ^ 2 / (‖L x‖ ^ 2 + 0) ^ 2))
      exact tendsto_const_nhds.div ((tendsto_one_div_add_atTop_nhds_zero_nat.const_add _).pow 2) (by positivity)
    --> n : ℕ
    --> ⊢ ∫⁻ (x : E), ENNReal.ofReal (g (1 / (↑n + 1)) x) ≤ ENNReal.ofReal (4 * ∑ k, ∫ (x : E), Dv (v k) f x ^ 2)
    · rw [←ofReal_integral_eq_lintegral_ofReal (gi _ (by positivity)) (ae_of_all _ (g0 _))]; /-> ⊢ ENNReal.ofReal (∫ (x : E), g (1 / (↑n + 1)) x) ≤ ENNReal.ofReal (4 * ∑ k, ∫ (x : E), Dv (v k) f x ^ 2) -/ exact ENNReal.ofReal_le_ofReal (A _ (by positivity))
  have n : 0≤ᵐ[volume] fun x=>1/‖L x‖^2*f x^2 := ae_of_all _ fun x=>by simp only [Pi.zero_apply]; /-> x : E  ⊢ 0 ≤ 1 / ‖L x‖ ^ 2 * f x ^ 2 -/ positivity
  have I : Integrable (fun x=>1/‖L x‖^2*f x^2) := ⟨Measurable.aestronglyMeasurable (by fun_prop),(hasFiniteIntegral_iff_ofReal n).2 (B.trans_lt ENNReal.ofReal_lt_top)⟩
  rw [←ofReal_integral_eq_lintegral_ofReal I n,ENNReal.ofReal_le_ofReal_iff (by positivity)] at B
  --> B : ∫ (x : E), 1 / ‖L x‖ ^ 2 * f x ^ 2 ≤ 4 * ∑ k, ∫ (x : E), Dv (v k) f x ^ 2
  exact ⟨I,B⟩
lemma hardy2 {f:E→ℝ} (s:Sm f) (c:HasCompactSupport f) (L:E→L[ℝ]Space) (z:Space) (v:Fin 3→E) (hv:∀k,L (v k)=ek k) :
    Integrable (fun x=>1/‖L x-z‖*f x^2) ∧ ∀(g:E→ℝ) (α η:ℝ),Continuous g→0≤η→(∀x,0<‖L x-z‖→0≤ g x+α/‖L x-z‖+η/‖L x-z‖^2)→
      0≤(∫x,g x*f x^2)+α*(∫x,1/‖L x-z‖*f x^2)+4*η*∑k,∫x,Dv (v k) f x^2 := by
  obtain ⟨I,H⟩:=hardy s c (fun x=>L x-z) (by fun_prop) v (fun x k t=>by simp [hv]; /-> x : E;  k : Fin 3;  t : ℝ  ⊢ L x + t • ek k - z = L x - z + t • ek k -/ abel)
  --> I : Integrable (fun x => 1 / ‖L x - z‖ ^ 2 * f x ^ 2) volume
  --> H : ∫ (x : E), 1 / ‖L x - z‖ ^ 2 * f x ^ 2 ≤ 4 * ∑ k, ∫ (x : E), Dv (v k) f x ^ 2
  have cf:=s.continuous
  --> cf : Continuous[PseudoMetricSpace.toUniformSpace.toTopologicalSpace, _] f
  have J : Integrable (fun x=>1/‖L x-z‖*f x^2) := (I.add (csni cf c).sq.i).mono' (Measurable.aestronglyMeasurable (by fun_prop)) (ae_of_all _ fun x=>by
    --> x : E  ⊢ ‖1 / ‖L x - z‖ * f x ^ 2‖ ≤ ((fun x => 1 / ‖L x - z‖ ^ 2 * f x ^ 2) + fun x => f x ^ 2) x
    rw [Real.norm_of_nonneg (by positivity),Pi.add_apply]; /-> ⊢ 1 / ‖L x - z‖ * f x ^ 2 ≤ 1 / ‖L x - z‖ ^ 2 * f x ^ 2 + f x ^ 2 -/ linear_combination f x^2*sq_nonneg (1/‖L x-z‖-1/2)+3/4*sq_nonneg (f x))
  refine ⟨J,fun g α η cg p h=>?_⟩
  --> g : E → ℝ;  α η : ℝ;  cg : Continuous[PseudoMetricSpace.toUniformSpace.toTopologicalSpace, _] g
  --> p : 0 ≤ η;  h : ∀ (x : E), 0 < ‖L x - z‖ → 0 ≤ g x + α / ‖L x - z‖ + η / ‖L x - z‖ ^ 2
  have N : ∀ᵐx,x∉AffineSubspace.comap L.toLinearMap.toAffineMap (affineSpan ℝ {z}) := measure_eq_zero_iff_ae_notMem.1 (Measure.addHaar_affineSubspace _ _ fun e=>by
    --> e : AffineSubspace.comap (↑L).toAffineMap (affineSpan ℝ {z}) = ⊤  ⊢ False
    have a := e.ge (x:=0) trivial; have b := e.ge (x:=v 0) trivial
    --> a : 0 ∈ AffineSubspace.comap (↑L).toAffineMap (affineSpan ℝ {z})
    --> b : v 0 ∈ AffineSubspace.comap (↑L).toAffineMap (affineSpan ℝ {z})
    simp at a b; /-> a : 0 = z;  b : L (v 0) = z -/ simp [←a,hv,ek] at b)
  have := (hi (integrable_zero _ _ _)).ale (((hi (csi c cf cg)).add ((hi J).cm α)).add ((hi I).cm η)) (N.mono fun x k=>by
    --> x : E;  k : x ∉ AffineSubspace.comap (↑L).toAffineMap (affineSpan ℝ {z})
    --> ⊢ 0 x ≤ g x * f x ^ 2 + α * (1 / ‖L x - z‖ * f x ^ 2) + η * (1 / ‖L x - z‖ ^ 2 * f x ^ 2)
    rw [Pi.zero_apply]; /-> ⊢ 0 ≤ g x * f x ^ 2 + α * (1 / ‖L x - z‖ * f x ^ 2) + η * (1 / ‖L x - z‖ ^ 2 * f x ^ 2) -/ linear_combination f x^2*h x (by simpa [sub_eq_zero] using k))
  --> this : ∫ (x : E), 0 x ≤ ((∫ (x : E), g x * f x ^ 2) + α * ∫ (x : E), 1 / ‖L x - z‖ * f x ^ 2) + η * ∫ (x : E), 1 / ‖L x - z‖ ^ 2 * f x ^ 2
  simp only [Pi.zero_apply,integral_zero] at this
  --> this : 0 ≤ ((∫ (x : E), g x * f x ^ 2) + α * ∫ (x : E), 1 / ‖L x - z‖ * f x ^ 2) + η * ∫ (x : E), 1 / ‖L x - z‖ ^ 2 * f x ^ 2
  linear_combination this+η*H
end
def GS (n:ℕ) (w t:ℕ→ℝ) (u:ℝ) := ∑j∈range n,w j*exp (-t j*u)
@[fun_prop] lemma GSc (n w t) : Continuous (GS n w t) := by unfold GS; fun_prop
lemma cover (g:ℕ→ℝ) {u} (h:g 0≤ u) (n) : g n≤ u ∨ ∃i< n,g i≤ u ∧ u≤ g (i+1) := by
  induction n with
  | zero => exact .inl h
  | succ n ih => obtain k|⟨i,a,b⟩:=ih
                 · exact (le_total (g (n+1)) u).imp id fun l=>⟨n,by omega,k,l⟩
                 · exact .inr ⟨i,by omega,b⟩
lemma lowEl (n) (w t:ℕ→ℝ) (m x y) {a b:ℝ} (p:0≤ a) (q:0≤ b) (e:a+b=1) : a*∑j∈range n,lowE (w j) (t j) m x+b*∑j∈range n,lowE (w j) (t j) m y≤GS n w t (a*x+b*y) := by
  simp only [mul_sum,←sum_add_distrib]; refine sum_le_sum fun j _=>?_
  --> j : ℕ;  x✝ : j ∈ range n
  --> ⊢ a * lowE (w j) (t j) m x + b * lowE (w j) (t j) m y ≤ w j * rexp (-t j * (a * x + b * y))
  unfold lowE; split_ifs with h
  --> h : 0 < w j
  --> ⊢ a * (w j * (rexp (-t j * m) * (1 - t j * (x - m)))) + b * (w j * (rexp (-t j * m) * (1 - t j * (y - m)))) ≤ w j * rexp (-t j * (a * x + b * y))
  · rw [show -t j*(a*x+b*y)= -t j*m+ -t j*(a*x+b*y-m) by ring,exp_add]
    --> ⊢ … ≤ w j * (rexp (-t j * m) * rexp (-t j * (a * x + b * y - m)))
    obtain rfl:b=1-a := by linarith
    --> ⊢ … + (1 - a) * … ≤ w j * (rexp (-t j * m) * rexp (-t j * (a * x + (1 - a) * y - m)))
    linear_combination w j*exp (-t j*m)*add_one_le_exp (-t j*(a*x+(1-a)*y-m))
  --> h : ¬0 < w j
  --> ⊢ a * (w j * rexp (-t j * x)) + b * (w j * rexp (-t j * y)) ≤ w j * rexp (-t j * (a * x + b * y))
  · have := mul_le_mul_of_nonpos_left (convexOn_exp.2 (Set.mem_univ (-t j*x)) (Set.mem_univ (-t j*y)) p q e) (not_lt.1 h)
    --> this : w j * (a • rexp (-t j * x) + b • rexp (-t j * y)) ≤ w j * rexp (a • (-t j * x) + b • (-t j * y))
    simp only [smul_eq_mul] at this; ring_nf at this ⊢; /-> this : w j * a * rexp (-(t j * x)) + w j * b * rexp (-(t j * y)) ≤ w j * rexp (-(a * t j * x) - t j * b * y)  ⊢ w j * a * rexp (-(t j * x)) + w j * b * rexp (-(t j * y)) ≤ w j * rexp (-(a * t j * x) - t j * b * y) -/ exact this
lemma tanR {m u:ℝ} (a:0< m) (b:0< u) : (3*m-u)/(2*m*√m)≤1/√u := by
  have k (x y:ℝ) (a:0< x) (b:0< y) : (3*x^2-y^2)/(2*x^2*x)≤1/y := by
    rw [div_le_div_iff₀ (by positivity) b]; linear_combination (y+2*x)*sq_nonneg (x-y)
  simpa [a.le,b.le] using k √m √u (by positivity) (by positivity)
lemma minl {a b x y c:ℝ} (p:0≤ a) (q:0≤ b) (e:a+b=1) (h:c≤ x) (k:c≤ y) : c≤ a*x+b*y := by linear_combination a*h+b*k-c*e
section
variable {n:ℕ} {w t:ℕ→ℝ} {α η c u:ℝ}
lemma radm {m x y:ℝ} (e0:0≤η) (mp:0< m) (xp:0< x) (h:x≤ u) (k:u≤ y) (A:c≤∑j∈range n,lowE (w j) (t j) m x+lowR α η m x) (B:c≤∑j∈range n,lowE (w j) (t j) m y+lowR α η m y) : c≤GS n w t u+α/√u+η/u := by
  obtain ⟨a,b,p,q,e,f⟩:=Icc_subset_segment (𝕜:=ℝ) ⟨h,k⟩
  --> a b : ℝ;  p : 0 ≤ a;  q : 0 ≤ b;  e : a + b = 1;  f : a • x + b • y = u
  simp only [smul_eq_mul] at f
  --> f : a * x + b * y = u
  have up:=xp.trans_le h
  --> up : 0 < u
  have C:=lowEl n w t m x y p q e; rw [f] at C
  --> C : a * ∑ j ∈ range n, lowE (w j) (t j) m x + b * ∑ j ∈ range n, lowE (w j) (t j) m y ≤ GS n w t u
  suffices a*lowR α η m x+b*lowR α η m y≤α/√u+η/u by linarith [minl p q e A B]
  have D : (2*m-u)/m^2≤1/u := by rw [div_le_div_iff₀ (by positivity) up]; /-> ⊢ (2 * m - u) * u ≤ 1 * m ^ 2 -/ linear_combination sq_nonneg (m-u)
  unfold lowR; split_ifs with s
  --> s : 0 < α
  --> ⊢ a * (α * ((3 * m - x) / (2 * m * √m)) + η * ((2 * m - x) / m ^ 2)) + b * (α * ((3 * m - y) / (2 * m * √m)) + η * ((2 * m - y) / m ^ 2)) ≤ α / √u + η / u
  · linear_combination α*tanR mp up+η*D+(α*3*m/(2*m*√m)+η*2*m/m^2)*e-(α/(2*m*√m)+η/m^2)*f
  --> s : ¬0 < α
  --> ⊢ a * (α / √x + η * ((2 * m - x) / m ^ 2)) + b * (α / √y + η * ((2 * m - y) / m ^ 2)) ≤ α / √u + η / u
  · have G : (3*u-u)/(2*u*√u)=1/√u := by field_simp; /-> ⊢ 3 - 1 = 2 -/ norm_num
    have F : 1/√u≤ a/√x+b/√y := by linear_combination a*tanR up xp+b*tanR up (up.trans_le k)-G-3*u/(2*u*√u)*e+1/(2*u*√u)*f
    linear_combination mul_le_mul_of_nonpos_left F (not_lt.1 s)+η*D+(η*2*m/m^2)*e-(η/m^2)*f
lemma GSl {x} (ht:∀j< n,0≤ t j) (h:x≤ u) : ∑j∈range n,min (w j) 0*exp (-t j*x)≤GS n w t u := sum_le_sum fun j m=>
  (mul_le_mul_of_nonpos_left (exp_le_exp.2 (by nlinarith [ht j (mem_range.1 m)])) (min_le_right _ _)).trans (mul_le_mul_of_nonneg_right (min_le_left _ _) (exp_pos _).le)
lemma rad0 {x} (ht:∀j< n,0≤ t j) (e0:0≤η) (up:0< u) (h:u≤ x) (A:0≤α+η/√x) (B:c≤∑j∈range n,min (w j) 0+(α+η/√x)/√x) : c≤GS n w t u+α/√u+η/u := by
  have a:=GSl (w:=w) ht up.le; simp at a
  --> a : ∑ x ∈ range n, min (w x) 0 ≤ GS n w t u
  have : α+η/√x≤α+η/√u := by gcongr
  have := div_le_div₀ (A.trans this) this (sqrt_pos.2 up) (sqrt_le_sqrt h)
  --> this : (α + η / √x) / √x ≤ (α + η / √u) / √u
  rw [add_div _ _ √u,div_div,mul_self_sqrt up.le] at this; /-> this : (α + η / √x) / √x ≤ α / √u + η / u -/ linarith
lemma rad1 {x} (ht:∀j< n,0≤ t j) (e0:0≤η) (xp:0< x) (h:x≤ u) (B:c≤∑j∈range n,min (w j) 0*exp (-t j*x)+min α 0/√x) : c≤GS n w t u+α/√u+η/u := by
  have up:=xp.trans_le h
  --> up : 0 < u
  have : min α 0/√x≤α/√u := (mul_le_mul_of_nonpos_left (by gcongr : (√u)⁻¹≤(√x)⁻¹) (min_le_right _ _)).trans (mul_le_mul_of_nonneg_right (min_le_left _ _) (by positivity))
  linarith [GSl (w:=w) ht h,div_nonneg e0 up.le]
lemma rad {g d:ℕ→ℝ} {K:ℕ} {d0 d1:ℝ} (H:(∀j< n,0≤ t j) ∧ 0≤η ∧ 0≤α+η/√(g 0) ∧ d0≤∑j∈range n,min (w j) 0+(α+η/√(g 0))/√(g 0) ∧ d1≤∑j∈range n,min (w j) 0*exp (-t j*g K)+min α 0/√(g K) ∧
    ∀i<K,∀e<2,d i≤∑j∈range n,lowE (w j) (t j) ((g i+g (i+1))/2) (g (i+e))+lowR α η ((g i+g (i+1))/2) (g (i+e))) (gp:∀i,0< g i) {r:ℝ} (p:0< r)
    (a:r^2≤ g 0→c≤ d0) (b:g K≤ r^2 → c≤ d1) (m:∀i<K,g i≤ r^2 → r^2≤ g (i+1)→c≤ d i) : c≤GS n w t (r^2)+α/r+η/r^2 := by
  obtain ⟨ht,e,A,B,C,D⟩:=H
  --> ht : ∀ j < n, 0 ≤ t j;  e : 0 ≤ η;  A : 0 ≤ α + η / √(g 0)
  --> B : d0 ≤ ∑ j ∈ range n, min (w j) 0 + (α + η / √(g 0)) / √(g 0)
  --> C : d1 ≤ ∑ j ∈ range n, min (w j) 0 * rexp (-t j * g K) + min α 0 / √(g K)
  --> D : ∀ i < K, ∀ e < 2, d i ≤ ∑ j ∈ range n, lowE (w j) (t j) ((g i + g (i + 1)) / 2) (g (i + e)) + lowR α η ((g i + g (i + 1)) / 2) (g (i + e))
  suffices c≤GS n w t (r^2)+α/√(r^2)+η/r^2 by rwa [sqrt_sq p.le] at this
  obtain h|h:=le_total (r^2) (g 0)
  --> h : r ^ 2 ≤ g 0
  · exact rad0 ht e (by positivity) h A ((a h).trans B)
  --> h : g 0 ≤ r ^ 2
  obtain h|⟨i,k,x,y⟩:=cover g h K
  --> h : g K ≤ r ^ 2
  · exact rad1 ht e (gp _) h ((b h).trans C)
  --> i : ℕ;  k : i < K;  x : g i ≤ r ^ 2;  y : r ^ 2 ≤ g (i + 1)
  · exact (m i k x y).trans (radm e (half_pos (add_pos (gp _) (gp _))) (gp _) x y (D i k 0 (by omega)) (D i k 1 (by omega)))
lemma GSm {x y} (m) (h:x≤ u) (k:u≤ y) : min (∑j∈range n,lowE (w j) (t j) m x) (∑j∈range n,lowE (w j) (t j) m y)≤GS n w t u := by
  obtain ⟨a,b,p,q,e,rfl⟩:=Icc_subset_segment (𝕜:=ℝ) ⟨h,k⟩
  --> a b : ℝ;  p : 0 ≤ a;  q : 0 ≤ b;  e : a + b = 1;  h : x ≤ a • x + b • y;  k : a • x + b • y ≤ y
  --> ⊢ min (∑ j ∈ range n, lowE (w j) (t j) m x) (∑ j ∈ range n, lowE (w j) (t j) m y) ≤ GS n w t (a • x + b • y)
  exact (minl p q e (min_le_left _ _) (min_le_right _ _)).trans (lowEl n w t m x y p q e)
lemma GSt {x} (H:∀j< n,0≤ t j ∨ 0≤ w j) (p:0≤ x) (h:x≤ u) : ∑j∈range n,(if t j<0 then w j*exp (-t j*x) else min (w j) 0)≤GS n w t u := sum_le_sum fun j m=>by
  --> ⊢ (if t j < 0 then w j * rexp (-t j * x) else min (w j) 0) ≤ w j * rexp (-t j * u)
  split_ifs with k
  --> k : t j < 0  ⊢ w j * rexp (-t j * x) ≤ w j * rexp (-t j * u)
  · exact mul_le_mul_of_nonneg_left (exp_le_exp.2 (by nlinarith)) ((H j (mem_range.1 m)).resolve_left k.not_ge)
  --> k : ¬t j < 0  ⊢ min (w j) 0 ≤ w j * rexp (-t j * u)
  · simpa [GS] using GSl (n:=1) (w:=fun _=>w j) (t:=fun _=>t j) (fun _ _=>not_lt.1 k) (p.trans h)
end
lemma sumtri {N} (f:Fin N→Fin N→ℝ) : ∑i,∑j∈univ.erase i,f i j=∑i,∑j∈Iio i,(f i j+f j i) := by
  simp only [sum_add_distrib]
  rw [sum_comm' (f:=fun i j=>f j i) (s':=fun j=>Ioi j) (t':=univ) (t:=fun i=>Iio i) (by simp),←sum_add_distrib]
  sc; rw [←sum_union (disjoint_Ioi_Iio _).symm]; congr 1; ext; simp; 
lemma onsager {N} (x:Fin N→Space) {a:ℝ} (p:0< a) {n:ℕ} (q b:ℕ→ℝ) (z:ℕ→Space) (hb:∀j< n,0< b j) :
    ∑i,∑j∈range n,q j*g3 a (b j) (‖x i-z j‖^2)-(N*g3 a a 0+∑j∈range n,∑k∈range n,q j*q k*g3 (b j) (b k) (‖z j-z k‖^2))/2≤∑i,∑j∈Iio i,g3 a a (‖x i-x j‖^2) := by
  simp only [←mem_range] at hb
  --> hb : ∀ j ∈ range n, 0 < b j
  have A := HI.sum univ fun i _=>HI.sum univ fun j _=>G3G3 (add_pos p p) (x i) (x j)
  --> A : HI volume (fun x_1 => ∑ i, ∑ i_1, G3 a x_1 (x i) * G3 a x_1 (x i_1)) (∑ i, ∑ i_1, g3 a a (‖x i - x i_1‖ ^ 2))
  have B := HI.sum univ fun i _=>HI.sum _ fun j m=>(G3G3 (add_pos p (hb j m)) (x i) (z j)).cm (q j)
  --> B : HI volume (fun x_1 => ∑ i, ∑ i_1 ∈ range n, q i_1 * (G3 a x_1 (x i) * G3 (b i_1) x_1 (z i_1))) (∑ i, ∑ i_1 ∈ range n, q i_1 * g3 a (b i_1) (‖x i - z i_1‖ ^ 2))
  have C := HI.sum _ fun j m=>HI.sum _ fun k l=>(G3G3 (add_pos (hb j m) (hb k l)) (z j) (z k)).cm (q j*q k)
  --> C : HI volume (fun x => ∑ i ∈ range n, ∑ i_1 ∈ range n, q i * q i_1 * (G3 (b i) x (z i) * G3 (b i_1) x (z i_1))) (∑ i ∈ range n, ∑ i_1 ∈ range n, q i * q i_1 * g3 (b i) (b i_1) (‖z i - z i_1‖ ^ 2))
  have := (B.cm 2).le (A.add C) fun y=>by
    --> y : Space
    --> ⊢ 2 * ∑ i, ∑ i_1 ∈ range n, q i_1 * (G3 a y (x i) * G3 (b i_1) y (z i_1)) ≤ ∑ i, ∑ i_1, G3 a y (x i) * G3 a y (x i_1) + ∑ i ∈ range n, ∑ i_1 ∈ range n, q i * q i_1 * (G3 (b i) y (z i) * G3 (b i_1) y (z i_1))
    simp only [mul_mul_mul_comm (q _) (q _),mul_left_comm (q _) (G3 a _ _)]
    --> ⊢ 2 * ∑ x_1, ∑ x_2 ∈ range n, G3 a y (x x_1) * (q x_2 * G3 (b x_2) y (z x_2)) ≤ … + ∑ x ∈ range n, ∑ x_1 ∈ range n, q x * G3 (b x) y (z x) * (q x_1 * G3 (b x_1) y (z x_1))
    simp only [←mul_sum,←sum_mul]
    --> ⊢ 2 * ((∑ i, G3 a y (x i)) * ∑ i ∈ range n, q i * G3 (b i) y (z i)) ≤ (∑ i, G3 a y (x i)) * ∑ i, G3 a y (x i) + (∑ i ∈ range n, q i * G3 (b i) y (z i)) * ∑ i ∈ range n, q i * G3 (b i) y (z i)
    linear_combination sq_nonneg (∑i,G3 a y (x i)-∑j∈range n,q j*G3 (b j) y (z j))
  --> this : 2 * ∑ i, ∑ i_1 ∈ range n, q i_1 * g3 a (b i_1) (‖x i - z i_1‖ ^ 2) ≤ ∑ i, ∑ i_1, g3 a a (‖x i - x i_1‖ ^ 2) + ∑ i ∈ range n, ∑ i_1 ∈ range n, q i * q i_1 * g3 (b i) (b i_1) (‖z i - z i_1‖ ^ 2)
  have e:=sumtri fun i j=>g3 a a (‖x i-x j‖^2)
  --> e : ∑ i, ∑ j ∈ univ.erase i, g3 a a (‖x i - x j‖ ^ 2) = ∑ i, ∑ j < i, (g3 a a (‖x i - x j‖ ^ 2) + g3 a a (‖x j - x i‖ ^ 2))
  conv_rhs at e => enter [2,i,2,j]; rw [norm_sub_rev (x j)]
  --> e : … = ∑ i, ∑ j < i, (g3 a a (‖x i - x j‖ ^ 2) + g3 a a (‖x i - x j‖ ^ 2))
  simp [sum_add_distrib] at e; /-> e : ∑ x_1, ∑ j, g3 a a (‖x x_1 - x j‖ ^ 2) - ↑N * g3 a a 0 = ∑ x_1, ∑ x_2 < x_1, g3 a a (‖x x_1 - x x_2‖ ^ 2) + ∑ x_1, ∑ x_2 < x_1, g3 a a (‖x x_1 - x x_2‖ ^ 2) -/ linarith

def S2 (m:ℕ) (f:ℕ→ℕ→ℝ) := ∑p∈range m,∑q∈range m,f p q
def S4 (m:ℕ) (f:ℕ→ℕ→ℕ→ℕ→ℝ) := ∑p∈range m,∑q∈range m,∑r∈range m,∑s∈range m,f p q r s
lemma dle (a b) : dl a b=if a=b then 1 else 0 := by simp [dl]
lemma sdl {m p} (h:p∈range m) (f:ℕ→ℝ) : ∑q∈range m,dl p q*f q=f p := by simp only [dle,ite_mul,one_mul,zero_mul,sum_ite_eq,h,if_true]
def BA (N:ℕ) : Subalgebra ℝ ((Fin N→Space)→ℝ) where
  carrier := {f | Bd f}
  mul_mem' := Bd.mul
  add_mem' := Bd.add
  algebraMap_mem' := Bd.const
namespace MB
lemma ssmul {M} [AddCommGroup M] [Module ℝ M] (s:Finset ℕ) (c:ℝ) (f:ℕ→M) : c•∑i∈s,f i=∑i∈s,c•f i := smul_sum
class Ctx (N:outParam ℕ) (A:Type) [CommRing A] [Algebra ℝ A] where
  m : ℕ
  E : A→ₗ[ℝ]ℝ
  P : Fin N→A→ₗ[ℝ]A
  o : Fin N→ℕ→A
  σ : Equiv.Perm (Fin N)→A→ₐ[ℝ]A
  pos : ∀f,0≤E (f*f)
  ad : ∀i f g,E (P i f*g)=E (P i f*P i g)
  PP : ∀i j f,i≠j→P i (P j f)=P j (P i f)
  Po : ∀i j p f,i≠j→P i (o j p*f)=o j p*P i f
  Es : ∀e f,E (σ e f)=E f
  ss : ∀e e' f,σ e (σ e' f)=σ (e*e') f
  sP : ∀e i f,σ e (P i f)=P (e i) (σ e f)
  so : ∀e i p,σ e (o i p)=o (e i) p
  sPP : ∀i j f,σ (.swap i j) (P i (P j f))=P i (P j f)
  be : ∀i (g:ℕ→A),E ((∑p∈range m,o i p*P i (g p))*(∑p∈range m,o i p*P i (g p)))≤∑p∈range m,E (P i (g p)*P i (g p))
open Ctx
variable {N:ℕ} {A:Type} [CommRing A] [Algebra ℝ A] [C:Ctx N A]
def an (i:Fin N) (p:ℕ) : A→ₗ[ℝ]A := P i∘ₗLinearMap.mulLeft ℝ (o i p)
lemma ane (i p) (f:A) : an i p f=P i (o i p*f) := rfl
lemma adj (i p q) (f g:A) : E (o i p*an i q f*g)=E (an i q f*an i p g) := by rw [mul_comm (o i p),mul_assoc]; /-> ⊢ E ((an i q) f * (o i p * g)) = E ((an i q) f * (an i p) g) -/ exact ad ..
lemma ano {i j} (h:i≠j) (p q) (f:A) : an i p (o j q*f)=o j q*an i p f := by rw [ane,mul_left_comm,Ctx.Po _ _ _ _ h,ane]
lemma anP {i j} (h:i≠j) (p q) (f:A) : an i p (an j q f)=P i (P j (o i p*(o j q*f))) := by rw [Ctx.Po j i _ _ h.symm]; /-> ⊢ (an i p) ((an j q) f) = (P i) (o i p * (P j) (o j q * f)) -/ rfl
lemma anc {i j} (h:i≠j) (p q) (f:A) : an i p (an j q f)=an j q (an i p f) := by rw [anP h,anP h.symm,PP _ _ _ h,mul_left_comm]
lemma san (e i p) (f:A) : σ e (an i p f)=an (e i) p (σ e f) := by simp only [ane,sP,map_mul,so]
lemma bes (i) (f:A) : ∑p∈range C.m,E (an i p f*an i p f)≤E (f*f) := by
  have a := be i fun p=>o i p*f
  --> a : E ((∑ p ∈ range (m A), o i p * (P i) (o i p * f)) * ∑ p ∈ range (m A), o i p * (P i) (o i p * f)) ≤ ∑ p ∈ range (m A), E ((P i) (o i p * f) * (P i) (o i p * f))
  simp only [←ane] at a
  --> a : E ((∑ p ∈ range (m A), o i p * (an i p) f) * ∑ p ∈ range (m A), o i p * (an i p) f) ≤ ∑ p ∈ range (m A), E ((an i p) f * (an i p) f)
  have b : E ((∑p∈range C.m,o i p*an i p f)*f)=∑p∈range C.m,E (an i p f*an i p f) := by simp only [sum_mul,map_sum,adj]
  generalize ∑p∈range C.m,o i p*an i p f=g at *
  --> g : A;  a : E (g * g) ≤ ∑ p ∈ range (m A), E ((an i p) f * (an i p) f)
  --> b : E (g * f) = ∑ p ∈ range (m A), E ((an i p) f * (an i p) f)
  have := pos (g-f); simp only [sub_mul,mul_sub,map_sub,mul_comm f g] at this; /-> this : 0 ≤ E (g * g) - E (g * f) - (E (g * f) - E (f * f)) -/ linarith
def bo (B:ℕ→ℕ→ℝ) (f:A) (i:Fin N) := ∑p∈range C.m,∑q∈range C.m,B p q•(o i p*an i q f)
def l1 (f:A) (i:Fin N) (h:ℕ→ℕ→ℝ) := S2 C.m fun p q=>h p q*E (an i p f*an i q f)
def l2 (f:A) (i j:Fin N) (Z:ℕ→ℕ→ℕ→ℕ→ℝ) := S4 C.m fun p q r s=>Z p q r s*E (an i p (an j q f)*an i r (an j s f))
lemma Elc (s:Finset ℕ) (c d:ℕ→ℝ) (f g:ℕ→A) : E ((∑p∈s,c p•f p)*∑p∈s,d p•g p)=∑p∈s,∑q∈s,c p*d q*E (f p*g q) := by
  simp only [sum_mul_sum,smul_mul_smul_comm,map_sum,map_smul,smul_eq_mul]
lemma bo1 (B) (f:A) (i) : E (bo B f i*f)=l1 f i B := by
  simp only [bo,sum_mul,smul_mul_assoc,map_sum,map_smul,adj,l1,S2,smul_eq_mul]; sc; /-> x✝² : x✝³ ∈ range (m A);  x✝ : x✝¹ ∈ range (m A)  ⊢ B x✝³ x✝¹ * E ((an i x✝¹) f * (an i x✝³) f) = B x✝³ x✝¹ * E ((an i x✝³) f * (an i x✝¹) f) -/ rw [mul_comm (an _ _ f)]
lemma bo2 (B) (f:A) (i) : E (bo B f i*bo B f i)≤ l1 f i fun p q=>∑r∈range C.m,B r p*B r q := by
  have := be i fun p=>∑q∈range C.m,B p q•(o i q*f)
  --> this : E ((∑ p ∈ range (m A), o i p * (P i) (∑ q ∈ range (m A), B p q • (o i q * f))) * ∑ p ∈ range (m A), o i p * (P i) (∑ q ∈ range (m A), B p q • (o i q * f))) ≤ ∑ p ∈ range (m A), E ((P i) (∑ q ∈ range (m A), B p q • (o i q * f)) * (P i) (∑ q ∈ range (m A), B p q • (o i q * f)))
  simp only [map_sum,map_smul,←ane,Elc] at this
  --> this : E ((∑ x ∈ range (m A), o i x * ∑ x_1 ∈ range (m A), B x x_1 • (an i x_1) f) * ∑ x ∈ range (m A), o i x * ∑ x_1 ∈ range (m A), B x x_1 • (an i x_1) f) ≤ ∑ x ∈ range (m A), ∑ p ∈ range (m A), ∑ q ∈ range (m A), B x p * B x q * E ((an i p) f * (an i q) f)
  refine le_trans (le_of_eq ?_) (this.trans_eq ?_)
  --> ⊢ E (bo B f i * bo B f i) = E ((∑ x ∈ range (m A), o i x * ∑ x_1 ∈ range (m A), B x x_1 • (an i x_1) f) * ∑ x ∈ range (m A), o i x * ∑ x_1 ∈ range (m A), B x x_1 • (an i x_1) f)
  · simp only [bo,←mul_smul_comm,←mul_sum]
  --> ⊢ ∑ x ∈ range (m A), ∑ p ∈ range (m A), ∑ q ∈ range (m A), B x p * B x q * E ((an i p) f * (an i q) f) = …
  · simp only [l1,S2,sum_mul]; rw [sum_comm]; /-> ⊢ ∑ y ∈ range (m A), ∑ x ∈ range (m A), ∑ q ∈ range (m A), B x y * B x q * E ((an i y) f * (an i q) f) = ∑ x ∈ range (m A), ∑ x_1 ∈ range (m A), ∑ i_1 ∈ range (m A), B i_1 x * B i_1 x_1 * E ((an i x) f * (an i x_1) f) -/ refine sum_congr rfl fun _ _=>sum_comm
lemma bo3 (B) (f g:A) {i j} (h:i≠j) : E (bo B f i*bo B g j)=S4 C.m fun p q r s=>B r p*B q s*E (an i p (an j q f)*an i r (an j s g)) := by
  rw [bo,sum_comm]
  --> ⊢ E ((∑ y ∈ range (m A), ∑ x ∈ range (m A), B x y • (o i x * (an i y) f)) * bo B g j) = …
  simp only [bo,sum_mul_sum,smul_mul_smul_comm,map_sum,map_smul,smul_eq_mul,S4]; sc
  --> x✝⁶ : x✝⁷ ∈ range (m A);  x✝⁴ : x✝⁵ ∈ range (m A);  x✝² : x✝³ ∈ range (m A);  x✝ : x✝¹ ∈ range (m A)
  --> ⊢ B x✝³ x✝⁷ * B x✝⁵ x✝¹ * E (o i x✝³ * (an i x✝⁷) f * (o j x✝⁵ * (an j x✝¹) g)) = B x✝³ x✝⁷ * B x✝⁵ x✝¹ * E ((an i x✝⁷) ((an j x✝⁵) f) * (an i x✝³) ((an j x✝¹) g))
  rw [adj,ano h,anc h _ _ g,mul_comm (an i _ f),adj,mul_comm (an j _ _),anc h _ _ f]
lemma sbo (e B) (f:A) (i) : σ e (bo B f i)=bo B (σ e f) (e i) := by simp only [bo,map_sum,map_smul,map_mul,so,san]
lemma bon (B) (f:A) (i) : bo B (-f) i= -bo B f i := by simp [bo]
lemma bo4 (B) (f:A) {i j} (h:i≠j) : E (bo B f i*σ (.swap i j) (bo B f i))=l2 f i j fun p q r s=>B s p*B q r := by
  have e r s : an i r (an j s (σ (.swap i j) f))=an i s (an j r f) := by
    have : σ (.swap i j) (an i s (an j r f))=an i s (an j r f) := by rw [anP h,sPP]
    rw [←this,san,san,anc h]; /-> ⊢ (an j s) ((an i r) ((σ (Equiv.swap i j)) f)) = (an ((Equiv.swap i j) i) s) ((an ((Equiv.swap i j) j) r) ((σ (Equiv.swap i j)) f)) -/ simp
  rw [sbo,Equiv.swap_apply_left,bo3 _ _ _ h]; simp only [e]
  --> ⊢ (S4 (m A) fun p q r s => B r p * B q s * E ((an i p) ((an j q) f) * (an i s) ((an j r) f))) = …
  exact sum_congr rfl fun _ _=>sum_congr rfl fun _ _=>sum_comm
lemma flp (f:A) (i) (S:Finset (Fin N)) (n:i∉ S) (h:∀j∈S,∀k∈S,j≠k→σ (.swap j k) f= -f) : ∑j∈S,E (f*σ (.swap i j) f)≤E (f*f) := by
  have a j (m:j∈S) : ∑k∈S,E (σ (.swap i j) f*σ (.swap i k) f)=E (f*f)-(#S-1)*E (f*σ (.swap i j) f) := by
    have k k (l:k∈S.erase j) : E (σ (.swap i j) f*σ (.swap i k) f)= -E (f*σ (.swap i j) f) := by
      obtain ⟨a,b⟩:=mem_erase.1 l
      --> a : k ≠ j;  b : k ∈ S
      have e : Equiv.swap i k*Equiv.swap i j=Equiv.swap i j*Equiv.swap k j := by
        ext x; simp only [Equiv.Perm.mul_apply,Equiv.swap_apply_def]; /-> x : Fin N  ⊢ ↑(if (if x = i then j else if x = j then i else x) = i then k else if (if x = i then j else if x = j then i else x) = k then i else if x = i then j else if x = j then i else x) = ↑(if (if x = k then j else if x = j then k else x) = i then j else if (if x = k then j else if x = j then k else x) = j then i else if x = k then j else if x = j then k else x) -/ grind
      rw [←Es (.swap i k) (f*_),map_mul (σ _),ss,e,←ss,h k b j m a]; /-> ⊢ E ((σ (Equiv.swap i j)) f * (σ (Equiv.swap i k)) f) = -E ((σ (Equiv.swap i k)) f * (σ (Equiv.swap i j)) (-f)) -/ simp [mul_comm]
    rw [←add_sum_erase _ _ m,sum_congr rfl k,←map_mul (σ _),Es,sum_erase_eq_sub m]; simp; /-> ⊢ E (f * f) + (-(↑(#S) * E (f * (σ (Equiv.swap i j)) f)) + E (f * (σ (Equiv.swap i j)) f)) = … -/ ring
  have := pos (f-∑j∈S,σ (.swap i j) f)
  --> this : 0 ≤ E ((f - ∑ j ∈ S, (σ (Equiv.swap i j)) f) * (f - ∑ j ∈ S, (σ (Equiv.swap i j)) f))
  simp only [sub_mul,mul_sub,map_sub,sum_mul_sum] at this
  --> this : 0 ≤ E (f * f) - E ((∑ j ∈ S, (σ (Equiv.swap i j)) f) * f) - (E (f * ∑ j ∈ S, (σ (Equiv.swap i j)) f) - E (∑ i_1 ∈ S, ∑ j ∈ S, (σ (Equiv.swap i i_1)) f * (σ (Equiv.swap i j)) f))
  simp only [mul_comm _ f,mul_sum,map_sum] at this
  --> this : 0 ≤ E (f * f) - ∑ x ∈ S, E (f * (σ (Equiv.swap i x)) f) - (∑ x ∈ S, E (f * (σ (Equiv.swap i x)) f) - ∑ x ∈ S, ∑ x_1 ∈ S, E ((σ (Equiv.swap i x)) f * (σ (Equiv.swap i x_1)) f))
  rw [sum_congr rfl a,sum_sub_distrib,←mul_sum,sum_const,nsmul_eq_mul] at this
  --> this : 0 ≤ … - (… - (↑(#S) * E (f * f) - (↑(#S) - 1) * ∑ i_1 ∈ S, E (f * (σ (Equiv.swap i i_1)) f)))
  apply le_of_mul_le_mul_left (a:=(#S:ℝ)+1) _ (by positivity); /-> ⊢ (↑(#S) + 1) * ∑ j ∈ S, E (f * (σ (Equiv.swap i j)) f) ≤ (↑(#S) + 1) * E (f * f) -/ linarith
def L (f:A) : (ℝ×(ℕ→ℕ→ℝ)×(ℕ→ℕ→ℕ→ℕ→ℝ))→+ℝ := .mk' (fun z=>z.1*E (f*f)+∑i,(l1 f i z.2.1+∑j∈univ.erase i,l2 f i j z.2.2)) fun a b=>by
  --> ⊢ (a + b).1 * E (f * f) + ∑ i, (l1 f i (a + b).2.1 + ∑ j ∈ univ.erase i, l2 f i j (a + b).2.2) = a.1 * E (f * f) + ∑ i, (l1 f i a.2.1 + ∑ j ∈ univ.erase i, l2 f i j a.2.2) + (b.1 * E (f * f) + ∑ i, (l1 f i b.2.1 + ∑ j ∈ univ.erase i, l2 f i j b.2.2))
  simp only [l1,l2,S2,S4,Prod.fst_add,Prod.snd_add,Pi.add_apply,add_mul,sum_add_distrib]; ring
lemma Le (f:A) (c h Z) : L f (c,h,Z)=c*E (f*f)+∑i,(l1 f i h+∑j∈univ.erase i,l2 f i j Z) := rfl
lemma sqs (b:Fin N→A) : E ((∑i,b i)*∑i,b i)=∑i,(E (b i*b i)+∑j∈univ.erase i,E (b i*b j)) := by simp [sum_mul_sum]
lemma l1a (f:A) (i h k) : l1 f i (fun p q=>h p q+k p q)=l1 f i h+l1 f i k := by unfold l1 S2; /-> ⊢ ∑ p ∈ range (m A), ∑ q ∈ range (m A), (fun p q => (fun p q => h p q + k p q) p q * E ((an i p) f * (an i q) f)) p q = ∑ p ∈ range (m A), ∑ q ∈ range (m A), (fun p q => h p q * E ((an i p) f * (an i q) f)) p q + ∑ p ∈ range (m A), ∑ q ∈ range (m A), (fun p q => k p q * E ((an i p) f * (an i q) f)) p q -/ sr
lemma l1c (f:A) (i c h) : l1 f i (fun p q=>c*h p q)=c*l1 f i h := by unfold l1 S2; /-> ⊢ ∑ p ∈ range (m A), ∑ q ∈ range (m A), (fun p q => (fun p q => c * h p q) p q * E ((an i p) f * (an i q) f)) p q = c * ∑ p ∈ range (m A), ∑ q ∈ range (m A), (fun p q => h p q * E ((an i p) f * (an i q) f)) p q -/ sr
lemma Gs (f:A) (c:ℝ) (B:ℕ→ℕ→ℝ) : 0≤L f (c^2,fun p q=>∑r∈range C.m,B r p*B r q+2*c*B p q,fun p q r s=>B r p*B q s) := by
  have := pos (∑i,bo B f i+c•f)
  --> this : 0 ≤ E ((∑ i, bo B f i + c • f) * (∑ i, bo B f i + c • f))
  simp only [add_mul,mul_add,map_add,sqs,smul_mul_assoc,mul_smul_comm,map_smul,smul_eq_mul,mul_comm f] at this
  --> this : 0 ≤ ∑ i, (E (bo B f i * bo B f i) + ∑ j ∈ univ.erase i, E (bo B f i * bo B f j)) + c * E ((∑ i, bo B f i) * f) + (c * E ((∑ i, bo B f i) * f) + c * (c * E (f * f)))
  simp only [sum_mul,map_sum,bo1] at this
  --> this : 0 ≤ … + c * ∑ x, l1 f x B + (c * ∑ x, l1 f x B + c * (c * E (f * f)))
  have e i : ∑j∈univ.erase i,E (bo B f i*bo B f j)=∑j∈univ.erase i,l2 f i j fun p q r s=>B r p*B q s := sum_congr rfl fun j m=>bo3 _ _ _ (ne_of_mem_erase m).symm
  simp only [Le,l1a,l1c,e,sum_add_distrib,←mul_sum] at this ⊢
  --> this : 0 ≤ (∑ x, E (bo B f x * bo B f x) + ∑ x, ∑ j ∈ univ.erase x, l2 f x j fun p q r s => B r p * B q s) + c * ∑ x, l1 f x B + …
  --> ⊢ 0 ≤ c ^ 2 * E (f * f) + ((∑ x, l1 f x fun p q => ∑ r ∈ range (m A), B r p * B r q) + 2 * c * ∑ i, l1 f i B + ∑ x, ∑ j ∈ univ.erase x, l2 f x j fun p q r s => B r p * B q s)
  linarith [sum_le_sum fun i (_:i∈univ)=>bo2 B f i]
lemma Gt (f:A) (up:ℕ) (H:∀i j:Fin N,i≠j→(i.1< up↔j.1< up)→σ (.swap i j) f= -f) (B:ℕ→ℕ→ℝ) :
    0≤L f (0,fun p q=>3*∑r∈range C.m,B r p*B r q,fun p q r s=>-(B r p*B q s)-2*(B s p*B q r)) := by
  refine (pos (∑i,if i.1< up then bo B f i else -bo B f i)).trans ?_
  --> ⊢ E ((∑ i, if ↑i < up then bo B f i else -bo B f i) * ∑ i, if ↑i < up then bo B f i else -bo B f i) ≤ …
  rw [sqs,Le,zero_mul,zero_add]; refine sum_le_sum fun i _=>?_
  --> i : Fin N;  x✝ : i ∈ univ
  --> ⊢ E ((if ↑i < up then bo B f i else -bo B f i) * …) + ∑ j ∈ univ.erase i, E ((if ↑i < up then bo B f i else -bo B f i) * if ↑j < up then bo B f j else -bo B f j) ≤ (l1 f i …) + ∑ j ∈ univ.erase i, l2 f i j …
  have a := flp (bo B f i) i ((univ.erase i).filter fun j=>¬(i.1< up↔j.1< up)) (by simp) fun j a k b n=>by
    --> j : Fin N;  a : j ∈ {j ∈ univ.erase i | ¬(↑i < up ↔ ↑j < up)};  k : Fin N
    --> b : k ∈ {j ∈ univ.erase i | ¬(↑i < up ↔ ↑j < up)};  n : j ≠ k
    --> ⊢ (σ (Equiv.swap j k)) (bo B f i) = -bo B f i
    simp only [mem_filter,mem_erase] at a b
    --> a : (j ≠ i ∧ j ∈ univ) ∧ ¬(↑i < up ↔ ↑j < up);  b : (k ≠ i ∧ k ∈ univ) ∧ ¬(↑i < up ↔ ↑k < up)
    rw [sbo,H j k n (by omega),bon,Equiv.swap_apply_of_ne_of_ne a.1.1.symm b.1.1.symm]
  --> a : ∑ j ∈ univ.erase i with ¬(↑i < up ↔ ↑j < up), E (bo B f i * (σ (Equiv.swap i j)) (bo B f i)) ≤ E (bo B f i * bo B f i)
  rw [sum_filter] at a
  --> a : (∑ a ∈ univ.erase i, if ¬(↑i < up ↔ ↑a < up) then E (bo B f i * (σ (Equiv.swap i a)) (bo B f i)) else 0) ≤ E (bo B f i * bo B f i)
  have b j (m:j∈univ.erase i) : (l2 f i j fun p q r s=>-(B r p*B q s)-2*(B s p*B q r))=E ((if i.1< up then bo B f i else -bo B f i)*(if j.1< up then bo B f j else -bo B f j))-2*if ¬(i.1< up↔j.1< up) then E (bo B f i*σ (.swap i j) (bo B f i)) else 0 := by
    have n := (ne_of_mem_erase m).symm
    --> n : i ≠ j
    trans -E (bo B f i*bo B f j)-2*E (bo B f i*σ (.swap i j) (bo B f i))
    --> ⊢ … = -E (bo B f i * bo B f j) - 2 * …
    · rw [bo4 _ _ n,bo3 _ _ _ n]; unfold l2 S4; sr
    --> ⊢ -E (bo B f i * bo B f j) - 2 * … = E ((if ↑i < up then bo B f i else -bo B f i) * if ↑j < up then bo B f j else -bo B f j) - 2 * if ¬(↑i < up ↔ ↑j < up) then E (bo B f i * (σ (Equiv.swap i j)) (bo B f i)) else 0
    have := H i j n
    --> this : (↑i < up ↔ ↑j < up) → (σ (Equiv.swap i j)) f = -f
    by_cases u:i.1< up <;> by_cases v:j.1< up <;> simp [u,v,-not_lt] at this <;> simp [u,v,sbo,this,bon,-not_lt] <;> ring
  rw [sum_congr rfl b,sum_sub_distrib,←mul_sum,l1c]
  --> ⊢ … ≤ (3 * l1 f i fun p q => ∑ r ∈ range (m A), B r p * B r q) + (∑ x ∈ univ.erase i, E ((if ↑i < up then bo B f i else -bo B f i) * if ↑x < up then bo B f x else -bo B f x) - 2 * ∑ i_1 ∈ univ.erase i, if ¬(↑i < up ↔ ↑i_1 < up) then E (bo B f i * (σ (Equiv.swap i i_1)) (bo B f i)) else 0)
  have := bo2 B f i
  --> this : E (bo B f i * bo B f i) ≤ l1 f i fun p q => ∑ r ∈ range (m A), B r p * B r q
  by_cases u:i.1< up
  --> u : ↑i < up
  · simp only [if_pos u]; /-> ⊢ E (bo B f i * bo B f i) + ∑ x ∈ univ.erase i, E (bo B f i * …) ≤ (3 * l1 f i fun p q => ∑ r ∈ range (m A), B r p * B r q) + (∑ x ∈ univ.erase i, E (bo B f i * if ↑x < up then bo B f x else -bo B f x) - …) -/ linarith
  --> u : ¬↑i < up
  · simp only [if_neg u,neg_mul_neg]; /-> ⊢ E (bo B f i * bo B f i) + ∑ x ∈ univ.erase i, E (-bo B f i * …) ≤ (3 * l1 f i fun p q => ∑ r ∈ range (m A), B r p * B r q) + (∑ x ∈ univ.erase i, E (-bo B f i * if ↑x < up then bo B f x else -bo B f x) - …) -/ linarith
lemma Gc (f:A) (l:ℕ→ℝ) : 0≤L f (0,fun p q=>(N-1)*(l p*l q),fun p q r s=>-(dl q s*(l p*l r))) := by
  rw [Le,zero_mul,zero_add]; refine sum_nonneg fun i _=>?_
  --> i : Fin N;  x✝ : i ∈ univ
  --> ⊢ 0 ≤ (l1 f i fun p q => (↑N - 1) * (l p * l q)) + ∑ j ∈ univ.erase i, l2 f i j …
  have a j (m:j∈univ.erase i) : -l1 f i (fun p q=>l p*l q)≤ l2 f i j fun p q r s=>-(dl q s*(l p*l r)) := by
    have := bes j (∑p∈range C.m,l p•an i p f)
    --> this : ∑ p ∈ range (Ctx.m A), E ((an j p) (∑ p ∈ range (Ctx.m A), l p • (an i p) f) * (an j p) (∑ p ∈ range (Ctx.m A), l p • (an i p) f)) ≤ E ((∑ p ∈ range (Ctx.m A), l p • (an i p) f) * ∑ p ∈ range (Ctx.m A), l p • (an i p) f)
    simp only [map_sum,map_smul,Elc,anc (ne_of_mem_erase m)] at this
    --> this : ∑ x ∈ range (Ctx.m A), ∑ p ∈ range (Ctx.m A), ∑ q ∈ range (Ctx.m A), l p * l q * E ((an i p) ((an j x) f) * (an i q) ((an j x) f)) ≤ ∑ p ∈ range (Ctx.m A), ∑ q ∈ range (Ctx.m A), l p * l q * E ((an i p) f * (an i q) f)
    refine (neg_le_neg this).trans_eq ?_
    --> ⊢ -∑ x ∈ range (Ctx.m A), ∑ p ∈ range (Ctx.m A), ∑ q ∈ range (Ctx.m A), l p * l q * E ((an i p) ((an j x) f) * (an i q) ((an j x) f)) = …
    rw [sum_comm]; simp only [l2,S4,neg_mul,sum_neg_distrib,mul_assoc]; congr 1; sc; /-> x✝⁴ : x✝⁵ ∈ range (Ctx.m A);  x✝² : x✝³ ∈ range (Ctx.m A);  x✝ : x✝¹ ∈ range (Ctx.m A)  ⊢ l x✝⁵ * (l x✝¹ * E ((an i x✝⁵) ((an j x✝³) f) * (an i x✝¹) ((an j x✝³) f))) = ∑ x ∈ range (Ctx.m A), dl x✝³ x * (l x✝⁵ * (l x✝¹ * E ((an i x✝⁵) ((an j x✝³) f) * (an i x✝¹) ((an j x) f)))) -/ rw [sdl ‹_›]
  have := sum_le_sum a
  --> this : (∑ i_1 ∈ univ.erase i, -l1 f i fun p q => l p * l q) ≤ ∑ i_1 ∈ univ.erase i, l2 f i i_1 fun p q r s => -(dl q s * (l p * l r))
  rw [sum_erase_eq_sub (mem_univ i),sum_const,card_fin,nsmul_eq_mul] at this; rw [l1c]; /-> this : ((↑N * -l1 f i fun p q => l p * l q) - -l1 f i fun p q => l p * l q) ≤ …  ⊢ 0 ≤ ((↑N - 1) * l1 f i fun p q => l p * l q) + … -/ linarith
lemma Gn (f:A) {v:ℝ} (h:0≤ v) : 0≤L f (v*N,fun p q=>-v*dl p q,fun _ _ _ _=>0) := by
  have a i (_:i∈univ) : l1 f i (fun p q=>dl p q)≤E (f*f) := le_trans (sum_congr rfl fun p m=>sdl m _).le (bes i f)
  have := sum_le_sum a
  --> this : (∑ i, l1 f i fun p q => dl p q) ≤ ∑ i, E (f * f)
  simp only [Le,l1c,l2,S4,zero_mul,sum_const_zero,add_zero,←mul_sum]
  --> ⊢ 0 ≤ v * ↑N * E (f * f) + -v * ∑ i, l1 f i dl
  simp at this; /-> this : (∑ i, l1 f i fun p q => dl p q) ≤ ↑N * E (f * f) -/ linear_combination v*this
end MB
def Cert (N m:ℕ) (c:ℝ) (h:ℕ→ℕ→ℝ) (Z:ℕ→ℕ→ℕ→ℕ→ℝ) : Prop := ∀(A:Type) [CommRing A] [Algebra ℝ A] [C:MB.Ctx N A],C.m=m→∀(f:A) (up:ℕ),
  (∀i j:Fin N,i≠j→(i.1< up↔j.1< up)→C.σ (.swap i j) f= -f)→0≤MB.L f (c,h,Z)
lemma mkCert {N m:ℕ} (ns nt:ℕ→ℕ) (c l:ℕ→ℕ→ℝ) (B T:ℕ→ℕ→ℕ→ℕ→ℝ) {v:ℝ} (h:0≤ v) : Cert N m (∑g∈range 4,∑k∈range (ns g),c g k^2+v*N)
    (fun p q=>∑g∈range 4,∑k∈range (ns g),(∑r∈range m,B g k r p*B g k r q+2*c g k*B g k p q)+∑g∈range 4,∑k∈range (nt g),3*∑r∈range m,T g k r p*T g k r q+(N-1)*∑k∈range m,l k p*l k q+ -v*dl p q)
    (fun p q r s=>∑g∈range 4,∑k∈range (ns g),B g k r p*B g k q s-∑g∈range 4,∑k∈range (nt g),T g k r p*T g k q s-2*∑g∈range 4,∑k∈range (nt g),T g k s p*T g k q r-dl q s*∑k∈range m,l k p*l k r) := by
  rintro A _ _ C rfl f up H
  --> A : Type;  C : MB.Ctx N A;  f : A;  up : ℕ
  --> H : ∀ (i j : Fin N), i ≠ j → (↑i < up ↔ ↑j < up) → (MB.Ctx.σ (Equiv.swap i j)) f = -f
  --> ⊢ 0 ≤ (MB.L f) (… + v * ↑N, fun p q => ∑ g ∈ range 4, ∑ k ∈ range (ns g), (∑ r ∈ range (MB.Ctx.m A), B g k r p * B g k r q + 2 * c g k * B g k p q) + ∑ g ∈ range 4, ∑ k ∈ range (nt g), 3 * ∑ r ∈ range (MB.Ctx.m A), T g k r p * T g k r q + (↑N - 1) * ∑ k ∈ range (MB.Ctx.m A), l k p * l k q + -v * dl p q, fun p q r s => … - dl q s * ∑ k ∈ range (MB.Ctx.m A), l k p * l k r)
  have := add_nonneg (add_nonneg (add_nonneg (sum_nonneg (s:=range 4) fun g _=>sum_nonneg (s:=range (ns g)) fun k _=>MB.Gs f (c g k) (B g k))
    (sum_nonneg (s:=range 4) fun g _=>sum_nonneg (s:=range (nt g)) fun k _=>MB.Gt f up H (T g k))) (sum_nonneg (s:=range C.m) fun k _=>MB.Gc f (l k))) (MB.Gn f h)
  simp only [←map_sum,←map_add] at this
  refine this.trans_eq (congrArg _ ?_)
  ext <;> simp [Prod.fst_sum,Prod.snd_sum,mul_sum]; ring
section
variable {N:ℕ} (μ:Measure Space) [IsProbabilityMeasure μ]
lemma bab (f:BA N) : Bd f.1 := f.2
lemma bau (f:BA N) (x i) : Bd fun y=>f.1 (update x i y) := (bab f).comp (measurable_update x)
def EX : BA N→ₗ[ℝ]ℝ where
  toFun f := ∫x,f.1 x ∂.pi fun _=>μ
  map_add' f g := integral_add (bab f).fi (bab g).fi
  map_smul' c f := integral_const_mul c _
def PX (i:Fin N) : BA N→ₗ[ℝ]BA N where
  toFun f := ⟨fun x=>∫y,f.1 (update x i y) ∂μ,((bab f).comp (measurable_update' (a:=i))).par⟩
  map_add' f g := Subtype.ext (funext fun x=>integral_add (bau f x i).fi (bau g x i).fi)
  map_smul' c f := Subtype.ext (funext fun x=>integral_const_mul c _)
lemma PXe (i) (f:BA N) (x) : (PX μ i f).1 x=∫y,f.1 (update x i y) ∂μ := rfl
lemma PXu (i) (f:BA N) (x y) : (PX μ i f).1 (update x i y)=(PX μ i f).1 x := by simp [PXe]
lemma EXm {f g:BA N} (h:∀x,f.1 x≤ g.1 x) : EX μ f≤EX μ g := integral_mono (bab f).fi (bab g).fi h
lemma EP (i) (f:BA N) : EX μ (PX μ i f)=EX μ f := by
  cases N with | zero => exact i.elim0 | succ n =>
  --> n : ℕ;  i : Fin (n + 1);  f : ↥(BA (n + 1))
  have k (f:BA (n+1)) : EX μ f=∫x,∫y,f.1 (i.insertNth y x) ∂μ ∂.pi fun _=>μ := by
    have m := (measurePreserving_piFinSuccAbove (fun _=>μ) i).symm
    --> m : MeasurePreserving (⇑(MeasurableEquiv.piFinSuccAbove (fun x => Space) i).symm) (μ.prod (Measure.pi fun j => μ)) (Measure.pi fun x => μ)
    exact (m.integral_comp' f.1).symm.trans (integral_prod_symm _ ((bab f).comp m.measurable).fi)
  --> k : ∀ (f : ↥(BA (n + 1))), (EX μ) f = ∫ (x : Fin n → Space), ∫ (y : Space), ↑f (i.insertNth y x) ∂μ ∂Measure.pi fun x => μ
  simp [k,PXe]
def SX (e:Equiv.Perm (Fin N)) : BA N→ₐ[ℝ]BA N where
  toFun f := ⟨fun x=>f.1 (x∘e),(bab f).comp (g:=fun x:Fin N→Space=>x∘e) (measurable_pi_lambda _ fun _=>measurable_pi_apply _)⟩
  map_one' := rfl
  map_mul' _ _ := rfl
  map_zero' := rfl
  map_add' _ _ := rfl
  commutes' _ := rfl
lemma SXe (e) (f:BA N) (x) : (SX e f).1 x=f.1 (x∘e) := rfl
lemma bam (f g:BA N) (x) : (f*g).1 x=f.1 x*g.1 x := rfl
lemma bas (s:Finset ℕ) (f:ℕ→BA N) (x) : (∑i∈s,f i).1 x=∑i∈s,(f i).1 x := by simp
lemma bac (c:ℝ) (g:BA N) (x) : (c•g).1 x=c*g.1 x := rfl
lemma baa (f g:BA N) (x) : (f+g).1 x=f.1 x+g.1 x := rfl
@[reducible] def ctx (m:ℕ) (o:ℕ→Space→ℝ) (ob:∀p,Bd (o p)) (H:∀c:ℕ→ℝ,∫y,lc m c o y^2 ∂μ≤∑p∈range m,c p^2) : MB.Ctx N (BA N) where
  m := m
  E := EX μ
  P := PX μ
  o i p := ⟨fun x=>o p (x i),(ob p).comp (measurable_pi_apply i)⟩
  σ := SX
  pos f := integral_nonneg fun x=>mul_self_nonneg _
  ad i f g := by rw [←EP μ i]; congr 1; ext x; rw [PXe]; simp only [bam,PXu,integral_const_mul]; /-> x : Fin N → Space  ⊢ ↑((PX μ i) f) x * ∫ (a : Space), ↑g (update x i a) ∂μ = ↑((PX μ i) f) x * ↑((PX μ i) g) x -/ rfl
  PP i j f h := by
    --> ⊢ (PX μ i) ((PX μ j) f) = (PX μ j) ((PX μ i) f)
    ext x; simp only [PXe,Function.update_comm h]
    --> x : Fin N → Space
    --> ⊢ ∫ (y : Space), ∫ (y_1 : Space), ↑f (update (update x j y_1) i y) ∂μ ∂μ = ∫ (y : Space), ∫ (y_1 : Space), ↑f (update (update x j y) i y_1) ∂μ ∂μ
    exact integral_integral_swap ((bab f).comp (g:=fun z:Space×Space=>update (update x j z.2) i z.1) (by fun_prop)).fi
  Po i j p f h := by ext x; /-> x : Fin N → Space  ⊢ ↑((PX μ i) (⟨fun x => o p (x j), ⋯⟩ * f)) x = ↑(⟨fun x => o p (x j), ⋯⟩ * (PX μ i) f) x -/ simp only [PXe,bam,Function.update_of_ne h.symm,integral_const_mul]
  Es e f := (measurePreserving_piCongrLeft (fun _=>μ) e).symm.integral_comp' f.1
  ss _ _ _ := rfl
  sP e i f := by ext x; /-> x : Fin N → Space  ⊢ ↑((SX e) ((PX μ i) f)) x = ↑((PX μ (e i)) ((SX e) f)) x -/ simp [SXe,PXe,Function.update_comp_equiv]
  so _ _ _ := rfl
  sPP i j f := by
    --> ⊢ (SX (Equiv.swap i j)) ((PX μ i) ((PX μ j) f)) = (PX μ i) ((PX μ j) f)
    ext x; simp only [SXe,PXe]; congr 1; funext y; congr 1; funext z; refine congrArg f.1 (funext fun k=>?_)
    --> x : Fin N → Space;  y z : Space;  k : Fin N
    --> ⊢ update (update (x ∘ ⇑(Equiv.swap i j)) i y) j z k = update (update x i y) j z k
    simp only [Function.update_apply,Function.comp,Equiv.swap_apply_def]; /-> ⊢ (if k = j then z else if k = i then y else x (if k = i then j else if k = j then i else k)) = if k = j then z else if k = i then y else x k -/ grind
  be i g := by
    --> ⊢ (EX μ) ((∑ p ∈ range m, ⟨fun x => o p (x i), ⋯⟩ * (PX μ i) (g p)) * ∑ p ∈ range m, ⟨fun x => o p (x i), ⋯⟩ * (PX μ i) (g p)) ≤ ∑ p ∈ range m, (EX μ) ((PX μ i) (g p) * (PX μ i) (g p))
    rw [←EP μ i,←map_sum]; refine EXm μ fun x=>?_
    --> x : Fin N → Space  ⊢ ↑((PX μ i) …) x ≤ ↑(∑ x ∈ range m, (PX μ i) (g x) * (PX μ i) (g x)) x
    rw [PXe]; simp only [bam,bas,PXu,Function.update_self]
    --> ⊢ ∫ (y : Space), (∑ x_1 ∈ range m, o x_1 y * ↑((PX μ i) (g x_1)) x) * ∑ x_1 ∈ range m, o x_1 y * ↑((PX μ i) (g x_1)) x ∂μ ≤ ∑ x_1 ∈ range m, ↑((PX μ i) (g x_1)) x * ↑((PX μ i) (g x_1)) x
    simpa only [lc,pow_two,mul_comm] using H fun p=>(PX μ i (g p)).1 x
lemma mbp {m up c g Z} {h:ℕ→ℕ→ℝ} (C:Cert N m c g Z) (hp:psd m fun p q=>h p q-g p q) (o:ℕ→Space→ℝ) (ob:∀p,Bd (o p)) (H:∀c:ℕ→ℝ,∫y,lc m c o y^2 ∂μ≤∑p∈range m,c p^2)
    (f:BA N) (pa:Pauli up f.1) (F:Fin N→BA N) (G:Fin N→Fin N→BA N)
    (A:∀i x,S2 m (fun p q=>h p q*((∫y,o p y*f.1 (update x i y) ∂μ)*∫y,o q y*f.1 (update x i y) ∂μ))≤(PX μ i (F i)).1 x)
    (B:∀i j,i≠j→∀x (X:ℕ→ℕ→ℝ),(∀p q,X p q=∫y,o p y*∫z,o q z*f.1 (update (update x i y) j z) ∂μ ∂μ)→S4 m (fun p q r s=>(Z p q r s+Z q p s r)*(X p q*X r s))≤(PX μ i (PX μ j (G i j))).1 x) :
    0≤ c*EX μ (f*f)+∑i,(EX μ (F i)+∑j∈Iio i,EX μ (G i j)) := by
  letI K := ctx (N:=N) μ m o ob H
  have ae i p (f:BA N) x : (MB.an i p f).1 x=∫y,o p y*f.1 (update x i y) ∂μ := by
    change ∫y,o p (update x i y i)*_ ∂μ=_; /-> ⊢ ∫ (y : Space), o p (update x i y i) * ↑f (update x i y) ∂μ = ∫ (y : Space), o p y * ↑f (update x i y) ∂μ -/ simp only [Function.update_self]
  refine (C (BA N) rfl f up fun i j a b=>Subtype.ext (funext (pa i j a b))).trans ?_
  --> ⊢ (MB.L f) (c, g, Z) ≤ c * (EX μ) (f * f) + ∑ i, ((EX μ) (F i) + ∑ j < i, (EX μ) (G i j))
  rw [MB.Le,sum_add_distrib,sum_add_distrib,sumtri]
  --> ⊢ c * MB.Ctx.E (f * f) + (∑ x, MB.l1 f x g + ∑ i, ∑ j < i, (MB.l2 f i j Z + MB.l2 f j i Z)) ≤ c * (EX μ) (f * f) + (∑ x, (EX μ) (F x) + ∑ x, ∑ j < x, (EX μ) (G x j))
  have e (c:ℝ) (f:BA N) : c*K.E f=EX μ (c•f) := (map_smul (EX μ) c f).symm
  have em : K.m=m := rfl
  refine add_le_add le_rfl (add_le_add (sum_le_sum fun i _=>?_) (sum_le_sum fun i _=>sum_le_sum fun j l=>?_))
  --> i : Fin N;  x✝ : i ∈ univ  ⊢ MB.l1 f i g ≤ (EX μ) (F i)
  · rw [←EP μ i]; simp only [MB.l1,S2,e,←map_sum,em]
    --> ⊢ (EX μ) (∑ x ∈ range m, ∑ x_1 ∈ range m, g x x_1 • ((MB.an i x) f * (MB.an i x_1) f)) ≤ (EX μ) ((PX μ i) (F i))
    refine EXm μ fun x=>le_trans ?_ (A i x)
    --> x : Fin N → Space
    --> ⊢ ↑… x ≤ S2 m fun p q => h p q * ((∫ (y : Space), o p y * ↑f (update x i y) ∂μ) * ∫ (y : Space), o q y * ↑f (update x i y) ∂μ)
    simp only [bas,bac,bam,ae,S2]
    --> ⊢ ∑ x_1 ∈ range m, ∑ x_2 ∈ range m, g x_1 x_2 * ((∫ (y : Space), o x_1 y * ↑f (update x i y) ∂μ) * ∫ (y : Space), o x_2 y * ↑f (update x i y) ∂μ) ≤ ∑ x_1 ∈ range m, ∑ x_2 ∈ range m, h x_1 x_2 * ((∫ (y : Space), o x_1 y * ↑f (update x i y) ∂μ) * ∫ (y : Space), o x_2 y * ↑f (update x i y) ∂μ)
    exact sub_nonneg.1 ((hp fun p=>∫y,o p y*f.1 (update x i y) ∂μ).trans_eq (by sr))
  --> i : Fin N;  x✝ : i ∈ univ;  j : Fin N;  l : j ∈ Iio i
  --> ⊢ MB.l2 f i j Z + MB.l2 f j i Z ≤ (EX μ) (G i j)
  · have n := (mem_Iio.1 l).ne'
    --> n : i ≠ j
    have : MB.l2 f i j Z+MB.l2 f j i Z=MB.l2 f i j fun p q r s=>Z p q r s+Z q p s r := by
      simp only [MB.l2,S4,add_mul,sum_add_distrib,MB.anc n]; congr 1
      rw [sum_comm]; exact sum_congr rfl fun _ _=>sum_congr rfl fun _ _=>sum_comm
    rw [this,←EP μ j,←EP μ i]; simp only [MB.l2,S4,e,←map_sum,em]
    --> ⊢ (EX μ) (∑ x ∈ range m, ∑ x_1 ∈ range m, ∑ x_2 ∈ range m, ∑ x_3 ∈ range m, (Z x x_1 x_2 x_3 + Z x_1 x x_3 x_2) • ((MB.an i x) ((MB.an j x_1) f) * (MB.an i x_2) ((MB.an j x_3) f))) ≤ (EX μ) ((PX μ i) ((PX μ j) (G i j)))
    refine EXm μ fun x=>?_
    --> x : Fin N → Space  ⊢ ↑… x ≤ ↑((PX μ i) ((PX μ j) (G i j))) x
    simp only [bas,bac,bam]
    --> ⊢ ∑ x_1 ∈ range m, ∑ x_2 ∈ range m, ∑ x_3 ∈ range m, ∑ x_4 ∈ range m, (Z x_1 x_2 x_3 x_4 + Z x_2 x_1 x_4 x_3) * (↑((MB.an i x_1) ((MB.an j x_2) f)) x * ↑((MB.an i x_3) ((MB.an j x_4) f)) x) ≤ ↑((PX μ i) ((PX μ j) (G i j))) x
    exact B i j n x (fun p q=>(MB.an i p (MB.an j q f)).1 x) fun p q=>by simp only [ae]
end
def ev {N} (i:Fin N) (k:Fin 3) : Fin N→Space := Pi.single i (ek k)
def Ki {N} (f:(Fin N→Space)→ℝ) (i:Fin N) := ∑k,∫x,Dv (ev i k) f x^2
lemma csu {N} {f:(Fin N→Space)→ℝ} (c:HasCompactSupport f) (x i) : HasCompactSupport fun y=>f (update x i y) := by
  refine .intro (c.image (continuous_apply i)) fun y h=>?_
  --> y : Space;  h : y ∉ (fun p => p i) '' tsupport f  ⊢ f (update x i y) = 0
  contrapose! h; /-> h : f (update x i y) ≠ 0  ⊢ y ∈ (fun p => p i) '' tsupport f -/ exact ⟨_,subset_tsupport _ h,by simp⟩
def Baz (m:ℕ) (o:ℕ→Space→ℝ) (Z:ℕ→ℕ→ℕ→ℕ→ℝ) (v:Space×Space→ℝ) := ∀f:Space×Space→ℝ,Continuous f→HasCompactSupport f→
  S4 m (fun p q r s=>(Z p q r s+Z q p s r)*((∫z,o p z.1*o q z.2*f z)*∫z,o r z.1*o s z.2*f z))≤∫z,v z*f z^2
def One' (m:ℕ) (o:ℕ→Space→ℝ) (h:ℕ→ℕ→ℝ) (τ:ℝ) (V:Space→ℝ) := ∀f,W1 f→S2 m (fun p q=>h p q*(ip (o p) f*ip (o q) f))≤AF τ V f f

lemma mbv {N m up c g Z τ V v} {h:ℕ→ℕ→ℝ} (C:Cert N m c g Z) (hp:psd m fun p q=>h p q-g p q) {o:ℕ→Space→ℝ} (ob:∀p,Ni (o p)) (H:∀c:ℕ→ℝ,∫y,lc m c o y^2≤∑p∈range m,c p^2)
    (Vb:Bd V) (vc:Continuous v) (A:One' m o h τ V) (B:Baz m o Z v) {f:(Fin N→Space)→ℝ} (s:Sm f) (cs:HasCompactSupport f) (pa:Pauli up f) :
    0≤ c*(∫x,f x^2)+∑i,(τ*Ki f i+(∫x,V (x i)*f x^2)+∑j∈Iio i,∫x,v (x i,x j)*f x^2) := by
  obtain ⟨R,Rp,hR⟩:=cs.isBounded.subset_closedBall_lt 0 0
  --> R : ℝ;  Rp : 0 < R;  hR : tsupport f ⊆ Metric.closedBall 0 R
  set S := Metric.closedBall (0:Space) R
  have Sp : 0< volume S := Metric.measure_closedBall_pos _ _ Rp
  have Sf : volume S≠⊤ := measure_closedBall_lt_top.ne
  obtain ⟨μ,pr,me⟩ : ∃μ:Measure Space,IsProbabilityMeasure μ ∧ μ=(volume S)⁻¹•volume.restrict S := ⟨_,ProbabilityTheory.cond_isProbabilityMeasure_of_finite Sp.ne' Sf,rfl⟩
  have wp : 0<(volume S)⁻¹.toReal := ENNReal.toReal_pos (by simpa) (by simpa using Sp.ne')
  obtain ⟨a,ap,ae⟩ : ∃a:ℝ,0< a ∧ (volume S)⁻¹.toReal=a^2 := ⟨_,sqrt_pos.2 wp,(sq_sqrt wp.le).symm⟩
  have I (g:Space→ℝ) (h:∀y∉ S,g y=0) : ∫y,g y ∂μ=a^2*∫y,g y := by rw [me,integral_smul_measure,ae,setIntegral_eq_integral_of_forall_compl_eq_zero h,smul_eq_mul]
  have z (x:Fin N→Space) i (h:x i∉ S) : x∉ tsupport f := fun k=>h (mem_closedBall_zero_iff.2 ((norm_le_pi_norm x i).trans (mem_closedBall_zero_iff.1 (hR k))))
  have z0 (x:Fin N→Space) (i:Fin N) (h:x i∉ S) : f x=0 := image_eq_zero_of_notMem_tsupport (z x i h)
  have z1 (x:Fin N→Space) (i:Fin N) (h:x i∉ S) (u:Fin N→Space) : Dv u f x=0 := by rw [Dv,fderiv_of_notMem_tsupport ℝ (z x i h)]; /-> ⊢ 0 u = 0 -/ rfl
  have J (g:BA N) (h:∀x i,x i∉ S → g.1 x=0) : EX μ g=(a^2)^N*∫x,g.1 x := by
    have : Measure.pi (fun _:Fin N=>μ)=(volume S)⁻¹^N•volume.restrict (Set.univ.pi fun _=>S) := Measure.pi_eq fun t _=>by
      --> t : Fin N → Set Space;  x✝ : ∀ (i : Fin N), MeasurableSet (t i)
      --> ⊢ ((volume S)⁻¹ ^ N • volume.restrict (Set.univ.pi fun x => S)) (Set.univ.pi t) = ∏ i, μ (t i)
      rw [volume_pi,Measure.restrict_pi_pi,Measure.smul_apply,Measure.pi_pi]; /-> ⊢ (volume S)⁻¹ ^ N • ∏ i, (volume.restrict S) (t i) = ∏ i, μ (t i) -/ simp [me,prod_mul_distrib]
    --> this : (Measure.pi fun x => μ) = (volume S)⁻¹ ^ N • volume.restrict (Set.univ.pi fun x => S)
    change ∫x,g.1 x ∂_=_
    --> ⊢ (∫ (x : Fin N → Space), ↑g x ∂Measure.pi fun x => μ) = (a ^ 2) ^ N * ∫ (x : Fin N → Space), ↑g x
    rw [this,integral_smul_measure,ENNReal.toReal_pow,ae,setIntegral_eq_integral_of_forall_compl_eq_zero fun x k=>by simp at k; exact k.elim (h x),smul_eq_mul]
  have cf:=s.continuous
  --> cf : Continuous f
  have fn:=csni cf cs
  --> fn : Ni f
  have dn u : Ni (Dv u f) := csni (Dvc s u) (cs.fderiv_apply ℝ u)
  have vn (i:Fin N) := (Vb.comp (measurable_pi_apply i)).ni fn.sq
  --> vn : ∀ (i : Fin N), Ni fun x => V (x i) * f x ^ 2
  have cs2 {E:Type} [TopologicalSpace E] {f:E→ℝ} (h:HasCompactSupport f) (g:E→ℝ) : HasCompactSupport fun x=>g x*f x^2 := by simp only [pow_two]; /-> ⊢ HasCompactSupport fun x => g x * (f x * f x) -/ exact h.mul_left.mul_left
  let F i : BA N := ⟨fun x=>τ*∑k,Dv (ev i k) f x^2+V (x i)*f x^2,(((Ni.sum fun k _=>(dn _).sq).cm τ).add (vn i)).b⟩
  let G (i j:Fin N) : BA N := ⟨fun x=>v (x i,x j)*f x^2,(csni (by fun_prop) (cs2 cs _)).b⟩
  have I' p (g:Space→ℝ) (h:∀y∉ S,g y=0) : ∫y,a⁻¹*o p y*g y ∂μ=a*∫y,o p y*g y := by
    rw [I _ fun y k=>by simp [h y k]]; simp only [mul_assoc,integral_const_mul]; /-> ⊢ a ^ 2 * (a⁻¹ * ∫ (a : Space), o p a * g a) = a * ∫ (y : Space), o p y * g y -/ field_simp
  have := mbp μ C hp (fun p y=>a⁻¹*o p y) (fun p=>((ob p).cm _).b) (fun c=>?_) ⟨f,fn.b⟩ pa F G (fun i x=>?_) (fun i j n x X hX=>?_)
  --> this : 0 ≤ c * (EX μ) (⟨f, ⋯⟩ * ⟨f, ⋯⟩) + ∑ i, ((EX μ) (F i) + ∑ j < i, (EX μ) (G i j))
  · rw [J _ fun x i h=>by simp [z0 x i h]] at this
    --> this : 0 ≤ c * ((a ^ 2) ^ N * ∫ (x : Fin N → Space), ↑(⟨f, ⋯⟩ * ⟨f, ⋯⟩) x) + …
    have e i : EX μ (F i)=(a^2)^N*(τ*Ki f i+∫x,V (x i)*f x^2) := by
      rw [J _ fun x i h=>by simp [F,z0 x i h,z1 x i h]]; congr 1
      --> ⊢ ∫ (x : Fin N → Space), ↑(F i) x = τ * Ki f i + ∫ (x : Fin N → Space), V (x i) * f x ^ 2
      exact (((HI.sum univ fun k _=>hi (dn (ev i k)).sq.i).cm τ).add (hi (vn i).i)).e
    simp only [e,fun i j=>J (G i j) fun x i h=>by simp [G,z0 x i h],←mul_sum,mul_left_comm c,←mul_add] at this
    --> this : 0 ≤ (a ^ 2) ^ N * ((c * …) + ∑ i, ((τ * Ki f i + ∫ (x : Fin N → Space), V (x i) * f x ^ 2) + ∑ i_1 < i, ∫ (x : Fin N → Space), ↑(G i i_1) x))
    simpa only [G,bam,pow_two] using nonneg_of_mul_nonneg_right this (by positivity)
  --> C : Cert N m c✝ g Z;  c : ℕ → ℝ
  --> ⊢ ∫ (y : Space), lc m c (fun p y => a⁻¹ * o p y) y ^ 2 ∂μ ≤ ∑ p ∈ range m, c p ^ 2
  · have n : Ni (lc m c o) := Ni.sum fun p _=>(ob p).cm _
    refine le_trans (le_of_eq ?_) ((setIntegral_le_integral (s:=S) n.sq.i (ae_of_all _ fun _=>sq_nonneg _)).trans (H c))
    --> ⊢ ∫ (y : Space), lc m c (fun p y => a⁻¹ * o p y) y ^ 2 ∂μ = ∫ (x : Space) in S, lc m c o x ^ 2
    simp only [me,integral_smul_measure,ae,lc,mul_left_comm _ a⁻¹,←mul_sum,mul_pow,integral_const_mul,smul_eq_mul]; /-> ⊢ a⁻¹ ^ 2 * (a ^ 2 * ∫ (a : Space) in S, (∑ i ∈ range m, c i * o i a) ^ 2 ∂volume) = ∫ (x : Space) in S, (∑ i ∈ range m, c i * o i x) ^ 2 -/ field_simp
  --> i : Fin N;  x : Fin N → Space
  --> ⊢ (S2 m fun p q => h p q * ((∫ (y : Space), a⁻¹ * o p y * ↑⟨f, ⋯⟩ (update x i y) ∂μ) * ∫ (y : Space), a⁻¹ * o q y * ↑⟨f, ⋯⟩ (update x i y) ∂μ)) ≤ ↑((PX μ i) (F i)) x
  · have w : W1 fun y=>f (update x i y) := csW1 (s.comp (contDiff_update _ x i)) (csu cs x i)
    have d k y : Dv (ek k) (fun y=>f (update x i y)) y=Dv (ev i k) f (update x i y) := Dve w.s (Dvl0 s _ _) (fun t=>by congr 1; funext j; by_cases e:j=i <;> simp [ev,e]) rfl
    rw [PXe,I _ fun y k=>by simp [F,z0 (update x i y) i (by simpa),z1 (update x i y) i (by simpa)]]
    --> ⊢ … ≤ a ^ 2 * ∫ (y : Space), ↑(F i) (update x i y)
    simp only [fun p=>I' p _ fun y k=>z0 (update x i y) i (by simpa)]
    --> ⊢ (S2 m fun p q => h p q * ((a * ∫ (y : Space), o p y * f (update x i y)) * (a * ∫ (y : Space), o q y * f (update x i y)))) ≤ …
    refine le_trans (le_of_eq ?_) ((mul_le_mul_of_nonneg_left (A _ w) (sq_nonneg a)).trans_eq ?_)
    --> ⊢ … = a ^ 2 * S2 m fun p q => h p q * ((ip (o p) fun y => f (update x i y)) * ip (o q) fun y => f (update x i y))
    · unfold S2 ip; /-> ⊢ ∑ p ∈ range m, ∑ q ∈ range m, (fun p q => …) p q = a ^ 2 * ∑ p ∈ range m, ∑ q ∈ range m, (fun p q => h p q * ((∫ (x_1 : Space), o p x_1 * (fun y => f (update x i y)) x_1) * ∫ (x_1 : Space), o q x_1 * (fun y => f (update x i y)) x_1)) p q -/ sr
    --> ⊢ (a ^ 2 * AF τ V (fun y => f (update x i y)) fun y => f (update x i y)) = …
    · congr 1; symm
      --> ⊢ ∫ (y : Space), ↑(F i) (update x i y) = AF τ V (fun y => f (update x i y)) fun y => f (update x i y)
      exact (((HI.sum univ fun k _=>hi ((w.d k).mul (w.d k)).i).cm τ).add (hi (Vb.ni (w.n.mul w.n)).i)).eq fun y=>by simp [F,d,pow_two]
  --> i j : Fin N;  n : i ≠ j;  x : Fin N → Space;  X : ℕ → ℕ → ℝ
  --> hX : ∀ (p q : ℕ), X p q = ∫ (y : Space), a⁻¹ * o p y * ∫ (z : Space), a⁻¹ * o q z * ↑⟨f, ⋯⟩ (update (update x i y) j z) ∂μ ∂μ
  --> ⊢ (S4 m fun p q r s => (Z p q r s + Z q p s r) * (X p q * X r s)) ≤ ↑((PX μ i) ((PX μ j) (G i j))) x
  · let u (z:Space×Space) := f (update (update x i z.1) j z.2)
    have uc : Continuous u := by fun_prop
    have u1 y z (k:y∉ S) : u (y,z)=0 := z0 _ i (by simpa [n])
    have u2 y z (k:z∉ S) : u (y,z)=0 := z0 _ j (by simpa)
    have us : HasCompactSupport u := .intro (K:=S×ˢS) ((isCompact_closedBall _ _).prod (isCompact_closedBall _ _)) fun z k=>(not_and_or.1 k).elim (u1 _ _) (u2 _ _)
    have e p q : X p q=a^2*∫z,o p z.1*o q z.2*u z := by
      rw [hX]; change ∫y,_*∫z,_*u (y,z) ∂μ ∂μ=_
      --> ⊢ ∫ (y : Space), a⁻¹ * o p y * ∫ (z : Space), a⁻¹ * o q z * u (y, z) ∂μ ∂μ = …
      simp only [fun y=>I' q _ (u2 y)]
      --> ⊢ ∫ (y : Space), a⁻¹ * o p y * (a * ∫ (y_1 : Space), o q y_1 * u (y, y_1)) ∂μ = …
      rw [I' _ _ fun y k=>by simp [u1 y _ k],Measure.volume_eq_prod,integral_prod _ ((((ob p).b.comp measurable_fst).mul ((ob q).b.comp measurable_snd)).ni (csni uc us)).i]
      --> ⊢ a * ∫ (y : Space), o p y * … = a ^ 2 * ∫ (x : Space) (y : Space), o p (x, y).1 * o q (x, y).2 * u (x, y)
      simp only [mul_assoc,mul_left_comm _ a,integral_const_mul,pow_two]
    refine le_trans (le_of_eq ?_) ((mul_le_mul_of_nonneg_left (B u uc us) (sq_nonneg (a^2))).trans_eq ?_)
    --> ⊢ … = (a ^ 2) ^ 2 * S4 m fun p q r s => (Z p q r s + Z q p s r) * ((∫ (z : Space × Space), o p z.1 * o q z.2 * u z) * ∫ (z : Space × Space), o r z.1 * o s z.2 * u z)
    · simp only [S4,e]; sr
    --> ⊢ (a ^ 2) ^ 2 * ∫ (z : Space × Space), v z * u z ^ 2 = ↑((PX μ i) ((PX μ j) (G i j))) x
    · simp only [PXe,G,Function.update_self,Function.update_of_ne n]
      --> ⊢ … = ∫ (y : Space), ∫ (y_1 : Space), v (y, y_1) * f (update (update x i y) j y_1) ^ 2 ∂μ ∂μ
      change _=∫y,∫z,v (y,z)*u (y,z)^2 ∂μ ∂μ
      --> ⊢ … = ∫ (y : Space), ∫ (z : Space), v (y, z) * u (y, z) ^ 2 ∂μ ∂μ
      simp only [fun y=>I (fun z=>v (y,z)*u (y,z)^2) fun z k=>by simp [u2 y z k]]
      --> ⊢ … = ∫ (y : Space), a ^ 2 * ∫ (z : Space), v (y, z) * u (y, z) ^ 2 ∂μ
      rw [I _ fun y k=>by simp [u1 y _ k],Measure.volume_eq_prod,integral_prod _ (csni (by fun_prop) (cs2 us v)).i,integral_const_mul]; /-> ⊢ (a ^ 2) ^ 2 * ∫ (x : Space) (y : Space), v (x, y) * u (x, y) ^ 2 = a ^ 2 * (a ^ 2 * ∫ (a : Space) (z : Space), v (a, z) * u (a, z) ^ 2) -/ ring

namespace FK
open scoped RealInnerProductSpace
abbrev FS (ι:Type) := EuclideanSpace ℝ (Finset ι)
section
variable {ι:Type} [Fintype ι] [DecidableEq ι]
def s1 (p q:ι) : ℝ := if Fintype.equivFin ι q<Fintype.equivFin ι p then -1 else 1
def sg (p:ι) (S:Finset ι) := ∏q∈S,s1 p q
lemma s1s {p q:ι} (h:p≠q) : s1 p q=1 ∧ s1 q p= -1 ∨ s1 p q= -1 ∧ s1 q p=1 := by
  obtain k|k := ((Fintype.equivFin ι).injective.ne h).lt_or_gt <;> simp [s1,k,k.not_gt]
lemma sg2 (p:ι) (S) : sg p S*sg p S=1 := by rw [sg,←prod_mul_distrib]; /-> ⊢ ∏ x ∈ S, s1 p x * s1 p x = 1 -/ exact prod_eq_one fun q _=>by unfold s1; /-> q : ι;  x✝ : q ∈ S  ⊢ ((if (Fintype.equivFin ι) q < (Fintype.equivFin ι) p then -1 else 1) * if (Fintype.equivFin ι) q < (Fintype.equivFin ι) p then -1 else 1) = 1 -/ split_ifs <;> simp
lemma sgi (p:ι) {q S} (h:q∉S) : sg p (insert q S)=s1 p q*sg p S := prod_insert h
def an (p:ι) : Module.End ℝ (FS ι) where
  toFun X := .toLp 2 fun S=>if p∈S then 0 else sg p S*X (insert p S)
  map_add' X Y := by ext S; /-> S : Finset ι  ⊢ (WithLp.toLp 2 fun S => if p ∈ S then 0 else sg p S * (X + Y).ofLp (insert p S)).ofLp S = ((WithLp.toLp 2 fun S => if p ∈ S then 0 else sg p S * X.ofLp (insert p S)) + WithLp.toLp 2 fun S => if p ∈ S then 0 else sg p S * Y.ofLp (insert p S)).ofLp S -/ by_cases h:p∈S <;> simp [h,mul_add]
  map_smul' c X := by ext S; /-> S : Finset ι  ⊢ (WithLp.toLp 2 fun S => if p ∈ S then 0 else sg p S * (c • X).ofLp (insert p S)).ofLp S = ((RingHom.id ℝ) c • WithLp.toLp 2 fun S => if p ∈ S then 0 else sg p S * X.ofLp (insert p S)).ofLp S -/ simp [mul_left_comm]
def cr (p:ι) : Module.End ℝ (FS ι) where
  toFun X := .toLp 2 fun S=>if p∈S then sg p (S.erase p)*X (S.erase p) else 0
  map_add' X Y := by ext S; /-> S : Finset ι  ⊢ (WithLp.toLp 2 fun S => if p ∈ S then sg p (S.erase p) * (X + Y).ofLp (S.erase p) else 0).ofLp S = ((WithLp.toLp 2 fun S => if p ∈ S then sg p (S.erase p) * X.ofLp (S.erase p) else 0) + WithLp.toLp 2 fun S => if p ∈ S then sg p (S.erase p) * Y.ofLp (S.erase p) else 0).ofLp S -/ by_cases h:p∈S <;> simp [h,mul_add]
  map_smul' c X := by ext S; /-> S : Finset ι  ⊢ (WithLp.toLp 2 fun S => if p ∈ S then sg p (S.erase p) * (c • X).ofLp (S.erase p) else 0).ofLp S = ((RingHom.id ℝ) c • WithLp.toLp 2 fun S => if p ∈ S then sg p (S.erase p) * X.ofLp (S.erase p) else 0).ofLp S -/ simp [mul_left_comm]
lemma ane (p:ι) (X S) : an p X S=if p∈S then 0 else sg p S*X (insert p S) := rfl
lemma cre (p:ι) (X S) : cr p X S=if p∈S then sg p (S.erase p)*X (S.erase p) else 0 := rfl
lemma ine (X Y:FS ι) : ⟪X,Y⟫=∑S,X S*Y S := by simp [PiLp.inner_apply,mul_comm]
lemma ad (p:ι) (X Y) : ⟪X,cr p Y⟫=⟪an p X,Y⟫ := by
  simp only [ine,ane,cre]
  --> ⊢ (∑ x, X.ofLp x * if p ∈ x then sg p (x.erase p) * Y.ofLp (x.erase p) else 0) = ∑ x, (if p ∈ x then 0 else sg p x * X.ofLp (insert p x)) * Y.ofLp x
  have : Function.Involutive fun S:Finset ι=>if p∈S then S.erase p else insert p S := fun S=>by by_cases h:p∈S <;> simp [h]
  refine Fintype.sum_bijective _ this.bijective _ _ fun S=>?_
  --> S : Finset ι
  --> ⊢ (X.ofLp S * if p ∈ S then sg p (S.erase p) * Y.ofLp (S.erase p) else 0) = (if p ∈ if p ∈ S then S.erase p else insert p S then 0 else sg p (if p ∈ S then S.erase p else insert p S) * X.ofLp (insert p (if p ∈ S then S.erase p else insert p S))) * Y.ofLp (if p ∈ S then S.erase p else insert p S)
  by_cases h:p∈S <;> simp [h]; /-> h : p ∈ S  ⊢ X.ofLp S * (sg p (S.erase p) * Y.ofLp (S.erase p)) = sg p (S.erase p) * X.ofLp S * Y.ofLp (S.erase p) -/ ring
lemma ad' (p:ι) (X Y) : ⟪cr p X,Y⟫=⟪X,an p Y⟫ := by rw [real_inner_comm,ad,real_inner_comm]
lemma aa (p q:ι) (X) : an p (an q X)= -an q (an p X) := by
  ext S; by_cases e:p=q
  --> S : Finset ι;  e : p = q  ⊢ ((an p) ((an q) X)).ofLp S = (-(an q) ((an p) X)).ofLp S
  · simp [ane,e]
  --> S : Finset ι;  e : ¬p = q  ⊢ ((an p) ((an q) X)).ofLp S = (-(an q) ((an p) X)).ofLp S
  by_cases h:p∈S <;> by_cases k:q∈S <;> simp [ane,h,k,e,Ne.symm e,sgi]
  --> h : p ∉ S;  k : q ∉ S
  --> ⊢ sg p S * (s1 q p * sg q S * X.ofLp (insert q (insert p S))) = -(sg q S * (s1 p q * sg p S * X.ofLp (insert p (insert q S))))
  rw [insert_comm]; /-> ⊢ sg p S * (s1 q p * sg q S * X.ofLp (insert p (insert q S))) = … -/ obtain u|u:=s1s e <;> rw [u.1,u.2] <;> ring
lemma cc (p q:ι) (X) : cr p (cr q X)= -cr q (cr p X) := ext_inner_left ℝ fun Y=>by simp only [inner_neg_right,ad]; rw [aa]; /-> ⊢ ⟪-(an p) ((an q) Y), X⟫ = -⟪(an p) ((an q) Y), X⟫ -/ simp
lemma cae (p:ι) (X S) : cr p (an p X) S=if p∈S then X S else 0 := by by_cases h:p∈S <;> simp [ane,cre,h,←mul_assoc,sg2]
lemma ac (p q:ι) (X) : an p (cr q X)=(if p=q then (1:ℝ) else 0)•X-cr q (an p X) := by
  ext S; by_cases e:p=q
  --> S : Finset ι;  e : p = q
  --> ⊢ ((an p) ((cr q) X)).ofLp S = ((if p = q then 1 else 0) • X - (cr q) ((an p) X)).ofLp S
  · subst e; /-> ⊢ ((an p) ((cr p) X)).ofLp S = ((if p = p then 1 else 0) • X - (cr p) ((an p) X)).ofLp S -/ by_cases h:p∈S <;> simp [ane,cre,h,←mul_assoc,sg2]
  --> S : Finset ι;  e : ¬p = q
  --> ⊢ ((an p) ((cr q) X)).ofLp S = ((if p = q then 1 else 0) • X - (cr q) ((an p) X)).ofLp S
  by_cases h:p∈S <;> by_cases k:q∈S <;> simp [ane,cre,h,k,e,Ne.symm e]
  --> h : p ∉ S;  k : q ∈ S
  --> ⊢ sg p S * (sg q ((insert p S).erase q) * X.ofLp ((insert p S).erase q)) = -(sg q (S.erase q) * (sg p (S.erase q) * X.ofLp (insert p (S.erase q))))
  have := sgi p (notMem_erase q S); rw [insert_erase k] at this
  --> this : sg p S = s1 p q * sg p (S.erase q)
  rw [this,erase_insert_of_ne e,sgi q (by simp [h])]; /-> ⊢ s1 p q * sg p (S.erase q) * (s1 q p * sg q (S.erase q) * X.ofLp (insert p (S.erase q))) = … -/ obtain u|u:=s1s e <;> rw [u.1,u.2] <;> ring
lemma aai (p q:ι) (X Y) : ⟪an p X,an q Y⟫=(if q=p then 1 else 0)*⟪X,Y⟫-⟪cr q X,cr p Y⟫ := by
  rw [ad' q,ac,inner_sub_right,real_inner_smul_right,ad]; /-> ⊢ ⟪(an p) X, (an q) Y⟫ = (if q = p then 1 else 0) * ⟪X, Y⟫ - ((if q = p then 1 else 0) * ⟪X, Y⟫ - ⟪(an p) X, (an q) Y⟫) -/ ring
variable {G:Type} [AddCommGroup G] {w:ι→G} {n k:G} {X Y:FS ι}
def Gr (w:ι→G) (n:G) : Submodule ℝ (FS ι) where
  carrier := {X | ∀S,∑p∈S,w p≠n→X S=0}
  add_mem' a b S h := by simp [a S h,b S h]
  zero_mem' S h := rfl
  smul_mem' c X a S h := by simp [a S h]
lemma gan (h:X∈Gr w n) (p) : an p X∈Gr w (n-w p) := fun S k=>by
  --> ⊢ ((an p) X).ofLp S = 0
  rw [ane]; split_ifs with m; /-> m : p ∈ S  ⊢ 0 = 0 -/ rfl
  --> m : p ∉ S  ⊢ sg p S * X.ofLp (insert p S) = 0
  rw [h _ (by rw [sum_insert m]; rintro rfl; simp at k),mul_zero]
lemma gcr (h:X∈Gr w n) (p) : cr p X∈Gr w (n+w p) := fun S k=>by
  --> ⊢ ((cr p) X).ofLp S = 0
  rw [cre]; split_ifs with m; swap; /-> m : p ∉ S  ⊢ 0 = 0 -/ rfl
  --> m : p ∈ S  ⊢ sg p (S.erase p) * X.ofLp (S.erase p) = 0
  rw [h _ (by rintro rfl; exact k (sum_erase_add _ _ m).symm),mul_zero]
lemma gcg (h:X∈Gr w n) (e:n=k) : X∈Gr w k := e ▸ h
lemma gor (h:X∈Gr w n) (g:Y∈Gr w k) (e:n≠k) : ⟪X,Y⟫=0 := by
  rw [ine]; refine sum_eq_zero fun S _=>?_
  --> S : Finset ι;  x✝ : S ∈ univ  ⊢ X.ofLp S * Y.ofLp S = 0
  by_cases u:∑p∈S,w p=n
  --> u : ∑ p ∈ S, w p = n
  · rw [g S (u ▸ e),mul_zero]
  --> u : ¬∑ p ∈ S, w p = n
  · rw [h S u,zero_mul]
lemma gnum {w:ι→ℝ} {n} (h:X∈Gr w n) (Y) : ∑p,w p*⟪an p X,an p Y⟫=n*⟪X,Y⟫ := by
  simp only [←ad]; simp only [ine,cae,mul_sum]; rw [sum_comm]; refine sum_congr rfl fun S _=>?_
  --> S : Finset ι;  x✝ : S ∈ univ
  --> ⊢ ∑ x, w x * (X.ofLp S * if x ∈ S then Y.ofLp S else 0) = n * (X.ofLp S * Y.ofLp S)
  by_cases u:∑p∈S,w p=n
  --> u : ∑ p ∈ S, w p = n
  · simp [←sum_mul,u]
  --> u : ¬∑ p ∈ S, w p = n
  · simp [h S u]
variable {I A:Type} [Fintype I] [DecidableEq I] [Fintype A] [DecidableEq A]
def dd {I:Type} [DecidableEq I] (i j:I) : ℝ := if i=j then 1 else 0
def thh (t:I→I→A→A→ℝ) (i j k l:I) := (∑a,∑b,t i j a b*t k l a b)/2
def th (t:I→I→A→A→ℝ) (i k:I) := ∑j,thh t i j k j
def tn (t:I→I→A→A→ℝ) := 1+(∑i,th t i i)/2
def tp (t:I→I→A→A→ℝ) (a c:A) := ∑b,(∑i,∑j,t i j a b*t i j c b)/2
lemma cidv (o:I→ι) (v:A→ι) (e:Function.Bijective (Sum.elim o v)) (t:I→I→A→A→ℝ) (t1:∀i j a b,t j i a b= -t i j a b) (t2:∀i j a b,t i j b a= -t i j a b) :
    ∃X:FS ι,(∀w:ι→ℝ,(∀i j a b,t i j a b=0 ∨ w (o i)+w (o j)=w (v a)+w (v b))→X∈Gr w (∑i,w (o i))) ∧ ⟪X,X⟫=tn t ∧
      (∃w:ι→ZMod 2,(∀i,w (o i)=0) ∧ (∀a,w (v a)=1) ∧ X∈Gr w 0) ∧
      (∀i k,⟪cr (o i) X,cr (o k) X⟫=th t i k) ∧ (∀a c,⟪an (v a) X,an (v c) X⟫=tp t a c) ∧
      (∀i j k l,⟪cr (o i) (cr (o j) X),cr (o k) (cr (o l) X)⟫=thh t i j k l) ∧
      (∀a b c d,⟪an (v b) (an (v a) X),an (v d) (an (v c) X)⟫=(∑i,∑j,t i j a b*t i j c d)/2) ∧
      (∀i a k c,⟪cr (o i) (an (v a) X),cr (o k) (an (v c) X)⟫=∑j,∑b,t i j a b*t k j c b) ∧
      ∀i j a b,⟪an (o j) (an (o i) X),an (v b) (an (v a) X)⟫=t i j a b := by
  have oo i j : o i=o j↔i=j := by simpa using e.1.eq_iff (a:=.inl i) (b:=.inl j)
  have vv i j : v i=v j↔i=j := by simpa using e.1.eq_iff (a:=.inr i) (b:=.inr j)
  have ov i j : o i≠v j := by simpa using e.1.eq_iff (a:=.inl i) (b:=.inr j)
  have vo i j := (ov i j).symm
  --> vo : ∀ (i : I) (j : A), v j ≠ o i
  have sm (f:ι→ℝ) : ∑p,f p=∑i,f (o i)+∑a,f (v a) := by rw [←e.sum_comp]; /-> ⊢ ∑ i, f (Sum.elim o v i) = ∑ i, f (o i) + ∑ a, f (v a) -/ simp
  obtain ⟨F,Fg,F1,Fo,Fv⟩ : ∃F:FS ι,(∀(G:Type) [AddCommGroup G] (w:ι→G),F∈Gr w (∑i,w (o i))) ∧ ⟪F,F⟫=1 ∧ (∀i,cr (o i) F=0) ∧ ∀a,an (v a) F=0 := by
    refine ⟨.single (univ.image o) 1,fun G _ w S h=>?_,by simp,fun i=>?_,fun a=>?_⟩
    --> G : Type;  x✝ : AddCommGroup G;  w : ι → G;  S : Finset ι;  h : ∑ p ∈ S, w p ≠ ∑ i, w (o i)
    --> ⊢ (EuclideanSpace.single (image o univ) 1).ofLp S = 0
    · simp; rintro rfl; /-> h : ∑ p ∈ image o univ, w p ≠ ∑ i, w (o i)  ⊢ False -/ exact h (sum_image fun i _ j _=>(oo i j).1)
    --> i : I  ⊢ (cr (o i)) (EuclideanSpace.single (image o univ) 1) = 0
    · ext S; have : S.erase (o i)≠univ.image o := fun h=>by simpa using h.ge (mem_image_of_mem o (mem_univ i))
      --> S : Finset ι  ⊢ ((cr (o i)) (EuclideanSpace.single (image o univ) 1)).ofLp S = WithLp.ofLp 0 S
      simp [cre,this]
    --> a : A  ⊢ (an (v a)) (EuclideanSpace.single (image o univ) 1) = 0
    · ext S; have : insert (v a) S≠univ.image o := fun h=>by simpa [ov] using h.le (mem_insert_self _ _)
      --> S : Finset ι  ⊢ ((an (v a)) (EuclideanSpace.single (image o univ) 1)).ofLp S = WithLp.ofLp 0 S
      simp [ane,this]
  have ca i j Y : cr (o i) (an (o j) Y)=(if j=i then (1:ℝ) else 0)•Y-an (o j) (cr (o i) Y) := by rw [ac]; /-> ⊢ (cr (o i)) ((an (o j)) Y) = (if j = i then 1 else 0) • Y - ((if o j = o i then 1 else 0) • Y - (cr (o i)) ((an (o j)) Y)) -/ simp [oo]
  have av a i Y : an (v a) (cr (o i) Y)= -cr (o i) (an (v a) Y) := by simp [ac,vo]
  obtain ⟨D,Dg,Dq⟩ : ∃D:FS ι,(∀(G:Type) [AddCommGroup G] (w:ι→G) n,(∀i j a b,t i j a b=0 ∨ ∑i,w (o i)-w (o i)-w (o j)+w (v b)+w (v a)=n)→D∈Gr w n) ∧
      ∀i j a b,cr (o i) (cr (o j) (an (v b) (an (v a) D)))=t i j a b•F := by
    refine ⟨(1/4:ℝ)•∑a,∑b,∑i,∑j,t i j a b•cr (v a) (cr (v b) (an (o j) (an (o i) F))),fun G _ w n h=>?_,fun i j a b=>?_⟩
    --> G : Type;  x✝ : AddCommGroup G;  w : ι → G;  n : G
    --> h : ∀ (i j : I) (a b : A), t i j a b = 0 ∨ ∑ i, w (o i) - w (o i) - w (o j) + w (v b) + w (v a) = n
    --> ⊢ (1 / 4) • ∑ a, ∑ b, ∑ i, ∑ j, t i j a b • (cr (v a)) ((cr (v b)) ((an (o j)) ((an (o i)) F))) ∈ Gr w n
    · refine Submodule.smul_mem _ _ (sum_mem fun a _=>sum_mem fun b _=>sum_mem fun i _=>sum_mem fun j _=>?_)
      --> a : A;  x✝³ : a ∈ univ;  b : A;  x✝² : b ∈ univ;  i : I;  x✝¹ : i ∈ univ;  j : I;  x✝ : j ∈ univ
      obtain h|h:=h i j a b
      --> h : t i j a b = 0
      · simp [h]
      --> h : ∑ i, w (o i) - w (o i) - w (o j) + w (v b) + w (v a) = n
      · exact Submodule.smul_mem _ _ (gcg (gcr (gcr (gan (gan (Fg G w) _) _) _) _) h)
    --> i j : I;  a b : A
    --> ⊢ (cr (o i)) ((cr (o j)) ((an (v b)) ((an (v a)) ((1 / 4) • ∑ a, ∑ b, ∑ i, ∑ j, t i j a b • (cr (v a)) ((cr (v b)) ((an (o j)) ((an (o i)) F))))))) = t i j a b • F
    · have z a i j : an (v a) (an (o j) (an (o i) F))=0 := by rw [aa,aa (v a),Fv]; /-> ⊢ -(an (o j)) (-(an (o i)) 0) = 0 -/ simp
      simp only [map_smul,map_sum,ac,map_sub,z,map_zero,sub_zero,smul_zero,ca,Fo,oo,vv]
      simp [smul_sub,sum_sub_distrib,ite_smul,sum_ite_irrel]
      --> ⊢ 4⁻¹ • t i j a b • F - 4⁻¹ • t j i a b • F - (4⁻¹ • t i j b a • F - 4⁻¹ • t j i b a • F) = t i j a b • F
      simp only [t1 i j,t2 i j a b]; /-> ⊢ 4⁻¹ • t i j a b • F - 4⁻¹ • -t i j a b • F - (4⁻¹ • -t i j a b • F - 4⁻¹ • - -t i j a b • F) = t i j a b • F -/ module
  have ex (G:Type) (a b:G) : ∃w:ι→G,(∀i,w (o i)=a) ∧ ∀i,w (v i)=b := ⟨fun p=>if ∃i,o i=p then a else b,by simp,by simp [ov]⟩
  obtain ⟨w,w0,w1⟩:=ex ℝ 0 1; obtain ⟨u,u0,u1⟩:=ex ℝ 1 0; obtain ⟨z,z0,z1⟩:=ex (ZMod 2) 0 1
  --> w : ι → ℝ;  w0 : ∀ (i : I), w (o i) = 0;  w1 : ∀ (i : A), w (v i) = 1;  u : ι → ℝ
  --> u0 : ∀ (i : I), u (o i) = 1;  u1 : ∀ (i : A), u (v i) = 0;  z : ι → ZMod 2
  --> z0 : ∀ (i : I), z (o i) = 0;  z1 : ∀ (i : A), z (v i) = 1
  have Dw := Dg _ w 2 (by norm_num [w0,w1])
  --> Dw : D ∈ Gr w 2
  have Du := Dg _ u (Fintype.card I-1-1) (by simp [u0,u1])
  --> Du : D ∈ Gr u (↑(Fintype.card I) - 1 - 1)
  have NP {X n} (h:X∈Gr w n) (k:ℝ) (e:n=k) (p:k≠0:=by norm_num) Y : ⟪X,Y⟫=(∑a,⟪an (v a) X,an (v a) Y⟫)/k := by
    rw [eq_div_iff p,mul_comm,←e,←gnum h,sm]; /-> ⊢ ∑ i, w (o i) * ⟪(an (o i)) X, (an (o i)) Y⟫ + ∑ a, w (v a) * ⟪(an (v a)) X, (an (v a)) Y⟫ = ∑ a, ⟪(an (v a)) X, (an (v a)) Y⟫ -/ simp [w0,w1]
  have NH {X n} (h:X∈Gr u n) (k:ℝ) (e:n+k=Fintype.card I) (p:k≠0:=by norm_num) Y : ⟪X,Y⟫=(∑i,⟪cr (o i) X,cr (o i) Y⟫)/k := by
    have := gnum h Y; simp [sm,u0,u1,aai,←e] at this; rw [eq_div_iff p]; /-> this : (n + k) * ⟪X, Y⟫ - ∑ x, ⟪(cr (o x)) X, (cr (o x)) Y⟫ = n * ⟪X, Y⟫  ⊢ ⟪X, Y⟫ * k = ∑ i, ⟪(cr (o i)) X, (cr (o i)) Y⟫ -/ linarith
  have FF (a b:ℝ) : ⟪a•F,b•F⟫=a*b := by rw [real_inner_smul_left,real_inner_smul_right,F1,mul_one]
  have DF : ⟪D,F⟫=0 := gor Dw (Fg _ w) (by simp [w0])
  have q i j k l a c : ⟪cr (o i) (cr (o j) (an (v a) D)),cr (o k) (cr (o l) (an (v c) D))⟫=∑b,t i j a b*t k l c b := by
    rw [NP (gcr (gcr (gan Dw _) _) _) 1 (by norm_num [w0,w1])]; /-> ⊢ (∑ a_1, ⟪(an (v a_1)) ((cr (o i)) ((cr (o j)) ((an (v a)) D))), (an (v a_1)) ((cr (o k)) ((cr (o l)) ((an (v c)) D)))⟫) / 1 = ∑ b, t i j a b * t k l c b -/ simp only [av,map_neg,neg_neg,Dq,FF,div_one]
  have hh i j k l : ⟪cr (o i) (cr (o j) D),cr (o k) (cr (o l) D)⟫=thh t i j k l := by
    rw [NP (gcr (gcr Dw _) _) 2 (by simp [w0])]; /-> ⊢ (∑ a, ⟪(an (v a)) ((cr (o i)) ((cr (o j)) D)), (an (v a)) ((cr (o k)) ((cr (o l)) D))⟫) / 2 = thh t i j k l -/ simp only [av,map_neg,neg_neg,q,thh]
  have h i k : ⟪cr (o i) D,cr (o k) D⟫=th t i k := by
    rw [NH (gcr Du _) 1 (by simp [u0]),div_one,th]; sc; /-> x✝ : x✝¹ ∈ univ  ⊢ ⟪(cr (o x✝¹)) ((cr (o i)) D), (cr (o x✝¹)) ((cr (o k)) D)⟫ = thh t i x✝¹ k x✝¹ -/ rw [cc,cc _ (o k),inner_neg_neg,hh]
  have pp a b c d : ⟪an (v b) (an (v a) D),an (v d) (an (v c) D)⟫=(∑i,∑j,t i j a b*t i j c d)/2 := by
    rw [NH (gan (gan Du _) _) 2 (by simp [u1]; ring),sum_comm]; congr 1; sc
    --> x✝¹ : I;  x✝ : x✝¹ ∈ univ
    --> ⊢ ⟪(cr (o x✝¹)) ((an (v b)) ((an (v a)) D)), (cr (o x✝¹)) ((an (v d)) ((an (v c)) D))⟫ = ∑ x, t x x✝¹ a b * t x x✝¹ c d
    rw [NH (gcr (gan (gan Du _) _) _) 1 (by simp [u0,u1])]; /-> ⊢ (∑ i, ⟪(cr (o i)) ((cr (o x✝¹)) ((an (v b)) ((an (v a)) D))), (cr (o i)) ((cr (o x✝¹)) ((an (v d)) ((an (v c)) D)))⟫) / 1 = ∑ x, t x x✝¹ a b * t x x✝¹ c d -/ simp only [Dq,FF,div_one]
  refine ⟨F+D,fun w h=>add_mem (Fg _ w) (Dg _ w _ fun i j a b=>(h i j a b).imp id fun h=>by linarith),?_,⟨z,z0,z1,add_mem (gcg (Fg _ z) (by simp [z0])) (Dg _ z _ fun _ _ _ _=>.inr (by simp [z0,z1]; rfl))⟩,?_,?_,?_,?_,?_,?_⟩
  --> ⊢ ⟪F + D, F + D⟫ = tn t
  · simp only [inner_add_left,inner_add_right,real_inner_comm D F,DF,F1]; rw [NH Du 2 (by ring)]; simp only [h,tn]; /-> ⊢ 1 + 0 + (0 + (∑ x, th t x x) / 2) = 1 + (∑ x, th t x x) / 2 -/ ring
  rotate_right
  --> ⊢ ∀ (i j : I) (a b : A), ⟪(an (o j)) ((an (o i)) (F + D)), (an (v b)) ((an (v a)) (F + D))⟫ = t i j a b
  · intro i j a b; rw [←ad,←ad]; simp only [map_add,Fv,zero_add,Dq,real_inner_smul_right,inner_add_left,F1,DF]; /-> i j : I;  a b : A  ⊢ t i j a b * 1 + t i j a b * 0 = t i j a b -/ ring
  --> ⊢ ∀ (i k : I), ⟪(cr (o i)) (F + D), (cr (o k)) (F + D)⟫ = th t i k
  all_goals simp only [map_add,Fo,Fv,zero_add]
  --> ⊢ ∀ (i k : I), ⟪(cr (o i)) D, (cr (o k)) D⟫ = th t i k
  · exact h
  --> ⊢ ∀ (a c : A), ⟪(an (v a)) D, (an (v c)) D⟫ = tp t a c
  · intro a c; rw [NP (gan Dw _) 1 (by norm_num [w1])]; /-> a c : A  ⊢ (∑ a_1, ⟪(an (v a_1)) ((an (v a)) D), (an (v a_1)) ((an (v c)) D)⟫) / 1 = tp t a c -/ simp only [pp,tp,div_one]
  --> ⊢ ∀ (i j k l : I), ⟪(cr (o i)) ((cr (o j)) D), (cr (o k)) ((cr (o l)) D)⟫ = thh t i j k l
  · exact hh
  --> ⊢ ∀ (a b c d : A), ⟪(an (v b)) ((an (v a)) D), (an (v d)) ((an (v c)) D)⟫ = (∑ i, ∑ j, t i j a b * t i j c d) / 2
  · exact pp
  --> ⊢ ∀ (i : I) (a : A) (k : I) (c : A), ⟪(cr (o i)) ((an (v a)) D), (cr (o k)) ((an (v c)) D)⟫ = ∑ j, ∑ b, t i j a b * t k j c b
  · intro i a k c; rw [NH (gcr (gan Du _) _) 1 (by simp [u0,u1]),div_one]; refine sum_congr rfl fun j _=>?_; /-> i : I;  a : A;  k : I;  c : A;  j : I;  x✝ : j ∈ univ  ⊢ ⟪(cr (o j)) ((cr (o i)) ((an (v a)) D)), (cr (o j)) ((cr (o k)) ((an (v c)) D))⟫ = ∑ b, t i j a b * t k j c b -/ rw [cc,cc _ (o k),inner_neg_neg,q]
def Ecid (t:I→I→A→A→ℝ) (o:I→ι) (v:A→ι) (h:ι→ι→ℝ) (V:ι→ι→ι→ι→ℝ) := ∑i,∑k,h (o i) (o k)*(dd k i*tn t-th t k i)+∑a,∑c,h (v a) (v c)*tp t a c
  +(∑i,∑j,∑k,∑l,V (o i) (o j) (o k) (o l)*(dd l j*(dd k i*tn t-th t k i)-dd i l*dd k j*tn t+dd i l*th t k j+dd k j*th t l i-dd k i*th t l j+thh t k l i j))/2
  +(∑a,∑b,∑c,∑d,V (v a) (v b) (v c) (v d)*((∑i,∑j,t i j a b*t i j c d)/2))/2+∑i,∑j,∑a,∑b,V (o i) (o j) (v a) (v b)*t i j a b
  +∑i,∑a,∑k,∑c,(V (o i) (v a) (o k) (v c)-V (o i) (v a) (v c) (o k))*(dd k i*tp t a c-∑j,∑b,t k j a b*t i j c b)
lemma sw22 {a b c d:Type} {A:Finset a} {B:Finset b} {C:Finset c} {D:Finset d} (f:a→b→c→d→ℝ) : ∑i∈A,∑j∈B,∑k∈C,∑l∈D,f i j k l=∑k∈C,∑l∈D,∑i∈A,∑j∈B,f i j k l := by
  simpa only [sum_product] using sum_comm (s:=A×ˢB) (t:=C×ˢD) (f:=fun x y=>f x.1 x.2 y.1 y.2)
lemma sw34 {a b c d:Type} {A:Finset a} {B:Finset b} {C:Finset c} {D:Finset d} (f:a→b→c→d→ℝ) : ∑i∈A,∑j∈B,∑k∈C,∑l∈D,f i j k l=∑i∈A,∑j∈B,∑l∈D,∑k∈C,f i j k l :=
  sum_congr rfl fun _ _=>sum_congr rfl fun _ _=>sum_comm
lemma cid (o:I→ι) (v:A→ι) (e:Function.Bijective (Sum.elim o v)) (t:I→I→A→A→ℝ) (t1:∀i j a b,t j i a b= -t i j a b) (t2:∀i j a b,t i j b a= -t i j a b)
    (h:ι→ι→ℝ) (V:ι→ι→ι→ι→ℝ) (V1:∀p q r s,V p q r s=V q p s r) (V2:∀p q r s,V p q r s=V r s p q) :
    ∃X:FS ι,(∀w:ι→ℝ,(∀i j a b,t i j a b=0 ∨ w (o i)+w (o j)=w (v a)+w (v b))→X∈Gr w (∑i,w (o i))) ∧ ⟪X,X⟫=tn t ∧
      ∑p,∑q,h p q*⟪an p X,an q X⟫+(∑p,∑q,∑r,∑s,V p q r s*⟪an q (an p X),an s (an r X)⟫)/2=Ecid t o v h V := by
  obtain ⟨X,g,n,⟨w,w0,w1,G⟩,H,P,HH,PP,HP,T⟩:=cidv o v e t t1 t2
  --> X : FS ι
  --> g : ∀ (w : ι → ℝ), (∀ (i j : I) (a b : A), t i j a b = 0 ∨ w (o i) + w (o j) = w (v a) + w (v b)) → X ∈ Gr w (∑ i, w (o i))
  --> n : ⟪X, X⟫ = tn t;  w : ι → ZMod 2;  w0 : ∀ (i : I), w (o i) = 0;  w1 : ∀ (a : A), w (v a) = 1
  --> G : X ∈ Gr w 0;  H : ∀ (i k : I), ⟪(cr (o i)) X, (cr (o k)) X⟫ = th t i k
  --> P : ∀ (a c : A), ⟪(an (v a)) X, (an (v c)) X⟫ = tp t a c
  --> HH : ∀ (i j k l : I), ⟪(cr (o i)) ((cr (o j)) X), (cr (o k)) ((cr (o l)) X)⟫ = thh t i j k l
  --> PP : ∀ (a b c d : A), ⟪(an (v b)) ((an (v a)) X), (an (v d)) ((an (v c)) X)⟫ = (∑ i, ∑ j, t i j a b * t i j c d) / 2
  --> HP : ∀ (i : I) (a : A) (k : I) (c : A), ⟪(cr (o i)) ((an (v a)) X), (cr (o k)) ((an (v c)) X)⟫ = ∑ j, ∑ b, t i j a b * t k j c b
  --> T : ∀ (i j : I) (a b : A), ⟪(an (o j)) ((an (o i)) X), (an (v b)) ((an (v a)) X)⟫ = t i j a b
  refine ⟨X,g,n,?_⟩
  --> ⊢ ∑ p, ∑ q, h p q * ⟪(an p) X, (an q) X⟫ + (∑ p, ∑ q, ∑ r, ∑ s, V p q r s * ⟪(an q) ((an p) X), (an s) ((an r) X)⟫) / 2 = Ecid t o v h V
  have oo i j : o i=o j↔i=j := by simpa using e.1.eq_iff (a:=.inl i) (b:=.inl j)
  have ca i j Y : cr (o i) (an (o j) Y)=dd j i•Y-an (o j) (cr (o i) Y) := by rw [ac]; /-> ⊢ (cr (o i)) ((an (o j)) Y) = dd j i • Y - ((if o j = o i then 1 else 0) • Y - (cr (o i)) ((an (o j)) Y)) -/ simp [oo,dd]
  have ai i k (X Y:FS ι) : ⟪an (o i) X,an (o k) Y⟫=dd k i*⟪X,Y⟫-⟪cr (o k) X,cr (o i) Y⟫ := by simp only [aai,oo,dd]
  have sm (f:ι→ℝ) : ∑p,f p=∑i,f (o i)+∑a,f (v a) := by rw [←e.sum_comp]; simp
  have z1 p q (h:0-w p≠0-w q) := gor (gan G p) (gan G q) h
  --> z1 : ∀ (p q : ι), 0 - w p ≠ 0 - w q → ⟪(an p) X, (an q) X⟫ = 0
  have z2 p q r s (h:0-w p-w q≠0-w r-w s) := gor (gan (gan G p) q) (gan (gan G r) s) h
  --> z2 : ∀ (p q r s : ι), 0 - w p - w q ≠ 0 - w r - w s → ⟪(an q) ((an p) X), (an s) ((an r) X)⟫ = 0
  let F p q r s := V p q r s*⟪an q (an p X),an s (an r X)⟫
  have F1 p q r s : F p q r s=F q p s r := by simp only [F]; /-> ⊢ V p q r s * ⟪(an q) ((an p) X), (an s) ((an r) X)⟫ = V q p s r * ⟪(an p) ((an q) X), (an r) ((an s) X)⟫ -/ rw [V1,aa q,aa s,inner_neg_neg]
  have F2 p q r s : F p q r s=F r s p q := by simp only [F]; /-> ⊢ V p q r s * ⟪(an q) ((an p) X), (an s) ((an r) X)⟫ = V r s p q * ⟪(an s) ((an r) X), (an q) ((an p) X)⟫ -/ rw [V2,real_inner_comm]
  have F0 p q r s (h:0-w p-w q≠0-w r-w s) : F p q r s=0 := by simp only [F,z2 p q r s h,mul_zero]
  have a1 : ∑a,∑b,∑i,∑j,F (v a) (v b) (o i) (o j)=∑i,∑j,∑a,∑b,F (o i) (o j) (v a) (v b) := by rw [sw22]; sc; /-> x✝⁷ : I;  x✝⁶ : x✝⁷ ∈ univ;  x✝⁵ : I;  x✝⁴ : x✝⁵ ∈ univ;  x✝³ : A;  x✝² : x✝³ ∈ univ;  x✝¹ : A;  x✝ : x✝¹ ∈ univ  ⊢ F (v x✝³) (v x✝¹) (o x✝⁷) (o x✝⁵) = F (o x✝⁷) (o x✝⁵) (v x✝³) (v x✝¹) -/ apply F2
  have a2 : ∑a,∑i,∑b,∑j,F (v a) (o i) (v b) (o j)=∑i,∑a,∑j,∑b,F (o i) (v a) (o j) (v b) := by rw [sw34,sum_comm]; sc; /-> x✝⁷ : I;  x✝⁶ : x✝⁷ ∈ univ;  x✝⁵ : A;  x✝⁴ : x✝⁵ ∈ univ;  x✝³ : I;  x✝² : x✝³ ∈ univ;  x✝¹ : A;  x✝ : x✝¹ ∈ univ  ⊢ F (v x✝⁵) (o x✝⁷) (v x✝¹) (o x✝³) = F (o x✝⁷) (v x✝⁵) (o x✝³) (v x✝¹) -/ apply F1
  have a3 : ∑a,∑i,∑j,∑b,F (v a) (o i) (o j) (v b)=∑i,∑a,∑j,∑b,F (o i) (v a) (v b) (o j) := by rw [sum_comm]; sc; /-> x✝⁷ : I;  x✝⁶ : x✝⁷ ∈ univ;  x✝⁵ : A;  x✝⁴ : x✝⁵ ∈ univ;  x✝³ : I;  x✝² : x✝³ ∈ univ;  x✝¹ : A;  x✝ : x✝¹ ∈ univ  ⊢ F (v x✝⁵) (o x✝⁷) (o x✝³) (v x✝¹) = F (o x✝⁷) (v x✝⁵) (v x✝¹) (o x✝³) -/ apply F1
  have a4 := sw34 (A:=univ) (B:=univ) (C:=univ) (D:=univ) fun i a b j=>F (o i) (v a) (v b) (o j)
  --> a4 : ∑ i, ∑ j, ∑ k, ∑ l, F (o i) (v j) (v k) (o l) = ∑ i, ∑ j, ∑ l, ∑ k, F (o i) (v j) (v k) (o l)
  have b1 i j k l : V (o i) (o j) (o k) (o l)*(dd l j*(dd k i*tn t-th t k i)-dd i l*dd k j*tn t+dd i l*th t k j+dd k j*th t l i-dd k i*th t l j+thh t k l i j)=F (o i) (o j) (o k) (o l) := by
    simp only [F]; congr 1
    --> ⊢ … + thh t k l i j = ⟪(an (o j)) ((an (o i)) X), (an (o l)) ((an (o k)) X)⟫
    have x i Y : ⟪X,an (o i) Y⟫=⟪cr (o i) X,Y⟫ := (ad' ..).symm
    have y i Y : ⟪an (o i) Y,X⟫=⟪Y,cr (o i) X⟫ := (ad ..).symm
    simp only [ai,ca,inner_sub_left,inner_sub_right,real_inner_smul_left,real_inner_smul_right,x,y,n,H,HH]; /-> ⊢ … = dd l j * (dd k i * tn t - th t k i) - (dd k j * (dd i l * tn t) - dd k j * th t l i - (dd i l * th t k j - (dd k i * th t l j - thh t k l i j))) -/ ring
  have b2 i a k c : (V (o i) (v a) (o k) (v c)-V (o i) (v a) (v c) (o k))*(dd k i*tp t a c-∑j,∑b,t k j a b*t i j c b)=F (o i) (v a) (o k) (v c)+F (o i) (v a) (v c) (o k) := by
    simp only [F]; rw [aa (v a),aa (v c)]; simp only [inner_neg_left,inner_neg_right,ai,P,HP]; /-> ⊢ … = V (o i) (v a) (o k) (v c) * - -(dd k i * tp t a c - ∑ j, ∑ b, t k j a b * t i j c b) + V (o i) (v a) (v c) (o k) * -(dd k i * tp t a c - ∑ j, ∑ b, t k j a b * t i j c b) -/ ring
  have b3 i j a b : V (o i) (o j) (v a) (v b)*t i j a b=F (o i) (o j) (v a) (v b) := by simp only [F,T]
  have b4 a b c d : V (v a) (v b) (v c) (v d)*((∑i,∑j,t i j a b*t i j c d)/2)=F (v a) (v b) (v c) (v d) := by simp only [F,PP]
  change _+(∑p,∑q,∑r,∑s,F p q r s)/2=_
  --> ⊢ ∑ p, ∑ q, h p q * ⟪(an p) X, (an q) X⟫ + (∑ p, ∑ q, ∑ r, ∑ s, F p q r s) / 2 = Ecid t o v h V
  clear_value F
  simp (disch:=(simp only [w0,w1]; decide)) only [Ecid,b1,b2,b3,b4,sm,sum_add_distrib,F0,z1,mul_zero,sum_const_zero,ai,n,H,P]
  linarith
end
variable {m:ℕ}
abbrev V (m:ℕ) := FS (Fin m×Fin 2)
def T (p r:Fin m) (M:Module.End ℝ (V m)) : Module.End ℝ (V m) := ∑s:Fin 2,cr (p,s)*M*an (r,s)
lemma Te (p r:Fin m) (M X) : T p r M X=∑s:Fin 2,cr (p,s) (M (an (r,s) X)) := by simp [T]
def O1 (f:Fin m→Fin m→ℝ) := ∑p,∑q,f p q•T p q 1
def O2 (W:Fin m→Fin m→Fin m→Fin m→ℝ) := ∑p,∑r,T p r (O1 (W p r))
lemma O1e (f:Fin m→Fin m→ℝ) (X) : O1 f X=∑p,∑q,f p q•T p q 1 X := by simp [O1]
lemma O2e (W:Fin m→Fin m→Fin m→Fin m→ℝ) (X) : O2 W X=∑p,∑r,T p r (O1 (W p r)) X := by simp [O2]
lemma aT (p q r:Fin m) (s M X) : an (p,s) (T q r M X)=(if p=q then M (an (r,s) X) else 0)-∑u:Fin 2,cr (q,u) (an (p,s) (M (an (r,u) X))) := by
  simp only [Te,map_sum,ac,sum_sub_distrib]; congr 1; /-> ⊢ ∑ x, (if (p, s) = (q, x) then 1 else 0) • M ((an (r, x)) X) = if p = q then M ((an (r, s)) X) else 0 -/ by_cases h:p=q <;> simp [h,ite_smul]
lemma aO1 (f:Fin m→Fin m→ℝ) (p s X) : an (p,s) (O1 f X)=O1 f (an (p,s) X)+∑q,f p q•an (q,s) X := by
  simp only [O1e,map_sum,map_smul,aT,Module.End.one_apply]
  --> ⊢ ∑ x, ∑ x_1, f x x_1 • ((if p = x then (an (x_1, s)) X else 0) - ∑ x_2, (cr (x, x_2)) ((an (p, s)) ((an (x_1, x_2)) X))) = ∑ p_1, ∑ q, f p_1 q • (T p_1 q 1) ((an (p, s)) X) + ∑ q, f p q • (an (q, s)) X
  conv_lhs => enter [2,q,2,r,2,2,2,u]; rw [aa,map_neg]
  --> ⊢ ∑ q, ∑ r, f q r • ((if p = q then (an (r, s)) X else 0) - ∑ u, -(cr (q, u)) ((an (r, u)) ((an (p, s)) X))) = …
  simp only [sum_neg_distrib,sub_neg_eq_add,smul_add,sum_add_distrib,Te,Module.End.one_apply]; rw [add_comm]; congr 1; /-> ⊢ (∑ x, ∑ x_1, f x x_1 • if p = x then (an (x_1, s)) X else 0) = ∑ q, f p q • (an (q, s)) X -/ simp [sum_ite_irrel]
lemma aO2 (W:Fin m→Fin m→Fin m→Fin m→ℝ) (h:∀p r q s,W p r q s=W q s p r) (p s X) : an (p,s) (O2 W X)=O2 W (an (p,s) X)+(2:ℝ)•∑r,O1 (W p r) (an (r,s) X) := by
  have k q r f : an (p,s) (T q r (O1 f) X)=T q r (O1 f) (an (p,s) X)+((if p=q then O1 f (an (r,s) X) else 0)+∑k,f p k•T q r 1 (an (k,s) X)) := by
    simp only [aT,aO1]; simp only [Te,Module.End.one_apply,Fin.sum_univ_two,aa (_,s) (r,0),aa (_,s) (r,1),map_add,map_neg,map_sum,map_smul,smul_neg,sum_neg_distrib,smul_add,sum_add_distrib]; abel
  simp only [O2e,map_sum,k,sum_add_distrib,two_smul]; congr 2
  --> ⊢ (∑ x, ∑ x_1, if p = x then (O1 (W x x_1)) ((an (x_1, s)) X) else 0) = ∑ r, (O1 (W p r)) ((an (r, s)) X)
  · simp [sum_ite_irrel]
  --> ⊢ ∑ x, ∑ x_1, ∑ k, W x x_1 p k • (T x x_1 1) ((an (k, s)) X) = ∑ r, (O1 (W p r)) ((an (r, s)) X)
  · simp only [O1e]; rw [sum_comm_cycle]; sc; /-> x✝⁴ : x✝⁵ ∈ univ;  x✝² : x✝³ ∈ univ;  x✝ : x✝¹ ∈ univ  ⊢ W x✝³ x✝¹ p x✝⁵ • (T x✝³ x✝¹ 1) ((an (x✝⁵, s)) X) = W p x✝⁵ x✝³ x✝¹ • (T x✝³ x✝¹ 1) ((an (x✝⁵, s)) X) -/ rw [h]
lemma Ti (p r:Fin m) (M X Y) : ⟪X,T p r M Y⟫=∑s:Fin 2,⟪an (p,s) X,M (an (r,s) Y)⟫ := by simp only [Te,inner_sum,ad]
lemma O1i (f:Fin m→Fin m→ℝ) (X Y) : ⟪X,O1 f Y⟫=∑p,∑q,f p q*∑s:Fin 2,⟪an (p,s) X,an (q,s) Y⟫ := by simp only [O1e,inner_sum,real_inner_smul_right,Ti,Module.End.one_apply]
lemma O1s {f:Fin m→Fin m→ℝ} (h:∀p q,f p q=f q p) (X Y) : ⟪X,O1 f Y⟫=⟪Y,O1 f X⟫ := by
  rw [O1i,O1i,sum_comm]; sc; rw [h]; congr 1; sc; /-> x✝⁷ : Fin m;  x✝⁶ : x✝⁷ ∈ univ;  x✝⁵ : Fin m;  x✝⁴ : x✝⁵ ∈ univ;  x✝³ : Fin 2;  x✝² : x✝³ ∈ univ;  x✝¹ : Finset (Fin m × Fin 2);  x✝ : x✝¹ ∈ univ  ⊢ ⟪((an (x✝⁵, x✝³)) X).ofLp x✝¹, ((an (x✝⁷, x✝³)) Y).ofLp x✝¹⟫ = ⟪((an (x✝⁷, x✝³)) Y).ofLp x✝¹, ((an (x✝⁵, x✝³)) X).ofLp x✝¹⟫ -/ apply real_inner_comm
def Hm (h:Fin m→Fin m→ℝ) (W:Fin m→Fin m→Fin m→Fin m→ℝ) := O1 h+(1/2:ℝ)•O2 W
lemma Hms {h:Fin m→Fin m→ℝ} {W:Fin m→Fin m→Fin m→Fin m→ℝ} (a:∀p q,h p q=h q p) (b:∀p r q s,W p r q s=W p r s q) (c:∀p r,W p r=W r p) : (Hm h W).IsSymmetric := fun X Y=>by
  --> ⊢ ⟪(Hm h W) X, Y⟫ = ⟪X, (Hm h W) Y⟫
  rw [real_inner_comm]; simp only [Hm,LinearMap.add_apply,LinearMap.smul_apply,inner_add_right,real_inner_smul_right,O1s a X,O2e,inner_sum,Ti]
  --> ⊢ ⟪Y, (O1 h) X⟫ + 1 / 2 * ∑ x, ∑ x_1, ∑ s, ⟪(an (x, s)) Y, (O1 (W x x_1)) ((an (x_1, s)) X)⟫ = ⟪Y, (O1 h) X⟫ + 1 / 2 * ∑ x, ∑ x_1, ∑ s, ⟪(an (x, s)) X, (O1 (W x x_1)) ((an (x_1, s)) Y)⟫
  congr 2; rw [sum_comm]; (iterate 3 refine sum_congr rfl fun _ _=>?_); /-> x✝⁵ : Fin m;  x✝⁴ : x✝⁵ ∈ univ;  x✝³ : Fin m;  x✝² : x✝³ ∈ univ;  x✝¹ : Fin 2;  x✝ : x✝¹ ∈ univ  ⊢ ⟪(an (x✝³, x✝¹)) Y, (O1 (W x✝³ x✝⁵)) ((an (x✝⁵, x✝¹)) X)⟫ = ⟪(an (x✝⁵, x✝¹)) X, (O1 (W x✝⁵ x✝³)) ((an (x✝³, x✝¹)) Y)⟫ -/ rw [O1s (b _ _),c]
lemma Hmi (h:Fin m→Fin m→ℝ) (W X) : ⟪X,Hm h W X⟫=∑p,∑q,(if p.2=q.2 then h p.1 q.1 else 0)*⟪an p X,an q X⟫+
    (∑p,∑q,∑r,∑s,(if p.2=r.2 ∧ q.2=s.2 then W p.1 r.1 q.1 s.1 else 0)*⟪an q (an p X),an s (an r X)⟫)/2 := by
  simp only [Hm,LinearMap.add_apply,LinearMap.smul_apply,inner_add_right,real_inner_smul_right,O2e,inner_sum,Ti,O1i]
  --> ⊢ ∑ p, ∑ q, h p q * ∑ s, ⟪(an (p, s)) X, (an (q, s)) X⟫ + 1 / 2 * ∑ x, ∑ x_1, ∑ x_2, ∑ p, ∑ q, W x x_1 p q * ∑ s, ⟪(an (p, s)) ((an (x, x_2)) X), (an (q, s)) ((an (x_1, x_2)) X)⟫ = …
  conv_rhs => enter [2,1,2,p]; rw [sum_comm]
  --> ⊢ … = … + (∑ p, ∑ y, ∑ x, ∑ s, (if p.2 = y.2 ∧ x.2 = s.2 then W p.1 y.1 x.1 s.1 else 0) * ⟪(an x) ((an p) X), (an s) ((an y) X)⟫) / 2
  simp [Fintype.sum_prod_type,sum_add_distrib,mul_add]; ring
def Sl : Module.End ℝ (V m) := ∑p:Fin m,cr (p,1)*an (p,0)
lemma Sle (X:V m) : Sl X=∑p,cr (p,1) (an (p,0) X) := by simp [Sl]
lemma aS (r:Fin m) (s X) : an (r,s) (Sl X)=Sl (an (r,s) X)+if s=1 then an (r,0) X else 0 := by
  simp only [Sle,map_sum,ac,aa (r,s) (_,0),map_neg,sub_neg_eq_add,sum_add_distrib]; rw [add_comm]; /-> ⊢ ∑ x, (cr (x, 1)) ((an (x, 0)) ((an (r, s)) X)) + ∑ x, (if (r, s) = (x, 1) then 1 else 0) • (an (x, 0)) X = ∑ x, (cr (x, 1)) ((an (x, 0)) ((an (r, s)) X)) + if s = 1 then (an (r, 0)) X else 0 -/ by_cases h:s=1 <;> simp [h,ite_smul]
lemma Sc (r:Fin m) (s X) : Sl (cr (r,s) X)=cr (r,s) (Sl X)+if s=0 then cr (r,1) X else 0 := by
  simp only [Sle,map_sum,ac,map_sub,map_smul,cc (_,1) (r,s),sub_neg_eq_add,sum_add_distrib]; rw [add_comm]; /-> ⊢ ∑ x, (cr (r, s)) ((cr (x, 1)) ((an (x, 0)) X)) + ∑ x, (if (x, 0) = (r, s) then 1 else 0) • (cr (x, 1)) X = ∑ x, (cr (r, s)) ((cr (x, 1)) ((an (x, 0)) X)) + if s = 0 then (cr (r, 1)) X else 0 -/ fin_cases s <;> simp [ite_smul]
lemma HS (h:Fin m→Fin m→ℝ) (W X) : Hm h W (Sl X)=Sl (Hm h W X) := by
  have a p r (M:Module.End ℝ (V m)) (h:∀X,M (Sl X)=Sl (M X)) X : T p r M (Sl X)=Sl (T p r M X) := by simp [Te,aS,Sc,h]; /-> ⊢ (cr (p, 0)) (Sl (M ((an (r, 0)) X))) + ((cr (p, 1)) (Sl (M ((an (r, 1)) X))) + (cr (p, 1)) (M ((an (r, 0)) X))) = (cr (p, 0)) (Sl (M ((an (r, 0)) X))) + (cr (p, 1)) (M ((an (r, 0)) X)) + (cr (p, 1)) (Sl (M ((an (r, 1)) X))) -/ abel
  have b f (X:V m) : O1 f (Sl X)=Sl (O1 f X) := by simp [O1e,a _ _ 1 fun _=>rfl]
  simp [Hm,O2e,b,a _ _ _ (b _)]
def Sec (m:ℕ) (n:Fin 2→ℝ) : Submodule ℝ (V m) := ⨅s,Gr (fun p=>dd p.2 s) (n s)
lemma Sece {n} {X:V m} : X∈Sec m n↔∀s,X∈Gr (fun p=>dd p.2 s) (n s) := Submodule.mem_iInf _
lemma HSec (h W) {n} (X:V m) (k:X∈Sec m n) : Hm h W X∈Sec m n := by
  rw [Sece] at *; intro s
  --> k : ∀ (s : Fin 2), X ∈ Gr (fun p => dd p.2 s) (n s);  s : Fin 2
  --> ⊢ (Hm h W) X ∈ Gr (fun p => dd p.2 s) (n s)
  have a p r (M:Module.End ℝ (V m)) (h:∀n,∀X∈Gr (fun p=>dd p.2 s) n,M X∈Gr (fun p=>dd p.2 s) n) n X (k:X∈Gr (fun p=>dd p.2 s) n) : T p r M X∈Gr (fun p=>dd p.2 s) n := by
    rw [Te]; /-> ⊢ ∑ s, (cr (p, s)) (M ((an (r, s)) X)) ∈ Gr (fun p => dd p.2 s) n -/ exact sum_mem fun u _=>gcg (gcr (h _ _ (gan k _)) _) (by simp)
  have b f n (X:V m) (k:X∈Gr (fun p=>dd p.2 s) n) : O1 f X∈Gr (fun p=>dd p.2 s) n := by
    rw [O1e]; /-> ⊢ ∑ p, ∑ q, f p q • (T p q 1) X ∈ Gr (fun p => dd p.2 s) n -/ exact sum_mem fun _ _=>sum_mem fun _ _=>Submodule.smul_mem _ _ (a _ _ 1 (fun _ _=>id) _ _ k)
  refine add_mem (b _ _ _ (k s)) (Submodule.smul_mem _ _ ?_)
  --> ⊢ (O2 W) X ∈ Gr (fun p => dd p.2 s) (n s)
  rw [O2e]; /-> ⊢ ∑ p, ∑ r, (T p r (O1 (W p r))) X ∈ Gr (fun p => dd p.2 s) (n s) -/ exact sum_mem fun _ _=>sum_mem fun _ _=>a _ _ _ (b _) _ _ (k s)
lemma Secn {n} {X:V m} (k:X∈Sec m n) (s) : ∑p,⟪an (p,s) X,an (p,s) X⟫=n s*⟪X,X⟫ := by
  rw [←gnum (Sece.1 k s),Fintype.sum_prod_type]; /-> ⊢ ∑ p, ⟪(an (p, s)) X, (an (p, s)) X⟫ = ∑ x, ∑ y, dd (x, y).2 s * ⟪(an (x, y)) X, (an (x, y)) X⟫ -/ simp only [dd,ite_mul,one_mul,zero_mul,sum_ite_eq',mem_univ,if_true]
def Low (H:Module.End ℝ (V m)) (E:ℝ) (n:Fin 2→ℝ) := ∀X∈Sec m n,X≠0→∀e:ℝ,H X=e•X→E≤ e
lemma Low.up {h:Fin m→Fin m→ℝ} {W E n k} (L:Low (Hm h W) E n) (a:k 0=n 0+1) (b:k 1=n 1-1) (c:k 1< k 0) : Low (Hm h W) E k := fun X g z e H=>by
  --> ⊢ E ≤ e
  refine L (Sl X) (Sece.2 fun s=>?_) (fun u=>?_) e (by rw [HS,H,map_smul])
  --> s : Fin 2  ⊢ Sl X ∈ Gr (fun p => dd p.2 s) (n s)
  · rw [Sle]; /-> ⊢ ∑ p, (cr (p, 1)) ((an (p, 0)) X) ∈ Gr (fun p => dd p.2 s) (n s) -/ exact sum_mem fun p _=>gcg (gcr (gan (Sece.1 g s) _) _) (by fin_cases s <;> simp [dd,a,b])
  --> u : Sl X = 0  ⊢ False
  have q : ⟪Sl X,Sl X⟫-⟪∑p,cr (p,0) (an (p,1) X),∑p,cr (p,0) (an (p,1) X)⟫=k 0*⟪X,X⟫-k 1*⟪X,X⟫ := by
    have f (s u:Fin 2) : ⟪∑p,cr (p,u) (an (p,s) X),∑p,cr (p,u) (an (p,s) X)⟫=k s*⟪X,X⟫-∑p,∑q,⟪an (q,u) (an (p,s) X),an (p,u) (an (q,s) X)⟫ := by
      rw [←Secn g,sum_inner,←sum_sub_distrib]; sc
      --> x✝¹ : Fin m;  x✝ : x✝¹ ∈ univ
      --> ⊢ ⟪(cr (x✝¹, u)) ((an (x✝¹, s)) X), ∑ p, (cr (p, u)) ((an (p, s)) X)⟫ = ⟪(an (x✝¹, s)) X, (an (x✝¹, s)) X⟫ - ∑ q, ⟪(an (q, u)) ((an (x✝¹, s)) X), (an (x✝¹, u)) ((an (q, s)) X)⟫
      simp only [inner_sum,ad',ac,inner_sub_right,real_inner_smul_right,sum_sub_distrib]; /-> ⊢ ∑ x, (if (x✝¹, u) = (x, u) then 1 else 0) * ⟪(an (x✝¹, s)) X, (an (x, s)) X⟫ - ∑ x, ⟪(an (x✝¹, s)) X, (cr (x, u)) ((an (x✝¹, u)) ((an (x, s)) X))⟫ = … -/ simp [ad]
    rw [Sle,f,f,sum_comm]; simp only [aa (_,(1:Fin 2)) (_,0),inner_neg_neg]; /-> ⊢ k 0 * ⟪X, X⟫ - ∑ x, ∑ x_1, ⟪(an (x_1, 0)) ((an (x, 1)) X), (an (x, 0)) ((an (x_1, 1)) X)⟫ - (k 1 * ⟪X, X⟫ - ∑ p, ∑ q, ⟪(an (q, 0)) ((an (p, 1)) X), (an (p, 0)) ((an (q, 1)) X)⟫) = k 0 * ⟪X, X⟫ - k 1 * ⟪X, X⟫ -/ ring
  rw [u,inner_zero_left] at q
  --> q : 0 - ⟪∑ p, (cr (p, 0)) ((an (p, 1)) X), ∑ p, (cr (p, 0)) ((an (p, 1)) X)⟫ = k 0 * ⟪X, X⟫ - k 1 * ⟪X, X⟫
  nlinarith [real_inner_self_pos.2 z,real_inner_self_nonneg (x:=∑p,cr (p,0) (an (p,1) X))]
lemma ray {F:Type} [NormedAddCommGroup F] [InnerProductSpace ℝ F] [FiniteDimensional ℝ F] {H:F→ₗ[ℝ]F} (s:H.IsSymmetric) {E:ℝ} (h:∀X≠0,∀e:ℝ,H X=e•X→E≤ e) (X:F) : E*⟪X,X⟫≤⟪X,H X⟫ := by
  rw [←(s.eigenvectorBasis rfl).sum_inner_mul_inner X X,←(s.eigenvectorBasis rfl).sum_inner_mul_inner X (H X),mul_sum]
  --> ⊢ ∑ i, E * (⟪X, (s.eigenvectorBasis ⋯) i⟫ * ⟪(s.eigenvectorBasis ⋯) i, X⟫) ≤ ∑ i, ⟪X, (s.eigenvectorBasis ⋯) i⟫ * ⟪(s.eigenvectorBasis ⋯) i, H X⟫
  refine sum_le_sum fun i _=>?_
  --> i : Fin (Module.finrank ℝ F);  x✝ : i ∈ univ
  --> ⊢ E * (⟪X, (s.eigenvectorBasis ⋯) i⟫ * ⟪(s.eigenvectorBasis ⋯) i, X⟫) ≤ ⟪X, (s.eigenvectorBasis ⋯) i⟫ * ⟪(s.eigenvectorBasis ⋯) i, H X⟫
  have e : H _=(s.eigenvalues rfl i:ℝ)•_ := s.apply_eigenvectorBasis rfl i
  --> e : H ((s.eigenvectorBasis ⋯) i) = s.eigenvalues ⋯ i • (s.eigenvectorBasis ⋯) i
  rw [←s,e,real_inner_smul_left,real_inner_comm X]
  --> ⊢ E * (⟪X, (s.eigenvectorBasis ⋯) i⟫ * ⟪X, (s.eigenvectorBasis ⋯) i⟫) ≤ ⟪X, (s.eigenvectorBasis ⋯) i⟫ * (s.eigenvalues ⋯ i * ⟪X, (s.eigenvectorBasis ⋯) i⟫)
  nlinarith [h _ ((s.eigenvectorBasis rfl).orthonormal.ne_zero i) _ e,mul_self_nonneg ⟪X,s.eigenvectorBasis rfl i⟫]
lemma Low.ray {h:Fin m→Fin m→ℝ} {W E n} (L:Low (Hm h W) E n) (s:(Hm h W).IsSymmetric) {X} (g:X∈Sec m n) : E*⟪X,X⟫≤⟪X,Hm h W X⟫ :=
  FK.ray (s.restrict_invariant (HSec h W)) (fun Y z e k=>L Y.1 Y.2 (by simpa) e (congrArg Subtype.val k)) ⟨X,g⟩
def OO : (n:ℕ)→(Fin n→Fin 2)→V m→V m→ₗ[ℝ]ℝ
  | 0,_,X => X ∅•(EuclideanSpace.projₗ ∅)
  | n+1,s,X => ∑p,OO n (Fin.tail s) (an (p,s 0) X)∘ₗan (p,s 0)
lemma OO0 (s) (X Y:V m) : OO 0 s X Y=X ∅*Y ∅ := rfl
lemma OOs (n s) (X Y:V m) : OO (n+1) s X Y=∑p,OO n (Fin.tail s) (an (p,s 0) X) (an (p,s 0) Y) := by simp [OO]
lemma OOp (n s) (X:V m) (g:X∈Sec m fun u=>∑i,dd (s i) u) (z:X≠0) : 0<OO n s X X := by
  have d0 (a b:Fin 2) : 0≤ dd a b := by unfold dd; /-> ⊢ 0 ≤ if a = b then 1 else 0 -/ positivity
  induction n generalizing X with
  | zero =>
    --> s : Fin 0 → Fin 2  ⊢ 0 < (OO 0 s X) X
    rw [OO0,mul_self_pos]; contrapose! z; ext S
    --> z : X.ofLp ∅ = 0;  S : Finset (Fin m × Fin 2)  ⊢ X.ofLp S = WithLp.ofLp 0 S
    obtain rfl|⟨p,h⟩:=S.eq_empty_or_nonempty
    --> ⊢ X.ofLp ∅ = WithLp.ofLp 0 ∅
    · exact z
    --> p : Fin m × Fin 2;  h : p ∈ S
    · exact Sece.1 g p.2 S (sum_pos' (fun _ _=>d0 _ _) ⟨p,h,by simp [dd]⟩).ne'
  | succ n ih =>
    --> ih : ∀ (s : Fin n → Fin 2), ∀ X ∈ Sec m fun u => ∑ i, dd (s i) u, X ≠ 0 → 0 < (OO n s X) X
    --> s : Fin (n + 1) → Fin 2  ⊢ 0 < (OO (n + 1) s X) X
    have k p := ih (Fin.tail s) (an (p,s 0) X) (Sece.2 fun u=>gcg (gan (Sece.1 g u) _) (by simp [Fin.sum_univ_succ,Fin.tail]))
    --> k : ∀ (p : Fin m), (an (p, s 0)) X ≠ 0 → 0 < (OO n (Fin.tail s) ((an (p, s 0)) X)) ((an (p, s 0)) X)
    have : ∑p,⟪an (p,s 0) X,an (p,s 0) X⟫≠0 := by
      rw [Secn g]; /-> ⊢ (∑ i, dd (s i) (s 0)) * ⟪X, X⟫ ≠ 0 -/ exact (mul_pos (sum_pos' (fun _ _=>d0 _ _) ⟨0,mem_univ _,by simp [dd]⟩) (real_inner_self_pos.2 z)).ne'
    obtain ⟨p,a,b⟩:=exists_ne_zero_of_sum_ne_zero this
    --> p : Fin m;  a : p ∈ univ;  b : ⟪(an (p, s 0)) X, (an (p, s 0)) X⟫ ≠ 0
    rw [OOs]; refine sum_pos' (fun q _=>?_) ⟨p,a,k p (inner_self_ne_zero.1 b)⟩
    --> q : Fin m;  x✝ : q ∈ univ  ⊢ 0 ≤ (OO n (Fin.tail s) ((an (q, s 0)) X)) ((an (q, s 0)) X)
    by_cases e:an (q,s 0) X=0
    --> e : (an (q, s 0)) X = 0
    · simp [e]
    --> e : ¬(an (q, s 0)) X = 0
    · exact (k q e).le
def Ps (o:Fin m→Space→ℝ) : (n:ℕ)→(Fin n→Fin 2)→V m→(Fin n→Space)→ℝ
  | 0,_,X => fun _=>X ∅
  | n+1,s,X => fun x=>∑p,o p (x 0)*Ps o n (Fin.tail s) (an (p,s 0) X) (Fin.tail x)
lemma Psa (o:Fin m→Space→ℝ) (n s X) {i j:Fin n} (h:i≠j) (e:s i=s j) (x:Fin n→Space) : Ps o n s X (x∘Equiv.swap i j)= -Ps o n s X x := by
  let C : (Fin m×Fin 2→ℝ)→ₗ[ℝ]Module.End ℝ (V m) := Fintype.linearCombination ℝ cr
  have Ce f Y : C f Y=∑p,f p•cr p Y := by simp [C,Fintype.linearCombination_apply]
  have C2 f : C f*C f=0 := LinearMap.ext fun Y=>by
    --> f : Fin m × Fin 2 → ℝ;  Y : V m  ⊢ (C f * C f) Y = 0 Y
    have : C f (C f Y)= -C f (C f Y) := by
      rw [Ce f Y]; simp only [map_sum,map_smul]; simp only [Ce,smul_sum,←sum_neg_distrib]; rw [sum_comm]; sc; rw [cc]; /-> x✝³ : Fin m × Fin 2;  x✝² : x✝³ ∈ univ;  x✝¹ : Fin m × Fin 2;  x✝ : x✝¹ ∈ univ  ⊢ f x✝¹ • f x✝³ • -(cr x✝¹) ((cr x✝³) Y) = -(f x✝³ • f x✝¹ • (cr x✝¹) ((cr x✝³) Y)) -/ module
    change C f (C f Y)=0
    linear_combination (norm:=module) (1/2:ℝ)•this
  let u (s:Fin 2) (y:Space) (p:Fin m×Fin 2) := if p.2=s then o p.1 y else 0
  have k n s X x : Ps o n s X x=⟪X,ExteriorAlgebra.lift ℝ ⟨C,C2⟩ (ExteriorAlgebra.ιMulti ℝ n fun i=>u (s i) (x i)) (.single ∅ 1)⟫ := by
    induction n generalizing X with
    --> i j : Fin n;  s : Fin 0 → Fin 2;  x : Fin 0 → Space
    --> ⊢ Ps o 0 s X x = ⟪X, (((ExteriorAlgebra.lift ℝ) ⟨C, C2⟩) ((ExteriorAlgebra.ιMulti ℝ 0) fun i => u (s i) (x i))) (EuclideanSpace.single ∅ 1)⟫
    | zero => simp [Ps,EuclideanSpace.inner_single_right]
    | succ n ih =>
      --> ih : ∀ (s : Fin n → Fin 2) (X : V m) (x : Fin n → Space), Ps o n s X x = ⟪X, (((ExteriorAlgebra.lift ℝ) ⟨C, C2⟩) ((ExteriorAlgebra.ιMulti ℝ n) fun i => u (s i) (x i))) (EuclideanSpace.single ∅ 1)⟫
      --> s : Fin (n + 1) → Fin 2;  x : Fin (n + 1) → Space
      --> ⊢ Ps o (n + 1) s X x = ⟪X, (((ExteriorAlgebra.lift ℝ) ⟨C, C2⟩) ((ExteriorAlgebra.ιMulti ℝ (n + 1)) fun i => u (s i) (x i))) (EuclideanSpace.single ∅ 1)⟫
      simp only [Ps,ih,ExteriorAlgebra.ιMulti_succ_apply,map_mul,ExteriorAlgebra.lift_ι_apply,Module.End.mul_apply,Ce,inner_sum,real_inner_smul_right,ad,Fintype.sum_prod_type]
      --> ⊢ ∑ x_1, o x_1 (x 0) * ⟪(an (x_1, s 0)) X, (((ExteriorAlgebra.lift ℝ) ⟨C, C2⟩) ((ExteriorAlgebra.ιMulti ℝ n) fun i => u (Fin.tail s i) (Fin.tail x i))) (EuclideanSpace.single ∅ 1)⟫ = ∑ x_1, ∑ x_2, u (s 0) (x 0) (x_1, x_2) * ⟪(an (x_1, x_2)) X, (((ExteriorAlgebra.lift ℝ) ⟨C, C2⟩) ((ExteriorAlgebra.ιMulti ℝ n) (Matrix.vecTail fun i => u (s i) (x i)))) (EuclideanSpace.single ∅ 1)⟫
      sc; rw [Fintype.sum_eq_single (s 0) (fun a h=>by simp [u,h])]; congr 1; /-> x✝¹ : Fin m;  x✝ : x✝¹ ∈ univ  ⊢ o x✝¹ (x 0) = u (s 0) (x 0) (x✝¹, s 0) -/ simp [u]
  have : (fun k=>u (s k) ((x∘Equiv.swap i j) k))=(fun k=>u (s k) (x k))∘Equiv.swap i j := by
    funext k; /-> k : Fin n  ⊢ u (s k) ((x ∘ ⇑(Equiv.swap i j)) k) = ((fun k => u (s k) (x k)) ∘ ⇑(Equiv.swap i j)) k -/ simp only [Function.comp,Equiv.apply_swap_eq_self e]
  rw [k,k,this,AlternatingMap.map_swap _ _ h]; /-> ⊢ ⟪X, (((ExteriorAlgebra.lift ℝ) ⟨C, C2⟩) (-(ExteriorAlgebra.ιMulti ℝ n) fun k => u (s k) (x k))) (EuclideanSpace.single ∅ 1)⟫ = -⟪X, (((ExteriorAlgebra.lift ℝ) ⟨C, C2⟩) ((ExteriorAlgebra.ιMulti ℝ n) fun i => u (s i) (x i))) (EuclideanSpace.single ∅ 1)⟫ -/ simp
end FK

def Qf (n:ℕ) (A:ℕ→ℕ→ℝ) (x:ℕ→ℝ) := ∑i∈range n,∑j∈range n,x i*A i j*x j
lemma psdq {n A} (h:psd n A) (x) : 0≤Qf n A x := h x
lemma Qsub (n A B x) : Qf n (fun i j=>A i j-B i j) x=Qf n A x-Qf n B x := by unfold Qf; sr
lemma Qadd (n A B x) : Qf n (fun i j=>A i j+B i j) x=Qf n A x+Qf n B x := by unfold Qf; sr
lemma Qcm (n c B x) : Qf n (fun i j=>c*B i j) x=c*Qf n B x := by unfold Qf; sr
lemma Qdl (n x) : Qf n (fun i j=>dl i j) x=∑i∈range n,x i^2 := by
  unfold Qf; sc; simp only [mul_assoc,←mul_sum]; /-> x✝ : x✝¹ ∈ range n  ⊢ x x✝¹ * ∑ i ∈ range n, dl x✝¹ i * x i = x x✝¹ ^ 2 -/ rw [sdl ‹_›,pow_two]
lemma Qc {n A B} (h:∀i< n,∀j< n,A i j=B i j) (x) : Qf n A x=Qf n B x := by unfold Qf; sc; rw [h _ (mem_range.1 ‹_›) _ (mem_range.1 ‹_›)]
lemma Qm (n m) (A B:ℕ→ℕ→ℝ) (x) : Qf n (fun i j=>∑k∈range m,A k i*B k j) x=∑k∈range m,(∑i∈range n,A k i*x i)*∑i∈range n,B k i*x i := by
  simp only [Qf,sum_mul_sum]; simp only [mul_sum,sum_mul]; rw [sum_comm_cycle]; /-> ⊢ ∑ z ∈ range m, ∑ x_1 ∈ range n, ∑ y ∈ range n, x x_1 * (A z x_1 * B z y) * x y = ∑ x_1 ∈ range m, ∑ i ∈ range n, ∑ j ∈ range n, A x_1 i * x i * (B x_1 j * x j) -/ sr
lemma mvv (n m) (a:ℕ→ℝ) (B:ℕ→ℕ→ℝ) (x:ℕ→ℝ) : ∑i∈range n,(∑k∈range m,a k*B k i)*x i=∑k∈range m,a k*∑i∈range n,B k i*x i := by
  simp only [mul_sum,sum_mul]; rw [sum_comm]; sr
lemma solv {n} {A:ℕ→ℕ→ℝ} (h:∀x:ℕ→ℝ,(∀i∈range n,∑j∈range n,A i j*x j=0)→∑i∈range n,x i^2≤0) (b:ℕ→ℝ) : ∃x:ℕ→ℝ,∀i∈range n,∑j∈range n,A i j*x j=b i := by
  let e (x:Fin n→ℝ) (i:ℕ) := if h:i< n then x ⟨i,h⟩ else 0
  let M := Matrix.mulVecLin (.of fun i j:Fin n=>A i j)
  have k x i (m:i∈range n) : ∑j∈range n,A i j*e x j=M x ⟨i,mem_range.1 m⟩ := by simp [M,e,sum_range,Matrix.mulVec,dotProduct]
  obtain ⟨x,p⟩ := LinearMap.injective_iff_surjective.1 ((injective_iff_map_eq_zero M).2 fun x z=>funext fun i=>by
    --> x : Fin n → ℝ;  z : M x = 0;  i : Fin n  ⊢ x i = 0 i
    have := (single_le_sum (fun _ _=>sq_nonneg (e x _)) (mem_range.2 i.2)).trans (h (e x) fun i m=>by rw [k x i m,z]; /-> i : ℕ;  m : i ∈ range n  ⊢ 0 ⟨i, ⋯⟩ = 0 -/ rfl)
    --> this : e x ↑i ^ 2 ≤ 0
    simpa [e] using this) fun i=>b i
  --> x : Fin n → ℝ;  p : M x = fun i => b ↑i
  exact ⟨e x,fun i m=>by rw [k x i m,p]⟩
lemma oneb {n m:ℕ} {χ o:ℕ→Space→ℝ} {V τ} {A S L h:ℕ→ℕ→ℝ} {e:ℝ} (xw:∀k,W1 (χ k)) (ow:∀p,W1 (o p)) (vb:Bd V)
    (hA:∀k< n,∀l< n,A k l=AF τ V (χ k) (χ l)) (hS:∀p,∀l< n,S p l=ip (o p) (χ l))
    (c6:psd n fun i j=>∑k∈range n,A k i*A k j-e*dl i j) (ep:0< e)
    (c8:psd (n+m) fun i j=>(if i< n ∧ j< n then A i j else 0)+∑p∈range m,(if i< n then 0 else L p (i-n))*(if j< n then 0 else L p (j-n))-∑p∈range m,(if i< n then S p i else dl p (i-n))*∑q∈range m,h p q*(if j< n then S q j else dl q (j-n)))
    (K:∀g,W1 g→(∀k< n,AF τ V (χ k) g=0)→∑i∈range m,(∑p∈range m,L i p*ip (o p) g)^2≤AF τ V g g) : One' m o h τ V := fun f fw=>by
  --> ⊢ (S2 m fun p q => h p q * (ip (o p) f * ip (o q) f)) ≤ AF τ V f f
  obtain ⟨c,hc⟩:=solv (A:=A) (n:=n) (fun x z=>by
    --> x : ℕ → ℝ;  z : ∀ i ∈ range n, ∑ j ∈ range n, A i j * x j = 0  ⊢ ∑ i ∈ range n, x i ^ 2 ≤ 0
    have := psdq c6 x; rw [Qsub,Qcm,Qdl,Qm,sum_eq_zero fun i m=>by rw [z i m,zero_mul]] at this; nlinarith) fun k=>AF τ V (χ k) f
  --> c : ℕ → ℝ;  hc : ∀ i ∈ range n, ∑ j ∈ range n, A i j * c j = AF τ V (χ i) f
  have w := lcW (n:=n) (fun k _=>xw k) c
  --> w : W1 (lc n c χ)
  obtain ⟨g,gw,rfl⟩ : ∃g,W1 g ∧ f=fun x=>lc n c χ x+g x := ⟨_,fw.add (w.cm (-1)),by ext; /-> x✝ : Space  ⊢ f x✝ = lc n c χ x✝ + (f x✝ + -1 * lc n c χ x✝) -/ ring⟩
  --> ⊢ (S2 m fun p q => h p q * ((ip (o p) fun x => lc n c χ x + g x) * ip (o q) fun x => lc n c χ x + g x)) ≤ AF τ V (fun x => lc n c χ x + g x) fun x => lc n c χ x + g x
  have a k (p:k∈range n) : AF τ V (lc n c χ) (χ k)=∑j∈range n,A k j*c j := by
    rw [AFlc vb (fun k _=>xw k) (xw k)]; sc; /-> x✝ : x✝¹ ∈ range n  ⊢ c x✝¹ * AF τ V (χ x✝¹) (χ k) = A k x✝¹ * c x✝¹ -/ rw [hA k (mem_range.1 p) _ (mem_range.1 ‹_›),AFs,mul_comm]
  have z k (p:k< n) : AF τ V (χ k) g=0 := by
    have := hc k (mem_range.2 p); rw [AFs,AFadd vb w gw (xw k),a k (mem_range.2 p),AFs] at this; /-> this : ∑ j ∈ range n, A k j * c j = ∑ j ∈ range n, A k j * c j + AF τ V (χ k) g -/ linarith
  have z' : AF τ V (lc n c χ) g=0 := by rw [AFlc vb (fun k _=>xw k) gw]; /-> ⊢ ∑ i ∈ range n, c i * AF τ V (χ i) g = 0 -/ exact sum_eq_zero fun k p=>by rw [z k (mem_range.1 p),mul_zero]
  rw [AFadd vb w gw fw,AFs,AFs _ _ g,AFadd vb w gw w,AFadd vb w gw gw,AFs _ _ g,z']
  --> ⊢ … ≤ AF τ V (lc n c χ) (lc n c χ) + 0 + (0 + AF τ V g g)
  have := psdq c8 fun i=>if i< n then c i else ip (o (i-n)) g
  --> this : 0 ≤ Qf (n + m) (fun i j => ((if i < n ∧ j < n then A i j else 0) + ∑ p ∈ range m, (if i < n then 0 else L p (i - n)) * if j < n then 0 else L p (j - n)) - ∑ p ∈ range m, (if i < n then S p i else dl p (i - n)) * ∑ q ∈ range m, h p q * if j < n then S q j else dl q (j - n)) fun i => if i < n then c i else ip (o (i - n)) g
  rw [Qsub,Qadd,Qm,Qm,sub_nonneg] at this
  have s q (k:q∈range m) : ∑i∈range (n+m),(if i< n then S q i else dl q (i-n))*(if i< n then c i else ip (o (i-n)) g)=ip (o q) fun x=>lc n c χ x+g x := by
    rw [sum_range_add,ips,ipadd w.n gw.n (ow q).n,iplc (fun k _=>(xw k).n) (ow q).n]; congr 1
    --> ⊢ (∑ x ∈ range n, (if x < n then S q x else dl q (x - n)) * if x < n then c x else ip (o (x - n)) g) = ∑ i ∈ range n, c i * ip (χ i) (o q)
    · refine sum_congr rfl fun i p=>?_; /-> i : ℕ;  p : i ∈ range n  ⊢ ((if i < n then S q i else dl q (i - n)) * if i < n then c i else ip (o (i - n)) g) = c i * ip (χ i) (o q) -/ simp [mem_range.1 p,hS,ips,mul_comm]
    --> ⊢ (∑ x ∈ range m, (if n + x < n then S q (n + x) else dl q (n + x - n)) * if n + x < n then c (n + x) else ip (o (n + x - n)) g) = ip g (o q)
    · simp [sdl k,ips]
  refine le_trans (le_of_eq ?_) (this.trans (add_le_add (le_of_eq ?_) ?_))
  --> ⊢ … = ∑ k ∈ range m, (∑ i ∈ range (n + m), (if i < n then S k i else dl k (i - n)) * if i < n then c i else ip (o (i - n)) g) * ∑ i ∈ range (n + m), (∑ q ∈ range m, h k q * if i < n then S q i else dl q (i - n)) * if i < n then c i else ip (o (i - n)) g
  · unfold S2; sc; rw [mvv,s _ ‹_›,mul_sum]; sc; rw [s _ ‹_›]; /-> x✝² : x✝³ ∈ range m;  x✝ : x✝¹ ∈ range m  ⊢ (fun p q => …) x✝³ x✝¹ = (ip (o x✝³) fun x => lc n c χ x + g x) * (h x✝³ x✝¹ * ip (o x✝¹) fun x => lc n c χ x + g x) -/ ring
  --> ⊢ (Qf (n + m) (fun i j => if i < n ∧ j < n then A i j else 0) fun i => if i < n then c i else ip (o (i - n)) g) = AF τ V (lc n c χ) (lc n c χ) + 0
  · rw [add_zero,AFlc vb (fun k _=>xw k) w,Qf,sum_range_add]; simp
    --> ⊢ (∑ x ∈ range n, ∑ x_1 ∈ range (n + m), if x_1 < n then if x < n ∧ x_1 < n then if x < n then c x * A x x_1 * c x_1 else ip (o (x - n)) g * A x x_1 * c x_1 else 0 else if x < n ∧ x_1 < n then if x < n then c x * A x x_1 * ip (o (x_1 - n)) g else ip (o (x - n)) g * A x x_1 * ip (o (x_1 - n)) g else 0) = ∑ i ∈ range n, c i * AF τ V (χ i) (lc n c χ)
    refine sum_congr rfl fun i p=>?_
    --> i : ℕ;  p : i ∈ range n
    --> ⊢ (∑ x ∈ range (n + m), if x < n then if i < n ∧ x < n then if i < n then c i * A i x * c x else ip (o (i - n)) g * A i x * c x else 0 else if i < n ∧ x < n then if i < n then c i * A i x * ip (o (x - n)) g else ip (o (i - n)) g * A i x * ip (o (x - n)) g else 0) = c i * AF τ V (χ i) (lc n c χ)
    rw [AFs,a i p,sum_range_add,mul_sum]; /-> ⊢ ((∑ x ∈ range n, …) + ∑ x ∈ range m, if n + x < n then if i < n ∧ n + x < n then if i < n then c i * A i (n + x) * c (n + x) else ip (o (i - n)) g * A i (n + x) * c (n + x) else 0 else if i < n ∧ n + x < n then if i < n then c i * A i (n + x) * ip (o (n + x - n)) g else ip (o (i - n)) g * A i (n + x) * ip (o (n + x - n)) g else 0) = ∑ i_1 ∈ range n, c i * (A i i_1 * c i_1) -/ simp [mem_range.1 p,sum_range,mul_assoc]
  --> ⊢ (∑ k ∈ range m, (∑ i ∈ range (n + m), (if i < n then 0 else L k (i - n)) * if i < n then c i else ip (o (i - n)) g) * ∑ i ∈ range (n + m), (if i < n then 0 else L k (i - n)) * if i < n then c i else ip (o (i - n)) g) ≤ 0 + AF τ V g g
  · refine le_trans (le_of_eq ?_) ((K g gw z).trans_eq (zero_add _).symm)
    --> ⊢ … = ∑ i ∈ range m, (∑ p ∈ range m, L i p * ip (o p) g) ^ 2
    sc; rw [sum_range_add,pow_two]; /-> x✝ : x✝¹ ∈ range m  ⊢ (long) -/ simp [sum_range]
def vc {M:Type} [AddCommGroup M] [Module ℝ M] (n:ℕ) (c:ℕ→ℝ) (v:ℕ→M) := ∑i∈range n,c i•v i
section
variable {M:Type} [AddCommGroup M] [Module ℝ M]
lemma vc1 (y:M→ₗ[ℝ]ℝ) {n c v} {a:ℕ→ℝ} (h:∀i< n,y (v i)=a i) : y (vc n c v)=∑i∈range n,c i*a i := by
  rw [vc,map_sum]; sc; rw [map_smul,h _ (mem_range.1 ‹_›)]; /-> x✝ : x✝¹ ∈ range n  ⊢ c x✝¹ • a x✝¹ = c x✝¹ * a x✝¹ -/ rfl
lemma vc2 (B:M→ₗ[ℝ]M→ₗ[ℝ]ℝ) {n c v w} {a:ℕ→ℝ} (h:∀i< n,B (v i) w=a i) : B (vc n c v) w=∑i∈range n,c i*a i := vc1 (B.flip w) h
lemma vcQ (B:M→ₗ[ℝ]M→ₗ[ℝ]ℝ) (n c v w) : B (vc n c v) (vc n c w)=Qf n (fun i j=>B (v i) (w j)) c := by
  rw [vc2 B fun _ _=>vc1 _ fun _ _=>rfl,Qf]; sr
lemma gram (B:M→ₗ[ℝ]M→ₗ[ℝ]ℝ) (y:M→ₗ[ℝ]ℝ) (s:∀u v,B u v=B v u) {N:ℝ} (H:∀v,2*y v≤N+B v v) {n} (u a:ℕ→M) (z:∀i,y (a i)=0) {P} (p:psd n P)
    (e:∀i< n,∀j< n,P i j=dl i j-B (u i) (u j)+B (a i) ((2:ℝ)•u j-a j)) : ∑i∈range n,y (u i)^2≤N := by
  have p := psdq p fun i=>y (u i)
  --> p : 0 ≤ Qf n P fun i => y (u i)
  simp only [Qc e,map_sub,map_smul,smul_eq_mul] at p
  --> p : 0 ≤ Qf n (fun i j => dl i j - (B (u i)) (u j) + (2 * (B (a i)) (u j) - (B (a i)) (a j))) fun i => y (u i)
  rw [Qadd,Qsub,Qsub,Qcm,Qdl,←vcQ,←vcQ,←vcQ] at p
  --> p : 0 ≤ ∑ i ∈ range n, y (u i) ^ 2 - (B (vc n (fun i => y (u i)) u)) (vc n (fun i => y (u i)) u) + (2 * (B (vc n (fun i => y (u i)) a)) (vc n (fun i => y (u i)) u) - (B (vc n (fun i => y (u i)) a)) (vc n (fun i => y (u i)) a))
  have H := H (vc n (fun i=>y (u i)) u-vc n (fun i=>y (u i)) a)
  --> H : 2 * y (vc n (fun i => y (u i)) u - vc n (fun i => y (u i)) a) ≤ N + (B (vc n (fun i => y (u i)) u - vc n (fun i => y (u i)) a)) (vc n (fun i => y (u i)) u - vc n (fun i => y (u i)) a)
  simp only [map_sub,LinearMap.sub_apply,vc1 y fun _ _=>rfl,z,mul_zero,sum_const_zero,←pow_two,s (vc _ _ u) (vc _ _ a)] at H; /-> H : 2 * (∑ x ∈ range n, y (u x) ^ 2 - 0) ≤ N + ((B (vc n (fun i => y (u i)) u)) (vc n (fun i => y (u i)) u) - (B (vc n (fun i => y (u i)) a)) (vc n (fun i => y (u i)) u) - ((B (vc n (fun i => y (u i)) a)) (vc n (fun i => y (u i)) u) - (B (vc n (fun i => y (u i)) a)) (vc n (fun i => y (u i)) a))) -/ linarith
end
def HE (w:Space×Space→ℝ) (a b c d:Space→ℝ) (v:ℝ) := HI volume (fun z=>w z*(a z.1*b z.1*(c z.2*d z.2))) v
section
variable {w:Space×Space→ℝ} {a b c d:Space→ℝ} {v:ℝ}
lemma HE.s1 (h:HE w a b c d v) : HE w b a c d v := HI.cg h (fun _=>by ring) rfl
lemma HE.s2 (h:HE w a b c d v) : HE w a b d c v := HI.cg h (fun _=>by ring) rfl
lemma HE.sw (s:∀x y,w (x,y)=w (y,x)) (h:HE w a b c d v) : HE w c d a b v :=
  (HI.mp (μ:=volume) MeasurableEquiv.prodComm Measure.measurePreserving_swap h).cg (fun ⟨x,y⟩=>by change _=w (y,x)*(a y*b y*(c x*d x)); rw [s]; ring) rfl
lemma HE.lc {n f} {k v:ℕ→ℝ} (h:∀i< n,HE w a b (f i) d (v i)) : HE w a b (lc n k f) d (∑i∈range n,k i*v i) :=
  (HI.sum (range n) fun i m=>HI.cm (h i (mem_range.1 m)) (k i)).cg (fun _=>by unfold _root_.lc; sr) rfl
lemma HE.mm (f:ℕ→Space→ℝ) {i j} (h:HE w a b (f (max i j)) (f (min i j)) v) : HE w a b (f i) (f j) v := by
  obtain k|k:=le_total i j <;> simp [k] at h; /-> k : i ≤ j;  h : HE w a b (f j) (f i) v -/ exacts [h.s2,h]
end
lemma lcr {n l k:ℕ} {c:ℕ→ℝ} (f) (h:l+k≤ n) (z:∀u< n,¬(l≤ u ∧ u< l+k)→c u=0) : lc n c f=lc k (fun u=>c (l+u)) fun u=>f (l+u) := by
  ext x; rw [lc,←sum_subset (s₁:=Ico l (l+k)) (fun u=>by simp; omega) (fun u a b=>by rw [z u (mem_range.1 a) (by simpa using b),zero_mul]),sum_Ico_eq_sum_range]; /-> x : Space  ⊢ ∑ k ∈ range (l + k - l), c (l + k) * f (l + k) x = lc k (fun u => c (l + u)) (fun u => f (l + u)) x -/ simp [lc]
lemma lclc (n m a) (B:ℕ→ℕ→ℝ) (f) : lc n (fun i=>∑k∈range m,a k*B k i) f=lc m a fun k=>lc n (B k) f := funext fun _=>mvv ..
lemma ipl {n f g c} {a:ℕ→ℝ} (h:∀i,W1 (f i)) (k:W1 g) (e:∀i< n,ip (f i) g=a i) : ip (lc n c f) g=∑i∈range n,c i*a i := by
  rw [iplc (fun i _=>(h i).n) k.n]; sc; /-> x✝ : x✝¹ ∈ range n  ⊢ c x✝¹ * ip (f x✝¹) g = c x✝¹ * a x✝¹ -/ rw [e _ (mem_range.1 ‹_›)]
lemma ipr {n f g c} {a:ℕ→ℝ} (h:∀i,W1 (f i)) (k:W1 g) (e:∀i< n,ip g (f i)=a i) : ip g (lc n c f)=∑i∈range n,c i*a i := by
  rw [ips]; /-> ⊢ ip (lc n c f) g = ∑ i ∈ range n, c i * a i -/ exact ipl h k fun i m=>by rw [ips,e i m]
def GW (n:ℕ) (w t:ℕ→ℝ) (z:Space×Space) := GS n w t (‖z.1-z.2‖^2)
lemma GWs (n w t x y) : GW n w t (x,y)=GW n w t (y,x) := by simp only [GW,norm_sub_rev x]
@[fun_prop] lemma GWc (n w t) : Continuous (GW n w t) := by unfold GW; /-> ⊢ Continuous fun z => GS n w t (‖z.1 - z.2‖ ^ 2) -/ fun_prop
lemma gsch {m:ℕ} {b:ℕ→Space→ℝ} (w:∀i,W1 (b i)) {G S:ℕ→ℕ→ℝ} {r:ℕ→ℝ} (hS:∀p q,ip (b p) (b q)=S p q) (hr:∀p,r p=∑l∈range m,G p l*S l p) (rp:∀p< m,0< r p)
    (hG:∀p k,G p k=dl p k-∑j∈range p,(∑l∈range m,G j l*S l p)/r j*G j k) : ∀p< m,∀q< m,ip (lc m (G p) b) (lc m (G q) b)=dl p q*r p := by
  have W p := lcW (n:=m) (fun i _=>w i) (G p)
  --> W : ∀ (p : ℕ), W1 (lc m (G p) b)
  have a p q : ip (lc m (G p) b) (b q)=∑l∈range m,G p l*S l q := ipl w (w q) fun _ _=>hS _ _
  have e p (h:p< m) q : ip (lc m (G p) b) (lc m (G q) b)=∑l∈range m,G q l*S l p-∑j∈range p,(∑l∈range m,G j l*S l p)/r j*ip (lc m (G j) b) (lc m (G q) b) := by
    simp only [ipl w (W q) fun _ _=>rfl]
    --> ⊢ ∑ i ∈ range m, G p i * ip (b i) (lc m (G q) b) = ∑ l ∈ range m, G q l * S l p - ∑ x ∈ range p, (∑ l ∈ range m, G x l * S l p) / r x * ∑ i ∈ range m, G x i * ip (b i) (lc m (G q) b)
    simp only [hG p,sub_mul,sum_sub_distrib]; /-> ⊢ ∑ x ∈ range m, dl p x * ip (b x) (lc m (G q) b) - ∑ x ∈ range m, (∑ j ∈ range p, (∑ l ∈ range m, G j l * S l p) / r j * G j x) * ip (b x) (lc m (G q) b) = … -/ rw [sdl (mem_range.2 h),mvv,ips,a]
  have H p : p< m→∀q≤ p,ip (lc m (G p) b) (lc m (G q) b)=dl p q*r p := by
    induction p using Nat.strong_induction_on with | _ p ih =>
    --> ih : ∀ m_1 < p, m_1 < m → ∀ q ≤ m_1, ip (lc m (G m_1) b) (lc m (G q) b) = dl m_1 q * r m_1
    intro h
    --> h : p < m
    have z q (l:q< p) : ip (lc m (G p) b) (lc m (G q) b)=0 := by
      rw [e p h,sum_eq_single_of_mem q (mem_range.2 l),ih q l (by omega) q le_rfl]
      --> ⊢ ∑ l ∈ range m, G q l * S l p - (∑ l ∈ range m, G q l * S l p) / r q * (dl q q * r q) = 0
      · simp [dle,(rp q (by omega)).ne']
      --> ⊢ ∀ b_1 ∈ range p, b_1 ≠ q → (∑ l ∈ range m, G b_1 l * S l p) / r b_1 * ip (lc m (G b_1) b) (lc m (G q) b) = 0
      intro j k n; rw [mem_range] at k
      --> j : ℕ;  k : j < p;  n : j ≠ q
      --> ⊢ (∑ l ∈ range m, G j l * S l p) / r j * ip (lc m (G j) b) (lc m (G q) b) = 0
      obtain u|u:=le_total q j
      --> u : q ≤ j
      · simp [ih j k (by omega) q u,dle,n]
      --> u : j ≤ q
      · rw [ips,ih q l (by omega) j u]; /-> ⊢ (∑ l ∈ range m, G j l * S l p) / r j * (dl q j * r q) = 0 -/ simp [dle,n.symm]
    intro q l; obtain rfl|l:=l.eq_or_lt
    --> q : ℕ;  ih : ∀ m_1 < q, m_1 < m → ∀ q ≤ m_1, ip (lc m (G m_1) b) (lc m (G q) b) = dl m_1 q * r m_1
    --> h : q < m;  z : ∀ q_1 < q, ip (lc m (G q) b) (lc m (G q_1) b) = 0;  l : q ≤ q
    --> ⊢ ip (lc m (G q) b) (lc m (G q) b) = dl q q * r q
    · rw [e q h,←hr,sum_eq_zero fun j k=>by rw [ips,z j (mem_range.1 k),mul_zero]]; /-> ⊢ r q - 0 = dl q q * r q -/ simp [dle]
    --> q : ℕ;  l✝ : q ≤ p;  l : q < p
    · simp [z q l,dle,l.ne']
  intro p a q c; obtain u|u:=le_or_gt q p
  --> p : ℕ;  a : p < m;  q : ℕ;  c : q < m;  u : q ≤ p
  · exact H p a q u
  --> p : ℕ;  a : p < m;  q : ℕ;  c : q < m;  u : p < q
  · rw [ips,H q c p u.le]; /-> ⊢ dl q p * r q = dl p q * r p -/ simp [dle,u.ne,u.ne']
lemma half (n) (f:ℕ→ℕ→ℝ) (s:∀i j,f i j=f j i) : ∑i∈range n,∑j∈range n,f i j=2*∑i∈range n,∑j∈range i,f i j+∑i∈range n,f i i := by
  induction n with
  | zero => simp
  | succ n ih => simp only [sum_range_succ,sum_add_distrib,ih,s _ n]; ring
lemma Qtri (n) (A:ℕ→ℕ→ℝ) (s:∀i< n,∀j< n,A i j=A j i) (x) : Qf n (fun i j=>if i< j then 0 else ((if i=j then 1 else 2:ℕ):ℝ)*A i j) x=Qf n A x := by
  have t B : Qf n (fun i j=>B j i) x=Qf n B x := by rw [Qf,sum_comm,Qf]; /-> ⊢ ∑ y ∈ range n, ∑ x_1 ∈ range n, x x_1 * B y x_1 * x y = ∑ i ∈ range n, ∑ j ∈ range n, x i * B i j * x j -/ sr
  have := Qc (n:=n) (A:=fun i j=>(if i< j then 0 else ((if i=j then 1 else 2:ℕ):ℝ)*A i j)+(if j< i then 0 else ((if j=i then 1 else 2:ℕ):ℝ)*A j i)) (B:=fun i j=>2*A i j) (fun i a j b=>by
    --> i : ℕ;  a : i < n;  j : ℕ;  b : j < n
    --> ⊢ ((if i < j then 0 else ↑(if i = j then 1 else 2) * A i j) + if j < i then 0 else ↑(if j = i then 1 else 2) * A j i) = 2 * A i j
    rw [s i a j b]; split_ifs <;> first | omega | (push_cast; ring)) x
  --> this : Qf n (fun i j => (if i < j then 0 else ↑(if i = j then 1 else 2) * A i j) + if j < i then 0 else ↑(if j = i then 1 else 2) * A j i) x = Qf n (fun i j => 2 * A i j) x
  rw [Qadd,Qcm,t fun i j=>if i< j then 0 else ((if i=j then 1 else 2:ℕ):ℝ)*A i j] at this; /-> this : Qf n (fun i j => if i < j then 0 else ↑(if i = j then 1 else 2) * A i j) x + Qf n (fun i j => if i < j then 0 else ↑(if i = j then 1 else 2) * A i j) x = 2 * Qf n A x -/ linarith
lemma blk1 {n} {O Z a y W:ℕ→ℕ→ℝ} {e:ℝ} (sa:∀i j,a i j=a j i) (sy:∀i j,y i j=y j i) (hW:∀i< n,∀j< n,W i j=∑k∈range n,(∑l∈range n,a i l*y k l)*a j k)
    (p:psd n (fun i j=>a i j-O i j) ∧ psd n (fun i j=>y i j-Z i j) ∧ psd n fun i j=>if i< j then 0 else ((if i=j then 1 else 2:ℕ):ℝ)*(a i j-W i j-e*dl i j)) (ep:0< e) (x:ℕ→ℝ) :
    ∃u:ℕ→ℝ,Qf n Z x≤2*∑i∈range n,u i*x i-Qf n O u := by
  have hW' i (a':i< n) j (b:j< n) : W i j=∑k∈range n,(∑l∈range n,y k l*a l i)*a k j := by simp only [hW i a' j b,sa i,sa j,mul_comm]
  have K u (x:ℕ→ℝ) (h:∀i∈range n,∑j∈range n,a i j*u j=x i) : Qf n a u=∑i∈range n,u i*x i ∧ 0≤Qf n a u-Qf n y x-e*∑i∈range n,u i^2 := by
    constructor
    --> ⊢ Qf n a u = ∑ i ∈ range n, u i * x i
    · unfold Qf; sc; rw [←h _ ‹_›]; /-> x✝ : x✝¹ ∈ range n  ⊢ ∑ j ∈ range n, u x✝¹ * a x✝¹ j * u j = u x✝¹ * ∑ j ∈ range n, a x✝¹ j * u j -/ sr
    --> ⊢ 0 ≤ Qf n a u - Qf n y x - e * ∑ i ∈ range n, u i ^ 2
    have := psdq p.2.2 u
    --> this : 0 ≤ Qf n (fun i j => if i < j then 0 else ↑(if i = j then 1 else 2) * (a i j - W i j - e * dl i j)) u
    rw [Qtri,Qsub,Qsub,Qcm,Qdl,Qc hW',Qm] at this
    --> this : 0 ≤ Qf n a u - ∑ k ∈ range n, (∑ i ∈ range n, (∑ l ∈ range n, y k l * a l i) * u i) * ∑ i ∈ range n, a k i * u i - e * ∑ i ∈ range n, u i ^ 2
    · refine this.trans_eq ?_; congr 2; unfold Qf; sc; rw [mvv,h _ ‹_›,sum_mul]; sc; rw [h _ ‹_›]; /-> x✝² : x✝³ ∈ range n;  x✝ : x✝¹ ∈ range n  ⊢ y x✝³ x✝¹ * x x✝¹ * x x✝³ = x x✝³ * y x✝³ x✝¹ * x x✝¹ -/ ring
    --> ⊢ ∀ i < n, ∀ j < n, a i j - W i j - e * dl i j = a j i - W j i - e * dl j i
    intro i b j c; rw [sa i j,hW i b j c,hW j c i b]; congr 2
    --> i : ℕ;  b : i < n;  j : ℕ;  c : j < n
    --> ⊢ ∑ k ∈ range n, (∑ l ∈ range n, a i l * y k l) * a j k = ∑ k ∈ range n, (∑ l ∈ range n, a j l * y k l) * a i k
    · simp only [sum_mul]; rw [sum_comm]; sc; rw [sy]; /-> x✝² : x✝³ ∈ range n;  x✝ : x✝¹ ∈ range n  ⊢ a i x✝³ * y x✝³ x✝¹ * a j x✝¹ = a j x✝¹ * y x✝³ x✝¹ * a i x✝³ -/ ring
    --> i : ℕ;  b : i < n;  j : ℕ;  c : j < n  ⊢ dl i j = dl j i
    · simp [dle,eq_comm]
  obtain ⟨u,h⟩:=solv (n:=n) (A:=a) (fun u z=>by obtain ⟨b,c⟩:=K u (fun _=>0) z; rw [b] at c; simp [Qf] at c; nlinarith) x
  --> u : ℕ → ℝ;  h : ∀ i ∈ range n, ∑ j ∈ range n, a i j * u j = x i
  obtain ⟨b,c⟩:=K u x h
  --> b : Qf n a u = ∑ i ∈ range n, u i * x i;  c : 0 ≤ Qf n a u - Qf n y x - e * ∑ i ∈ range n, u i ^ 2
  have d:=psdq p.1 u; have f:=psdq p.2.1 x; rw [Qsub] at d f
  --> d : 0 ≤ Qf n a u - Qf n O u;  f : 0 ≤ Qf n y x - Qf n Z x
  exact ⟨u,by linarith [show 0≤ e*∑i∈range n,u i^2 by positivity]⟩
def Bf (m:ℕ) (A:ℕ→ℕ→ℕ→ℕ→ℝ) : (ℕ→ℕ→ℝ)→ₗ[ℝ](ℕ→ℕ→ℝ)→ₗ[ℝ]ℝ := .mk₂ ℝ (fun X Y=>S4 m fun p q r s=>A p q r s*(X p q*Y r s))
  (by intros; simp only [S4,Pi.add_apply]; sr) (by intros; simp only [S4,Pi.smul_apply,smul_eq_mul]; sr) (by intros; simp only [S4,Pi.add_apply]; sr) (by intros; simp only [S4,Pi.smul_apply,smul_eq_mul]; /-> c✝ : ℝ;  m✝ n✝ : ℕ → ℕ → ℝ  ⊢ ∑ x ∈ range m, ∑ x_1 ∈ range m, ∑ x_2 ∈ range m, ∑ x_3 ∈ range m, A x x_1 x_2 x_3 * (m✝ x x_1 * (c✝ * n✝ x_2 x_3)) = c✝ * ∑ x ∈ range m, ∑ x_1 ∈ range m, ∑ x_2 ∈ range m, ∑ x_3 ∈ range m, A x x_1 x_2 x_3 * (m✝ x x_1 * n✝ x_2 x_3) -/ sr)
lemma Bfe (m A X Y) : Bf m A X Y=S4 m fun p q r s=>A p q r s*(X p q*Y r s) := rfl
def uu (p q:ℕ) : ℕ→ℕ→ℝ := fun r s=>dl p r*dl q s
def sgn (b:ℕ) : ℝ := if b%2=0 then 1 else -1
def GoodT (m:ℕ) (sy:ℕ→ℕ) (A:ℕ→ℕ→ℕ→ℕ→ℝ) := ∀p< m,∀q< m,∀r< m,∀s< m,A q p s r=A p q r s ∧ (xr (sy p) (sy q)≠xr (sy r) (sy s)→A p q r s=0)
def blk (A:ℕ→ℕ→ℕ→ℕ→ℝ) (P Q:ℕ→ℕ→ℕ) (b I J:ℕ) := 2*(A (P b I) (Q b I) (P b J) (Q b J)+sgn b*A (P b I) (Q b I) (Q b J) (P b J))
lemma xrs (a b) : xr a b=xr b a := by simp only [xr,add_comm]
lemma xr4 (a b) : xr a b<4 := by unfold xr; omega
lemma xre (a b c d) : xr a b=xr c d↔(a+b+c+d)%2=0 ∧ (a/2+b/2+c/2+d/2)%2=0 := by
  unfold xr; generalize a/2=a',b/2=b',c/2=c',d/2=d'; omega
lemma baz {m:ℕ} {sy n:ℕ→ℕ} {P Q:ℕ→ℕ→ℕ} {ix:ℕ→ℕ→ℕ→ℕ} {s d:ℕ→ℕ→ℝ} {O Z:ℕ→ℕ→ℕ→ℕ→ℝ} {o:ℕ→Space→ℝ} {w:Space×Space→ℝ} (ow:∀p,W1 (o p)) (wc:Continuous w) (wp:∀z,0< w z)
    (hO:∀p< m,∀q< m,∀r< m,∀s< m,HE w (o p) (o r) (o q) (o s) (O p q r s)) (gO:GoodT m sy O) (gZ:GoodT m sy fun p q r s=>Z p q r s+Z q p s r)
    (z3:∀b<8,∀I< n b,P b I< m ∧ Q b I< m ∧ xr (sy (P b I)) (sy (Q b I))=b/2 ∧ ∀J< n b,s b I*d b J*blk (fun p q r s=>dl p r*dl q s) P Q b I J=dl I J)
    (z4:∀p< m,∀q< p+1,∀e<2,p=q ∧ e=1 ∨ ix p q e< n (2*xr (sy p) (sy q)+e) ∧ P (2*xr (sy p) (sy q)+e) (ix p q e)=p ∧ Q (2*xr (sy p) (sy q)+e) (ix p q e)=q)
    (H:∀b<8,∀x:ℕ→ℝ,∃u:ℕ→ℝ,Qf (n b) (fun I J=>d b I*d b J*blk (fun p q r s=>Z p q r s+Z q p s r) P Q b I J) x≤2*∑i∈range (n b),u i*x i-Qf (n b) (fun I J=>s b I*s b J*blk O P Q b I J) u) :
    Baz m o Z fun z=>1/w z := fun f fc fs=>by
  --> ⊢ (S4 m fun p q r s => (Z p q r s + Z q p s r) * ((∫ (z : Space × Space), o p z.1 * o q z.2 * f z) * ∫ (z : Space × Space), o r z.1 * o s z.2 * f z)) ≤ ∫ (z : Space × Space), (fun z => 1 / w z) z * f z ^ 2
  let e b I := uu (P b I) (Q b I)+sgn b•uu (Q b I) (P b I)
  let F (k:ℕ→ℕ→ℝ) : (ℕ→ℕ→ℝ)→ₗ[ℝ]ℕ→ℕ→ℝ := ⟨⟨fun x=>∑b∈range 8,∑I∈range (n b),x b I•k b I•e b I,fun _ _=>by simp only [Pi.add_apply,add_smul,sum_add_distrib]⟩,fun _ _=>by simp only [smul_sum,Pi.smul_apply,smul_assoc,RingHom.id_apply]⟩
  have Fe k x : F k x=∑b∈range 8,∑I∈range (n b),x b I•k b I•e b I := rfl
  clear_value F
  have bu A {p q r s} (a:p< m) (b:q< m) (c:r< m) (d:s< m) : Bf m A (uu p q) (uu r s)=A p q r s := by simp [Bfe,S4,uu,dle,sum_ite_irrel,a,b,c,d]
  have be {A} (g:GoodT m sy A) b (hb:b∈range 8) I (hI:I∈range (n b)) c (hc:c∈range 8) J (hJ:J∈range (n c)) : Bf m A (e b I) (e c J)=if b=c then blk A P Q b I J else 0 := by
    rw [mem_range] at hb hI hc hJ
    --> hb : b < 8;  hI : I < n b;  hc : c < 8;  hJ : J < n c
    obtain ⟨p,q,x,-⟩:=z3 b hb I hI; obtain ⟨r,t,y,-⟩:=z3 c hc J hJ
    --> p : P b I < m;  q : Q b I < m;  x : xr (sy (P b I)) (sy (Q b I)) = b / 2;  r : P c J < m
    --> t : Q c J < m;  y : xr (sy (P c J)) (sy (Q c J)) = c / 2
    have g1:=g _ p _ q _ r _ t; have g2:=g _ p _ q _ t _ r
    --> g1 : A (Q b I) (P b I) (Q c J) (P c J) = A (P b I) (Q b I) (P c J) (Q c J) ∧ (xr (sy (P b I)) (sy (Q b I)) ≠ xr (sy (P c J)) (sy (Q c J)) → A (P b I) (Q b I) (P c J) (Q c J) = 0)
    --> g2 : A (Q b I) (P b I) (P c J) (Q c J) = A (P b I) (Q b I) (Q c J) (P c J) ∧ (xr (sy (P b I)) (sy (Q b I)) ≠ xr (sy (Q c J)) (sy (P c J)) → A (P b I) (Q b I) (Q c J) (P c J) = 0)
    rw [x,y] at g1; rw [x,xrs,y] at g2
    --> g1 : … ∧ (b / 2 ≠ c / 2 → …);  g2 : … ∧ (b / 2 ≠ c / 2 → …)
    simp only [e,map_add,map_smul,LinearMap.add_apply,LinearMap.smul_apply,smul_eq_mul,bu A p q r t,bu A p q t r,bu A q p r t,bu A q p t r,g1.1,g2.1]
    --> ⊢ A (P b I) (Q b I) (P c J) (Q c J) + sgn b * A (P b I) (Q b I) (Q c J) (P c J) + sgn c * (A (P b I) (Q b I) (Q c J) (P c J) + sgn b * A (P b I) (Q b I) (P c J) (Q c J)) = …
    split_ifs with h
    --> h : b = c  ⊢ … = blk A P Q b I J
    · subst h; unfold blk sgn; split_ifs <;> ring
    --> h : ¬b = c
    --> ⊢ A (P b I) (Q b I) (P c J) (Q c J) + sgn b * A (P b I) (Q b I) (Q c J) (P c J) + sgn c * (A (P b I) (Q b I) (Q c J) (P c J) + sgn b * A (P b I) (Q b I) (P c J) (Q c J)) = 0
    by_cases k:b/2=c/2
    --> k : b / 2 = c / 2
    · unfold sgn; /-> ⊢ A (P b I) (Q b I) (P c J) (Q c J) + (if b % 2 = 0 then 1 else -1) * A (P b I) (Q b I) (Q c J) (P c J) + (if c % 2 = 0 then 1 else -1) * (A (P b I) (Q b I) (Q c J) (P c J) + (if b % 2 = 0 then 1 else -1) * A (P b I) (Q b I) (P c J) (Q c J)) = 0 -/ split_ifs <;> first | omega | ring
    --> k : ¬b / 2 = c / 2
    · simp [g1.2 k,g2.2 k]
  have bF {A} (g:GoodT m sy A) k l x y : Bf m A (F k x) (F l y)=∑b∈range 8,∑I∈range (n b),∑J∈range (n b),x b I*(k b I*l b J*blk A P Q b I J)*y b J := by
    rw [Fe k]; simp only [map_sum,map_smul,LinearMap.sum_apply,LinearMap.smul_apply]
    --> ⊢ ∑ x_1 ∈ range 8, ∑ x_2 ∈ range (n x_1), x x_1 x_2 • k x_1 x_2 • ((Bf m A) (e x_1 x_2)) ((F l) y) = …
    refine sum_congr rfl fun b hb=>sum_congr rfl fun I hI=>?_
    --> b : ℕ;  hb : b ∈ range 8;  I : ℕ;  hI : I ∈ range (n b)
    --> ⊢ x b I • k b I • ((Bf m A) (e b I)) ((F l) y) = …
    simp only [Fe,map_sum,map_smul,smul_eq_mul]
    --> ⊢ x b I * (k b I * ∑ x ∈ range 8, ∑ x_1 ∈ range (n x), y x x_1 * (l x x_1 * ((Bf m A) (e b I)) (e x x_1))) = …
    rw [sum_eq_single_of_mem b hb fun c hc ne=>sum_eq_zero fun J hJ=>by simp [be g b hb I hI c hc J hJ,ne.symm]]
    --> ⊢ x b I * (k b I * ∑ x ∈ range (n b), y b x * (l b x * ((Bf m A) (e b I)) (e b x))) = …
    simp only [mul_sum]; sc; rw [be g b hb I hI b hb _ ‹_›,if_pos rfl]; /-> x✝ : x✝¹ ∈ range (n b)  ⊢ x b I * (k b I * (y b x✝¹ * (l b x✝¹ * blk A P Q b I x✝¹))) = x b I * (k b I * l b x✝¹ * blk A P Q b I x✝¹) * y b x✝¹ -/ ring
  have r1 b (hb:b<8) I (hI:I< n b) : e b I∈LinearMap.range (F d) := by
    have z : d b I≠0 := fun h=>by simpa [h,dle] using (z3 b hb I hI).2.2.2 I hI
    exact ⟨fun c J=>if b=c then if I=J then (d b I)⁻¹ else 0 else 0,by simp [Fe,ite_smul,sum_ite_irrel,hb,hI,z]⟩
  have r2 p (a:p< m) q (b:q≤ p) : uu p q∈LinearMap.range (F d) ∧ uu q p∈LinearMap.range (F d) := by
    have k j (h:j<2) : uu p q+sgn j•uu q p∈LinearMap.range (F d) := by
      obtain ⟨rfl,rfl⟩|⟨x,y,z⟩:=z4 p a q (by omega) j h
      --> b : p ≤ p;  h : 1 < 2  ⊢ uu p p + sgn 1 • uu p p ∈ (F d).range
      · simp [sgn]
      --> x : ix p q j < n (2 * xr (sy p) (sy q) + j);  y : P (2 * xr (sy p) (sy q) + j) (ix p q j) = p
      --> z : Q (2 * xr (sy p) (sy q) + j) (ix p q j) = q
      · simpa only [e,y,z,sgn,Nat.mul_add_mod] using r1 _ (by have:=xr4 (sy p) (sy q); omega) _ x
    have l (c:ℝ) := add_mem (Submodule.smul_mem _ (1/2:ℝ) (k 0 (by omega))) (Submodule.smul_mem _ c (k 1 (by omega)))
    --> l : ∀ (c : ℝ), (1 / 2) • (uu p q + sgn 0 • uu q p) + c • (uu p q + sgn 1 • uu q p) ∈ (F d).range
    rw [show sgn 0=1 by simp [sgn],show sgn 1= -1 by simp [sgn]] at l
    --> l : ∀ (c : ℝ), (1 / 2) • (uu p q + 1 • uu q p) + c • (uu p q + -1 • uu q p) ∈ (F d).range
    exact ⟨by convert l (1/2) using 1; module,by convert l (-1/2) using 1; /-> ⊢ uu q p = (1 / 2) • (uu p q + 1 • uu q p) + (-1 / 2) • (uu p q + -1 • uu q p) -/ module⟩
  let X p q := ∫z:Space×Space,o p z.1*o q z.2*f z
  obtain ⟨x,hx⟩ : ∑p∈range m,∑q∈range m,X p q•uu p q∈LinearMap.range (F d) := sum_mem fun p a=>sum_mem fun q b=>Submodule.smul_mem _ _
    ((le_total q p).elim (fun h=>(r2 p (mem_range.1 a) q h).1) fun h=>(r2 q (mem_range.1 b) p h).2)
  have hX p (a:p∈range m) q (b:q∈range m) : F d x p q=X p q := by rw [hx]; /-> ⊢ (∑ p ∈ range m, ∑ q ∈ range m, X p q • uu p q) p q = X p q -/ simp [uu,dle,mem_range.1 a,mem_range.1 b]
  choose! u hu using fun b h=>H b h (x b)
  --> u : ℕ → ℕ → ℝ
  --> hu : ∀ b < 8, Qf (n b) (fun I J => d b I * d b J * blk (fun p q r s => Z p q r s + Z q p s r) P Q b I J) (x b) ≤ 2 * ∑ i ∈ range (n b), u b i * x b i - Qf (n b) (fun I J => s b I * s b J * blk O P Q b I J) (u b)
  have gU : GoodT m sy fun p q r s=>dl p r*dl q s := fun p _ q _ r _ s _=>⟨mul_comm _ _,fun h=>by by_cases a:p=r <;> by_cases b:q=s <;> simp [dle,a,b] at h ⊢⟩
  have key : Bf m (fun p q r s=>Z p q r s+Z q p s r) (F d x) (F d x)≤2*Bf m (fun p q r s=>dl p r*dl q s) (F s u) (F d x)-Bf m O (F s u) (F s u) := by
    rw [bF gZ,bF gU,bF gO,mul_sum,←sum_sub_distrib]
    --> ⊢ ∑ b ∈ range 8, ∑ I ∈ range (n b), ∑ J ∈ range (n b), x b I * (d b I * d b J * blk (fun p q r s => Z p q r s + Z q p s r) P Q b I J) * x b J ≤ ∑ x_1 ∈ range 8, (2 * ∑ I ∈ range (n x_1), ∑ J ∈ range (n x_1), u x_1 I * (s x_1 I * d x_1 J * blk (fun p q r s => dl p r * dl q s) P Q x_1 I J) * x x_1 J - ∑ I ∈ range (n x_1), ∑ J ∈ range (n x_1), u x_1 I * (s x_1 I * s x_1 J * blk O P Q x_1 I J) * u x_1 J)
    refine sum_le_sum fun b h=>(hu b (mem_range.1 h)).trans_eq ?_
    --> b : ℕ;  h : b ∈ range 8
    --> ⊢ 2 * ∑ i ∈ range (n b), u b i * x b i - Qf (n b) (fun I J => s b I * s b J * blk O P Q b I J) (u b) = 2 * ∑ I ∈ range (n b), ∑ J ∈ range (n b), u b I * (s b I * d b J * blk (fun p q r s => dl p r * dl q s) P Q b I J) * x b J - ∑ I ∈ range (n b), ∑ J ∈ range (n b), u b I * (s b I * s b J * blk O P Q b I J) * u b J
    congr 2; refine sum_congr rfl fun I k=>?_
    --> I : ℕ;  k : I ∈ range (n b)  ⊢ u b I * x b I = …
    rw [←sdl k (x b),mul_sum]; sc; rw [(z3 b (mem_range.1 h) I (mem_range.1 k)).2.2.2 _ (mem_range.1 ‹_›)]; /-> x✝ : x✝¹ ∈ range (n b)  ⊢ u b I * (dl I x✝¹ * x b x✝¹) = u b I * dl I x✝¹ * x b x✝¹ -/ ring
  generalize F s u=Y at key
  --> Y : ℕ → ℕ → ℝ;  key : … ≤ 2 * (… Y) ((F d) x) - ((Bf m O) Y) Y
  refine le_trans (le_of_eq ?_) (key.trans ?_)
  --> ⊢ … = ((Bf m fun p q r s => Z p q r s + Z q p s r) ((F d) x)) ((F d) x)
  · rw [Bfe]; simp only [S4]; sc; /-> x✝⁶ : x✝⁷ ∈ range m;  x✝⁴ : x✝⁵ ∈ range m;  x✝² : x✝³ ∈ range m;  x✝ : x✝¹ ∈ range m  ⊢ (Z x✝⁷ x✝⁵ x✝³ x✝¹ + Z x✝⁵ x✝⁷ x✝¹ x✝³) * ((∫ (z : Space × Space), o x✝⁷ z.1 * o x✝⁵ z.2 * f z) * ∫ (z : Space × Space), o x✝³ z.1 * o x✝¹ z.2 * f z) = (Z x✝⁷ x✝⁵ x✝³ x✝¹ + Z x✝⁵ x✝⁷ x✝¹ x✝³) * ((F d) x x✝⁷ x✝⁵ * (F d) x x✝³ x✝¹) -/ rw [hX _ ‹_› _ ‹_›,hX _ ‹_› _ ‹_›]
  --> ⊢ 2 * ((Bf m fun p q r s => dl p r * dl q s) Y) ((F d) x) - ((Bf m O) Y) Y ≤ …
  have I {g:Space×Space→ℝ} (c:Continuous g) : HI volume (fun z=>g z*f z) _ := hi ((c.mul fc).integrable_of_hasCompactSupport fs.mul_left)
  --> I : ∀ {g : Space × Space → ℝ}, Continuous g → HI volume (fun z => g z * f z) (∫ (x : Space × Space), g x * f x)
  have oc p := (ow p).s.continuous
  --> oc : ∀ (p : ℕ), Continuous (o p)
  have A : HI volume (fun z:Space×Space=>(S2 m fun p q=>Y p q*(o p z.1*o q z.2))*f z) (Bf m (fun p q r s=>dl p r*dl q s) Y (F d x)) :=
    (HI.sum (range m) fun p _=>HI.sum (range m) fun q _=>(I (g:=fun z=>o p z.1*o q z.2) (by fun_prop)).cm (Y p q)).cg (fun z=>by unfold S2; sr) (by
      --> ⊢ … = ∑ i ∈ range m, ∑ i_1 ∈ range m, Y i i_1 * ∫ (x : Space × Space), o i x.1 * o i_1 x.2 * f x
      rw [Bfe,S4]; sc; simp only [mul_assoc (dl _ _),←mul_sum]; /-> x✝² : x✝³ ∈ range m;  x✝ : x✝¹ ∈ range m  ⊢ ∑ x_1 ∈ range m, dl x✝³ x_1 * ∑ i ∈ range m, dl x✝¹ i * (Y x✝³ x✝¹ * (F d) x x_1 i) = Y x✝³ x✝¹ * ∫ (x : Space × Space), o x✝³ x.1 * o x✝¹ x.2 * f x -/ rw [sdl ‹_›,sdl ‹_›,hX _ ‹_› _ ‹_›])
  have B : HI volume (fun z:Space×Space=>w z*(S2 m fun p q=>Y p q*(o p z.1*o q z.2))^2) (Bf m O Y Y) := by
    simp only [←mem_range] at hO
    --> hO : ∀ p ∈ range m, ∀ q ∈ range m, ∀ r ∈ range m, ∀ s ∈ range m, HE w (o p) (o r) (o q) (o s) (O p q r s)
    exact (HI.sum _ fun p a=>HI.sum _ fun q b=>HI.sum _ fun r c=>HI.sum _ fun s d=>HI.cm (hO p a q b r c s d) (Y p q*Y r s)).cg (fun z=>by simp only [S2,pow_two]; simp only [sum_mul]; sr) (by rw [Bfe,S4]; /-> ⊢ ∑ p ∈ range m, ∑ q ∈ range m, ∑ r ∈ range m, ∑ s ∈ range m, O p q r s * (Y p q * Y r s) = ∑ i ∈ range m, ∑ i_1 ∈ range m, ∑ i_2 ∈ range m, ∑ i_3 ∈ range m, Y i i_1 * Y i_2 i_3 * O i i_1 i_2 i_3 -/ sr)
  have C := (I (g:=fun z=>1/w z*f z) ((continuous_const.div wc fun z=>(wp z).ne').mul fc)).i
  --> C : Integrable (fun z => 1 / w z * f z * f z) volume
  simp only [mul_assoc,←pow_two] at C
  --> C : Integrable (fun z => 1 / w z * f z ^ 2) volume
  refine ((A.cm 2).sub B).le (hi C) fun z=>?_
  --> z : Space × Space
  --> ⊢ 2 * ((S2 m fun p q => Y p q * (o p z.1 * o q z.2)) * f z) - w z * (S2 m fun p q => Y p q * (o p z.1 * o q z.2)) ^ 2 ≤ (fun z => 1 / w z) z * f z ^ 2
  generalize (S2 m fun p q=>Y p q*(o p z.1*o q z.2))=y
  --> y : ℝ  ⊢ 2 * (y * f z) - w z * y ^ 2 ≤ (fun z => 1 / w z) z * f z ^ 2
  rw [one_div_mul_eq_div,le_div_iff₀ (wp z)]; /-> ⊢ (2 * (y * f z) - w z * y ^ 2) * w z ≤ f z ^ 2 -/ linear_combination sq_nonneg (w z*y-f z)

def pot {N} (V:Space→ℝ) (v:Space×Space→ℝ) (x:Fin N→Space) := ∑i,(V (x i)+∑j∈Iio i,v (x i,x j))
def KK {N} (f:(Fin N→Space)→ℝ) := ∑i,Ki f i
lemma KK0 {N} (f:(Fin N→Space)→ℝ) : 0≤KK f := by unfold KK Ki; /-> ⊢ 0 ≤ ∑ i, ∑ k, ∫ (x : Fin N → Space), Dv (ev i k) f x ^ 2 -/ positivity
instance haarN (N:ℕ) : (volume:Measure (Fin N→Space)).IsAddHaarMeasure := Measure.pi.isAddHaarMeasure _
lemma potI {N} {f:(Fin N→Space)→ℝ} (s:Sm f) (c:HasCompactSupport f) {V v} (a:Continuous V) (b:Continuous v) :
    HI volume (fun x=>pot V v x*f x^2) (∑i,((∫x,V (x i)*f x^2)+∑j∈Iio i,∫x,v (x i,x j)*f x^2)) :=
  (HI.sum univ fun i _=>(hi (csi (g:=fun x=>V (x i)) c s.continuous (by fun_prop))).add (HI.sum (Iio i) fun j _=>hi (csi (g:=fun x=>v (x i,x j)) c s.continuous (by fun_prop)))).cg (fun x=>by simp only [pot,sum_mul,add_mul]) rfl
lemma prs {N} (k:Fin N→ℝ) : ∑i,∑j∈Iio i,(k i+k j)=(N-1)*∑i,k i := by
  rw [←sumtri fun i _=>k i,mul_sum]; sc; rw [sum_erase_eq_sub (mem_univ _)]; simp; ring
lemma prc (N) (c:ℝ) : ∑i:Fin N,∑j∈Iio i,c=N*(N-1)/2*c := by
  have := prs (N:=N) fun _=>c/2; rw [add_halves] at this; rw [this]; simp; ring
def Nuc (L:List (ℝ×Space)) (n:ℕ) (Z z:ℕ→ℝ) := ∀g:ℝ×Space→ℝ,(L.map g).sum=∑A∈range n,g (Z A,zp (z A))
lemma cmpE {N up L n Z z f} (hn:Nuc L n Z z) (st:(molecule N up L).IsState f) {σ η:ℝ} {e:ℕ→ℝ} {g:ℕ→Space→ℝ} {v:Space×Space→ℝ} (gc:∀A,Continuous (g A)) (vc:Continuous v) (e0:0≤η)
    (hv:∀x y,0<‖x-y‖→0≤ v (x,y)+σ/‖x-y‖+η/‖x-y‖^2) (hg:∀A< n,0≤ e A ∧ ∀x,0<‖x-zp (z A)‖→0≤ g A x+ -σ*Z A/‖x-zp (z A)‖+e A/‖x-zp (z A)‖^2) :
    0≤σ*((molecule N up L).energy f-nuclearRepulsion L-KK f/2)+(4*∑A∈range n,e A+2*η*(N-1))*KK f+∫x,pot (fun y=>∑A∈range n,g A y) v x*f x^2 := by
  obtain ⟨s,c,-,o⟩:=st
  --> s : ContDiff ℝ (↑⊤) f;  c : HasCompactSupport f;  o : ∫ (x : Fin N → Space), f x ^ 2 = 1
  have a (i:Fin N) A := hardy2 s c (.proj i) (zp (z A)) (ev i) (by simp [ev])
  have b (i j:Fin N) (h:i≠j) := hardy2 s c (.proj i-.proj j) 0 (ev i) (by simp [ev,h.symm])
  simp only [ContinuousLinearMap.sub_apply,ContinuousLinearMap.proj_apply,sub_zero] at a b
  --> a : ∀ (i : Fin N) (A : ℕ), Integrable (fun x => 1 / ‖x i - zp (z A)‖ * f x ^ 2) volume ∧ ∀ (g : (Fin N → Space) → ℝ) (α η : ℝ), Continuous g → 0 ≤ η → (∀ (x : Fin N → Space), 0 < ‖x i - zp (z A)‖ → 0 ≤ g x + α / ‖x i - zp (z A)‖ + η / ‖x i - zp (z A)‖ ^ 2) → 0 ≤ ((∫ (x : Fin N → Space), g x * f x ^ 2) + α * ∫ (x : Fin N → Space), 1 / ‖x i - zp (z A)‖ * f x ^ 2) + 4 * η * ∑ k, ∫ (x : Fin N → Space), Dv (ev i k) f x ^ 2
  --> b : ∀ (i j : Fin N), i ≠ j → Integrable (fun x => 1 / ‖x i - x j‖ * f x ^ 2) volume ∧ ∀ (g : (Fin N → Space) → ℝ) (α η : ℝ), Continuous g → 0 ≤ η → (∀ (x : Fin N → Space), 0 < ‖x i - x j‖ → 0 ≤ g x + α / ‖x i - x j‖ + η / ‖x i - x j‖ ^ 2) → 0 ≤ ((∫ (x : Fin N → Space), g x * f x ^ 2) + α * ∫ (x : Fin N → Space), 1 / ‖x i - x j‖ * f x ^ 2) + 4 * η * ∑ k, ∫ (x : Fin N → Space), Dv (ev i k) f x ^ 2
  have E := (((HI.sum univ fun i _=>HI.sum univ fun k _=>hi (csd s c (ev i k))).cm (1/2)).add ((HI.sum univ fun i _=>(HI.sum (Iio i) fun j m=>hi (b i j (mem_Iio.1 m).ne').1).sub (HI.sum (range n) fun A _=>(hi (a i A).1).cm (Z A))).add ((hi (csni s.continuous c).sq.i).cm (nuclearRepulsion L)))).eq
    (g:=fun x=>kinetic (molecule N up L).mass f x+(molecule N up L).potential x*f x^2) (fun x=>by
      --> x : Fin N → Space
      --> ⊢ kinetic (molecule N up L).mass f x + (molecule N up L).potential x * f x ^ 2 = 1 / 2 * ∑ i, ∑ i_1, Dv (ev i i_1) f x ^ 2 + (∑ i, (∑ i_1 < i, 1 / ‖x i - x i_1‖ * f x ^ 2 - ∑ i_1 ∈ range n, Z i_1 * (1 / ‖x i - zp (z i_1)‖ * f x ^ 2)) + nuclearRepulsion L * f x ^ 2)
      simp only [molecule,kinetic,coulomb,hn _,add_mul,Dv,ev,ek]; congr 1; sr; congr 1; rw [sum_mul]; sc; rw [sub_mul]; /-> x✝¹ : Fin N;  x✝ : x✝¹ ∈ univ  ⊢ (∑ j < x✝¹, 1 / ‖x x✝¹ - x j‖) * f x ^ 2 - (∑ x_1 ∈ range n, Z x_1 / ‖x x✝¹ - zp (z x_1)‖) * f x ^ 2 = ∑ i < x✝¹, 1 / ‖x x✝¹ - x i‖ * f x ^ 2 - ∑ i ∈ range n, Z i * (1 / ‖x x✝¹ - zp (z i)‖ * f x ^ 2) -/ congr 1 <;> sr)
  --> E : ∫ (x : Fin N → Space), kinetic (molecule N up L).mass f x + (molecule N up L).potential x * f x ^ 2 = (1 / 2 * ∑ i, ∑ i_1, ∫ (x : Fin N → Space), Dv (ev i i_1) f x ^ 2) + (∑ i, ((∑ i_1 < i, ∫ (x : Fin N → Space), 1 / ‖x i - x i_1‖ * f x ^ 2) - ∑ i_1 ∈ range n, Z i_1 * ∫ (x : Fin N → Space), 1 / ‖x i - zp (z i_1)‖ * f x ^ 2) + nuclearRepulsion L * ∫ (x : Fin N → Space), f x ^ 2)
  have G i := (HI.sum (range n) fun A _=>hi (csi (g:=fun x:Fin N→Space=>g A (x i)) c s.continuous (by fun_prop))).e
  --> G : ∀ (i : Fin N), ∫ (x : Fin N → Space), ∑ i_1 ∈ range n, g i_1 (x i) * f x ^ 2 = ∑ i_1 ∈ range n, ∫ (x : Fin N → Space), g i_1 (x i) * f x ^ 2
  have A := sum_nonneg (s:=univ) fun i _=>sum_nonneg (s:=range n) fun A m=>(a i A).2 (fun x=>g A (x i)) _ _ (by fun_prop) (hg A (mem_range.1 m)).1 fun x=>(hg A (mem_range.1 m)).2 (x i)
  --> A : 0 ≤ ∑ i, ∑ i_1 ∈ range n, (((∫ (x : Fin N → Space), g i_1 (x i) * f x ^ 2) + -σ * Z i_1 * ∫ (x : Fin N → Space), 1 / ‖x i - zp (z i_1)‖ * f x ^ 2) + 4 * e i_1 * ∑ k, ∫ (x : Fin N → Space), Dv (ev i k) f x ^ 2)
  have B : 0≤∑i,∑j∈Iio i,((∫x,v (x i,x j)*f x^2)+σ*(∫x,1/‖x i-x j‖*f x^2)+2*η*(Ki f i+Ki f j)) := sum_nonneg fun i _=>sum_nonneg fun j m=>by
    --> i : Fin N;  x✝ : i ∈ univ;  j : Fin N;  m : j ∈ Iio i
    --> ⊢ 0 ≤ ((∫ (x : Fin N → Space), v (x i, x j) * f x ^ 2) + σ * ∫ (x : Fin N → Space), 1 / ‖x i - x j‖ * f x ^ 2) + 2 * η * (Ki f i + Ki f j)
    have p := (b i j (mem_Iio.1 m).ne').2 (fun x=>v (x i,x j)) σ η (by fun_prop) e0 fun x=>hv _ _
    --> p : 0 ≤ ((∫ (x : Fin N → Space), v (x i, x j) * f x ^ 2) + σ * ∫ (x : Fin N → Space), 1 / ‖x i - x j‖ * f x ^ 2) + 4 * η * ∑ k, ∫ (x : Fin N → Space), Dv (ev i k) f x ^ 2
    have q := (b j i (mem_Iio.1 m).ne).2 (fun x=>v (x i,x j)) σ η (by fun_prop) e0 fun x=>by rw [norm_sub_rev]; /-> x : Fin N → Space  ⊢ 0 < ‖x i - x j‖ → 0 ≤ v (x i, x j) + σ / ‖x i - x j‖ + η / ‖x i - x j‖ ^ 2 -/ exact hv _ _
    --> q : 0 ≤ ((∫ (x : Fin N → Space), v (x i, x j) * f x ^ 2) + σ * ∫ (x : Fin N → Space), 1 / ‖x j - x i‖ * f x ^ 2) + 4 * η * ∑ k, ∫ (x : Fin N → Space), Dv (ev j k) f x ^ 2
    simp only [fun x:Fin N→Space=>norm_sub_rev (x j) (x i)] at q; unfold Ki; /-> q : 0 ≤ (… + σ * ∫ (x : Fin N → Space), 1 / ‖x i - x j‖ * f x ^ 2) + …  ⊢ 0 ≤ … + 2 * η * ((∑ k, ∫ (x : Fin N → Space), Dv (ev i k) f x ^ 2) + ∑ k, ∫ (x : Fin N → Space), Dv (ev j k) f x ^ 2) -/ linarith
  rw [(potI s c (by fun_prop) vc).e,Particles.energy,E,o]
  simp only [←sum_mul] at G
  --> G : ∀ (i : Fin N), ∫ (x : Fin N → Space), (∑ i_1 ∈ range n, g i_1 (x i)) * f x ^ 2 = …  ⊢ (long)
  simp only [sum_add_distrib,mul_assoc (-σ),←mul_sum,←sum_mul,G,sum_sub_distrib] at A B ⊢
  --> A : 0 ≤ ((∑ x, ∑ x_1 ∈ range n, ∫ (x_2 : Fin N → Space), g x_1 (x_2 x) * f x_2 ^ 2) + -σ * ∑ i, ∑ i_1 ∈ range n, Z i_1 * …) + (4 * ∑ i ∈ range n, e i) * ∑ i, …
  --> B : 0 ≤ ((∑ x, ∑ x_1 < x, ∫ (x_2 : Fin N → Space), v (x_2 x, x_2 x_1) * f x_2 ^ 2) + σ * ∑ i, ∑ i_1 < i, ∫ (x : Fin N → Space), 1 / ‖x i - x i_1‖ * f x ^ 2) + 2 * η * (∑ x, ∑ x_1 < x, Ki f x + ∑ x, ∑ x < x, Ki f x)
  --> ⊢ (long)
  have P := prs (Ki f); simp only [sum_add_distrib] at P; rw [P] at B
  --> B : 0 ≤ … + 2 * η * ((↑N - 1) * ∑ x, Ki f x)
  --> P : ∑ x, ∑ x_1 < x, Ki f x + ∑ x, ∑ x < x, Ki f x = (↑N - 1) * ∑ x, Ki f x  ⊢ (long)
  simp only [KK,Ki] at B ⊢; /-> B : 0 ≤ … + 2 * η * ((↑N - 1) * ∑ x, ∑ k, ∫ (x_1 : Fin N → Space), Dv (ev x k) f x_1 ^ 2)  ⊢ (long) -/ linear_combination A+B
lemma mask {n na:ℕ} {A:ℕ→ℕ} (h:∀j< n,A j< na) (c t z:ℕ→ℝ) (x) : ∑B∈range na,GS n (fun j=>if A j=B then c j else 0) t (‖x-zp (z B)‖^2)=GV n c t (fun j=>z (A j)) x := by
  unfold GS GV; rw [sum_comm]; refine sum_congr rfl fun j m=>?_; /-> j : ℕ;  m : j ∈ range n  ⊢ ∑ x_1 ∈ range na, (fun j => if A j = x_1 then c j else 0) j * rexp (-t j * ‖x - zp (z x_1)‖ ^ 2) = c j * G3 (t j) x (zp ((fun j => z (A j)) j)) -/ simp [h j (mem_range.1 m),G3]
lemma sdm (a b) (f:ℕ→ℕ→ℝ) : ∑j∈range (a*b),f (j/b) (j%b)=∑k∈range a,∑s∈range b,f k s := by
  induction a with
  | zero => simp
  | succ a ih =>
    rw [Nat.succ_mul,sum_range_add,ih,sum_range_succ]; congr 1; refine sum_congr rfl fun s m=>?_
    rw [mem_range] at m; rw [mul_comm,Nat.mul_add_div (by omega),Nat.mul_add_mod,Nat.div_eq_of_lt m,Nat.mod_eq_of_lt m]; rfl
lemma zpn (a b) : ‖zp a-zp b‖=|a-b| := by rw [←sqrt_sq (norm_nonneg _),n3]; simp [zp,sqrt_sq_eq_abs]
structure WN {N} (f:(Fin N→Space)→ℝ) : Prop where
  s : Sm f
  n : Ni f
  d : ∀i k,Ni (Dv (ev i k) f)
lemma cutoff {N up L} {τ E:ℝ} {P:(Fin N→Space)→ℝ} (pb:Bd P) (H:∀f,(molecule N up L).IsState f→E≤τ*KK f+∫x,P x*f x^2) {f} (w:WN f) (pa:Pauli (N:=N) up f) (ps:0<∫x,f x^2) :
    E*∫x,f x^2≤τ*KK f+∫x,P x*f x^2 := by
  have A (f:(Fin N→Space)→ℝ) (s:Sm f) (c:HasCompactSupport f) (pa:Pauli up f) (ps:0<∫x,f x^2) : E*∫x,f x^2≤τ*KK f+∫x,P x*f x^2 := by
    obtain ⟨a,e⟩ : ∃a:ℝ,a^2=(∫x,f x^2)⁻¹ := ⟨_,sq_sqrt (by positivity)⟩
    have := H (fun x=>a*f x) ⟨contDiff_const.mul s,c.mul_left,fun i j p q x=>by simp [pa i j p q x],by simp only [mul_pow,integral_const_mul,e,inv_mul_cancel₀ ps.ne']⟩
    --> this : E ≤ (τ * KK fun x => a * f x) + ∫ (x : Fin N → Space), P x * (a * f x) ^ 2
    simp only [KK,Ki,Dvcm s,mul_pow,mul_left_comm _ (a^2),integral_const_mul,←mul_sum,←mul_add] at this
    --> this : E ≤ a ^ 2 * ((τ * ∑ i, ∑ i_1, ∫ (a : Fin N → Space), Dv (ev i i_1) f a ^ 2) + ∫ (a : Fin N → Space), P a * f a ^ 2)
    rwa [e,le_inv_mul_iff₀' ps] at this
  obtain ⟨b,bs,bc,b0,bp⟩ : ∃b:(Fin N→Space)→ℝ,Sm b ∧ HasCompactSupport b ∧ b 0=1 ∧ ∀(e:Equiv.Perm (Fin N)) x,b (x∘e)=b x := by
    let u : ContDiffBump (0:Space) := default
    refine ⟨fun x=>∏i,u (x i),contDiff_prod fun i _=>u.contDiff.comp (contDiff_apply _ _ i),.intro (isCompact_univ_pi fun _=>u.hasCompactSupport) fun x h=>?_,?_,fun e x=>Equiv.prod_comp e fun i=>u (x i)⟩
    --> x : Fin N → Space;  h : x ∉ Set.univ.pi fun x => tsupport ↑u  ⊢ ∏ i, ↑u (x i) = 0
    · simp only [Set.mem_univ_pi,not_forall] at h; obtain ⟨i,h⟩:=h; /-> i : Fin N;  h : x i ∉ tsupport ↑u -/ exact prod_eq_zero (mem_univ i) (image_eq_zero_of_notMem_tsupport h)
    --> ⊢ (fun x => ∏ i, ↑u (x i)) 0 = 1
    · simp [u.one_of_mem_closedBall (Metric.mem_closedBall_self u.rIn_pos.le)]
  let g (t:ℝ) x := b (t•x)*f x
  have b1 (t:ℝ) : Sm fun x=>b (t•x) := bs.comp (contDiff_const_smul t)
  have T {u v:(Fin N→Space)→ℝ} (c:Continuous u) (k:Bd u) (n:Ni v) : Continuous fun t:ℝ=>∫x,u (t•x)*v x := by
    obtain ⟨C,h⟩:=k.b
    --> C : ℝ;  h : ∀ (x : Fin N → Space), |u x| ≤ C
    exact continuous_of_dominated (fun t=>((k.comp (measurable_const_smul t)).ni n).i.1) (fun t=>ae_of_all _ fun x=>norm_mul_le_of_le (a₁:=u _) (h _) le_rfl) (n.i.norm.const_mul C) (ae_of_all _ fun x=>by fun_prop)
  have cb:=bs.continuous; have nb:=(csni cb bc).b
  --> cb : Continuous b;  nb : Bd b
  have c1 {P} (p:Bd P) : Continuous fun t=>∫x,P x*g t x^2 := by simp only [g,mul_pow,mul_left_comm (P _)]; /-> ⊢ Continuous fun t => ∫ (x : Fin N → Space), b (t • x) ^ 2 * (P x * f x ^ 2) -/ exact T (cb.pow 2) nb.sq (p.ni w.n.sq)
  have c0 := c1 (Bd.const 1); simp only [one_mul] at c0
  --> c0 : Continuous fun t => ∫ (x : Fin N → Space), g t x ^ 2
  have c2 : Continuous fun t=>KK (g t) := continuous_finset_sum _ fun i _=>continuous_finset_sum _ fun k _=>by
    --> i : Fin N;  x✝¹ : i ∈ univ;  k : Fin 3;  x✝ : k ∈ univ
    --> ⊢ Continuous fun t => ∫ (x : Fin N → Space), Dv (ev i k) (g t) x ^ 2
    have dc:=Dvc bs (ev i k); have db:=(csni dc (bc.fderiv_apply ℝ _)).b
    --> dc : Continuous (Dv (ev i k) b);  db : Bd (Dv (ev i k) b)
    have d (t:ℝ) x : Dv (ev i k) (fun x=>b (t•x)) x=t*Dv (ev i k) b (t•x) := Dve (b1 t) (Dvl0 bs (t•ev i k) (t•x)) (fun s=>by congr 1; module) (by simp [Dv])
    refine ((((continuous_pow 2).mul (T (dc.mul dc) (db.mul db) w.n.sq)).add ((continuous_const_mul 2).mul (T (dc.mul cb) (db.mul nb) (w.n.mul (w.d i k))))).add (T (cb.mul cb) (nb.mul nb) (w.d i k).sq)).congr fun t=>Eq.symm ?_
    --> t : ℝ
    --> ⊢ … = ((((fun a => a ^ 2) * fun t => ∫ (x : Fin N → Space), (Dv (ev i k) b * Dv (ev i k) b) (t • x) * f x ^ 2) + (fun x => 2 * x) * fun t => ∫ (x : Fin N → Space), (Dv (ev i k) b * b) (t • x) * (f x * Dv (ev i k) f x)) + fun t => ∫ (x : Fin N → Space), (b * b) (t • x) * Dv (ev i k) f x ^ 2) t
    have I {u v:(Fin N→Space)→ℝ} (k:Bd u) (n:Ni v) := hi ((k.comp (measurable_const_smul t)).ni n).i
    --> I : ∀ {u v : (Fin N → Space) → ℝ}, Bd u → Ni v → HI volume (fun x => u (t • x) * v x) (∫ (x : Fin N → Space), u (t • x) * v x)
    exact ((((I (db.mul db) w.n.sq).cm (t^2)).add ((I (db.mul nb) (w.n.mul (w.d i k))).cm (2*t))).add (I (nb.mul nb) (w.d i k).sq)).eq fun x=>by simp only [g,Dvmul (b1 t) w.s,d]; /-> x : Fin N → Space  ⊢ (t * Dv (ev i k) b (t • x) * f x + b (t • x) * Dv (ev i k) f x) ^ 2 = t ^ 2 * (Dv (ev i k) b (t • x) * Dv (ev i k) b (t • x) * f x ^ 2) + 2 * t * (Dv (ev i k) b (t • x) * b (t • x) * (f x * Dv (ev i k) f x)) + b (t • x) * b (t • x) * Dv (ev i k) f x ^ 2 -/ ring
  have g0 : g 0=f := by simp [g,b0]
  rw [←g0] at ps ⊢
  --> ps : 0 < ∫ (x : Fin N → Space), g 0 x ^ 2
  --> ⊢ E * ∫ (x : Fin N → Space), g 0 x ^ 2 ≤ τ * KK (g 0) + ∫ (x : Fin N → Space), P x * g 0 x ^ 2
  have l := nhdsWithin_le_nhds (a:=(0:ℝ)) (s:={0}ᶜ)
  --> l : 𝓝[≠] 0 ≤ 𝓝 0
  refine le_of_tendsto_of_tendsto (((c0.tendsto 0).const_mul E).mono_left l) ((((c2.tendsto 0).const_mul τ).add ((c1 pb).tendsto 0)).mono_left l) ?_
  --> ⊢ (fun x => E * ∫ (x_1 : Fin N → Space), g x x_1 ^ 2) ≤ᶠ[𝓝[≠] 0] fun x => τ * KK (g x) + ∫ (x_1 : Fin N → Space), P x_1 * g x x_1 ^ 2
  filter_upwards [self_mem_nhdsWithin,l ((c0.tendsto 0).eventually_const_lt ps)] with t n p
  --> t : ℝ;  n : t ∈ {0}ᶜ;  p : 0 < ∫ (x : Fin N → Space), g t x ^ 2
  --> ⊢ E * ∫ (x : Fin N → Space), g t x ^ 2 ≤ τ * KK (g t) + ∫ (x : Fin N → Space), P x * g t x ^ 2
  exact A (g t) ((b1 t).mul w.s) (bc.comp_smul n).mul_right (fun i j p q x=>by simp only [g,pa i j p q x,mul_neg]; rw [←bp (.swap i j) (t•x)]; rfl) p
namespace FK
open scoped RealInnerProductSpace
variable {m:ℕ} {o:Fin m→Space→ℝ}
lemma hcons {n} {f:Space×(Fin n→Space)→ℝ} {v} (h:HI (volume.prod volume) f v) : HI volume (fun x:Fin (n+1)→Space=>f (x 0,Fin.tail x)) v :=
  h.mp _ (volume_preserving_piFinSuccAbove (fun _=>Space) 0)
lemma hmul {n} {f:Space→ℝ} {g:(Fin n→Space)→ℝ} {u v} (a:HI volume f u) (b:HI volume g v) : HI volume (fun x:Fin (n+1)→Space=>f (x 0)*g (Fin.tail x)) (u*v) :=
  hcons (f:=fun z=>f z.1*g z.2) ⟨a.i.mul_prod b.i,by rw [integral_prod_mul,a.e,b.e]⟩
lemma nmul {n} {f:Space→ℝ} {g:(Fin n→Space)→ℝ} (a:Ni f) (b:Ni g) : Ni fun x:Fin (n+1)→Space=>f (x 0)*g (Fin.tail x) :=
  ⟨(hmul (hi a.i) (hi b.i)).i,(a.b.comp (measurable_pi_apply 0)).mul (b.b.comp (g:=fun x:Fin (n+1)→Space=>Fin.tail x) (measurable_pi_lambda _ fun _=>measurable_pi_apply _))⟩
variable (w:∀p,W1 (o p))
include w
lemma Pss (n s X) : Sm (Ps o n s X) := by
  induction n generalizing X with
  --> s : Fin 0 → Fin 2  ⊢ Sm (Ps o 0 s X)
  | zero => exact contDiff_const
  --> ih : ∀ (s : Fin n → Fin 2) (X : V m), Sm (Ps o n s X);  s : Fin (n + 1) → Fin 2
  --> ⊢ Sm (Ps o (n + 1) s X)
  | succ n ih => exact ContDiff.sum fun p _=>((w p).s.comp (contDiff_apply _ _ 0)).mul ((ih _ _).comp (contDiff_pi.2 fun _=>contDiff_apply _ _ _))
lemma Psd (n s X v) : Dv v (Ps o (n+1) s X)=fun x=>∑p,(Dv (v 0) (o p) (x 0)*Ps o n (Fin.tail s) (an (p,s 0) X) (Fin.tail x)+o p (x 0)*Dv (Fin.tail v) (Ps o n (Fin.tail s) (an (p,s 0) X)) (Fin.tail x)) :=
  funext fun x=>Dve (Pss w _ _ _) (HasDerivAt.fun_sum (u:=univ) fun p _=>(Dvl0 (w p).s (v 0) (x 0)).fun_mul (Dvl0 (Pss w n (Fin.tail s) (an (p,s 0) X)) (Fin.tail v) (Fin.tail x))) (fun _=>rfl) (by simp)
lemma Psd0 (n s X k) : Dv (ev 0 k) (Ps o (n+1) s X)=fun x=>∑p,Dv (ek k) (o p) (x 0)*Ps o n (Fin.tail s) (an (p,s 0) X) (Fin.tail x) := by
  rw [Psd w,show Fin.tail (ev (0:Fin (n+1)) k)=0 by funext i; simp [Fin.tail,ev]]; /-> ⊢ (fun x => ∑ p, (Dv (ev 0 k 0) (o p) (x 0) * … + o p (x 0) * Dv 0 (Ps o n (Fin.tail s) ((an (p, s 0)) X)) (Fin.tail x))) = fun x => ∑ p, Dv (ek k) (o p) (x 0) * Ps o n (Fin.tail s) ((an (p, s 0)) X) (Fin.tail x) -/ simp [Dv,ev]
lemma Psd1 (n s X k) (i:Fin n) : Dv (ev i.succ k) (Ps o (n+1) s X)=fun x=>∑p,o p (x 0)*Dv (ev i k) (Ps o n (Fin.tail s) (an (p,s 0) X)) (Fin.tail x) := by
  rw [Psd w,show Fin.tail (ev i.succ k)=ev i k by funext j; simp [Fin.tail,ev,Pi.single_apply]]; /-> ⊢ (fun x => ∑ p, (Dv (ev i.succ k 0) (o p) (x 0) * Ps o n (Fin.tail s) ((an (p, s 0)) X) (Fin.tail x) + …)) = fun x => ∑ p, o p (x 0) * Dv (ev i k) (Ps o n (Fin.tail s) ((an (p, s 0)) X)) (Fin.tail x) -/ simp [Dv,ev]
lemma Psw (n s X) : WN (Ps o n s X) := by
  induction n generalizing X with
  --> s : Fin 0 → Fin 2  ⊢ WN (Ps o 0 s X)
  | zero => exact ⟨Pss w _ _ _,csni continuous_const (.of_compactSpace _),fun i=>i.elim0⟩
  | succ n ih =>
    --> ih : ∀ (s : Fin n → Fin 2) (X : V m), WN (Ps o n s X);  s : Fin (n + 1) → Fin 2
    --> ⊢ WN (Ps o (n + 1) s X)
    refine ⟨Pss w _ _ _,Ni.sum fun p _=>nmul (w p).n (ih _ _).n,fun i k=>?_⟩
    --> i : Fin (n + 1);  k : Fin 3  ⊢ Ni (Dv (ev i k) (Ps o (n + 1) s X))
    cases i using Fin.cases
    --> ⊢ Ni (Dv (ev 0 k) (Ps o (n + 1) s X))
    · rw [Psd0 w]; /-> ⊢ Ni fun x => ∑ p, Dv (ek k) (o p) (x 0) * Ps o n (Fin.tail s) ((an (p, s 0)) X) (Fin.tail x) -/ exact Ni.sum fun p _=>nmul ((w p).d k) (ih _ _).n
    --> i✝ : Fin n  ⊢ Ni (Dv (ev i✝.succ k) (Ps o (n + 1) s X))
    · rw [Psd1 w]; /-> ⊢ Ni fun x => ∑ p, o p (x 0) * Dv (ev i✝ k) (Ps o n (Fin.tail s) ((an (p, s 0)) X)) (Fin.tail x) -/ exact Ni.sum fun p _=>nmul (w p).n ((ih _ _).d _ _)
variable (on:∀p q,HI volume (fun x=>o p x*o q x) (dd p q))
include on
lemma I0 (n s X Y) : HI volume (fun x=>Ps o n s X x*Ps o n s Y x) (OO n s X Y) := by
  induction n generalizing X Y with
  --> s : Fin 0 → Fin 2  ⊢ HI volume (fun x => Ps o 0 s X x * Ps o 0 s Y x) ((OO 0 s X) Y)
  | zero => exact ⟨((Psw w _ _ _).n.mul (Psw w _ _ _).n).i,by simp [Ps,OO0,Measure.real,volume_pi]⟩
  --> ih : ∀ (s : Fin n → Fin 2) (X Y : V m), HI volume (fun x => Ps o n s X x * Ps o n s Y x) ((OO n s X) Y)
  --> s : Fin (n + 1) → Fin 2
  --> ⊢ HI volume (fun x => Ps o (n + 1) s X x * Ps o (n + 1) s Y x) ((OO (n + 1) s X) Y)
  | succ n ih => exact (HI.sum univ fun p _=>HI.sum univ fun q _=>hmul (on p q) (ih (Fin.tail s) (an (p,s 0) X) (an (q,s 0) Y))).cg (fun x=>by simp only [Ps,sum_mul_sum]; sr) (by simp [OOs,dd])
lemma I1 (τ:ℝ) (V:Space→ℝ) (h:Fin m→Fin m→ℝ) (H:∀p q,HI volume (fun x=>τ*∑k,Dv (ek k) (o p) x*Dv (ek k) (o q) x+V x*(o p x*o q x)) (h p q)) (n s X Y) :
    HI volume (fun x=>∑i,(τ*∑k,Dv (ev i k) (Ps o n s X) x*Dv (ev i k) (Ps o n s Y) x+V (x i)*(Ps o n s X x*Ps o n s Y x))) (OO n s X (O1 h Y)) := by
  induction n generalizing X Y with
  --> s : Fin 0 → Fin 2
  --> ⊢ HI volume (fun x => ∑ i, (τ * ∑ k, Dv (ev i k) (Ps o 0 s X) x * Dv (ev i k) (Ps o 0 s Y) x + V (x i) * (Ps o 0 s X x * Ps o 0 s Y x))) ((OO 0 s X) ((O1 h) Y))
  | zero => exact ⟨by simp,by simp [OO0,O1e,Te,cre]⟩
  | succ n ih =>
    --> ih : ∀ (s : Fin n → Fin 2) (X Y : FK.V m), HI volume (fun x => ∑ i, (τ * ∑ k, Dv (ev i k) (Ps o n s X) x * Dv (ev i k) (Ps o n s Y) x + V (x i) * (Ps o n s X x * Ps o n s Y x))) ((OO n s X) ((O1 h) Y))
    --> s : Fin (n + 1) → Fin 2
    --> ⊢ HI volume (fun x => ∑ i, (τ * ∑ k, Dv (ev i k) (Ps o (n + 1) s X) x * Dv (ev i k) (Ps o (n + 1) s Y) x + V (x i) * (Ps o (n + 1) s X x * Ps o (n + 1) s Y x))) ((OO (n + 1) s X) ((O1 h) Y))
    refine (HI.sum univ fun p _=>HI.sum univ fun q _=>(hmul (H p q) (I0 w on n (Fin.tail s) (an (p,s 0) X) (an (q,s 0) Y))).add (hmul (on p q) (ih (Fin.tail s) (an (p,s 0) X) (an (q,s 0) Y)))).cg (fun x=>?_) (by simp only [OOs,dd,aO1,sum_add_distrib,map_add,map_sum,map_smul,smul_eq_mul,ite_mul,one_mul,zero_mul,sum_ite_eq,mem_univ,if_true]; /-> ⊢ ∑ x, (OO n (Fin.tail s) ((an (x, s 0)) X)) ((O1 h) ((an (x, s 0)) Y)) + ∑ x, ∑ x_1, h x x_1 * (OO n (Fin.tail s) ((an (x, s 0)) X)) ((an (x_1, s 0)) Y) = ∑ x, ∑ x_1, h x x_1 * (OO n (Fin.tail s) ((an (x, s 0)) X)) ((an (x_1, s 0)) Y) + ∑ x, (OO n (Fin.tail s) ((an (x, s 0)) X)) ((O1 h) ((an (x, s 0)) Y)) -/ exact add_comm _ _)
    --> x : Fin (n + 1) → Space  ⊢ (long)
    rw [Fin.sum_univ_succ]; simp only [Psd0 w,Psd1 w]; simp only [Ps,sum_mul_sum,Fin.sum_univ_three]
    simp only [mul_sum,←sum_add_distrib]; rw [←sum_comm_cycle]; simp only [←sum_add_distrib]; sc; congr 1
    --> x✝³ : Fin m;  x✝² : x✝³ ∈ univ;  x✝¹ : Fin m;  x✝ : x✝¹ ∈ univ  ⊢ (long)
    · ring
    --> x✝³ : Fin m;  x✝² : x✝³ ∈ univ;  x✝¹ : Fin m;  x✝ : x✝¹ ∈ univ  ⊢ (long)
    · sc; simp only [Fin.tail]; /-> x✝⁴ : x✝⁵ ∈ univ;  x✝¹ : Fin n  ⊢ (long) -/ ring
lemma I2 {v:Space×Space→ℝ} (vb:Bd v) (W:Fin m→Fin m→Fin m→Fin m→ℝ) (H:∀p r q s,HE v (o q) (o s) (o p) (o r) (W p r q s)) (sy:∀p r q s,W p r q s=W q s p r) (n s X Y) :
    HI volume (fun x=>(∑i,∑j∈Iio i,v (x i,x j))*(Ps o n s X x*Ps o n s Y x)) (OO n s X (O2 W Y)/2) := by
  induction n generalizing X Y with
  --> s : Fin 0 → Fin 2
  --> ⊢ HI volume (fun x => (∑ i, ∑ j < i, v (x i, x j)) * (Ps o 0 s X x * Ps o 0 s Y x)) ((OO 0 s X) ((O2 W) Y) / 2)
  | zero => exact ⟨by simp,by simp [OO0,O2e,Te,cre]⟩
  | succ n ih =>
    --> ih : ∀ (s : Fin n → Fin 2) (X Y : V m), HI volume (fun x => (∑ i, ∑ j < i, v (x i, x j)) * (Ps o n s X x * Ps o n s Y x)) ((OO n s X) ((O2 W) Y) / 2)
    --> s : Fin (n + 1) → Fin 2
    --> ⊢ HI volume (fun x => (∑ i, ∑ j < i, v (x i, x j)) * (Ps o (n + 1) s X x * Ps o (n + 1) s Y x)) ((OO (n + 1) s X) ((O2 W) Y) / 2)
    have C p r s X Y : HI (volume.prod volume) (fun z:Space×(Fin n→Space)=>(∑i,v (z.2 i,z.1))*(o p z.1*o r z.1*(Ps o n s X z.2*Ps o n s Y z.2))) (OO n s X (O1 (W p r) Y)) := by
      have b : Bd fun z:Space×(Fin n→Space)=>∑i,v (z.2 i,z.1) := Bd.sum fun i _=>vb.comp (by fun_prop)
      have I := b.int ((on p r).i.mul_prod (I0 w on n s X Y).i)
      --> I : Integrable (fun x => (∑ i, v (x.2 i, x.1)) * (o p x.1 * o r x.1 * (Ps o n s X x.2 * Ps o n s Y x.2))) volume
      refine ⟨I,(integral_prod_symm _ I).trans ((I1 w on 0 (fun x=>∫y,v (x,y)*(o p y*o r y)) (W p r) (fun q s=>?_) n s X Y).eq fun x=>?_)⟩
      --> I : Integrable (fun x => (∑ i, v (x.2 i, x.1)) * (o p x.1 * o r x.1 * (Ps o n s✝ X x.2 * Ps o n s✝ Y x.2))) volume
      --> q s : Fin m
      --> ⊢ HI volume (fun x => 0 * ∑ k, Dv (ek k) (o q) x * Dv (ek k) (o s) x + (∫ (y : Space), v (x, y) * (o p y * o r y)) * (o q x * o s x)) (W p r q s)
      · have h := H p r q s
        --> h : HE v (o q) (o s) (o p) (o r) (W p r q s)
        refine HI.cg ⟨h.i.integral_prod_left,(integral_prod _ h.i).symm.trans h.e⟩ (fun x=>?_) rfl
        --> x : Space
        --> ⊢ … = ∫ (y : Space), v (x, y) * (o q (x, y).1 * o s (x, y).1 * (o p (x, y).2 * o r (x, y).2))
        rw [zero_mul,zero_add,←integral_mul_const]; congr 1; ext y; /-> y : Space  ⊢ v (x, y) * (o p y * o r y) * (o q x * o s x) = … -/ ring
      --> x : Fin n → Space
      --> ⊢ ∫ (x_1 : Space), (∑ i, v ((x_1, x).2 i, (x_1, x).1)) * (o p (x_1, x).1 * o r (x_1, x).1 * (Ps o n s X (x_1, x).2 * Ps o n s Y (x_1, x).2)) = ∑ i, (0 * ∑ k, Dv (ev i k) (Ps o n s X) x * Dv (ev i k) (Ps o n s Y) x + (∫ (y : Space), v (x i, y) * (o p y * o r y)) * (Ps o n s X x * Ps o n s Y x))
      · exact ((HI.sum univ fun i _=>(hi ((vb.comp (measurable_prodMk_left (x:=x i))).int (on p r).i)).cm (Ps o n s X x*Ps o n s Y x)).cg (fun y=>by sr) (by sc; ring)).e
    refine (HI.sum univ fun p _=>HI.sum univ fun q _=>(hcons (C p q (Fin.tail s) (an (p,s 0) X) (an (q,s 0) Y))).add (hmul (on p q) (ih (Fin.tail s) (an (p,s 0) X) (an (q,s 0) Y)))).cg (fun x=>?_) (by simp [OOs,dd,aO2 W sy,sum_add_distrib,←mul_sum,←sum_div]; /-> ⊢ (∑ x, (OO n (Fin.tail s) ((an (x, s 0)) X)) ((O2 W) ((an (x, s 0)) Y)) + 2 * ∑ i, ∑ x, (OO n (Fin.tail s) ((an (i, s 0)) X)) ((O1 (W i x)) ((an (x, s 0)) Y))) / 2 = ∑ i, ∑ x, (OO n (Fin.tail s) ((an (i, s 0)) X)) ((O1 (W i x)) ((an (x, s 0)) Y)) + (∑ x, (OO n (Fin.tail s) ((an (x, s 0)) X)) ((O2 W) ((an (x, s 0)) Y))) / 2 -/ ring)
    --> x : Fin (n + 1) → Space  ⊢ (long)
    have : ∑i,∑j∈Iio i,v (x i,x j)=∑i,v (Fin.tail x i,x 0)+∑i,∑j∈Iio i,v (Fin.tail x i,Fin.tail x j) := by
      simp only [←filter_gt_eq_Iio,sum_filter,Fin.sum_univ_succ,Fin.tail]; /-> ⊢ ((if 0 < 0 then v (x 0, x 0) else 0) + ∑ i, if i.succ < 0 then v (x 0, x i.succ) else 0) + ∑ i, ((if 0 < i.succ then v (x i.succ, x 0) else 0) + ∑ i_1, if i_1.succ < i.succ then v (x i.succ, x i_1.succ) else 0) = ∑ i, v (x i.succ, x 0) + ∑ i, ∑ a, if a < i then v (x i.succ, x a.succ) else 0 -/ simp [sum_add_distrib]
    rw [this]; dsimp only [Ps]
    generalize ∑i,v (Fin.tail x i,x 0)=a,∑i,∑j∈Iio i,v (Fin.tail x i,Fin.tail x j)=b
    --> a b : ℝ  ⊢ (long)
    rw [sum_mul_sum]; sr
lemma low {N up L} {τ E:ℝ} {V v} (Vb:Bd V) (vb:Bd v) (H:∀f,(molecule N up L).IsState f→E≤τ*KK f+∫x,pot V v x*f x^2)
    (W:Fin m→Fin m→Fin m→Fin m→ℝ) (hW:∀p r q s,HE v (o q) (o s) (o p) (o r) (W p r q s)) (sy:∀p r q s,W p r q s=W q s p r) :
    Low (Hm (fun p q=>AF τ V (o p) (o q)) W) E fun u=>∑i:Fin N,dd (if i.1< up then 0 else 1) u := fun X g z e he=>by
  --> ⊢ E ≤ e
  let s (i:Fin N) : Fin 2 := if i.1< up then 0 else 1
  have p := OOp N s X g z
  --> p : 0 < (OO N s X) X
  have n := (I0 w on N s X X).e; simp only [←pow_two] at n
  --> n : ∫ (x : Fin N → Space), Ps o N s X x ^ 2 = (OO N s X) X
  have pb : Bd (pot (N:=N) V v) := Bd.sum fun i _=>(Vb.comp (measurable_pi_apply i)).add (Bd.sum fun j _=>vb.comp (by fun_prop))
  have f := Psw w N s X
  --> f : WN (Ps o N s X)
  have c := cutoff pb H f (fun i j a b=>Psa o N s X a (by simp only [s,b])) (n ▸ p)
  --> c : E * ∫ (x : Fin N → Space), Ps o N s X x ^ 2 ≤ τ * KK (Ps o N s X) + ∫ (x : Fin N → Space), pot V v x * Ps o N s X x ^ 2
  have a := (I1 w on τ V (fun p q=>AF τ V (o p) (o q)) (fun p q=>((HI.sum univ fun k _=>hi (((w p).d k).mul ((w q).d k)).i).cm τ).add (hi (Vb.ni ((w p).n.mul (w q).n)).i)) N s X X).add (I2 w on vb W hW sy N s X X)
  --> a : HI volume (fun x => ∑ i, (τ * ∑ k, Dv (ev i k) (Ps o N s X) x * Dv (ev i k) (Ps o N s X) x + V (x i) * (Ps o N s X x * Ps o N s X x)) + (∑ i, ∑ j < i, v (x i, x j)) * (Ps o N s X x * Ps o N s X x)) ((OO N s X) ((O1 fun p q => AF τ V (o p) (o q)) X) + (OO N s X) ((O2 W) X) / 2)
  have b := (((HI.sum univ fun i _=>HI.sum univ fun k _=>hi (f.d i k).sq.i).cm τ).add (hi (pb.ni f.n.sq).i)).le a fun x=>le_of_eq (by
    --> x : Fin N → Space
    --> ⊢ τ * ∑ i, ∑ i_1, Dv (ev i i_1) (Ps o N s X) x ^ 2 + pot V v x * Ps o N s X x ^ 2 = ∑ i, (τ * ∑ k, Dv (ev i k) (Ps o N s X) x * Dv (ev i k) (Ps o N s X) x + V (x i) * (Ps o N s X x * Ps o N s X x)) + (∑ i, ∑ j < i, v (x i, x j)) * (Ps o N s X x * Ps o N s X x)
    simp only [pot,pow_two,sum_add_distrib,←mul_sum,←sum_mul]; /-> ⊢ τ * ∑ x_1, ∑ x_2, Dv (ev x_1 x_2) (Ps o N s X) x * Dv (ev x_1 x_2) (Ps o N s X) x + (∑ x_1, V (x x_1) + ∑ x_1, ∑ j < x_1, v (x x_1, x j)) * (Ps o N s X x * Ps o N s X x) = τ * ∑ i, … + (∑ x_1, V (x x_1)) * (Ps o N s X x * Ps o N s X x) + (∑ x_1, ∑ j < x_1, v (x x_1, x j)) * (Ps o N s X x * Ps o N s X x) -/ ring)
  --> b : (τ * ∑ i, ∑ i_1, ∫ (x : Fin N → Space), Dv (ev i i_1) (Ps o N s X) x ^ 2) + ∫ (x : Fin N → Space), pot V v x * Ps o N s X x ^ 2 ≤ (OO N s X) ((O1 fun p q => AF τ V (o p) (o q)) X) + (OO N s X) ((O2 W) X) / 2
  have d := congrArg (OO N s X) he
  --> d : (OO N s X) ((Hm (fun p q => AF τ V (o p) (o q)) W) X) = (OO N s X) (e • X)
  simp only [Hm,LinearMap.add_apply,LinearMap.smul_apply,map_add,map_smul,smul_eq_mul] at d
  --> d : (OO N s X) ((O1 fun p q => AF τ V (o p) (o q)) X) + 1 / 2 * (OO N s X) ((O2 W) X) = e * (OO N s X) X
  rw [n] at c; have := c.trans b
  --> c : E * (OO N s X) X ≤ τ * KK (Ps o N s X) + ∫ (x : Fin N → Space), pot V v x * Ps o N s X x ^ 2
  --> this : E * (OO N s X) X ≤ (OO N s X) ((O1 fun p q => AF τ V (o p) (o q)) X) + (OO N s X) ((O2 W) X) / 2
  exact le_of_mul_le_mul_right (by linarith) p
end FK
open FK in
lemma upper {m N up L} {o:ℕ→Space→ℝ} (w:∀p,W1 (o p)) (on:∀p< m,∀q< m,ip (o p) (o q)=dl p q) {τ E:ℝ} {V v} (Vb:Bd V) (vb:Bd v) (vs:∀x y,v (x,y)=v (y,x))
    (H:∀f,(molecule N up L).IsState f→E≤τ*KK f+∫x,pot V v x*f x^2) {h:ℕ→ℕ→ℝ} (hh:∀p q,AF τ V (o p) (o q)=h p q)
    {W:ℕ→ℕ→ℕ→ℕ→ℝ} (hW:∀p< m,∀q< m,∀r< m,∀s< m,HE v (o p) (o q) (o r) (o s) (W p q r s)) {so ss:ℕ→ℕ} {u0 u1:ℝ} {nv:ℕ} (hv:N+nv=2*m)
    (s1:∑i∈range N,dl (ss i) 0=u0 ∧ ∑i∈range N,dl (ss i) 1=u1 ∧ ∀i<2*m,so i< m ∧ ss i<2 ∧ ∀j<2*m,i=j ∨ ¬(so i=so j ∧ ss i=ss j))
    (sp:let n (u:Fin 2):=∑i:Fin N,dd (if i.1< up then 0 else 1) u; u0=n 0 ∧ u1=n 1 ∨ u0=n 0+1 ∧ u1=n 1-1 ∧ u1< u0)
    (t:Fin N→Fin N→Fin nv→Fin nv→ℝ) (t1:∀i j a b,t j i a b= -t i j a b) (t2:∀i j a b,t i j b a= -t i j a b) (t3:∀i j a b,t i j a b=0 ∨ ss i+ss j=ss (N+a)+ss (N+b)) :
    E*tn t≤Ecid t (fun i=>i.1) (fun a=>N+a.1) (fun x y=>if ss x=ss y then h (so x) (so y) else 0) fun p q r s=>if ss p=ss r ∧ ss q=ss s then W (so p) (so r) (so q) (so s) else 0 := by
  have k (p q r s:Fin m) := hW p p.2 q q.2 r r.2 s s.2
  --> k : ∀ (p q r s : Fin m), HE v (o ↑p) (o ↑q) (o ↑r) (o ↑s) (W ↑p ↑q ↑r ↑s)
  have w1 (p q r s:Fin m) : W p q r s=W q p r s := (k p q r s).s1.e.symm.trans (k q p r s).e
  have w2 (p q r s:Fin m) : W p q r s=W p q s r := (k p q r s).s2.e.symm.trans (k p q s r).e
  have w3 (p q r s:Fin m) : W p q r s=W r s p q := ((k p q r s).sw vs).e.symm.trans (k r s p q).e
  have l := low (o:=fun p:Fin m=>o p) (fun p=>w p) (fun p q=>⟨((w p).n.mul (w q).n).i,(on p p.2 q q.2).trans (by simp [dd,dle,Fin.ext_iff])⟩) Vb vb H (fun p q r s=>W p q r s) (fun p q r s=>(k p q r s).sw vs) w3
  --> l : Low (Hm (fun p q => AF τ V (o ↑p) (o ↑q)) fun p q r s => W ↑p ↑q ↑r ↑s) E fun u => ∑ i, dd (if ↑i < up then 0 else 1) u
  simp only [hh] at l
  --> l : Low (Hm (fun p q => h ↑p ↑q) fun p q r s => W ↑p ↑q ↑r ↑s) E fun u => ∑ i, dd (if ↑i < up then 0 else 1) u
  have l' : Low (Hm (fun p q:Fin m=>h p q) fun p q r s=>W p q r s) E ![u0,u1] := by
    obtain ⟨a,b⟩|⟨a,b,c⟩:=sp
    --> a : u0 = (fun u => ∑ i, dd (if ↑i < up then 0 else 1) u) 0
    --> b : u1 = (fun u => ∑ i, dd (if ↑i < up then 0 else 1) u) 1
    · convert l using 1; funext u; fin_cases u; /-> ⊢ ![u0, u1] ((fun i => i) ⟨0, ⋯⟩) = ∑ i, dd (if ↑i < up then 0 else 1) ((fun i => i) ⟨0, ⋯⟩) -/ exacts [a,b]
    --> a : u0 = (fun u => ∑ i, dd (if ↑i < up then 0 else 1) u) 0 + 1
    --> b : u1 = (fun u => ∑ i, dd (if ↑i < up then 0 else 1) u) 1 - 1;  c : u1 < u0
    · exact l.up a b c
  obtain ⟨a0,a1,q⟩:=s1
  --> a0 : ∑ i ∈ range N, dl (ss i) 0 = u0;  a1 : ∑ i ∈ range N, dl (ss i) 1 = u1
  --> q : ∀ i < 2 * m, so i < m ∧ ss i < 2 ∧ ∀ j < 2 * m, i = j ∨ ¬(so i = so j ∧ ss i = ss j)
  let e (x:Fin (N+nv)) : Fin m×Fin 2 := (⟨so x,(q x (by omega)).1⟩,⟨ss x,(q x (by omega)).2.1⟩)
  have ei : Function.Injective e := fun x y z=>Fin.ext (((q x (by omega)).2.2 y (by omega)).resolve_right (by simpa [e] using z))
  have eb := ((Fintype.bijective_iff_injective_and_card e).2 ⟨ei,by simp; omega⟩).comp finSumFinEquiv.bijective
  --> eb : Function.Bijective (e ∘ ⇑finSumFinEquiv)
  obtain ⟨X,g,n,en⟩:=cid (fun i=>e (.castAdd nv i)) (fun a=>e (.natAdd N a)) (by convert eb using 1; funext x; cases x <;> rfl) t t1 t2
    (fun p q=>if p.2=q.2 then h p.1 q.1 else 0) (fun p q r s=>if p.2=r.2 ∧ q.2=s.2 then W p.1 r.1 q.1 s.1 else 0)
    (fun p q r s=>if_congr and_comm (w3 ..) rfl) (fun p q r s=>if_congr (by omega) (by rw [w1,w2]) rfl)
  --> X : FS (Fin m × Fin 2)
  --> g : ∀ (w : Fin m × Fin 2 → ℝ), (∀ (i j : Fin N) (a b : Fin nv), t i j a b = 0 ∨ w (e (Fin.castAdd nv i)) + w (e (Fin.castAdd nv j)) = w (e (Fin.natAdd N a)) + w (e (Fin.natAdd N b))) → X ∈ Gr w (∑ i, w (e (Fin.castAdd nv i)))
  --> n : inner ℝ X X = tn t
  --> en : ∑ p, ∑ q, (if p.2 = q.2 then h ↑p.1 ↑q.1 else 0) * inner ℝ ((an p) X) ((an q) X) + (∑ p, ∑ q, ∑ r, ∑ s, (if p.2 = r.2 ∧ q.2 = s.2 then W ↑p.1 ↑r.1 ↑q.1 ↑s.1 else 0) * inner ℝ ((an q) ((an p) X)) ((an s) ((an r) X))) / 2 = Ecid t (fun i => e (Fin.castAdd nv i)) (fun a => e (Fin.natAdd N a)) (fun p q => if p.2 = q.2 then h ↑p.1 ↑q.1 else 0) fun p q r s => if p.2 = r.2 ∧ q.2 = s.2 then W ↑p.1 ↑r.1 ↑q.1 ↑s.1 else 0
  have := l'.ray (Hms (fun p q=>by rw [←hh,AFs,hh]) w2 fun p r=>by ext; apply w1) (X:=X) (Sece.2 fun u=>gcg (g _ fun i j a b=>(t3 i j a b).imp id fun z=>?_) ?_)
  --> this : E * inner ℝ X X ≤ inner ℝ X ((Hm (fun p q => h ↑p ↑q) fun p q r s => W ↑p ↑q ↑r ↑s) X)
  · rw [Hmi,en,n] at this
    --> this : E * tn t ≤ Ecid t (fun i => e (Fin.castAdd nv i)) (fun a => e (Fin.natAdd N a)) (fun p q => if p.2 = q.2 then h ↑p.1 ↑q.1 else 0) fun p q r s => if p.2 = r.2 ∧ q.2 = s.2 then W ↑p.1 ↑r.1 ↑q.1 ↑s.1 else 0
    simpa only [Ecid,e,Fin.mk.injEq,Fin.val_castAdd,Fin.val_natAdd] using this
  --> u : Fin 2;  i j : Fin N;  a b : Fin nv;  z : ss ↑i + ss ↑j = ss (N + ↑a) + ss (N + ↑b)
  --> ⊢ dd (e (Fin.castAdd nv i)).2 u + dd (e (Fin.castAdd nv j)).2 u = dd (e (Fin.natAdd N a)).2 u + dd (e (Fin.natAdd N b)).2 u
  · have d (a b c d:Fin 2) (h:a.1+b=c+d) : dd a u+dd b u=dd c u+dd d u := by
      obtain ⟨rfl,rfl⟩|⟨rfl,rfl⟩ : a=c ∧ b=d ∨ a=d ∧ b=c := by omega
      --> ⊢ dd a u + dd b u = dd a u + dd b u
      all_goals ring
    exact d _ _ _ _ z
  --> u : Fin 2  ⊢ ∑ i, dd (e (Fin.castAdd nv i)).2 u = ![u0, u1] u
  · rw [←a0,←a1,sum_range,sum_range]; /-> ⊢ ∑ i, dd (e (Fin.castAdd nv i)).2 u = ![∑ i, dl (ss ↑i) 0, ∑ i, dl (ss ↑i) 1] u -/ fin_cases u <;> simp [e,dd,dle,Fin.ext_iff]
lemma skz (x y:ℝ) : (if x=0 then 0 else x*y)=x*y := by split_ifs with h <;> simp [h]
lemma half2 (n) (f g:ℕ→ℕ→ℝ) (a:∀i j,f j i= -f i j) : ∑i∈range n,∑j∈range n,f i j*g i j=∑i∈range n,∑j∈range i,f i j*(g i j-g j i) := by
  induction n with
  --> ⊢ ∑ i ∈ range 0, ∑ j ∈ range 0, f i j * g i j = ∑ i ∈ range 0, ∑ j ∈ range i, f i j * (g i j - g j i)
  | zero => simp
  --> ih : ∑ i ∈ range n, ∑ j ∈ range n, f i j * g i j = ∑ i ∈ range n, ∑ j ∈ range i, f i j * (g i j - g j i)
  --> ⊢ ∑ i ∈ range (n + 1), ∑ j ∈ range (n + 1), f i j * g i j = ∑ i ∈ range (n + 1), …
  | succ n ih => have : f n n=0 := by linarith [a n n]
                 simp only [sum_range_succ,sum_add_distrib,ih,this,a n,mul_sub,sum_sub_distrib]; simp; /-> ⊢ ∑ x ∈ range n, ∑ x_1 ∈ range x, f x x_1 * g x x_1 - ∑ x ∈ range n, ∑ x_1 ∈ range x, f x x_1 * g x_1 x + ∑ j ∈ range n, f n j * g n j + -∑ x ∈ range n, f n x * g x n = ∑ x ∈ range n, ∑ x_1 ∈ range x, f x x_1 * g x x_1 + ∑ x ∈ range n, f n x * g n x - (∑ x ∈ range n, ∑ x_1 ∈ range x, f x x_1 * g x_1 x + ∑ x ∈ range n, f n x * g x n) -/ ring
lemma half3 (n) (f g:ℕ→ℕ→ℝ) (a:∀i j,f j i= -f i j) (b:∀i j,g j i= -g i j) : (∑i∈range n,∑j∈range n,f i j*g i j)/2=∑i∈range n,∑j∈range i,f i j*g i j := by
  rw [half2 n f g a]; simp only [sum_div]; refine sum_congr rfl fun i _=>sum_congr rfl fun j _=>?_; rw [b i j]; /-> i : ℕ;  x✝¹ : i ∈ range n;  j : ℕ;  x✝ : j ∈ range i  ⊢ f i j * (g i j - -g i j) / 2 = f i j * g i j -/ ring

lemma ite1 {p:Prop} [Decidable p] (h:(if p then 1 else 0:ℕ)=1) : p := by simpa using h
lemma mxm (f:ℕ→ℕ→ℝ) {i j} (h:f i j=f j i) : f (max i j) (min i j)=f i j := by obtain k|k:=le_total i j <;> simp [k,h]
lemma J1s {t f g} (a:OK t f) (b:OK t g) : J1 t f g=J1 t g f := by
  rw [←(a.J b).e,←(b.J a).e,Measure.volume_eq_prod,←integral_prod_swap]; congr 1; ext z; simp [gasw t z.1]; ring
lemma prn2 (a b l m x) : (fun x=>pr a l 0 x*pr b m 0 x) (-x)=(-1)^(l+m)*(fun x=>pr a l 0 x*pr b m 0 x) x := by simp only [prneg]; /-> ⊢ (-1) ^ l * pr a l 0 x * ((-1) ^ m * pr b m 0 x) = (-1) ^ (l + m) * (pr a l 0 x * pr b m 0 x) -/ ring
lemma xro {a b c d e f g h:ℕ} (k:xr (a%2+2*(e%2)) (b%2+2*(f%2))≠xr (c%2+2*(g%2)) (d%2+2*(h%2))) : (a+b+(c+d))%2=1 ∨ (e+f+(g+h))%2=1 := by
  have q (a e:ℕ) : (a%2+2*(e%2))/2=e%2 := by omega
  rw [Ne,xre,not_and_or] at k; simp only [q] at k; /-> k : ¬(a % 2 + 2 * (e % 2) + (b % 2 + 2 * (f % 2)) + (c % 2 + 2 * (g % 2)) + (d % 2 + 2 * (h % 2))) % 2 = 0 ∨ ¬(e % 2 + f % 2 + g % 2 + h % 2) % 2 = 0 -/ exact k.imp (by omega) (by omega)
lemma xrp {p q r s} (h:xr p q≠xr r s) : xr p r≠xr q s ∧ xr r p≠xr q s ∧ xr s p≠xr q r := by
  simp only [Ne,xre] at *; ring_nf at h ⊢; /-> h : ¬((p + q + r + s) % 2 = 0 ∧ (p / 2 + q / 2 + r / 2 + s / 2) % 2 = 0)  ⊢ ¬((p + q + r + s) % 2 = 0 ∧ (p / 2 + q / 2 + r / 2 + s / 2) % 2 = 0) ∧ ¬((p + q + r + s) % 2 = 0 ∧ (p / 2 + q / 2 + r / 2 + s / 2) % 2 = 0) ∧ ¬((p + q + r + s) % 2 = 0 ∧ (p / 2 + q / 2 + r / 2 + s / 2) % 2 = 0) -/ exact ⟨h,h,h⟩
def can (R:ℕ→ℕ→ℕ→ℕ→ℝ) (a b c d:ℕ) := if c< a ∨ c=a ∧ d≤ b then R a b c d else R c d a b
lemma eriT {w:Space×Space→ℝ} (ws:∀x y,w (x,y)=w (y,x)) {n m:ℕ} {f:ℕ→Space→ℝ} {lb sy lo cn:ℕ→ℕ} {C:ℕ→ℕ→ℝ} {R0:ℕ→ℕ→ℕ→ℕ→ℝ}
    (h0:∀a b c d,a< n→b≤ a→c< n→d≤ c→HE w (f a) (f b) (f c) (f d) (R0 a b c d) ∧ (xr (lb a) (lb b)≠xr (lb c) (lb d) → R0 a b c d=0))
    (e3:∀p< m,sy p<4 ∧ lo p+cn p≤ n ∧ ∀u< n,if lo p≤ u ∧ u< lo p+cn p then lb u=sy p else C p u=0) {R1 R2 R3 R4:ℕ→ℕ→ℕ→ℕ→ℝ}
    (h1:∀a b r d,R1 a b r d=∑u∈range (cn r),C r (lo r+u)*can R0 a b (max (lo r+u) d) (min (lo r+u) d))
    (h2:∀a b r s,R2 a b r s=∑u∈range (cn s),C s (lo s+u)*R1 a b r (lo s+u))
    (h3:∀r s p b,R3 r s p b=∑u∈range (cn p),C p (lo p+u)*R2 (max (lo p+u) b) (min (lo p+u) b) r s)
    (h4:∀r s p q,R4 r s p q=∑u∈range (cn q),C q (lo q+u)*R3 r s p (lo q+u)) :
    ∀p< m,∀q< m,∀r< m,∀s< m,HE w (lc n (C p) f) (lc n (C q) f) (lc n (C r) f) (lc n (C s) f) (if xr (sy p) (sy q)=xr (sy r) (sy s) then can R4 (max p q) (min p q) (max r s) (min r s) else 0) := by
  let o p := lc n (C p) f
  have L {a b d p} {v:ℕ→ℝ} (h:p< m) (k:∀u< n,lb u=sy p→HE w a b (f u) d (v u)) : HE w a b (o p) d (∑u∈range (cn p),C p (lo p+u)*v (lo p+u)) := by
    obtain ⟨-,x,y⟩:=e3 p h
    --> x : lo p + cn p ≤ n;  y : ∀ u < n, if lo p ≤ u ∧ u < lo p + cn p then lb u = sy p else C p u = 0
    simp only [o]; rw [lcr f x fun u a b=>by simpa only [if_neg b] using y u a]
    --> ⊢ HE w a b (lc (cn p) (fun u => C p (lo p + u)) fun u => f (lo p + u)) d …
    exact HE.lc fun u l=>k _ (by omega) (by simpa [l] using y (lo p+u) (by omega))
  have A {a b r d} (x:a< n) (y:b≤ a) (z:r< m) (l:d< n) : HE w (f a) (f b) (o r) (f d) (R1 a b r d) := by
    rw [h1]; refine L (v:=fun u=>can R0 a b (max u d) (min u d)) z fun u k _=>HE.mm f ?_
    --> u : ℕ;  k : u < n;  x✝ : lb u = sy r
    --> ⊢ HE w (f a) (f b) (f (max u d)) (f (min u d)) (can R0 a b (max u d) (min u d))
    unfold can; split_ifs
    --> h✝ : max u d < a ∨ max u d = a ∧ min u d ≤ b
    --> ⊢ HE w (f a) (f b) (f (max u d)) (f (min u d)) (R0 a b (max u d) (min u d))
    · exact (h0 _ _ _ _ x y (max_lt k l) min_le_max).1
    --> h✝ : ¬(max u d < a ∨ max u d = a ∧ min u d ≤ b)
    --> ⊢ HE w (f a) (f b) (f (max u d)) (f (min u d)) (R0 (max u d) (min u d) a b)
    · exact (h0 _ _ _ _ (max_lt k l) min_le_max x y).1.sw ws
  have B {r s p b} (x:r< m) (y:s< m) (z:p< m) (l:b< n) : HE w (o r) (o s) (o p) (f b) (R3 r s p b) := by
    rw [h3]; refine L (v:=fun u=>R2 (max u b) (min u b) r s) z fun u k _=>HE.mm f (HE.sw ws ?_)
    --> u : ℕ;  k : u < n;  x✝ : lb u = sy p
    --> ⊢ HE w (f (max u b)) (f (min u b)) (o r) (o s) (R2 (max u b) (min u b) r s)
    rw [h2]; /-> ⊢ HE w (f (max u b)) (f (min u b)) (o r) (o s) (∑ u_1 ∈ range (cn s), C s (lo s + u_1) * R1 (max u b) (min u b) r (lo s + u_1)) -/ exact (L y fun v j _=>(A (max_lt k l) min_le_max x j).s2).s2
  have D {r s p q} (x:r< m) (y:s< m) (z:p< m) (l:q< m) : HE w (o r) (o s) (o p) (o q) (R4 r s p q) := by
    rw [h4]; /-> ⊢ HE w (o r) (o s) (o p) (o q) (∑ u ∈ range (cn q), C q (lo q + u) * R3 r s p (lo q + u)) -/ exact (L l fun v j _=>(B x y z j).s2).s2
  have M {a b d p} (h:p< m) (k:∀u< n,lb u=sy p→HE w a b (f u) d 0) : HE w a b (o p) d 0 := by simpa using L h k
  intro p a q b r c s d; split_ifs with h
  --> p : ℕ;  a : p < m;  q : ℕ;  b : q < m;  r : ℕ;  c : r < m;  s : ℕ;  d : s < m
  --> h : xr (sy p) (sy q) = xr (sy r) (sy s)
  --> ⊢ HE w (lc n (C p) f) (lc n (C q) f) (lc n (C r) f) (lc n (C s) f) (can R4 (max p q) (min p q) (max r s) (min r s))
  · refine HE.mm o (HE.sw ws (HE.mm o (HE.sw ws ?_)))
    --> ⊢ HE w (o (max p q)) (o (min p q)) (o (max r s)) (o (min r s)) (can R4 (max p q) (min p q) (max r s) (min r s))
    unfold can; split_ifs
    --> h✝ : max r s < max p q ∨ max r s = max p q ∧ min r s ≤ min p q
    --> ⊢ HE w (o (max p q)) (o (min p q)) (o (max r s)) (o (min r s)) (R4 (max p q) (min p q) (max r s) (min r s))
    · exact D (by omega) (by omega) (by omega) (by omega)
    --> h✝ : ¬(max r s < max p q ∨ max r s = max p q ∧ min r s ≤ min p q)
    --> ⊢ HE w (o (max p q)) (o (min p q)) (o (max r s)) (o (min r s)) (R4 (max r s) (min r s) (max p q) (min p q))
    · exact (D (by omega) (by omega) (by omega) (by omega)).sw ws
  --> p : ℕ;  a : p < m;  q : ℕ;  b : q < m;  r : ℕ;  c : r < m;  s : ℕ;  d : s < m
  --> h : ¬xr (sy p) (sy q) = xr (sy r) (sy s)
  --> ⊢ HE w (lc n (C p) f) (lc n (C q) f) (lc n (C r) f) (lc n (C s) f) 0
  refine M c fun k k1 k2=>HE.s2 (M d fun l l1 l2=>HE.mm f (HE.sw ws (M a fun i i1 i2=>HE.s2 (M b fun j j1 j2=>HE.mm f (HE.sw ws ?_)))))
  --> k : ℕ;  k1 : k < n;  k2 : lb k = sy r;  l : ℕ;  l1 : l < n;  l2 : lb l = sy s;  i : ℕ;  i1 : i < n
  --> i2 : lb i = sy p;  j : ℕ;  j1 : j < n;  j2 : lb j = sy q
  --> ⊢ HE w (f (max j i)) (f (min j i)) (f (max l k)) (f (min l k)) 0
  obtain ⟨x,y⟩:=h0 _ _ _ _ (max_lt j1 i1) min_le_max (max_lt l1 k1) min_le_max
  --> x : HE w (f (max j i)) (f (min j i)) (f (max l k)) (f (min l k)) (R0 (max j i) (min j i) (max l k) (min l k))
  --> y : xr (lb (max j i)) (lb (min j i)) ≠ xr (lb (max l k)) (lb (min l k)) → R0 (max j i) (min j i) (max l k) (min l k) = 0
  have e i j : xr (lb (max i j)) (lb (min i j))=xr (lb j) (lb i) := by obtain k|k:=le_total i j <;> simp [k,xrs]
  rwa [y (by rwa [e,e,i2,j2,k2,l2])] at x
lemma kern {n K:ℕ} {w t g:ℕ→ℝ} {θ κ:ℝ} (s0:t 0=0) (n0:0< n) (sp:∀s< n,0≤ t s ∧ 0≤ w s) (a:0<θ) (b:0<κ) (g0:g 0=0) (gp:∀i,0≤ g i)
    (H:1≤(θ*g K+κ)*w 0 ∧ ∀i<K,1≤(θ*g i+κ)*∑j∈range n,w j*mtk (t j) (g (i+1))) (u) (h:0≤ u) : 1≤(θ*u+κ)*∑j∈range n,w j*mtk (t j) u := by
  have p u j (m:j∈range n) : 0≤ w j*mtk (t j) u := mul_nonneg (sp j (mem_range.1 m)).2 (by unfold mtk; /-> h : 0 ≤ u✝;  j : ℕ;  m : j ∈ range n  ⊢ 0 ≤ if t j = 0 then 1 else √(π / t j) ^ 3 * rexp (-u / (4 * t j)) -/ positivity)
  obtain k|⟨i,k,x,y⟩:=cover g (g0.trans_le h) K
  --> k : g K ≤ u
  · exact H.1.trans (mul_le_mul (by gcongr) (le_trans (by simp [mtk,s0]) (single_le_sum (p u) (mem_range.2 n0))) (sp 0 n0).2 (by positivity))
  --> i : ℕ;  k : i < K;  x : g i ≤ u;  y : u ≤ g (i + 1)
  · refine (H.2 i k).trans (mul_le_mul (by gcongr) (sum_le_sum fun j m=>?_) (sum_nonneg (p _)) (by positivity))
    --> j : ℕ;  m : j ∈ range n  ⊢ w j * mtk (t j) (g (i + 1)) ≤ w j * mtk (t j) u
    obtain ⟨c,d⟩:=sp j (mem_range.1 m)
    --> c : 0 ≤ t j;  d : 0 ≤ w j
    unfold mtk; split_ifs; rfl; /-> h✝ : ¬t j = 0  ⊢ w j * (√(π / t j) ^ 3 * rexp (-g (i + 1) / (4 * t j))) ≤ w j * (√(π / t j) ^ 3 * rexp (-u / (4 * t j))) -/ gcongr
lemma onsum {N} (x:Fin N→Space) {n m:ℕ} {w a:ℕ→ℝ} {b:ℕ→ℕ→ℝ} (q:ℕ→ℕ→ℝ) (z:ℕ→Space) (H:∀k< n,0≤ w k ∧ 0< a k ∧ ∀s< m,0< b k s) :
    ∑i,∑k∈range n,w k*∑s∈range m,q k s*g3 (a k) (b k s) (‖x i-z s‖^2)-∑k∈range n,w k*((N*g3 (a k) (a k) 0+∑s∈range m,∑r∈range m,q k s*q k r*g3 (b k s) (b k r) (‖z s-z r‖^2))/2)≤∑i,∑j∈Iio i,∑k∈range n,w k*g3 (a k) (a k) (‖x i-x j‖^2) := by
  simp only [sum_comm (t:=range n) (s:=Iio _),sum_comm (t:=range n) (s:=(univ:Finset (Fin N))),←mul_sum]
  --> ⊢ ∑ x_1 ∈ range n, w x_1 * ∑ i, ∑ s ∈ range m, q x_1 s * g3 (a x_1) (b x_1 s) (‖x i - z s‖ ^ 2) - … ≤ ∑ x_1 ∈ range n, w x_1 * ∑ i, ∑ i_1 < i, g3 (a x_1) (a x_1) (‖x i - x i_1‖ ^ 2)
  rw [←sum_sub_distrib]; refine sum_le_sum fun k m=>?_
  --> H : ∀ k < n, 0 ≤ w k ∧ 0 < a k ∧ ∀ s < m✝, 0 < b k s;  k : ℕ;  m : k ∈ range n
  --> ⊢ w k * ∑ i, ∑ s ∈ range m✝, q k s * g3 (a k) (b k s) (‖x i - z s‖ ^ 2) - w k * ((↑N * g3 (a k) (a k) 0 + ∑ s ∈ range m✝, ∑ r ∈ range m✝, …) / 2) ≤ w k * ∑ i, ∑ i_1 < i, g3 (a k) (a k) (‖x i - x i_1‖ ^ 2)
  obtain ⟨a,b,c⟩:=H k (mem_range.1 m)
  --> H : ∀ k < n, 0 ≤ w k ∧ 0 < a✝ k ∧ ∀ s < m✝, 0 < b✝ k s;  a : 0 ≤ w k;  b : 0 < a✝ k
  --> c : ∀ s < m✝, 0 < b✝ k s
  --> ⊢ w k * ∑ i, ∑ s ∈ range m✝, q k s * g3 (a✝ k) (b✝ k s) (‖x i - z s‖ ^ 2) - w k * ((↑N * g3 (a✝ k) (a✝ k) 0 + ∑ s ∈ range m✝, ∑ r ∈ range m✝, q k s * q k r * g3 (b✝ k s) (b✝ k r) (‖z s - z r‖ ^ 2)) / 2) ≤ w k * ∑ i, ∑ i_1 < i, g3 (a✝ k) (a✝ k) (‖x i - x i_1‖ ^ 2)
  rw [←mul_sub]; /-> ⊢ w k * (… - … / 2) ≤ … -/ exact mul_le_mul_of_nonneg_left (onsager x b (q k) _ z c) a
lemma natmm {n:ℕ} (a b c:ℕ→ℕ) (y:ℕ→ℕ→ℕ) (s t:ℝ) (H:∀k< n,0< c k ∧ c k=∑l∈range n,a l*y k l+n*1125899906842624+2251799813685248-33554432*(∑l∈range n,a l+∑l∈range n,y k l)) :
    (((∑k∈range n,c k%67108864*b k:ℕ):ℝ)+67108864*(∑k∈range n,c k/67108864*b k:ℕ)-33554432*∑k∈range n,(c k:ℝ)-2251799813685248*((∑k∈range n,b k:ℕ)-33554432*n))/(s*t*s)
      =∑k∈range n,(∑l∈range n,(a l-33554432)/s*((y k l-33554432)/t))*((b k-33554432)/s) := by
  have e : (n:ℝ)=∑k∈range n,1 := by simp
  rw [e]; push_cast; simp only [mul_sum,sum_div,←sum_add_distrib,←sum_sub_distrib]; refine sum_congr rfl fun k m=>?_
  --> k : ℕ;  m : k ∈ range n
  --> ⊢ (↑(c k % 67108864) * ↑(b k) + 67108864 * (↑(c k / 67108864) * ↑(b k)) - 33554432 * ↑(c k) - 2251799813685248 * (↑(b k) - 33554432 * 1)) / (s * t * s) = …
  have p : c k+33554432*(∑l∈range n,a l+∑l∈range n,y k l)=∑l∈range n,a l*y k l+n*1125899906842624+2251799813685248 := by have:=H k (mem_range.1 m); /-> this : 0 < c k ∧ c k = ∑ l ∈ range n, a l * y k l + n * 1125899906842624 + 2251799813685248 - 33554432 * (∑ l ∈ range n, a l + ∑ l ∈ range n, y k l) -/ omega
  have q : c k%67108864+67108864*(c k/67108864)=c k := by omega
  have p:=congrArg (Nat.cast (R:=ℝ)) p; have q:=congrArg (Nat.cast (R:=ℝ)) q; push_cast at p q
  --> p : ↑(c k) + 33554432 * (∑ x ∈ range n, ↑(a x) + ∑ x ∈ range n, ↑(y k x)) = ∑ x ∈ range n, ↑(a x) * ↑(y k x) + ↑n * 1125899906842624 + 2251799813685248
  --> q : ↑(c k % 67108864) + 67108864 * ↑(c k / 67108864) = ↑(c k)
  have : ∑l∈range n,(a l-33554432)/s*((y k l-33554432)/t)=(∑l∈range n,(a l:ℝ)*y k l+n*1125899906842624-33554432*(∑l∈range n,(a l:ℝ)+∑l∈range n,(y k l:ℝ)))/(s*t) := by rw [e]; /-> ⊢ … = (∑ l ∈ range n, ↑(a l) * ↑(y k l) + (∑ k ∈ range n, 1) * 1125899906842624 - …) / (s * t) -/ sr
  rw [this]; /-> ⊢ … = (∑ l ∈ range n, ↑(a l) * ↑(y k l) + ↑n * 1125899906842624 - 33554432 * (∑ l ∈ range n, ↑(a l) + ∑ l ∈ range n, ↑(y k l))) / (s * t) * ((↑(b k) - 33554432) / s) -/ linear_combination (b k*q+(b k-33554432)*p)/(s*t*s)
lemma radc {n K:ℕ} {w t g:ℕ→ℝ} {α η c:ℝ} (H:(∀j< n,0≤ t j) ∧ 0≤η ∧ 0≤α+η/√(g 0) ∧ c≤∑j∈range n,min (w j) 0+(α+η/√(g 0))/√(g 0) ∧ c≤∑j∈range n,min (w j) 0*exp (-t j*g K)+min α 0/√(g K) ∧
    ∀i<K,∀e<2,c≤∑j∈range n,lowE (w j) (t j) ((g i+g (i+1))/2) (g (i+e))+lowR α η ((g i+g (i+1))/2) (g (i+e))) (gp:∀i,0< g i) {r:ℝ} (p:0< r) : c≤GS n w t (r^2)+α/r+η/r^2 :=
  rad (d:=fun _=>c) H gp p (fun _=>le_rfl) (fun _=>le_rfl) fun _ _ _ _=>le_rfl
lemma GWbd {n w} {t:ℕ→ℝ} (h:∀j< n,0≤ t j) : Bd (GW n w t) := Bd.sum fun j m=>(Bd.const _).mul (G3bd (h j (mem_range.1 m)) measurable_fst measurable_snd)
section
variable {N up n:ℕ} {L:List (ℝ×Space)} {Z z:ℕ→ℝ} {f:(Fin N→Space)→ℝ} (hn:Nuc L n Z z) (st:(molecule N up L).IsState f) {g:ℕ→ℝ→ℝ} {rc:ℕ→ℝ} {V:Space→ℝ} {v w:Space×Space→ℝ} {τ ec:ℝ}
include hn st
lemma lowfin {c d:ℝ} {e:ℕ→ℝ} (Vc:Continuous V) (vc:Continuous v) (wc:Continuous w) (gc:∀B,Continuous (g B))
    (A:0≤ c*(∫x,f x^2)+∑i,(τ*Ki f i+(∫x,V (x i)*f x^2)+∑j∈Iio i,∫x,v (x i,x j)*f x^2))
    (hv:∀x y,0<‖x-y‖→v (x,y)-ec≤ w (x,y)+1/‖x-y‖+0/‖x-y‖^2) (hg:∀B< n,0≤ e B ∧ ∀r,0< r → rc B≤ g B (r^2)+ -Z B/r+e B/r^2) (ht:τ+4*∑B∈range n,e B≤1/2)
    (O:∀x:Fin N→Space,∑i,∑B∈range n,g B (‖x i-zp (z B)‖^2)+∑i,V (x i)+∑i,∑j∈Iio i,w (x i,x j)≤ d) :
    nuclearRepulsion L+N*∑B∈range n,rc B-N*(N-1)/2*ec-d-c≤(molecule N up L).energy f := by
  have B := cmpE hn st (σ:=1) (η:=0) (e:=e) (g:=fun B x=>g B (‖x-zp (z B)‖^2)-rc B) (v:=fun z=>w z-v z+ec) (by fun_prop) (by fun_prop) le_rfl (fun x y h=>by linarith [hv x y h])
    fun B h=>⟨(hg B h).1,fun x p=>by linear_combination (hg B h).2 _ p⟩
  --> B : 0 ≤ 1 * ((molecule N up L).energy f - nuclearRepulsion L - KK f / 2) + (4 * ∑ A ∈ range n, e A + 2 * 0 * (↑N - 1)) * KK f + ∫ (x : Fin N → Space), pot (fun y => ∑ A ∈ range n, (g A (‖y - zp (z A)‖ ^ 2) - rc A)) (fun z => w z - v z + ec) x * f x ^ 2
  obtain ⟨s,cs,-,o⟩:=st
  --> s : ContDiff ℝ (↑⊤) f;  cs : HasCompactSupport f;  o : ∫ (x : Fin N → Space), f x ^ 2 = 1
  have C := ((potI s cs Vc vc).add (hi (potI s cs (V:=fun x=>∑B∈range n,(g B (‖x-zp (z B)‖^2)-rc B)) (v:=fun z=>w z-v z+ec) (by fun_prop) (by fun_prop)).i)).le ((hi (csni s.continuous cs).sq.i).cm (d-N*∑B∈range n,rc B+N*(N-1)/2*ec)) fun x=>by
    --> x : Fin N → Space
    --> ⊢ pot V v x * f x ^ 2 + pot (fun x => ∑ B ∈ range n, (g B (‖x - zp (z B)‖ ^ 2) - rc B)) (fun z => w z - v z + ec) x * f x ^ 2 ≤ (d - ↑N * ∑ B ∈ range n, rc B + ↑N * (↑N - 1) / 2 * ec) * f x ^ 2
    simp only [pot,sum_add_distrib,sum_sub_distrib,prc]; simp only [sum_const,card_fin,nsmul_eq_mul]; /-> ⊢ (∑ x_1, V (x x_1) + ∑ x_1, ∑ j < x_1, v (x x_1, x j)) * f x ^ 2 + (∑ x_1, ∑ x_2 ∈ range n, g x_2 (‖x x_1 - zp (z x_2)‖ ^ 2) - ↑N * ∑ x ∈ range n, rc x + (∑ x_1, ∑ x_2 < x_1, w (x x_1, x x_2) - ∑ x_1, ∑ x_2 < x_1, v (x x_1, x x_2) + ↑N * (↑N - 1) / 2 * ec)) * f x ^ 2 ≤ (d - ↑N * ∑ x ∈ range n, rc x + ↑N * (↑N - 1) / 2 * ec) * f x ^ 2 -/ linear_combination f x^2*O x
  --> C : ∑ i, ((∫ (x : Fin N → Space), V (x i) * f x ^ 2) + ∑ j < i, ∫ (x : Fin N → Space), v (x i, x j) * f x ^ 2) + ∫ (x : Fin N → Space), pot (fun x => ∑ B ∈ range n, (g B (‖x - zp (z B)‖ ^ 2) - rc B)) (fun z => w z - v z + ec) x * f x ^ 2 ≤ (d - ↑N * ∑ B ∈ range n, rc B + ↑N * (↑N - 1) / 2 * ec) * ∫ (x : Fin N → Space), f x ^ 2
  have K := mul_le_mul_of_nonneg_right ht (KK0 f)
  --> K : (τ + 4 * ∑ B ∈ range n, e B) * KK f ≤ 1 / 2 * KK f
  simp only [sum_add_distrib,←mul_sum,o,KK] at A B C K; linear_combination A+B+C+K
lemma upfin {η:ℝ} (Vc:Continuous V) (vc:Continuous v) (gc:∀B,Continuous (g B)) (e0:0≤η)
    (hv:∀x y,0<‖x-y‖→ec≤ v (x,y)+ -1/‖x-y‖+η/‖x-y‖^2) (hg:∀B< n,∀r,0< r → rc B≤ g B (r^2)+Z B/r+0/r^2) (ht:1/2+2*η*(N-1)≤τ) (O:∀x,∑B∈range n,g B (‖x-zp (z B)‖^2)=V x) :
    (molecule N up L).energy f-(nuclearRepulsion L-N*∑B∈range n,rc B-N*(N-1)/2*ec)≤τ*KK f+∫x,pot V v x*f x^2 := by
  have B := cmpE hn st (σ:= -1) (η:=η) (e:=fun _=>0) (g:=fun B x=>g B (‖x-zp (z B)‖^2)-rc B) (v:=fun z=>v z-ec) (by fun_prop) (by fun_prop) e0 (fun x y h=>by linarith [hv x y h])
    fun B h=>⟨le_rfl,fun x p=>by linear_combination hg B h _ p⟩
  --> B : 0 ≤ -1 * ((molecule N up L).energy f - nuclearRepulsion L - KK f / 2) + (4 * ∑ A ∈ range n, 0 + 2 * η * (↑N - 1)) * KK f + ∫ (x : Fin N → Space), pot (fun y => ∑ A ∈ range n, (g A (‖y - zp (z A)‖ ^ 2) - rc A)) (fun z => v z - ec) x * f x ^ 2
  obtain ⟨s,cs,-,o⟩:=st
  --> s : ContDiff ℝ (↑⊤) f;  cs : HasCompactSupport f;  o : ∫ (x : Fin N → Space), f x ^ 2 = 1
  rw [((hi (potI s cs Vc vc).i).sub ((hi (csni s.continuous cs).sq.i).cm (N*∑B∈range n,rc B+N*(N-1)/2*ec))).eq fun x=>by
    --> x : Fin N → Space
    --> ⊢ pot (fun y => ∑ A ∈ range n, (g A (‖y - zp (z A)‖ ^ 2) - rc A)) (fun z => v z - ec) x * f x ^ 2 = pot V v x * f x ^ 2 - (↑N * ∑ B ∈ range n, rc B + ↑N * (↑N - 1) / 2 * ec) * f x ^ 2
    simp only [pot,sum_add_distrib,sum_sub_distrib,prc,O]; simp only [sum_const,card_fin,nsmul_eq_mul]; ring,o,sum_const_zero] at B
  --> B : 0 ≤ … + (4 * 0 + 2 * η * (↑N - 1)) * KK f + ((∫ (x : Fin N → Space), pot V v x * f x ^ 2) - (↑N * ∑ B ∈ range n, rc B + ↑N * (↑N - 1) / 2 * ec) * 1)
  linear_combination B+mul_le_mul_of_nonneg_right ht (KK0 f)
end
lemma ecn (N v:ℕ) (T:ℕ→ℕ→ℕ→ℕ→ℝ) (t1:∀i j a b,T j i a b= -T i j a b) (t2:∀i j a b,T i j b a= -T i j a b) (h:ℕ→ℕ→ℝ) (V:ℕ→ℕ→ℕ→ℕ→ℝ) {hh:ℕ→ℕ→ℕ→ℕ→ℝ}
    (e1:∀i j k l,hh i j k l=∑a∈range v,∑b∈range a,T i j a b*T k l a b) {th tp:ℕ→ℕ→ℝ} {tn:ℝ} (e2:∀i k,th i k=∑j∈range N,hh i j k j) (e3:tn=1+(∑i∈range N,th i i)/2)
    (e4:∀a c,tp a c=∑b∈range v,∑i∈range N,∑j∈range i,T i j a b*T i j c b) (sy:∀a< v,∀b< v,∀c< v,∀d< v,V (N+a) (N+b) (N+c) (N+d)=V (N+b) (N+a) (N+d) (N+c)) :
    FK.tn (fun (i j:Fin N) (a b:Fin v)=>T i j a b)=tn ∧ FK.Ecid (fun (i j:Fin N) (a b:Fin v)=>T i j a b) (fun i=>i.1) (fun a=>N+a.1) h V=
      ∑i∈range N,∑k∈range N,h i k*(dl k i*tn-th k i)+∑a∈range v,∑c∈range v,h (N+a) (N+c)*tp a c
      +(∑i∈range N,∑j∈range N,∑k∈range N,∑l∈range N,V i j k l*(dl l j*(dl k i*tn-th k i)-dl i l*dl k j*tn+dl i l*th k j+dl k j*th l i-dl k i*th l j+hh k l i j))/2
      +∑a∈range v,∑b∈range a,∑i∈range N,∑j∈range i,T i j a b*∑c∈range v,∑d∈range c,T i j c d*(V (N+a) (N+b) (N+c) (N+d)-V (N+a) (N+b) (N+d) (N+c))
      +∑i∈range N,∑j∈range N,∑a∈range v,∑b∈range v,V i j (N+a) (N+b)*T i j a b
      +(∑i∈range N,∑a∈range v,∑k∈range N,∑c∈range v,(V i (N+a) k (N+c)-V i (N+a) (N+c) k)*(dl k i*tp a c)
        -∑a∈range v,∑k∈range N,∑j∈range N,∑b∈range v,T k j a b*∑i∈range N,∑c∈range v,T i j c b*(V i (N+a) k (N+c)-V i (N+a) (N+c) k)) := by
  have a1 (i j k l) : FK.thh (fun (i j:Fin N) (a b:Fin v)=>T i j a b) i j k l=hh i j k l := by rw [e1,←half3 v _ _ (t2 _ _) (t2 _ _)]; /-> ⊢ … = (∑ i_1 ∈ range v, ∑ j_1 ∈ range v, T (↑i) (↑j) i_1 j_1 * T (↑k) (↑l) i_1 j_1) / 2 -/ simp only [FK.thh,sum_range]
  have a2 (i k) : FK.th (fun (i j:Fin N) (a b:Fin v)=>T i j a b) i k=th i k := by simp only [FK.th,a1,e2,sum_range]
  have a3 : FK.tn (fun (i j:Fin N) (a b:Fin v)=>T i j a b)=tn := by simp only [FK.tn,a2,e3,sum_range]
  have a4 (a c) : FK.tp (fun (i j:Fin N) (a b:Fin v)=>T i j a b) a c=tp a c := by
    rw [e4,sum_range,FK.tp]; sc; rw [←half3 N _ _ (fun _ _=>t1 ..) (fun _ _=>t1 ..)]; /-> x✝ : x✝¹ ∈ univ  ⊢ (∑ i, ∑ j, T ↑i ↑j ↑a ↑x✝¹ * T ↑i ↑j ↑c ↑x✝¹) / 2 = (∑ i ∈ range N, ∑ j ∈ range N, T i j ↑a ↑x✝¹ * T i j ↑c ↑x✝¹) / 2 -/ simp only [sum_range]
  have a5 (i j:Fin N) : FK.dd i j=dl i j := by simp [FK.dd,dle,Fin.ext_iff]
  refine ⟨a3,?_⟩
  simp only [FK.Ecid,a1,a2,a3,a4,a5]
  refine congrArg₂ _ (congrArg₂ _ (congrArg₂ _ (by simp only [sum_range]) ?_) (by simp only [sum_range])) ?_
  --> ⊢ (∑ x, ∑ x_1, ∑ x_2, ∑ x_3, V (N + ↑x) (N + ↑x_1) (N + ↑x_2) (N + ↑x_3) * ((∑ x_4, ∑ x_5, T ↑x_4 ↑x_5 ↑x ↑x_1 * T ↑x_4 ↑x_5 ↑x_2 ↑x_3) / 2)) / 2 = …
  · let G i j a b := ∑c∈range v,∑d∈range v,T i j c d*V (N+a) (N+b) (N+c) (N+d)
    have g1 i j a b : G j i a b= -G i j a b := by simp only [G,t1 i j]; /-> ⊢ ∑ x ∈ range v, ∑ x_1 ∈ range v, -T i j x x_1 * V (N + a) (N + b) (N + x) (N + x_1) = -∑ c ∈ range v, ∑ d ∈ range v, T i j c d * V (N + a) (N + b) (N + c) (N + d) -/ sr
    have g2 i j a b (x:a< v) (y:b< v) : G i j b a= -G i j a b := by
      simp only [G,←sum_neg_distrib]; rw [sum_comm]; sc; rw [t2,sy b y a x _ (mem_range.1 ‹_›) _ (mem_range.1 ‹_›)]; /-> x✝² : x✝³ ∈ range v;  x✝ : x✝¹ ∈ range v  ⊢ -T i j x✝³ x✝¹ * V (N + a) (N + b) (N + x✝³) (N + x✝¹) = -(T i j x✝³ x✝¹ * V (N + a) (N + b) (N + x✝³) (N + x✝¹)) -/ ring
    trans (∑i∈range N,∑j∈range N,∑a∈range v,∑b∈range v,T i j a b*G i j a b)/4
    --> ⊢ … = (∑ i ∈ range N, ∑ j ∈ range N, ∑ a ∈ range v, ∑ b ∈ range v, T i j a b * G i j a b) / 4
    · simp only [G,sum_range,mul_sum,sum_div]; symm; rw [FK.sw22]; refine sum_congr rfl fun _ _=>sum_congr rfl fun _ _=>?_; rw [FK.sw22]; /-> x✝³ : Fin v;  x✝² : x✝³ ∈ univ;  x✝¹ : Fin v;  x✝ : x✝¹ ∈ univ  ⊢ ∑ k, ∑ l, ∑ i, ∑ j, T ↑i ↑j ↑x✝³ ↑x✝¹ * (T ↑i ↑j ↑k ↑l * V (N + ↑x✝³) (N + ↑x✝¹) (N + ↑k) (N + ↑l)) / 4 = ∑ x, ∑ x_1, ∑ x_2, ∑ i, V (N + ↑x✝³) (N + ↑x✝¹) (N + ↑x) (N + ↑x_1) * (T ↑x_2 ↑i ↑x✝³ ↑x✝¹ * T ↑x_2 ↑i ↑x ↑x_1 / 2) / 2 -/ sr
    --> ⊢ (∑ i ∈ range N, ∑ j ∈ range N, ∑ a ∈ range v, ∑ b ∈ range v, T i j a b * G i j a b) / 4 = …
    simp only [fun i j=>half2 v (T i j) (G i j) (t2 i j)]; rw [sum_comm_cycle,sum_div]; refine sum_congr rfl fun a x=>?_
    --> a : ℕ;  x : a ∈ range v
    --> ⊢ (∑ x ∈ range N, ∑ y ∈ range N, ∑ j ∈ range a, T x y a j * (G x y a j - G x y j a)) / 4 = …
    rw [sum_comm_cycle,sum_div]; refine sum_congr rfl fun b y=>?_
    --> b : ℕ;  y : b ∈ range a
    --> ⊢ (∑ x ∈ range N, ∑ y ∈ range N, T x y a b * (G x y a b - G x y b a)) / 4 = …
    rw [mem_range] at x y
    --> x : a < v;  y : b < a
    rw [half2 N (fun i j=>T i j a b) _ fun _ _=>t1 ..,sum_div]; refine sum_congr rfl fun i _=>?_
    --> i : ℕ;  x✝ : i ∈ range N
    --> ⊢ (∑ j ∈ range i, T i j a b * (G i j a b - G i j b a - (G j i a b - G j i b a))) / 4 = …
    rw [sum_div]; refine sum_congr rfl fun j _=>?_
    --> j : ℕ;  x✝ : j ∈ range i
    --> ⊢ T i j a b * (G i j a b - G i j b a - (G j i a b - G j i b a)) / 4 = T i j a b * ∑ c ∈ range v, ∑ d ∈ range c, T i j c d * (V (N + a) (N + b) (N + c) (N + d) - V (N + a) (N + b) (N + d) (N + c))
    rw [g1 i j,g1 i j,g2 i j a b x (by omega),←half2 v (T i j) (fun c d=>V (N+a) (N+b) (N+c) (N+d)) (t2 i j)]; simp only [G]; ring
  --> ⊢ ∑ x, ∑ x_1, ∑ x_2, ∑ x_3, (V (↑x) (N + ↑x_1) (↑x_2) (N + ↑x_3) - V (↑x) (N + ↑x_1) (N + ↑x_3) ↑x_2) * (dl ↑x_2 ↑x * tp ↑x_1 ↑x_3 - ∑ x_4, ∑ x_5, T ↑x_2 ↑x_4 ↑x_1 ↑x_5 * T ↑x ↑x_4 ↑x_3 ↑x_5) = … - …
  · simp only [sum_range,mul_sub (_-_),sum_sub_distrib]; congr 1
    --> ⊢ ∑ x, ∑ x_1, ∑ x_2, ∑ x_3, … * … = ∑ i, ∑ i_1, ∑ i_2, ∑ i_3, T ↑i_1 ↑i_2 ↑i ↑i_3 * ∑ i_4, ∑ i_5, T ↑i_4 ↑i_2 ↑i_5 ↑i_3 * (V (↑i_4) (N + ↑i) (↑i_1) (N + ↑i_5) - V (↑i_4) (N + ↑i) (N + ↑i_5) ↑i_1)
    rw [←sum_comm_cycle]; refine sum_congr rfl fun _ _=>sum_congr rfl fun _ _=>?_
    --> x✝³ : Fin v;  x✝² : x✝³ ∈ univ;  x✝¹ : Fin N;  x✝ : x✝¹ ∈ univ
    --> ⊢ ∑ z, ∑ x, (V (↑z) (N + ↑x✝³) (↑x✝¹) (N + ↑x) - V (↑z) (N + ↑x✝³) (N + ↑x) ↑x✝¹) * ∑ x_1, ∑ x_2, T ↑x✝¹ ↑x_1 ↑x✝³ ↑x_2 * T ↑z ↑x_1 ↑x ↑x_2 = ∑ i, ∑ i_1, T ↑x✝¹ ↑i ↑x✝³ ↑i_1 * ∑ i_2, ∑ i_3, T ↑i_2 ↑i ↑i_3 ↑i_1 * (V (↑i_2) (N + ↑x✝³) (↑x✝¹) (N + ↑i_3) - V (↑i_2) (N + ↑x✝³) (N + ↑i_3) ↑x✝¹)
    simp only [mul_sum]; rw [FK.sw22]; /-> ⊢ ∑ k, ∑ l, ∑ i, ∑ j, (V (↑i) (N + ↑x✝³) (↑x✝¹) (N + ↑j) - V (↑i) (N + ↑x✝³) (N + ↑j) ↑x✝¹) * (T ↑x✝¹ ↑k ↑x✝³ ↑l * T ↑i ↑k ↑j ↑l) = ∑ x, ∑ x_1, ∑ x_2, ∑ i, T ↑x✝¹ ↑x ↑x✝³ ↑x_1 * (T ↑x_2 ↑x ↑i ↑x_1 * (V (↑x_2) (N + ↑x✝³) (↑x✝¹) (N + ↑i) - V (↑x_2) (N + ↑x✝³) (N + ↑i) ↑x✝¹)) -/ sr
lemma s3c (n:ℕ→ℕ) (m:ℕ) (f:ℕ→ℕ→ℕ→ℝ) : ∑r∈range m,∑g∈range 4,∑k∈range (n g),f g k r=∑g∈range 4,∑k∈range (n g),∑r∈range m,f g k r := by
  rw [sum_comm]; /-> ⊢ ∑ y ∈ range 4, ∑ x ∈ range m, ∑ k ∈ range (n y), f y k x = … -/ exact sum_congr rfl fun _ _=>sum_comm
lemma psdc {n} {A B:ℕ→ℕ→ℝ} (h:psd n A) (e:∀i j,A i j=B i j) : psd n B := funext₂ e ▸ h

-- Left out here: 8 repetitive declarations (M_ha1_f, M_ha2_f, M_un1_f, …, M_ur2_f).
section
variable [FF:Fact Facts]
lemma M_ur3_f : ((((1 : ℝ) / (2 : ℝ)) + (((2 : ℝ) * (Numerics.«M_uet»)) * (((Nat.cast Numerics.«M_N» : ℝ)) - (1 : ℝ)))) ≤ (Numerics.«M_htau»)) := FF.out.2.2.2.2.2.2.2.2.1

-- Left out here: 40 repetitive declarations (M_us1_f, M_ufin_f, M_oa1_f, …, N_ur2_f).
lemma N_ur3_f : ((((1 : ℝ) / (2 : ℝ)) + (((2 : ℝ) * (Numerics.«N_uet»)) * (((Nat.cast Numerics.«N_N» : ℝ)) - (1 : ℝ)))) ≤ (Numerics.«N_htau»)) := FF.out.2.2.2.2.2.2.2.2.2.2.2.2.2.2.2.2.2.2.2.2.2.2.2.2.2.2.2.2.2.2.2.2.2.2.2.2.2.2.2.2.2.2.2.2.2.2.2.2.2.1

-- Left out here: 40 repetitive declarations (N_us1_f, N_ufin_f, N_oa1_f, …, C_ur2_f).
lemma C_ur3_f : ((((1 : ℝ) / (2 : ℝ)) + (((2 : ℝ) * (Numerics.«C_uet»)) * (((Nat.cast Numerics.«C_N» : ℝ)) - (1 : ℝ)))) ≤ (Numerics.«C_htau»)) := FF.out.2.2.2.2.2.2.2.2.2.2.2.2.2.2.2.2.2.2.2.2.2.2.2.2.2.2.2.2.2.2.2.2.2.2.2.2.2.2.2.2.2.2.2.2.2.2.2.2.2.2.2.2.2.2.2.2.2.2.2.2.2.2.2.2.2.2.2.2.2.2.2.2.2.2.2.2.2.2.2.2.2.2.2.2.2.2.2.2.2.2.1

-- Left out here: 40 repetitive declarations (C_us1_f, C_ufin_f, C_oa1_f, …, H_ur2_f).
lemma H_ur3_f : ((((1 : ℝ) / (2 : ℝ)) + (((2 : ℝ) * (Numerics.«H_uet»)) * (((Nat.cast Numerics.«H_N» : ℝ)) - (1 : ℝ)))) ≤ (Numerics.«H_htau»)) := FF.out.2.2.2.2.2.2.2.2.2.2.2.2.2.2.2.2.2.2.2.2.2.2.2.2.2.2.2.2.2.2.2.2.2.2.2.2.2.2.2.2.2.2.2.2.2.2.2.2.2.2.2.2.2.2.2.2.2.2.2.2.2.2.2.2.2.2.2.2.2.2.2.2.2.2.2.2.2.2.2.2.2.2.2.2.2.2.2.2.2.2.2.2.2.2.2.2.2.2.2.2.2.2.2.2.2.2.2.2.2.2.2.2.2.2.2.2.2.2.2.2.2.2.2.2.2.2.2.2.2.2.2.1

-- Left out here: 32 repetitive declarations (H_us1_f, H_ufin_f, H_oa1_f, …, H_zfin_f).


lemma M_cz0 : M_cz 0=0 := rfl
lemma M_cz1 (i) : M_cz (i+1)=M_nz i := rfl
lemma M_gp (i) : 0<M_g i := exp_pos _
lemma M_nuc : Nuc nuclei M_na M_nZ M_nz := fun g=>by simp [nuclei,M_na,M_nZ,M_nz,zp,sum_range_succ,add_assoc]
lemma M_ene : nuclearRepulsion nuclei=M_en := by
  have := zpn; unfold zp at this
  --> this : ∀ (a b : ℝ), ‖!₂[0, 0, a] - !₂[0, 0, b]‖ = |a - b|
  simp only [nuclei,nuclearRepulsion,List.map,this] <;> norm_num [M_en,M_na,M_nZ,M_nz,sum_range_succ]

lemma M_lpap (i) : 0<M_lpa i := by unfold M_lpa; /-> ⊢ 0 < max (M_lpr i) (1 / 1024) -/ positivity
def M_lgf (i:ℕ) := gd (M_lpa i) (M_cz (M_lpl i 3)) (M_lpl i) 0 0 0
lemma M_lgw (i) : W1 (M_lgf i) := gdW (M_lpap i) _ _ _ _ _

def M_lF (i:ℕ) := hs (M_lfp i) (M_lfz i) (M_lfn i) (M_lfE i)
lemma M_lfpp (i) : 0<M_lfp i := by unfold M_lfp M_lfa M_lfb; /-> ⊢ 0 < max (M_lfr i 0) (1 / 1024) + max (M_lfr i 1) 0 -/ positivity
lemma M_lFn (i) : Ni (M_lF i) := (hspg _ _ _ _).ni (M_lfpp i)
lemma M_lFe {i a l z b m w d} (h:M_lok i a l z b m w d=1) : M_lF i=deriv^[d] (fun x=>pr a l (M_cz z) x*pr b m (M_cz w) x) ∧ M_lfp i=a+b := by
  obtain ⟨rfl,rfl,rfl,rfl,rfl,rfl,rfl⟩:=ite1 h; /-> h : M_lok i (M_lfa i) (M_lfl i 0) (M_lfl i 3) (M_lfb i) (M_lfl i 1) (M_lfl i 4) (M_lfl i 2) = 1  ⊢ (M_lF i = deriv^[M_lfl i 2] fun x => pr (M_lfa i) (M_lfl i 0) (M_cz (M_lfl i 3)) x * pr (M_lfb i) (M_lfl i 1) (M_cz (M_lfl i 4)) x) ∧ M_lfp i = M_lfa i + M_lfb i -/ exact ⟨prpr (M_lfpp i) _ _ _ _ _,rfl⟩
lemma M_lOoe (i j) : M_lOo i j=∫x,M_lF i x*M_lF j x := (hshs (add_pos (M_lfpp i) (M_lfpp j)) _ _ _ _ _ _).symm
lemma M_lKke {t i j} (a:0<M_lfp i+2*t) (b:0<M_lfp j+2*t) : M_lKk t i j=J1 t (M_lF i) (M_lF j) := (Jhs (M_lfpp i) (M_lfpp j) a b _ _ _ _ _ _).symm
def M_lF3 (a:ℕ→ℕ) := sep (M_lF (a 0)) (M_lF (a 1)) (M_lF (a 2))
lemma M_lF3n (a) : Ni (M_lF3 a) := (M_lFn _).sep (M_lFn _) (M_lFn _)
lemma M_lF3i (a b) : ip (M_lF3 a) (M_lF3 b)=M_lOo (a 0) (b 0)*M_lOo (a 1) (b 1)*M_lOo (a 2) (b 2) := by
  simpa only [J3,Jd,if_true,M_lOoe,ip,M_lF3] using J3sep le_rfl (M_lFn (a 0)) (M_lFn (a 1)) (M_lFn (a 2)) (M_lFn (b 0)) (M_lFn (b 1)) (M_lFn (b 2))

def M_lorb (p:ℕ) := lc M_ln (M_lC p) M_lgf
lemma M_low (p) : W1 (M_lorb p) := lcW (fun i _=>M_lgw i) _

lemma M_lZ0me (a b c d) : M_lZ0m a b c d=M_lZ0 a b c d := by
  unfold M_lZ0m; dsimp only; split_ifs with h
  --> h : M_lZ0k 0 (M_lZ0ro a b + M_lZ0jx c d / 64) = a ∧ M_lZ0k 1 (M_lZ0ro a b + M_lZ0jx c d / 64) = b ∧ M_lZ0j 0 (M_lZ0k 2 (M_lZ0ro a b + M_lZ0jx c d / 64) + M_lZ0jx c d % 64) = c ∧ M_lZ0j 1 (M_lZ0k 2 (M_lZ0ro a b + M_lZ0jx c d / 64) + M_lZ0jx c d % 64) = d
  --> ⊢ M_lZ0t (M_lZ0ro a b + M_lZ0jx c d / 64) (M_lZ0jx c d % 64) = M_lZ0 a b c d
  · rw [M_lZ0t,h.1,h.2.1,h.2.2.1,h.2.2.2]
  --> h : ¬(M_lZ0k 0 (M_lZ0ro a b + M_lZ0jx c d / 64) = a ∧ M_lZ0k 1 (M_lZ0ro a b + M_lZ0jx c d / 64) = b ∧ M_lZ0j 0 (M_lZ0k 2 (M_lZ0ro a b + M_lZ0jx c d / 64) + M_lZ0jx c d % 64) = c ∧ M_lZ0j 1 (M_lZ0k 2 (M_lZ0ro a b + M_lZ0jx c d / 64) + M_lZ0jx c d % 64) = d)
  --> ⊢ M_lZ0 a b c d = M_lZ0 a b c d
  · rfl

lemma M_lR0me (a b c d) : M_lR0m a b c d=M_lR0 a b c d := by
  unfold M_lR0m; dsimp only; split_ifs with h
  --> h : M_lR0k 0 (M_lR0ro a b + M_lR0jx c d / 64) = a ∧ M_lR0k 1 (M_lR0ro a b + M_lR0jx c d / 64) = b ∧ M_lR0j 0 (M_lR0k 2 (M_lR0ro a b + M_lR0jx c d / 64) + M_lR0jx c d % 64) = c ∧ M_lR0j 1 (M_lR0k 2 (M_lR0ro a b + M_lR0jx c d / 64) + M_lR0jx c d % 64) = d
  --> ⊢ M_lR0t (M_lR0ro a b + M_lR0jx c d / 64) (M_lR0jx c d % 64) = M_lR0 a b c d
  · rw [M_lR0t,h.1,h.2.1,h.2.2.1,h.2.2.2]
  --> h : ¬(M_lR0k 0 (M_lR0ro a b + M_lR0jx c d / 64) = a ∧ M_lR0k 1 (M_lR0ro a b + M_lR0jx c d / 64) = b ∧ M_lR0j 0 (M_lR0k 2 (M_lR0ro a b + M_lR0jx c d / 64) + M_lR0jx c d % 64) = c ∧ M_lR0j 1 (M_lR0k 2 (M_lR0ro a b + M_lR0jx c d / 64) + M_lR0jx c d % 64) = d)
  --> ⊢ M_lR0 a b c d = M_lR0 a b c d
  · rfl

lemma M_lR1me (a b c d) : M_lR1m a b c d=M_lR1 a b c d := …  -- left out, as it's much like another proof

lemma M_lR2me (a b c d) : M_lR2m a b c d=M_lR2 a b c d := …  -- left out, as it's much like another proof

lemma M_lR3me (a b c d) : M_lR3m a b c d=M_lR3 a b c d := …  -- left out, as it's much like another proof

lemma M_lR4me (a b c d) : M_lR4m a b c d=M_lR4 a b c d := …  -- left out, as it's much like another proof

lemma M_lh0 {a b c d} (ha:a<M_ln) (hb:b≤ a) (hc:c<M_ln) (hd:d≤ c) : HE (GW M_lnk M_lkw M_lkt) (M_lgf a) (M_lgf b) (M_lgf c) (M_lgf d) (M_lR0 a b c d) ∧ (xr (M_lpb a) (M_lpb b)≠xr (M_lpb c) (M_lpb d) → M_lR0 a b c d=0) := by
  have A {a b} (ha:a<M_ln) (hb:b≤ a) k (hk:k<3) : M_lF (M_lpx a b k+if k=2 then M_lnx else 0)=(fun x=>pr (M_lpa a) (M_lpl a k) (M_cz (M_lpc a k)) x*pr (M_lpa b) (M_lpl b k) (M_cz (M_lpc b k)) x) ∧ ∀t∈range M_lnk,0<M_lfp (M_lpx a b k+if k=2 then M_lnx else 0)+2*M_lkt t := by
    obtain h|h:=(M_le1_f a ha b (by omega) k hk).2 <;> rw [(M_lFe h).1,(M_lFe h).2] <;> exact ⟨by ext; simp [mul_comm],fun t m=>by linarith [M_le2_f a ha t (mem_range.1 m),M_le2_f b (by omega) t (mem_range.1 m)]⟩
  have x:=A ha hb 0 (by omega); have y:=A ha hb 1 (by omega); have z:=A ha hb 2 (by omega)
  --> x : (M_lF (M_lpx a b 0 + if 0 = 2 then M_lnx else 0) = fun x => pr (M_lpa a) (M_lpl a 0) (M_cz (M_lpc a 0)) x * pr (M_lpa b) (M_lpl b 0) (M_cz (M_lpc b 0)) x) ∧ ∀ t ∈ range M_lnk, 0 < M_lfp (M_lpx a b 0 + if 0 = 2 then M_lnx else 0) + 2 * M_lkt t
  --> y : (M_lF (M_lpx a b 1 + if 1 = 2 then M_lnx else 0) = fun x => pr (M_lpa a) (M_lpl a 1) (M_cz (M_lpc a 1)) x * pr (M_lpa b) (M_lpl b 1) (M_cz (M_lpc b 1)) x) ∧ ∀ t ∈ range M_lnk, 0 < M_lfp (M_lpx a b 1 + if 1 = 2 then M_lnx else 0) + 2 * M_lkt t
  --> z : (M_lF (M_lpx a b 2 + if 2 = 2 then M_lnx else 0) = fun x => pr (M_lpa a) (M_lpl a 2) (M_cz (M_lpc a 2)) x * pr (M_lpa b) (M_lpl b 2) (M_cz (M_lpc b 2)) x) ∧ ∀ t ∈ range M_lnk, 0 < M_lfp (M_lpx a b 2 + if 2 = 2 then M_lnx else 0) + 2 * M_lkt t
  have x':=A hc hd 0 (by omega); have y':=A hc hd 1 (by omega); have z':=A hc hd 2 (by omega)
  --> x' : (M_lF (M_lpx c d 0 + if 0 = 2 then M_lnx else 0) = fun x => pr (M_lpa c) (M_lpl c 0) (M_cz (M_lpc c 0)) x * pr (M_lpa d) (M_lpl d 0) (M_cz (M_lpc d 0)) x) ∧ ∀ t ∈ range M_lnk, 0 < M_lfp (M_lpx c d 0 + if 0 = 2 then M_lnx else 0) + 2 * M_lkt t
  --> y' : (M_lF (M_lpx c d 1 + if 1 = 2 then M_lnx else 0) = fun x => pr (M_lpa c) (M_lpl c 1) (M_cz (M_lpc c 1)) x * pr (M_lpa d) (M_lpl d 1) (M_cz (M_lpc d 1)) x) ∧ ∀ t ∈ range M_lnk, 0 < M_lfp (M_lpx c d 1 + if 1 = 2 then M_lnx else 0) + 2 * M_lkt t
  --> z' : (M_lF (M_lpx c d 2 + if 2 = 2 then M_lnx else 0) = fun x => pr (M_lpa c) (M_lpl c 2) (M_cz (M_lpc c 2)) x * pr (M_lpa d) (M_lpl d 2) (M_cz (M_lpc d 2)) x) ∧ ∀ t ∈ range M_lnk, 0 < M_lfp (M_lpx c d 2 + if 2 = 2 then M_lnx else 0) + 2 * M_lkt t
  clear A
  simp only [M_lpc,Nat.reduceEqDiff,if_true,if_false,add_zero,M_cz0] at x y z x' y' z'
  --> x : (M_lF (M_lpx a b 0) = fun x => pr (M_lpa a) (M_lpl a 0) 0 x * pr (M_lpa b) (M_lpl b 0) 0 x) ∧ ∀ t ∈ range M_lnk, 0 < M_lfp (M_lpx a b 0) + 2 * M_lkt t
  --> y : (M_lF (M_lpx a b 1) = fun x => pr (M_lpa a) (M_lpl a 1) 0 x * pr (M_lpa b) (M_lpl b 1) 0 x) ∧ ∀ t ∈ range M_lnk, 0 < M_lfp (M_lpx a b 1) + 2 * M_lkt t
  --> z : (M_lF (M_lpx a b 2 + M_lnx) = fun x => pr (M_lpa a) (M_lpl a 2) (M_cz (M_lpl a 3)) x * pr (M_lpa b) (M_lpl b 2) (M_cz (M_lpl b 3)) x) ∧ ∀ t ∈ range M_lnk, 0 < M_lfp (M_lpx a b 2 + M_lnx) + 2 * M_lkt t
  --> x' : (M_lF (M_lpx c d 0) = fun x => pr (M_lpa c) (M_lpl c 0) 0 x * pr (M_lpa d) (M_lpl d 0) 0 x) ∧ ∀ t ∈ range M_lnk, 0 < M_lfp (M_lpx c d 0) + 2 * M_lkt t
  --> y' : (M_lF (M_lpx c d 1) = fun x => pr (M_lpa c) (M_lpl c 1) 0 x * pr (M_lpa d) (M_lpl d 1) 0 x) ∧ ∀ t ∈ range M_lnk, 0 < M_lfp (M_lpx c d 1) + 2 * M_lkt t
  --> z' : (M_lF (M_lpx c d 2 + M_lnx) = fun x => pr (M_lpa c) (M_lpl c 2) (M_cz (M_lpl c 3)) x * pr (M_lpa d) (M_lpl d 2) (M_cz (M_lpl d 3)) x) ∧ ∀ t ∈ range M_lnk, 0 < M_lfp (M_lpx c d 2 + M_lnx) + 2 * M_lkt t
  have O {i t} (h:0<M_lfp i+2*t) : OK t (M_lF i) := (hspg _ _ _ _).ok (M_lfpp i) h
  have E : M_lR0 a b c d=∑t∈range M_lnk,M_lkw t*(J1 (M_lkt t) (M_lF (M_lpx a b 0)) (M_lF (M_lpx c d 0))*J1 (M_lkt t) (M_lF (M_lpx a b 1)) (M_lF (M_lpx c d 1))*J1 (M_lkt t) (M_lF (M_lpx a b 2+M_lnx)) (M_lF (M_lpx c d 2+M_lnx))) := by
    refine sum_congr rfl fun t m=>?_
    --> t : ℕ;  m : t ∈ range M_lnk
    --> ⊢ M_lTX (max (M_lpx a b 0) (M_lpx c d 0)) (min (M_lpx a b 0) (M_lpx c d 0)) t * M_lTX (max (M_lpx a b 1) (M_lpx c d 1)) (min (M_lpx a b 1) (M_lpx c d 1)) t * M_lZ0m (max (M_lpx a b 2) (M_lpx c d 2)) 0 (min (M_lpx a b 2) (M_lpx c d 2)) t = …
    rw [M_lZ0me,M_lZ0,mxm (fun i j=>M_lZ1 i j t) (by simp only [M_lZ1,M_lKke (z.2 t m) (z'.2 t m),M_lKke (z'.2 t m) (z.2 t m),J1s (O (z.2 t m)) (O (z'.2 t m))])]
    --> ⊢ … * M_lZ1 (M_lpx a b 2) (M_lpx c d 2) t = …
    have X {i j} (a:0<M_lfp i+2*M_lkt t) (b:0<M_lfp j+2*M_lkt t) : M_lTX (max i j) (min i j) t=J1 (M_lkt t) (M_lF i) (M_lF j) := by
      rw [M_lTX,if_pos min_le_max,mxm (M_lKk (M_lkt t)) (by rw [M_lKke a b,M_lKke b a,J1s (O a) (O b)]),M_lKke a b]
    rw [M_lZ1,X (x.2 t m) (x'.2 t m),X (y.2 t m) (y'.2 t m),M_lKke (z.2 t m) (z'.2 t m)]; /-> ⊢ … * (M_lkw t * …) = M_lkw t * (J1 (M_lkt t) (M_lF (M_lpx a b 0)) (M_lF (M_lpx c d 0)) * J1 (M_lkt t) (M_lF (M_lpx a b 1)) (M_lF (M_lpx c d 1)) * J1 (M_lkt t) (M_lF (M_lpx a b 2 + M_lnx)) (M_lF (M_lpx c d 2 + M_lnx))) -/ ring
  rw [E]; constructor
  --> ⊢ HE (GW M_lnk M_lkw M_lkt) (M_lgf a) (M_lgf b) (M_lgf c) (M_lgf d) (∑ t ∈ range M_lnk, M_lkw t * (J1 (M_lkt t) (M_lF (M_lpx a b 0)) (M_lF (M_lpx c d 0)) * J1 (M_lkt t) (M_lF (M_lpx a b 1)) (M_lF (M_lpx c d 1)) * J1 (M_lkt t) (M_lF (M_lpx a b 2 + M_lnx)) (M_lF (M_lpx c d 2 + M_lnx))))
  · refine (HI.sum _ fun t m=>(sepJ (O (x.2 t m)) (O (y.2 t m)) (O (z.2 t m)) (O (x'.2 t m)) (O (y'.2 t m)) (O (z'.2 t m))).cm (M_lkw t)).cg (fun w=>?_) rfl
    --> w : Space × Space
    --> ⊢ GW M_lnk M_lkw M_lkt w * (M_lgf a w.1 * M_lgf b w.1 * (M_lgf c w.2 * M_lgf d w.2)) = ∑ i ∈ range M_lnk, M_lkw i * (G3 (M_lkt i) w.1 w.2 * (sep (M_lF (M_lpx a b 0)) (M_lF (M_lpx a b 1)) (M_lF (M_lpx a b 2 + M_lnx)) w.1 * sep (M_lF (M_lpx c d 0)) (M_lF (M_lpx c d 1)) (M_lF (M_lpx c d 2 + M_lnx)) w.2))
    simp only [x.1,y.1,z.1,x'.1,y'.1,z'.1,M_lgf,gd,sep,GW,GS,G3,Function.iterate_zero,id]; sr
  --> ⊢ … → ∑ t ∈ range M_lnk, M_lkw t * (J1 (M_lkt t) (M_lF (M_lpx a b 0)) (M_lF (M_lpx c d 0)) * J1 (M_lkt t) (M_lF (M_lpx a b 1)) (M_lF (M_lpx c d 1)) * J1 (M_lkt t) (M_lF (M_lpx a b 2 + M_lnx)) (M_lF (M_lpx c d 2 + M_lnx))) = 0
  · intro h; refine sum_eq_zero fun t _=>?_
    --> h : xr (M_lpb a) (M_lpb b) ≠ xr (M_lpb c) (M_lpb d);  t : ℕ;  x✝ : t ∈ range M_lnk
    obtain k|k:=xro h
    --> k : (M_lpl a 0 + M_lpl b 0 + (M_lpl c 0 + M_lpl d 0)) % 2 = 1
    · rw [x.1,x'.1,Jodd _ (prn2 _ _ _ _) (prn2 _ _ _ _) k]; /-> ⊢ M_lkw t * (0 * … * …) = 0 -/ ring
    --> k : (M_lpl a 1 + M_lpl b 1 + (M_lpl c 1 + M_lpl d 1)) % 2 = 1
    · rw [mul_comm (J1 _ _ _),y.1,y'.1,Jodd _ (prn2 _ _ _ _) (prn2 _ _ _ _) k]; ring
lemma M_lher : ∀p<M_lm,∀q<M_lm,∀r<M_lm,∀s<M_lm,HE (GW M_lnk M_lkw M_lkt) (M_lorb p) (M_lorb q) (M_lorb r) (M_lorb s) (M_ler p q r s) := by
  have := eriT (GWs M_lnk M_lkw M_lkt) (f:=M_lgf) (lb:=M_lpb) (C:=M_lC) (R0:=M_lR0) (fun _ _ _ _ a b c d=>M_lh0 a b c d) M_le3_f (R1:=M_lR1) (R2:=M_lR2) (R3:=M_lR3) (R4:=M_lR4)
    (by intros; simp only [M_lR1,M_lQ0,M_lR0me,can]) (by intros; simp only [M_lR2,M_lR1me]) (by intros; simp only [M_lR3,M_lR2me]) (by intros; /-> r✝ s✝ p✝ q✝ : ℕ  ⊢ M_lR4 r✝ s✝ p✝ q✝ = ∑ u ∈ range (M_lcn q✝), M_lC q✝ (M_llo q✝ + u) * M_lR3 r✝ s✝ p✝ (M_llo q✝ + u) -/ simp only [M_lR4,M_lR3me])
  --> this : ∀ p < M_lm, ∀ q < M_lm, ∀ r < M_lm, ∀ s < M_lm, HE (GW M_lnk M_lkw M_lkt) (lc M_ln (M_lC p) M_lgf) (lc M_ln (M_lC q) M_lgf) (lc M_ln (M_lC r) M_lgf) (lc M_ln (M_lC s) M_lgf) (if xr (M_lsy p) (M_lsy q) = xr (M_lsy r) (M_lsy s) then can M_lR4 (max p q) (min p q) (max r s) (min r s) else 0)
  simpa only [M_ler,M_lQ4,M_lR4me,can,M_lorb] using this

lemma M_opap (i) : 0<M_opa i := by unfold M_opa; /-> ⊢ 0 < max (M_opr i) (1 / 1024) -/ positivity
def M_ogf (i:ℕ) := gd (M_opa i) (M_cz (M_opl i 3)) (M_opl i) 0 0 0
lemma M_ogw (i) : W1 (M_ogf i) := gdW (M_opap i) _ _ _ _ _

def M_oF (i:ℕ) := hs (M_ofp i) (M_ofz i) (M_ofn i) (M_ofE i)
lemma M_ofpp (i) : 0<M_ofp i := by unfold M_ofp M_ofa M_ofb; /-> ⊢ 0 < max (M_ofr i 0) (1 / 1024) + max (M_ofr i 1) 0 -/ positivity
lemma M_oFn (i) : Ni (M_oF i) := (hspg _ _ _ _).ni (M_ofpp i)
lemma M_oFe {i a l z b m w d} (h:M_ook i a l z b m w d=1) : M_oF i=deriv^[d] (fun x=>pr a l (M_cz z) x*pr b m (M_cz w) x) ∧ M_ofp i=a+b := by
  obtain ⟨rfl,rfl,rfl,rfl,rfl,rfl,rfl⟩:=ite1 h; /-> h : M_ook i (M_ofa i) (M_ofl i 0) (M_ofl i 3) (M_ofb i) (M_ofl i 1) (M_ofl i 4) (M_ofl i 2) = 1  ⊢ (M_oF i = deriv^[M_ofl i 2] fun x => pr (M_ofa i) (M_ofl i 0) (M_cz (M_ofl i 3)) x * pr (M_ofb i) (M_ofl i 1) (M_cz (M_ofl i 4)) x) ∧ M_ofp i = M_ofa i + M_ofb i -/ exact ⟨prpr (M_ofpp i) _ _ _ _ _,rfl⟩
lemma M_oOoe (i j) : M_oOo i j=∫x,M_oF i x*M_oF j x := (hshs (add_pos (M_ofpp i) (M_ofpp j)) _ _ _ _ _ _).symm
lemma M_oKke {t i j} (a:0<M_ofp i+2*t) (b:0<M_ofp j+2*t) : M_oKk t i j=J1 t (M_oF i) (M_oF j) := (Jhs (M_ofpp i) (M_ofpp j) a b _ _ _ _ _ _).symm
def M_oF3 (a:ℕ→ℕ) := sep (M_oF (a 0)) (M_oF (a 1)) (M_oF (a 2))
lemma M_oF3n (a) : Ni (M_oF3 a) := (M_oFn _).sep (M_oFn _) (M_oFn _)
lemma M_oF3i (a b) : ip (M_oF3 a) (M_oF3 b)=M_oOo (a 0) (b 0)*M_oOo (a 1) (b 1)*M_oOo (a 2) (b 2) := by
  simpa only [J3,Jd,if_true,M_oOoe,ip,M_oF3] using J3sep le_rfl (M_oFn (a 0)) (M_oFn (a 1)) (M_oFn (a 2)) (M_oFn (b 0)) (M_oFn (b 1)) (M_oFn (b 2))

def M_oVV := GV M_onv M_ovc M_ovt fun j=>M_nz (M_ovA j)
lemma M_oVb : Bd M_oVV := GVbd (fun j h=>(M_oa1_f.2.2 j h).1) _ _
lemma M_oitv {i j} (h:i<M_on) (k:j<M_onv) : M_oF3 (M_oia i (3+j))=fun x=>G3 (M_ovt j) x (zp (M_nz (M_ovA j)))*M_ogf i x := by
  have e u (l:u<3) := (M_oFe ((M_oa2_f i h u l).2 j k)).1
  --> e : ∀ u < 3, M_oF (M_oia i (3 + j) u) = deriv^[0] fun x => pr (M_opa i) (M_opl i u) (M_cz (M_opc i u)) x * pr (M_ovt j) 0 (M_cz (if u = 2 then M_ovA j + 1 else 0)) x
  rw [M_oF3,e 0 (by omega),e 1 (by omega),e 2 (by omega)]; ext x; simp [sep,M_ogf,gd,G3e,M_opc,M_cz0,M_cz1,pr,zp]; /-> x : Space  ⊢ (long) -/ ring
lemma M_oit3 {i} (h:i<M_on) : M_oF3 (M_oia i 3)=M_ogf i := by simpa [G3,M_oa1_f.2.1] using M_oitv h M_oa1_f.1
lemma M_oaop {i g} (h:i<M_on) (w:W1 g) : AF M_otau M_oVV (M_ogf i) g=∑j∈range (3+M_onv),M_ocf j*ip (M_oF3 (M_oia i j)) g := by
  rw [M_ogf,M_oVV,AFgd (M_opap i) (fun j h=>(M_oa1_f.2.2 j h).1) w,sum_range_add]; refine congrArg₂ _ ?_ ?_
  --> ⊢ -M_otau * ip (gd (M_opa i) (M_cz (M_opl i 3)) (M_opl i) 2 0 0) g + -M_otau * ip (gd (M_opa i) (M_cz (M_opl i 3)) (M_opl i) 0 2 0) g + -M_otau * ip (gd (M_opa i) (M_cz (M_opl i 3)) (M_opl i) 0 0 2) g = ∑ x ∈ range 3, M_ocf x * ip (M_oF3 (M_oia i x)) g
  · have e j u (k:j<3) (l:u<3) := (M_oFe ((M_oa2_f i h u l).1 j k)).1
    --> e : ∀ (j u : ℕ), j < 3 → u < 3 → M_oF (M_oia i j u) = deriv^[if j = u then 2 else 0] fun x => pr (M_opa i) (M_opl i u) (M_cz (M_opc i u)) x * pr 0 0 (M_cz 0) x
    simp [sum_range_succ,M_oF3,e,M_ocf,gd,M_opc,M_cz0]
  --> ⊢ ∑ j ∈ range M_onv, M_ovc j * ip (fun x => G3 (M_ovt j) x (zp (M_nz (M_ovA j))) * gd (M_opa i) (M_cz (M_opl i 3)) (M_opl i) 0 0 0 x) g = ∑ x ∈ range M_onv, M_ocf (3 + x) * ip (M_oF3 (M_oia i (3 + x))) g
  · sc; rw [M_oitv h (mem_range.1 ‹_›)]; /-> x✝ : x✝¹ ∈ range M_onv  ⊢ M_ovc x✝¹ * ip (fun x => G3 (M_ovt x✝¹) x (zp (M_nz (M_ovA x✝¹))) * …) g = M_ocf (3 + x✝¹) * ip (fun x => G3 (M_ovt x✝¹) x (zp (M_nz (M_ovA x✝¹))) * M_ogf i x) g -/ simp [M_ocf,M_ogf]

lemma M_oG0me (a b c d) : M_oG0m a b c d=M_oG0 a b c d := by
  unfold M_oG0m; dsimp only; split_ifs with h
  --> h : M_oG0k 0 (M_oG0ro a b + M_oG0jx c d / 64) = a ∧ M_oG0k 1 (M_oG0ro a b + M_oG0jx c d / 64) = b ∧ M_oG0j 0 (M_oG0k 2 (M_oG0ro a b + M_oG0jx c d / 64) + M_oG0jx c d % 64) = c ∧ M_oG0j 1 (M_oG0k 2 (M_oG0ro a b + M_oG0jx c d / 64) + M_oG0jx c d % 64) = d
  --> ⊢ M_oG0t (M_oG0ro a b + M_oG0jx c d / 64) (M_oG0jx c d % 64) = M_oG0 a b c d
  · rw [M_oG0t,h.1,h.2.1,h.2.2.1,h.2.2.2]
  --> h : ¬(M_oG0k 0 (M_oG0ro a b + M_oG0jx c d / 64) = a ∧ M_oG0k 1 (M_oG0ro a b + M_oG0jx c d / 64) = b ∧ M_oG0j 0 (M_oG0k 2 (M_oG0ro a b + M_oG0jx c d / 64) + M_oG0jx c d % 64) = c ∧ M_oG0j 1 (M_oG0k 2 (M_oG0ro a b + M_oG0jx c d / 64) + M_oG0jx c d % 64) = d)
  --> ⊢ M_oG0 a b c d = M_oG0 a b c d
  · rfl

lemma M_oPme (a b c d) : M_oPm a b c d=M_oP a b c d := by
  unfold M_oPm; dsimp only; split_ifs with h
  --> h : M_oPk 0 (M_oPro a b + M_oPjx c d / 64) = a ∧ M_oPk 1 (M_oPro a b + M_oPjx c d / 64) = b ∧ M_oPj 0 (M_oPk 2 (M_oPro a b + M_oPjx c d / 64) + M_oPjx c d % 64) = c ∧ M_oPj 1 (M_oPk 2 (M_oPro a b + M_oPjx c d / 64) + M_oPjx c d % 64) = d
  --> ⊢ M_oPt (M_oPro a b + M_oPjx c d / 64) (M_oPjx c d % 64) = M_oP a b c d
  · rw [M_oPt,h.1,h.2.1,h.2.2.1,h.2.2.2]
  --> h : ¬(M_oPk 0 (M_oPro a b + M_oPjx c d / 64) = a ∧ M_oPk 1 (M_oPro a b + M_oPjx c d / 64) = b ∧ M_oPj 0 (M_oPk 2 (M_oPro a b + M_oPjx c d / 64) + M_oPjx c d % 64) = c ∧ M_oPj 1 (M_oPk 2 (M_oPro a b + M_oPjx c d / 64) + M_oPjx c d % 64) = d)
  --> ⊢ M_oP a b c d = M_oP a b c d
  · rfl

lemma M_oQme (a b c d) : M_oQm a b c d=M_oQ a b c d := …  -- left out, as it's much like another proof

lemma M_oBme (a b c d) : M_oBm a b c d=M_oB a b c d := …  -- left out, as it's much like another proof

lemma M_ostp {s} (h:s∈range M_ons) : 0≤M_ost s := (M_oc1_f.2.2.2.2.2 s (mem_range.1 h)).1
lemma M_oGe {s} (h:s∈range M_ons) (i j) : M_oG i j s=Jd (M_ost s) (M_oF i) (M_oF j) := by
  have p i : 0<M_ofp i+2*M_ost s := by linarith [M_ofpp i,M_ostp h]
  rw [M_oG,M_oG0me,M_oG0,M_oOoe,M_oKke (p _) (p _)]; /-> ⊢ (if M_ost s = 0 then ∫ (x : ℝ), M_oF (max i j) x * M_oF (min i j) x else J1 (M_ost s) (M_oF (max i j)) (M_oF (min i j))) = Jd (M_ost s) (M_oF i) (M_oF j) -/ exact mxm (fun i j=>Jd (M_ost s) (M_oF i) (M_oF j)) (Jds (M_ostp h) (M_oFn _) (M_oFn _))
lemma M_ooie (a b:ℕ→ℕ) : M_ooi (a 0) (a 1) (a 2) (b 0) (b 1) (b 2)=ip (M_oF3 a) (M_oF3 b) := by
  simp only [M_ooi,M_oF3i,M_oOoe,M_oGe (mem_range.2 M_oc1_f.2.2.2.2.1),Jd,M_oc1_f.1,if_true]
lemma M_oipe {i} (h:i<M_ln) : M_oF3 (M_oip i)=M_lgf i := by
  have e u (l:u<3) := (M_oFe (M_oc3_f i h u l)).1
  --> e : ∀ u < 3, M_oF (M_oip i u) = deriv^[0] fun x => pr (M_lpa i) (M_lpl i u) (M_cz (M_lpc i u)) x * pr 0 0 (M_cz 0) x
  simp [M_oF3,e,M_lgf,gd,M_lpc,M_cz0]
lemma M_obes (c:ℕ→ℝ) : ∫y,lc M_lm c M_lorb y^2≤∑p∈range M_lm,c p^2 := by
  have := psdq M_oc7_f c; rw [Qsub,Qdl,sub_nonneg] at this
  --> this : Qf M_lm (fun p q => ∑ b ∈ range M_ln, M_lC q b * M_oOu p b) c ≤ ∑ i ∈ range M_lm, c i ^ 2
  refine le_trans (le_of_eq ?_) this
  --> ⊢ ∫ (y : Space), lc M_lm c M_lorb y ^ 2 = Qf M_lm (fun p q => ∑ b ∈ range M_ln, M_lC q b * M_oOu p b) c
  simp only [pow_two]
  --> ⊢ ∫ (y : Space), lc M_lm c M_lorb y * lc M_lm c M_lorb y = …
  refine (ipl M_low (lcW (fun i _=>M_low i) c) fun p _=>ipr M_low (M_low p) fun q _=>ipr M_lgw (M_low p) fun b h=>(?_:_=M_oOu p b)).trans ?_
  --> p : ℕ;  x✝¹ : p < M_lm;  q : ℕ;  x✝ : q < M_lm;  b : ℕ;  h : b < M_ln
  --> ⊢ ip (M_lorb p) (M_lgf b) = M_oOu p b
  · exact ipl M_lgw (M_lgw b) fun a k=>by rw [M_ooie (M_oip a) (M_oip b),M_oipe h,M_oipe k]
  --> ⊢ ∑ i ∈ range M_lm, c i * ∑ i_1 ∈ range M_lm, c i_1 * ∑ i_2 ∈ range M_ln, M_lC i_1 i_2 * M_oOu i i_2 = …
  · unfold Qf; sc; rw [mul_sum]; sc; /-> x✝³ : ℕ;  x✝² : x✝³ ∈ range M_lm;  x✝¹ : ℕ;  x✝ : x✝¹ ∈ range M_lm  ⊢ c x✝³ * (c x✝¹ * ∑ i ∈ range M_ln, M_lC x✝¹ i * M_oOu x✝³ i) = c x✝³ * … x✝³ x✝¹ * c x✝¹ -/ ring
lemma M_okey (g) (w:W1 g) (z:∀k<M_on,AF M_otau M_oVV (M_ogf k) g=0) : ∑i∈range M_lm,(∑p∈range M_lm,M_oL i p*ip (M_lorb p) g)^2≤AF M_otau M_oVV g g := by
  obtain ⟨s0,e0,th,ka,n0,sp⟩:=M_oc1_f
  --> s0 : M_ost 0 = 0;  e0 : 0 ≤ M_oeps;  th : 0 < M_otau - M_oeps;  ka : 0 < M_oka;  n0 : 0 < M_ons
  --> sp : ∀ s < M_ons, 0 ≤ M_ost s ∧ 0 ≤ M_osw s
  have T := tree w (c:=M_ovc) (t:=M_ovt) (z:=fun j=>M_nz (M_ovA j)) (sb:=M_osb) (L:=M_otL) (a:=M_ota) (b:=M_otb) (a':=M_oba) (b':=M_obb) (ty:=M_otr 0) (l:=M_otr 1) (r:=M_otr 2) (lo:=M_otr 3) (up:=M_otr 4) e0 M_ot1_f M_ot2_f M_ot3_f
  --> T : M_oka * ip g g ≤ AF M_oeps (GV M_onv M_ovc M_ovt fun j => M_nz (M_ovA j)) g g + ∑ j ∈ range M_onb, (M_osb j * ip (cub (M_oba j) (M_obb j)) g) ^ 2
  obtain ⟨e,B,y,sy,ye,Be,H⟩:=dual (fun j h=>(sp j h).1) th ka (kern (g:=M_oug) s0 n0 sp th ka (by simp [M_oug]) (fun i=>by simp only [M_oug]; exact div_nonneg (sub_nonneg.2 (one_le_exp (by positivity))) (by norm_num)) M_oc2_f) w
  --> e : (Space → ℝ) → VV;  B : VV →ₗ[ℝ] VV →ₗ[ℝ] ℝ;  y : VV →ₗ[ℝ] ℝ;  sy : ∀ (u v : VV), (B u) v = (B v) u
  --> ye : ∀ {f : Space → ℝ}, Ni f → y (e f) = ip f g
  --> Be : ∀ {f k : Space → ℝ}, Ni f → Ni k → (B (e f)) (e k) = ∑ j ∈ range M_ons, M_osw j * J3 (M_ost j) f k
  --> H : ∀ (v : VV), 2 * y v ≤ (M_otau - M_oeps) * KE g g + M_oka * ip g g + (B v) v
  have gi (a b:ℕ→ℕ) : B (e (M_oF3 a)) (e (M_oF3 b))=M_ogi (a 0) (a 1) (a 2) (b 0) (b 1) (b 2) := by
    rw [Be (M_oF3n _) (M_oF3n _),M_ogi]; refine sum_congr rfl fun s h=>?_
    --> s : ℕ;  h : s ∈ range M_ons
    --> ⊢ M_osw s * J3 (M_ost s) (M_oF3 a) (M_oF3 b) = M_osw s * (M_oG (a 0) (b 0) s * M_oG (a 1) (b 1) s * M_oG (a 2) (b 2) s)
    simp only [M_oGe h,M_oF3,J3sep (M_ostp h) (M_oFn _) (M_oFn _) (M_oFn _) (M_oFn _) (M_oFn _) (M_oFn _)]
  let f b := M_osb b•e (cub (M_oba b) (M_obb b))
  have bg {b} (h:b<M_onb) (a:ℕ→ℕ) : B (f b) (e (M_oF3 a))=M_obg b (a 0) (a 1) (a 2) := by
    simp only [f,map_smul,LinearMap.smul_apply,smul_eq_mul]
    --> ⊢ M_osb b * (B (e (cub (M_oba b) (M_obb b)))) (e (M_oF3 a)) = M_obg b (a 0) (a 1) (a 2)
    rw [Be (boxni _ _) (M_oF3n _),M_obg]; refine congrArg _ (sum_congr rfl fun s m=>?_)
    --> s : ℕ;  m : s ∈ range M_ons
    --> ⊢ M_osw s * J3 (M_ost s) (cub (M_oba b) (M_obb b)) (M_oF3 a) = M_osw s * (M_oQm (M_obi b 0) 0 (a 0) s * M_oQm (M_obi b 1) 0 (a 1) s * M_oQm (M_obi b 2) 0 (a 2) s)
    have q k i (l:k<3:=by omega) : M_oQm (M_obi b k) 0 i s=Jd (M_ost s) (bx (M_oba b k) (M_obb b k)) (M_oF i) := by
      rw [M_oF,Jbh (M_ostp m) (M_ot0_f b h k l) (M_ofpp i)]; simp only [M_oQme,M_oQ,M_oPme,M_oP,M_oph,BH,M_oba,M_obb]; split_ifs <;> sr
    rw [q 0 _,q 1 _,q 2 _,cub,M_oF3,J3sep (M_ostp m) (bxni _ _) (bxni _ _) (bxni _ _) (M_oFn _) (M_oFn _) (M_oFn _)]
  let a k := vc (3+M_onv) M_ocf fun j=>e (M_oF3 (M_oia k j))
  let Y r := vc M_on (M_oY r) a
  let u i := if i<M_onb then f i else vc M_ln (M_oLC (i-M_onb)) fun b=>e (M_oF3 (M_oip b))
  have ga (b:ℕ→ℕ) l : B (e (M_oF3 b)) (a l)=M_oga (b 0) (b 1) (b 2) l := vc1 _ fun j _=>gi _ _
  have aa k l (h:k<M_on) (m:l≤ k) : B (a k) (a l)=M_oaa k l := by
    rw [M_oaa,vc2 B fun j _=>ga (M_oia k j) l]; split_ifs with q; /-> q : l ≤ k ∧ M_opb k = M_opb l  ⊢ ∑ i ∈ range (3 + M_onv), M_ocf i * M_oga (M_oia k i 0) (M_oia k i 1) (M_oia k i 2) l = ∑ i ∈ range (3 + M_onv), M_ocf i * M_oga (M_oia k i 0) (M_oia k i 1) (M_oia k i 2) l -/ rfl
    --> q : ¬(l ≤ k ∧ M_opb k = M_opb l)
    --> ⊢ ∑ i ∈ range (3 + M_onv), M_ocf i * M_oga (M_oia k i 0) (M_oia k i 1) (M_oia k i 2) l = 0
    refine sum_eq_zero fun i x=>mul_eq_zero_of_right _ (sum_eq_zero fun j y=>mul_eq_zero_of_right _ (sum_eq_zero fun s z=>?_))
    --> ye : ∀ {f : Space → ℝ}, Ni f → y✝ (e f) = ip f g
    --> H : ∀ (v : VV), 2 * y✝ v ≤ (M_otau - M_oeps) * KE g g + M_oka * ip g g + (B v) v;  i : ℕ
    --> x : i ∈ range (3 + M_onv);  j : ℕ;  y : j ∈ range (3 + M_onv);  s : ℕ;  z : s ∈ range M_ons
    --> ⊢ M_osw s * (M_oG (M_oia k i 0) (M_oia l j 0) s * M_oG (M_oia k i 1) (M_oia l j 1) s * M_oG (M_oia k i 2) (M_oia l j 2) s) = 0
    rw [mem_range] at x y z
    --> x : i < 3 + M_onv;  y : j < 3 + M_onv;  z : s < M_ons
    have p d (o:d<2) : M_opl k d%2=M_opl l d%2 ∨ M_oG (M_oia k i d) (M_oia l j d) s=0 := by
      obtain ⟨a,b⟩:=M_oc5_f k h i x d o; obtain ⟨c,f⟩:=M_oc5_f l (by omega) j y d o
      --> bg : ∀ {b : ℕ}, b < M_onb → ∀ (a : ℕ → ℕ), (B (f✝ b)) (e (M_oF3 a)) = M_obg b (a 0) (a 1) (a 2)
      --> ga : ∀ (b : ℕ → ℕ) (l : ℕ), (B (e (M_oF3 b))) (a✝ l) = M_oga (b 0) (b 1) (b 2) l
      --> a : M_oia k i d < M_onx;  b : M_ofl (M_oia k i d) 0 = M_opl k d;  c : M_oia l j d < M_onx
      --> f : M_ofl (M_oia l j d) 0 = M_opl l d
      rw [←b,←f]; /-> ⊢ M_ofl (M_oia k i d) 0 % 2 = M_ofl (M_oia l j d) 0 % 2 ∨ M_oG (M_oia k i d) (M_oia l j d) s = 0 -/ exact (M_oc4_f _ a _ c).imp id fun h=>h s z
    obtain v|v:=p 0 (by omega); swap; rw [v]; /-> v : M_oG (M_oia k i 0) (M_oia l j 0) s = 0  ⊢ M_osw s * (0 * M_oG (M_oia k i 1) (M_oia l j 1) s * M_oG (M_oia k i 2) (M_oia l j 2) s) = 0 -/ ring
    --> v : M_opl k 0 % 2 = M_opl l 0 % 2
    obtain v'|v':=p 1 (by omega); swap; rw [v']; /-> v' : M_oG (M_oia k i 1) (M_oia l j 1) s = 0  ⊢ M_osw s * (M_oG (M_oia k i 0) (M_oia l j 0) s * 0 * M_oG (M_oia k i 2) (M_oia l j 2) s) = 0 -/ ring
    --> v' : M_opl k 1 % 2 = M_opl l 1 % 2
    exact (q ⟨m,by simp only [M_opb,v,v']⟩).elim
  have yy r s : B (Y r) (Y s)=M_oyy r s := vc1 _ fun l h=>vc2 B fun k m=>by rw [←aa _ _ (max_lt m h) min_le_max,mxm (fun i j=>B (a i) (a j)) (sy _ _)]
  have Ga i l : B (u i) (a l)=M_oGa i l := by
    simp only [u,M_oGa]; split_ifs with h
    --> h : i < M_onb
    --> ⊢ (B (f i)) (a l) = ∑ j ∈ range (3 + M_onv), M_ocf j * M_obg i (M_oia l j 0) (M_oia l j 1) (M_oia l j 2)
    · exact vc1 _ fun j _=>bg h _
    --> h : ¬i < M_onb
    --> ⊢ (B (vc M_ln (M_oLC (i - M_onb)) fun b => e (M_oF3 (M_oip b)))) (a l) = ∑ a ∈ range M_ln, M_oLC (i - M_onb) a * M_oua a l
    · exact vc2 B fun b _=>ga _ _
  have Gu i b : B (u i) (e (M_oF3 (M_oip b)))=M_oGu i b := by
    simp only [u,M_oGu]; split_ifs with h
    --> h : i < M_onb  ⊢ (B (f i)) (e (M_oF3 (M_oip b))) = M_obg i (M_oip b 0) (M_oip b 1) (M_oip b 2)
    · exact bg h _
    --> h : ¬i < M_onb
    --> ⊢ (B (vc M_ln (M_oLC (i - M_onb)) fun b => e (M_oF3 (M_oip b)))) (e (M_oF3 (M_oip b))) = ∑ a ∈ range M_ln, M_oLC (i - M_onb) a * M_ouu a b
    · exact vc2 B fun b _=>gi _ _
  have Gg i j (l:j≤ i) : B (u i) (u j)=M_oGg i j := by
    rw [M_oGg]; split_ifs with h
    --> h : i < M_onb
    --> ⊢ (B (u i)) (u j) = M_osb i * (M_osb j * ∑ s ∈ range M_ons, M_osw s * (M_oBm (M_obi i 0) 0 (M_obi j 0) s * M_oBm (M_obi i 1) 0 (M_obi j 1) s * M_oBm (M_obi i 2) 0 (M_obi j 2) s))
    · have h':=l.trans_lt h
      --> h' : j < M_onb
      simp only [u,h,h',if_true,f,map_smul,LinearMap.smul_apply,smul_eq_mul]
      --> ⊢ M_osb j * (M_osb i * (B (e (cub (M_oba i) (M_obb i)))) (e (cub (M_oba j) (M_obb j)))) = …
      rw [Be (boxni _ _) (boxni _ _),mul_left_comm]; refine congrArg _ (congrArg _ (sum_congr rfl fun s m=>?_))
      --> s : ℕ;  m : s ∈ range M_ons
      --> ⊢ M_osw s * J3 (M_ost s) (cub (M_oba i) (M_obb i)) (cub (M_oba j) (M_obb j)) = …
      have q k (l:k<3:=by omega) := Jbb (M_ostp m) (M_ot0_f i h k l) (M_ot0_f j h' k l)
      --> q : ∀ (k : ℕ), autoParam (k < 3) M_okey._auto_1_26 → Jd (M_ost s) (bx (M_oba i k) (M_obb i k)) (bx (M_oba j k) (M_obb j k)) = bbx (M_ost s) (M_oba i k) (M_obb i k) (M_oba j k) (M_obb j k)
      rw [cub,cub,J3sep (M_ostp m) (bxni _ _) (bxni _ _) (bxni _ _) (bxni _ _) (bxni _ _) (bxni _ _),q 0,q 1,q 2]; /-> ⊢ M_osw s * (bbx (M_ost s) (M_oba i 0) (M_obb i 0) (M_oba j 0) (M_obb j 0) * bbx (M_ost s) (M_oba i 1) (M_obb i 1) (M_oba j 1) (M_obb j 1) * bbx (M_ost s) (M_oba i 2) (M_obb i 2) (M_oba j 2) (M_obb j 2)) = … -/ simp only [M_oBme,M_oB,M_oba,M_obb]
    --> h : ¬i < M_onb  ⊢ (B (u i)) (u j) = ∑ b ∈ range M_ln, M_oLC (i - M_onb) b * M_oGu j b
    · rw [sy,show u i=_ from if_neg h]; /-> ⊢ (B (u j)) (vc M_ln (M_oLC (i - M_onb)) fun b => e (M_oF3 (M_oip b))) = … -/ exact vc1 _ fun b _=>Gu j b
  have ya k (h:k<M_on) : y (a k)=0 := by rw [←z k h,M_oaop h w]; /-> ⊢ y (a k) = ∑ j ∈ range (3 + M_onv), M_ocf j * ip (M_oF3 (M_oia k j)) g -/ exact vc1 y fun j _=>ye (M_oF3n _)
  have yY r : y (Y r)=0 := (vc1 y ya).trans (by simp)
  have G := gram B y sy H u (fun i=>vc (M_ork i) (M_oX i) Y) (fun i=>(vc1 y fun r _=>yY r).trans (by simp)) M_oc9_f fun i _ j _=>by
    --> i : ℕ;  x✝¹ : i < M_onb + M_lm;  j : ℕ;  x✝ : j < M_onb + M_lm
    --> ⊢ dl i j - M_oGg (max i j) (min i j) + ∑ r ∈ range (M_ork i), M_oX i r * M_oHh j r = dl i j - (B (u i)) (u j) + (B (vc (M_ork i) (M_oX i) Y)) (2 • u j - vc (M_ork j) (M_oX j) Y)
    beta_reduce
    rw [←Gg _ _ min_le_max,mxm (fun i j=>B (u i) (u j)) (sy _ _)]; refine congrArg _ (Eq.symm (vc2 B fun r _=>?_))
    --> r : ℕ;  x✝ : r < M_ork i  ⊢ (B (Y r)) (2 • u j - vc (M_ork j) (M_oX j) Y) = M_oHh j r
    rw [map_sub,map_smul,sy,sy (Y r),vc2 B fun s _=>yy s r,vc1 (B (u j)) fun l _=>Ga j l]; /-> ⊢ 2 • ∑ i ∈ range M_on, M_oY r i * M_oGa j i - ∑ i ∈ range (M_ork j), M_oX j i * M_oyy i r = M_oHh j r -/ rfl
  --> G : ∑ i ∈ range (M_onb + M_lm), y (u i) ^ 2 ≤ (M_otau - M_oeps) * KE g g + M_oka * ip g g
  have y1 i (h:i∈range M_onb) : y (u i)^2=(M_osb i*ip (cub (M_oba i) (M_obb i)) g)^2 := by simp only [u,mem_range.1 h,if_true,f,map_smul,ye (boxni _ _),smul_eq_mul]
  have y2 i : y (u (M_onb+i))=∑p∈range M_lm,M_oL i p*ip (M_lorb p) g := by
    rw [show u (M_onb+i)=_ from if_neg (by omega),vc1 y fun b h=>(ye (M_oF3n _)).trans (congrArg (ip · g) (M_oipe h))]
    --> ⊢ ∑ i_1 ∈ range M_ln, M_oLC (M_onb + i - M_onb) i_1 * ip (M_lgf i_1) g = …
    simp only [Nat.add_sub_cancel_left,M_oLC,mvv,M_lorb,ipl M_lgw w fun _ _=>rfl]
  rw [sum_range_add,sum_congr rfl y1] at G; simp only [y2] at G
  --> G : ∑ x ∈ range M_onb, (M_osb x * ip (cub (M_oba x) (M_obb x)) g) ^ 2 + ∑ x ∈ range M_lm, (∑ p ∈ range M_lm, M_oL x p * ip (M_lorb p) g) ^ 2 ≤ …
  simp only [AF,M_oVV] at T ⊢; /-> T : M_oka * ip g g ≤ (M_oeps * KE g g + ∫ (x : Space), GV M_onv M_ovc M_ovt (fun j => M_nz (M_ovA j)) x * (g x * g x)) + …  ⊢ … ≤ M_otau * KE g g + ∫ (x : Space), GV M_onv M_ovc M_ovt (fun j => M_nz (M_ovA j)) x * (g x * g x) -/ linear_combination G+T
lemma M_oone : One' M_lm M_lorb M_lh M_otau M_oVV := oneb (A:=M_oA) (S:=M_oS) (L:=M_oL) M_ogw M_low M_oVb
  (fun k a l b=>by rw [M_oaop a (M_ogw l),←M_oit3 b]; /-> ⊢ M_oA k l = ∑ j ∈ range (3 + M_onv), M_ocf j * ip (M_oF3 (M_oia k j)) (M_oF3 (M_oia l 3)) -/ simp only [M_oA,←M_ooie])
  (fun p l h=>(ipl M_lgw (M_ogw l) fun a k=>by rw [←M_oipe k,←M_oit3 h,←M_ooie,M_oSu]).symm) M_oc6_f (by norm_num) M_oc8_f M_okey

lemma M_pomp {u} (h:0≤ u) : 0<GS M_lnk M_lkw M_lkt u := by
  obtain ⟨a,b,c,d⟩:=M_pp2_f
  --> a : 0 < M_po0;  b : 0 < M_po1;  c : ∀ i < M_pK, 0 < M_po i
  --> d : ∀ j < M_lnk, 0 ≤ M_lkt j ∨ 0 ≤ M_lkw j
  obtain k|k:=le_total u (M_pg 0)
  --> k : u ≤ M_pg 0
  · exact a.trans_le (GSm 0 h k)
  --> k : M_pg 0 ≤ u
  obtain k|⟨i,k,x,y⟩:=cover M_pg k M_pK
  --> k : M_pg M_pK ≤ u
  · exact b.trans_le (GSt d (exp_pos _).le k)
  --> i : ℕ;  k : i < M_pK;  x : M_pg i ≤ u;  y : u ≤ M_pg (i + 1)
  · exact (c i k).trans_le (GSm _ x y)
lemma M_pome {r} (h:0< r) : 1/GS M_lnk M_lkw M_lkt (r^2)-M_pec≤GS M_pnw M_pww M_pwt (r^2)+1/r+0/r^2 := by
  obtain ⟨a,b,c,d⟩:=M_pp2_f
  --> a : 0 < M_po0;  b : 0 < M_po1;  c : ∀ i < M_pK, 0 < M_po i
  --> d : ∀ j < M_lnk, 0 ≤ M_lkt j ∨ 0 ≤ M_lkw j
  exact rad (g:=M_pg) (d:=fun i=>1/M_po i-M_pec) (K:=M_pK) ⟨M_pr2_f.1,le_rfl,by simpa only [Nat.cast_zero,Nat.cast_one,Nat.min_zero,min_eq_right (zero_le_one' ℝ)] using M_pr2_f.2.2⟩ (d0:=1/M_po0-M_pec) (d1:=1/M_po1-M_pec) (fun _=>exp_pos _) h (fun k=>sub_le_sub_right (one_div_le_one_div_of_le a (GSm 0 (sq_nonneg _) k)) _)
    (fun k=>sub_le_sub_right (one_div_le_one_div_of_le b (GSt d (exp_pos _).le k)) _) fun i k x y=>sub_le_sub_right (one_div_le_one_div_of_le (c i k) (GSm _ x y)) _
lemma M_pscr (x) : ∑B∈range M_na,GS M_pn (M_prw B) M_put (‖x-zp (M_nz B)‖^2)= -M_oVV x+∑k∈range M_pnw,M_pw k*∑s∈range M_pns,M_pq k s*g3 (M_pa k) (M_pb k s) (‖x-zp (M_nz (M_pA s))‖^2) := by
  refine (mask (A:=M_puA) (fun j h=>?_) M_puw M_put M_nz x).trans ?_
  --> j : ℕ;  h : j < M_pn  ⊢ M_puA j < M_na
  · unfold M_puA; split_ifs with k
    --> k : j < M_onv  ⊢ M_ovA j < M_na
    · exact (M_oa1_f.2.2 j k).2
    --> k : ¬j < M_onv  ⊢ M_pA ((j - M_onv) % M_pns) < M_na
    · exact M_pp1_f.2 _ (Nat.mod_lt _ (Nat.pos_of_ne_zero fun z=>k (by simpa [M_pn,z] using h)))
  --> ⊢ GV M_pn M_puw M_put (fun j => M_nz (M_puA j)) x = …
  rw [GV,M_pn,sum_range_add]; refine congrArg₂ _ ?_ ?_
  --> ⊢ ∑ x_1 ∈ range M_onv, M_puw x_1 * G3 (M_put x_1) x (zp (M_nz (M_puA x_1))) = -M_oVV x
  · rw [M_oVV,GV,←sum_neg_distrib]; refine sum_congr rfl fun j m=>?_; /-> j : ℕ;  m : j ∈ range M_onv  ⊢ M_puw j * G3 (M_put j) x (zp (M_nz (M_puA j))) = -(M_ovc j * G3 (M_ovt j) x (zp (M_nz (M_ovA j)))) -/ simp [M_puw,M_put,M_puA,mem_range.1 m]
  --> ⊢ ∑ x_1 ∈ range (M_pnw * M_pns), M_puw (M_onv + x_1) * G3 (M_put (M_onv + x_1)) x (zp (M_nz (M_puA (M_onv + x_1)))) = …
  · simp only [mul_sum]; rw [←sdm]; sc; simp [M_puw,M_put,M_puA,M_psw,M_pst,g3,G3]; /-> x✝¹ : ℕ;  x✝ : x✝¹ ∈ range (M_pnw * M_pns)  ⊢ (long) -/ ring
lemma M_pons (x:Fin M_N→Space) : ∑i,∑B∈range M_na,GS M_pn (M_prw B) M_put (‖x i-zp (M_nz B)‖^2)+∑i,M_oVV (x i)+∑i,∑j∈Iio i,GW M_pnw M_pww M_pwt (x i,x j)≤M_pc := by
  have e u : GS M_pnw M_pww M_pwt u= -∑k∈range M_pnw,M_pw k*g3 (M_pa k) (M_pa k) u := by simp only [GS,M_pww,M_pwt,g3]; /-> ⊢ ∑ j ∈ range M_pnw, -(M_pw j * √(π / (M_pa j + M_pa j)) ^ 3) * rexp (-(M_pa j * M_pa j / (M_pa j + M_pa j)) * u) = -∑ k ∈ range M_pnw, M_pw k * (√(π / (M_pa k + M_pa k)) ^ 3 * rexp (-(M_pa k * M_pa k / (M_pa k + M_pa k)) * u)) -/ sr
  have := onsum x (w:=M_pw) (a:=M_pa) (b:=M_pb) M_pq (fun s=>zp (M_nz (M_pA s))) M_pp1_f.1
  --> this : ∑ i, ∑ k ∈ range M_pnw, M_pw k * ∑ s ∈ range M_pns, M_pq k s * g3 (M_pa k) (M_pb k s) (‖x i - zp (M_nz (M_pA s))‖ ^ 2) - ∑ k ∈ range M_pnw, M_pw k * ((↑M_N * g3 (M_pa k) (M_pa k) 0 + ∑ s ∈ range M_pns, ∑ r ∈ range M_pns, M_pq k s * M_pq k r * g3 (M_pb k s) (M_pb k r) (‖zp (M_nz (M_pA s)) - zp (M_nz (M_pA r))‖ ^ 2)) / 2) ≤ ∑ i, ∑ j < i, ∑ k ∈ range M_pnw, M_pw k * g3 (M_pa k) (M_pa k) (‖x i - x j‖ ^ 2)
  simp only [zpn,sq_abs] at this
  --> this : … - ∑ x ∈ range M_pnw, M_pw x * ((↑M_N * g3 (M_pa x) (M_pa x) 0 + ∑ x_1 ∈ range M_pns, ∑ x_2 ∈ range M_pns, M_pq x x_1 * M_pq x x_2 * g3 (M_pb x x_1) (M_pb x x_2) ((M_nz (M_pA x_1) - M_nz (M_pA x_2)) ^ 2)) / 2) ≤ …
  simp only [M_pscr,GW,e,sum_add_distrib,sum_neg_distrib,M_pc]; linear_combination this

lemma M_zSKme (a b c d) : M_zSKm a b c d=M_zSK a b c d := …  -- left out, as it's much like another proof

lemma M_zTKme (a b c d) : M_zTKm a b c d=M_zTK a b c d := …  -- left out, as it's much like another proof

lemma M_zSke (a b c d) : ∑g∈range 4,∑k∈range (M_zSn g),M_zSb g k a b*M_zSb g k c d=M_zSk a b c d := by
  rw [sum_eq_single_of_mem _ (mem_range.2 (xr4 (M_lsy a) (M_lsy b))) fun g _ h=>sum_eq_zero fun k _=>by simp only [M_zSb,h.symm,false_and,if_false,zero_mul]]
  --> ⊢ ∑ x ∈ range (M_zSn (xr (M_lsy a) (M_lsy b))), M_zSb (xr (M_lsy a) (M_lsy b)) x a b * M_zSb (xr (M_lsy a) (M_lsy b)) x c d = M_zSk a b c d
  simp only [M_zSk,M_zSKme,M_zSK,M_zSb,true_and]
  by_cases h:xr (M_lsy c) (M_lsy d)=xr (M_lsy a) (M_lsy b)
  --> h : xr (M_lsy c) (M_lsy d) = xr (M_lsy a) (M_lsy b)  ⊢ (long)
  · by_cases p:1<M_zac a+M_zac b <;> by_cases q:1<M_zac c+M_zac d <;> simp only [h,p,q] <;> simp [mul_comm]
  --> h : ¬xr (M_lsy c) (M_lsy d) = xr (M_lsy a) (M_lsy b)  ⊢ (long)
  · simp [h,Ne.symm h]

lemma M_zTke (a b c d) : ∑g∈range 4,∑k∈range (M_zTn g),M_zTb g k a b*M_zTb g k c d=M_zTk a b c d := by
  rw [sum_eq_single_of_mem _ (mem_range.2 (xr4 (M_lsy a) (M_lsy b))) fun g _ h=>sum_eq_zero fun k _=>by simp only [M_zTb,h.symm,false_and,if_false,zero_mul]]
  --> ⊢ ∑ x ∈ range (M_zTn (xr (M_lsy a) (M_lsy b))), M_zTb (xr (M_lsy a) (M_lsy b)) x a b * M_zTb (xr (M_lsy a) (M_lsy b)) x c d = M_zTk a b c d
  simp only [M_zTk,M_zTKme,M_zTK,M_zTb,true_and]
  by_cases h:xr (M_lsy c) (M_lsy d)=xr (M_lsy a) (M_lsy b)
  --> h : xr (M_lsy c) (M_lsy d) = xr (M_lsy a) (M_lsy b)  ⊢ (long)
  · by_cases p:1<M_zac a+M_zac b <;> by_cases q:1<M_zac c+M_zac d <;> simp only [h,p,q] <;> simp [mul_comm]
  --> h : ¬xr (M_lsy c) (M_lsy d) = xr (M_lsy a) (M_lsy b)  ⊢ (long)
  · simp [h,Ne.symm h]

lemma M_zWe (b) (h:b<8) (I) (i:I<M_zn b) (J) : M_zW b I J=∑k∈range (M_zn b),(∑l∈range (M_zn b),M_zar b I l*M_zyr b k l)*M_zar b J k :=
  natmm (M_za b I) (M_za b J) (M_zc0 b I) (M_zy b) M_zsa M_zsz fun k l=>⟨M_zz5_f b h I i k l,if_pos ⟨i,l⟩⟩
lemma M_zbaz : Baz M_lm M_lorb M_zZ0 fun z=>1/GW M_lnk M_lkw M_lkt z := by
  refine baz (sy:=M_lsy) (n:=M_zn) (P:=M_zp) (Q:=M_zq) (ix:=M_zI) (s:=M_zs) (d:=M_zd) (O:=M_zO) M_low (GWc _ _ _) (fun z=>M_pomp (sq_nonneg _)) (fun p a q b r c s d=>M_lher p a r c q b s d)
    (fun p a q b r c s d=>⟨(M_lher q b s d p a r c).e.symm.trans ((M_lher p a r c q b s d).sw (GWs _ _ _)).e,fun h=>if_neg (xrp h).1⟩)
    (fun p a q b r c s d=>⟨add_comm _ _,fun h=>?_⟩) M_zz3_f M_zz4_f fun b h=>blk1 (a:=M_zar b) (y:=M_zyr b) (W:=M_zW b) (fun i j=>by simp only [M_zar,M_za,max_comm,min_comm]) (fun i j=>by simp only [M_zyr,M_zy,max_comm,min_comm]) (fun I i J _=>M_zWe b h I i J) (M_zz6_f b h) (by norm_num)
  --> p : ℕ;  a : p < M_lm;  q : ℕ;  b : q < M_lm;  r : ℕ;  c : r < M_lm;  s : ℕ;  d : s < M_lm
  --> h : xr (M_lsy p) (M_lsy q) ≠ xr (M_lsy r) (M_lsy s)
  --> ⊢ (fun p q r s => M_zZ0 p q r s + M_zZ0 q p s r) p q r s = 0
  have k p q r s (a:p<M_lm) (c:r<M_lm) (h:xr (M_lsy p) (M_lsy q)≠xr (M_lsy r) (M_lsy s)) : M_zZ0 p q r s=0 := by
    rw [M_zZ0,M_zSk,if_neg fun k=>(xrp h).2.1 k.1,M_zTk,if_neg fun k=>(xrp h).2.1 k.1,M_zTk,if_neg fun k=>(xrp h).2.2 k.1,dle]
    --> ⊢ 0 - 0 - 2 * 0 - (if q = s then 1 else 0) * M_zA p r = 0
    obtain e|e:=M_zz1_f.2.2.2 p a r c
    --> e : M_lsy p = M_lsy r
    · rw [if_neg fun k=>h (by rw [e,k])]; /-> ⊢ 0 - 0 - 2 * 0 - 0 * M_zA p r = 0 -/ ring
    --> e : M_zA p r = 0
    · rw [e]; /-> ⊢ 0 - 0 - 2 * 0 - (if q = s then 1 else 0) * 0 = 0 -/ ring
  beta_reduce; /-> ⊢ M_zZ0 p q r s + M_zZ0 q p s r = 0 -/ rw [k p q r s a c h,k q p s r b d (by rwa [xrs,xrs (M_lsy s)]),add_zero]
lemma M_lower {f} (st:(molecule M_N 7 nuclei).IsState f) : M_lo≤(molecule M_N 7 nuclei).energy f := by
  have C := mkCert (N:=M_N) (m:=M_lm) M_zSn M_zTn M_zc M_zl M_zSb M_zTb M_zz1_f.1
  simp only [M_zSke,M_zTke] at C
  have vc : Continuous fun z=>1/GW M_lnk M_lkw M_lkt z := continuous_const.div (GWc _ _ _) fun z=>(M_pomp (sq_nonneg _)).ne'
  have A := mbv (h:=M_lh) (Z:=M_zZ0) C (psdc M_zz2_f fun p q=>by simp only [←M_zSke,←M_zTke,M_zA]; rw [s3c M_zSn,s3c M_zTn]; simp only [sum_add_distrib,←mul_sum]) (fun p=>(M_low p).n) M_obes M_oVb vc M_oone M_zbaz st.1 st.2.1 st.2.2.1
  --> A : 0 ≤ ((∑ g ∈ range 4, ∑ k ∈ range (M_zSn g), M_zc g k ^ 2 + M_zv * ↑M_N) * ∫ (x : Fin M_N → Space), f x ^ 2) + ∑ i, ((M_otau * Ki f i + ∫ (x : Fin M_N → Space), M_oVV (x i) * f x ^ 2) + ∑ j < i, ∫ (x : Fin M_N → Space), 1 / GW M_lnk M_lkw M_lkt (x i, x j) * f x ^ 2)
  refine M_zfin_f.trans (le_trans (le_of_eq ?_) (lowfin M_nuc st (g:=fun B=>GS M_pn (M_prw B) M_put) (GVc _ _ _ _) vc (GWc M_pnw M_pww M_pwt) (fun _=>GSc _ _ _) A (fun x y h=>M_pome h)
    (fun B h=>⟨(M_pr1_f B h).2.1,fun r p=>radc (g:=M_g) (K:=12000) (M_pr1_f B h) M_gp p⟩) M_pr3_f M_pons))
  --> ⊢ M_en + ↑M_N * ∑ B ∈ range M_na, M_prc B - ↑M_N * (↑M_N - 1) / 2 * M_pec - M_pc - (∑ g ∈ range 4, ∑ k ∈ range (M_zSn g), M_zc g k ^ 2 + M_zv * ↑M_N) = nuclearRepulsion nuclei + ↑M_N * ∑ B ∈ range M_na, M_prc B - ↑M_N * (↑M_N - 1) / 2 * M_pec - M_pc - (∑ g ∈ range 4, ∑ k ∈ range (M_zSn g), M_zc g k ^ 2 + M_zv * ↑M_N)
  rw [M_ene]

lemma M_upap (i) : 0<M_upa i := by unfold M_upa; /-> ⊢ 0 < max (M_upr i) (1 / 1024) -/ positivity
def M_ugf (i:ℕ) := gd (M_upa i) (M_cz (M_upl i 3)) (M_upl i) 0 0 0
lemma M_ugw (i) : W1 (M_ugf i) := gdW (M_upap i) _ _ _ _ _

def M_uF (i:ℕ) := hs (M_ufp i) (M_ufz i) (M_ufn i) (M_ufE i)
lemma M_ufpp (i) : 0<M_ufp i := by unfold M_ufp M_ufa M_ufb; /-> ⊢ 0 < max (M_ufr i 0) (1 / 1024) + max (M_ufr i 1) 0 -/ positivity
lemma M_uFn (i) : Ni (M_uF i) := (hspg _ _ _ _).ni (M_ufpp i)
lemma M_uFe {i a l z b m w d} (h:M_uok i a l z b m w d=1) : M_uF i=deriv^[d] (fun x=>pr a l (M_cz z) x*pr b m (M_cz w) x) ∧ M_ufp i=a+b := by
  obtain ⟨rfl,rfl,rfl,rfl,rfl,rfl,rfl⟩:=ite1 h; /-> h : M_uok i (M_ufa i) (M_ufl i 0) (M_ufl i 3) (M_ufb i) (M_ufl i 1) (M_ufl i 4) (M_ufl i 2) = 1  ⊢ (M_uF i = deriv^[M_ufl i 2] fun x => pr (M_ufa i) (M_ufl i 0) (M_cz (M_ufl i 3)) x * pr (M_ufb i) (M_ufl i 1) (M_cz (M_ufl i 4)) x) ∧ M_ufp i = M_ufa i + M_ufb i -/ exact ⟨prpr (M_ufpp i) _ _ _ _ _,rfl⟩
lemma M_uOoe (i j) : M_uOo i j=∫x,M_uF i x*M_uF j x := (hshs (add_pos (M_ufpp i) (M_ufpp j)) _ _ _ _ _ _).symm
lemma M_uKke {t i j} (a:0<M_ufp i+2*t) (b:0<M_ufp j+2*t) : M_uKk t i j=J1 t (M_uF i) (M_uF j) := (Jhs (M_ufpp i) (M_ufpp j) a b _ _ _ _ _ _).symm
def M_uF3 (a:ℕ→ℕ) := sep (M_uF (a 0)) (M_uF (a 1)) (M_uF (a 2))
lemma M_uF3n (a) : Ni (M_uF3 a) := (M_uFn _).sep (M_uFn _) (M_uFn _)
lemma M_uF3i (a b) : ip (M_uF3 a) (M_uF3 b)=M_uOo (a 0) (b 0)*M_uOo (a 1) (b 1)*M_uOo (a 2) (b 2) := by
  simpa only [J3,Jd,if_true,M_uOoe,ip,M_uF3] using J3sep le_rfl (M_uFn (a 0)) (M_uFn (a 1)) (M_uFn (a 2)) (M_uFn (b 0)) (M_uFn (b 1)) (M_uFn (b 2))

def M_uorb (p:ℕ) := lc M_un (M_uC p) M_ugf
lemma M_uow (p) : W1 (M_uorb p) := lcW (fun i _=>M_ugw i) _

lemma M_uZ0me (a b c d) : M_uZ0m a b c d=M_uZ0 a b c d := …  -- left out, as it's much like another proof

lemma M_uR0me (a b c d) : M_uR0m a b c d=M_uR0 a b c d := …  -- left out, as it's much like another proof

lemma M_uR1me (a b c d) : M_uR1m a b c d=M_uR1 a b c d := …  -- left out, as it's much like another proof

lemma M_uR2me (a b c d) : M_uR2m a b c d=M_uR2 a b c d := …  -- left out, as it's much like another proof

lemma M_uR3me (a b c d) : M_uR3m a b c d=M_uR3 a b c d := …  -- left out, as it's much like another proof

lemma M_uR4me (a b c d) : M_uR4m a b c d=M_uR4 a b c d := …  -- left out, as it's much like another proof

lemma M_uh0 {a b c d} (ha:a<M_un) (hb:b≤ a) (hc:c<M_un) (hd:d≤ c) : HE (GW M_unk M_ukw M_ukt) (M_ugf a) (M_ugf b) (M_ugf c) (M_ugf d) (M_uR0 a b c d) ∧ (xr (M_upb a) (M_upb b)≠xr (M_upb c) (M_upb d) → M_uR0 a b c d=0) := by
  have A {a b} (ha:a<M_un) (hb:b≤ a) k (hk:k<3) : M_uF (M_upx a b k+if k=2 then M_unx else 0)=(fun x=>pr (M_upa a) (M_upl a k) (M_cz (M_upc a k)) x*pr (M_upa b) (M_upl b k) (M_cz (M_upc b k)) x) ∧ ∀t∈range M_unk,0<M_ufp (M_upx a b k+if k=2 then M_unx else 0)+2*M_ukt t := by
    obtain h|h:=(M_ue1_f a ha b (by omega) k hk).2 <;> rw [(M_uFe h).1,(M_uFe h).2] <;> exact ⟨by ext; simp [mul_comm],fun t m=>by linarith [M_ue2_f a ha t (mem_range.1 m),M_ue2_f b (by omega) t (mem_range.1 m)]⟩
  have x:=A ha hb 0 (by omega); have y:=A ha hb 1 (by omega); have z:=A ha hb 2 (by omega)
  --> x : (M_uF (M_upx a b 0 + if 0 = 2 then M_unx else 0) = fun x => pr (M_upa a) (M_upl a 0) (M_cz (M_upc a 0)) x * pr (M_upa b) (M_upl b 0) (M_cz (M_upc b 0)) x) ∧ ∀ t ∈ range M_unk, 0 < M_ufp (M_upx a b 0 + if 0 = 2 then M_unx else 0) + 2 * M_ukt t
  --> y : (M_uF (M_upx a b 1 + if 1 = 2 then M_unx else 0) = fun x => pr (M_upa a) (M_upl a 1) (M_cz (M_upc a 1)) x * pr (M_upa b) (M_upl b 1) (M_cz (M_upc b 1)) x) ∧ ∀ t ∈ range M_unk, 0 < M_ufp (M_upx a b 1 + if 1 = 2 then M_unx else 0) + 2 * M_ukt t
  --> z : (M_uF (M_upx a b 2 + if 2 = 2 then M_unx else 0) = fun x => pr (M_upa a) (M_upl a 2) (M_cz (M_upc a 2)) x * pr (M_upa b) (M_upl b 2) (M_cz (M_upc b 2)) x) ∧ ∀ t ∈ range M_unk, 0 < M_ufp (M_upx a b 2 + if 2 = 2 then M_unx else 0) + 2 * M_ukt t
  have x':=A hc hd 0 (by omega); have y':=A hc hd 1 (by omega); have z':=A hc hd 2 (by omega)
  --> x' : (M_uF (M_upx c d 0 + if 0 = 2 then M_unx else 0) = fun x => pr (M_upa c) (M_upl c 0) (M_cz (M_upc c 0)) x * pr (M_upa d) (M_upl d 0) (M_cz (M_upc d 0)) x) ∧ ∀ t ∈ range M_unk, 0 < M_ufp (M_upx c d 0 + if 0 = 2 then M_unx else 0) + 2 * M_ukt t
  --> y' : (M_uF (M_upx c d 1 + if 1 = 2 then M_unx else 0) = fun x => pr (M_upa c) (M_upl c 1) (M_cz (M_upc c 1)) x * pr (M_upa d) (M_upl d 1) (M_cz (M_upc d 1)) x) ∧ ∀ t ∈ range M_unk, 0 < M_ufp (M_upx c d 1 + if 1 = 2 then M_unx else 0) + 2 * M_ukt t
  --> z' : (M_uF (M_upx c d 2 + if 2 = 2 then M_unx else 0) = fun x => pr (M_upa c) (M_upl c 2) (M_cz (M_upc c 2)) x * pr (M_upa d) (M_upl d 2) (M_cz (M_upc d 2)) x) ∧ ∀ t ∈ range M_unk, 0 < M_ufp (M_upx c d 2 + if 2 = 2 then M_unx else 0) + 2 * M_ukt t
  clear A
  simp only [M_upc,Nat.reduceEqDiff,if_true,if_false,add_zero,M_cz0] at x y z x' y' z'
  --> x : (M_uF (M_upx a b 0) = fun x => pr (M_upa a) (M_upl a 0) 0 x * pr (M_upa b) (M_upl b 0) 0 x) ∧ ∀ t ∈ range M_unk, 0 < M_ufp (M_upx a b 0) + 2 * M_ukt t
  --> y : (M_uF (M_upx a b 1) = fun x => pr (M_upa a) (M_upl a 1) 0 x * pr (M_upa b) (M_upl b 1) 0 x) ∧ ∀ t ∈ range M_unk, 0 < M_ufp (M_upx a b 1) + 2 * M_ukt t
  --> z : (M_uF (M_upx a b 2 + M_unx) = fun x => pr (M_upa a) (M_upl a 2) (M_cz (M_upl a 3)) x * pr (M_upa b) (M_upl b 2) (M_cz (M_upl b 3)) x) ∧ ∀ t ∈ range M_unk, 0 < M_ufp (M_upx a b 2 + M_unx) + 2 * M_ukt t
  --> x' : (M_uF (M_upx c d 0) = fun x => pr (M_upa c) (M_upl c 0) 0 x * pr (M_upa d) (M_upl d 0) 0 x) ∧ ∀ t ∈ range M_unk, 0 < M_ufp (M_upx c d 0) + 2 * M_ukt t
  --> y' : (M_uF (M_upx c d 1) = fun x => pr (M_upa c) (M_upl c 1) 0 x * pr (M_upa d) (M_upl d 1) 0 x) ∧ ∀ t ∈ range M_unk, 0 < M_ufp (M_upx c d 1) + 2 * M_ukt t
  --> z' : (M_uF (M_upx c d 2 + M_unx) = fun x => pr (M_upa c) (M_upl c 2) (M_cz (M_upl c 3)) x * pr (M_upa d) (M_upl d 2) (M_cz (M_upl d 3)) x) ∧ ∀ t ∈ range M_unk, 0 < M_ufp (M_upx c d 2 + M_unx) + 2 * M_ukt t
  have O {i t} (h:0<M_ufp i+2*t) : OK t (M_uF i) := (hspg _ _ _ _).ok (M_ufpp i) h
  have E : M_uR0 a b c d=∑t∈range M_unk,M_ukw t*(J1 (M_ukt t) (M_uF (M_upx a b 0)) (M_uF (M_upx c d 0))*J1 (M_ukt t) (M_uF (M_upx a b 1)) (M_uF (M_upx c d 1))*J1 (M_ukt t) (M_uF (M_upx a b 2+M_unx)) (M_uF (M_upx c d 2+M_unx))) := by
    refine sum_congr rfl fun t m=>?_
    --> t : ℕ;  m : t ∈ range M_unk
    --> ⊢ M_uTX (max (M_upx a b 0) (M_upx c d 0)) (min (M_upx a b 0) (M_upx c d 0)) t * M_uTX (max (M_upx a b 1) (M_upx c d 1)) (min (M_upx a b 1) (M_upx c d 1)) t * M_uZ0m (max (M_upx a b 2) (M_upx c d 2)) 0 (min (M_upx a b 2) (M_upx c d 2)) t = …
    rw [M_uZ0me,M_uZ0,mxm (fun i j=>M_uZ1 i j t) (by simp only [M_uZ1,M_uKke (z.2 t m) (z'.2 t m),M_uKke (z'.2 t m) (z.2 t m),J1s (O (z.2 t m)) (O (z'.2 t m))])]
    --> ⊢ … * M_uZ1 (M_upx a b 2) (M_upx c d 2) t = …
    have X {i j} (a:0<M_ufp i+2*M_ukt t) (b:0<M_ufp j+2*M_ukt t) : M_uTX (max i j) (min i j) t=J1 (M_ukt t) (M_uF i) (M_uF j) := by
      rw [M_uTX,if_pos min_le_max,mxm (M_uKk (M_ukt t)) (by rw [M_uKke a b,M_uKke b a,J1s (O a) (O b)]),M_uKke a b]
    rw [M_uZ1,X (x.2 t m) (x'.2 t m),X (y.2 t m) (y'.2 t m),M_uKke (z.2 t m) (z'.2 t m)]; /-> ⊢ … * (M_ukw t * …) = M_ukw t * (J1 (M_ukt t) (M_uF (M_upx a b 0)) (M_uF (M_upx c d 0)) * J1 (M_ukt t) (M_uF (M_upx a b 1)) (M_uF (M_upx c d 1)) * J1 (M_ukt t) (M_uF (M_upx a b 2 + M_unx)) (M_uF (M_upx c d 2 + M_unx))) -/ ring
  rw [E]; constructor
  --> ⊢ HE (GW M_unk M_ukw M_ukt) (M_ugf a) (M_ugf b) (M_ugf c) (M_ugf d) (∑ t ∈ range M_unk, M_ukw t * (J1 (M_ukt t) (M_uF (M_upx a b 0)) (M_uF (M_upx c d 0)) * J1 (M_ukt t) (M_uF (M_upx a b 1)) (M_uF (M_upx c d 1)) * J1 (M_ukt t) (M_uF (M_upx a b 2 + M_unx)) (M_uF (M_upx c d 2 + M_unx))))
  · refine (HI.sum _ fun t m=>(sepJ (O (x.2 t m)) (O (y.2 t m)) (O (z.2 t m)) (O (x'.2 t m)) (O (y'.2 t m)) (O (z'.2 t m))).cm (M_ukw t)).cg (fun w=>?_) rfl
    --> w : Space × Space
    --> ⊢ GW M_unk M_ukw M_ukt w * (M_ugf a w.1 * M_ugf b w.1 * (M_ugf c w.2 * M_ugf d w.2)) = ∑ i ∈ range M_unk, M_ukw i * (G3 (M_ukt i) w.1 w.2 * (sep (M_uF (M_upx a b 0)) (M_uF (M_upx a b 1)) (M_uF (M_upx a b 2 + M_unx)) w.1 * sep (M_uF (M_upx c d 0)) (M_uF (M_upx c d 1)) (M_uF (M_upx c d 2 + M_unx)) w.2))
    simp only [x.1,y.1,z.1,x'.1,y'.1,z'.1,M_ugf,gd,sep,GW,GS,G3,Function.iterate_zero,id]; sr
  --> ⊢ … → ∑ t ∈ range M_unk, M_ukw t * (J1 (M_ukt t) (M_uF (M_upx a b 0)) (M_uF (M_upx c d 0)) * J1 (M_ukt t) (M_uF (M_upx a b 1)) (M_uF (M_upx c d 1)) * J1 (M_ukt t) (M_uF (M_upx a b 2 + M_unx)) (M_uF (M_upx c d 2 + M_unx))) = 0
  · intro h; refine sum_eq_zero fun t _=>?_
    --> h : xr (M_upb a) (M_upb b) ≠ xr (M_upb c) (M_upb d);  t : ℕ;  x✝ : t ∈ range M_unk
    obtain k|k:=xro h
    --> k : (M_upl a 0 + M_upl b 0 + (M_upl c 0 + M_upl d 0)) % 2 = 1
    · rw [x.1,x'.1,Jodd _ (prn2 _ _ _ _) (prn2 _ _ _ _) k]; /-> ⊢ M_ukw t * (0 * … * …) = 0 -/ ring
    --> k : (M_upl a 1 + M_upl b 1 + (M_upl c 1 + M_upl d 1)) % 2 = 1
    · rw [mul_comm (J1 _ _ _),y.1,y'.1,Jodd _ (prn2 _ _ _ _) (prn2 _ _ _ _) k]; ring
lemma M_uher : ∀p<M_um,∀q<M_um,∀r<M_um,∀s<M_um,HE (GW M_unk M_ukw M_ukt) (M_uorb p) (M_uorb q) (M_uorb r) (M_uorb s) (M_uer p q r s) := by
  have := eriT (GWs M_unk M_ukw M_ukt) (f:=M_ugf) (lb:=M_upb) (C:=M_uC) (R0:=M_uR0) (fun _ _ _ _ a b c d=>M_uh0 a b c d) M_ue3_f (R1:=M_uR1) (R2:=M_uR2) (R3:=M_uR3) (R4:=M_uR4)
    (by intros; simp only [M_uR1,M_uQ0,M_uR0me,can]) (by intros; simp only [M_uR2,M_uR1me]) (by intros; simp only [M_uR3,M_uR2me]) (by intros; /-> r✝ s✝ p✝ q✝ : ℕ  ⊢ M_uR4 r✝ s✝ p✝ q✝ = ∑ u ∈ range (M_ucn q✝), M_uC q✝ (M_ulo q✝ + u) * M_uR3 r✝ s✝ p✝ (M_ulo q✝ + u) -/ simp only [M_uR4,M_uR3me])
  --> this : ∀ p < M_um, ∀ q < M_um, ∀ r < M_um, ∀ s < M_um, HE (GW M_unk M_ukw M_ukt) (lc M_un (M_uC p) M_ugf) (lc M_un (M_uC q) M_ugf) (lc M_un (M_uC r) M_ugf) (lc M_un (M_uC s) M_ugf) (if xr (M_usy p) (M_usy q) = xr (M_usy r) (M_usy s) then can M_uR4 (max p q) (min p q) (max r s) (min r s) else 0)
  simpa only [M_uer,M_uQ4,M_uR4me,can,M_uorb] using this

def M_hF (i:ℕ) := hs (M_hfp i) (M_hfz i) (M_hfn i) (M_hfE i)
lemma M_hfpp (i) : 0<M_hfp i := by unfold M_hfp M_hfa M_hfb; /-> ⊢ 0 < max (M_hfr i 0) (1 / 1024) + max (M_hfr i 1) 0 -/ positivity
lemma M_hFn (i) : Ni (M_hF i) := (hspg _ _ _ _).ni (M_hfpp i)
lemma M_hFe {i a l z b m w d} (h:M_hok i a l z b m w d=1) : M_hF i=deriv^[d] (fun x=>pr a l (M_cz z) x*pr b m (M_cz w) x) ∧ M_hfp i=a+b := by
  obtain ⟨rfl,rfl,rfl,rfl,rfl,rfl,rfl⟩:=ite1 h; /-> h : M_hok i (M_hfa i) (M_hfl i 0) (M_hfl i 3) (M_hfb i) (M_hfl i 1) (M_hfl i 4) (M_hfl i 2) = 1  ⊢ (M_hF i = deriv^[M_hfl i 2] fun x => pr (M_hfa i) (M_hfl i 0) (M_cz (M_hfl i 3)) x * pr (M_hfb i) (M_hfl i 1) (M_cz (M_hfl i 4)) x) ∧ M_hfp i = M_hfa i + M_hfb i -/ exact ⟨prpr (M_hfpp i) _ _ _ _ _,rfl⟩
lemma M_hOoe (i j) : M_hOo i j=∫x,M_hF i x*M_hF j x := (hshs (add_pos (M_hfpp i) (M_hfpp j)) _ _ _ _ _ _).symm
lemma M_hKke {t i j} (a:0<M_hfp i+2*t) (b:0<M_hfp j+2*t) : M_hKk t i j=J1 t (M_hF i) (M_hF j) := (Jhs (M_hfpp i) (M_hfpp j) a b _ _ _ _ _ _).symm
def M_hF3 (a:ℕ→ℕ) := sep (M_hF (a 0)) (M_hF (a 1)) (M_hF (a 2))
lemma M_hF3n (a) : Ni (M_hF3 a) := (M_hFn _).sep (M_hFn _) (M_hFn _)
lemma M_hF3i (a b) : ip (M_hF3 a) (M_hF3 b)=M_hOo (a 0) (b 0)*M_hOo (a 1) (b 1)*M_hOo (a 2) (b 2) := by
  simpa only [J3,Jd,if_true,M_hOoe,ip,M_hF3] using J3sep le_rfl (M_hFn (a 0)) (M_hFn (a 1)) (M_hFn (a 2)) (M_hFn (b 0)) (M_hFn (b 1)) (M_hFn (b 2))

def M_hVV := GV M_hnv M_hvc M_hvt fun j=>M_nz (M_hvA j)
lemma M_hVb : Bd M_hVV := GVbd (fun j h=>(M_ha1_f.2.2 j h).1) _ _
lemma M_hitv {i j} (h:i<M_un) (k:j<M_hnv) : M_hF3 (M_hia i (3+j))=fun x=>G3 (M_hvt j) x (zp (M_nz (M_hvA j)))*M_ugf i x := by
  have e u (l:u<3) := (M_hFe ((M_ha2_f i h u l).2 j k)).1
  --> e : ∀ u < 3, M_hF (M_hia i (3 + j) u) = deriv^[0] fun x => pr (M_upa i) (M_upl i u) (M_cz (M_upc i u)) x * pr (M_hvt j) 0 (M_cz (if u = 2 then M_hvA j + 1 else 0)) x
  rw [M_hF3,e 0 (by omega),e 1 (by omega),e 2 (by omega)]; ext x; simp [sep,M_ugf,gd,G3e,M_upc,M_cz0,M_cz1,pr,zp]; ring
lemma M_hit3 {i} (h:i<M_un) : M_hF3 (M_hia i 3)=M_ugf i := by simpa [G3,M_ha1_f.2.1] using M_hitv h M_ha1_f.1
lemma M_haop {i g} (h:i<M_un) (w:W1 g) : AF M_htau M_hVV (M_ugf i) g=∑j∈range (3+M_hnv),M_hcf j*ip (M_hF3 (M_hia i j)) g := by
  rw [M_ugf,M_hVV,AFgd (M_upap i) (fun j h=>(M_ha1_f.2.2 j h).1) w,sum_range_add]; refine congrArg₂ _ ?_ ?_
  --> ⊢ -M_htau * ip (gd (M_upa i) (M_cz (M_upl i 3)) (M_upl i) 2 0 0) g + -M_htau * ip (gd (M_upa i) (M_cz (M_upl i 3)) (M_upl i) 0 2 0) g + -M_htau * ip (gd (M_upa i) (M_cz (M_upl i 3)) (M_upl i) 0 0 2) g = ∑ x ∈ range 3, M_hcf x * ip (M_hF3 (M_hia i x)) g
  · have e j u (k:j<3) (l:u<3) := (M_hFe ((M_ha2_f i h u l).1 j k)).1
    --> e : ∀ (j u : ℕ), j < 3 → u < 3 → M_hF (M_hia i j u) = deriv^[if j = u then 2 else 0] fun x => pr (M_upa i) (M_upl i u) (M_cz (M_upc i u)) x * pr 0 0 (M_cz 0) x
    simp [sum_range_succ,M_hF3,e,M_hcf,gd,M_upc,M_cz0]
  --> ⊢ ∑ j ∈ range M_hnv, M_hvc j * ip (fun x => G3 (M_hvt j) x (zp (M_nz (M_hvA j))) * gd (M_upa i) (M_cz (M_upl i 3)) (M_upl i) 0 0 0 x) g = ∑ x ∈ range M_hnv, M_hcf (3 + x) * ip (M_hF3 (M_hia i (3 + x))) g
  · sc; rw [M_hitv h (mem_range.1 ‹_›)]; /-> x✝ : x✝¹ ∈ range M_hnv  ⊢ M_hvc x✝¹ * ip (fun x => G3 (M_hvt x✝¹) x (zp (M_nz (M_hvA x✝¹))) * …) g = M_hcf (3 + x✝¹) * ip (fun x => G3 (M_hvt x✝¹) x (zp (M_nz (M_hvA x✝¹))) * M_ugf i x) g -/ simp [M_hcf,M_ugf]

lemma M_uon : ∀p<M_um,∀q<M_um,ip (M_uorb p) (M_uorb q)=dl p q := fun p a q b=>by
  --> ⊢ ip (M_uorb p) (M_uorb q) = dl p q
  have w p := lcW (n:=M_un) (fun i _=>M_ugw i) (M_uC0 p)
  --> w : ∀ (p : ℕ), W1 (lc M_un (M_uC0 p) M_ugf)
  have := gsch w (G:=M_uG) (S:=M_uS0) (r:=M_unr) (fun p q=>ipr M_ugw (w p) fun b h=>ipl M_ugw (M_ugw b) fun a k=>by rw [←M_hit3 h,←M_hit3 k,M_hF3i]; rfl) (fun _=>rfl) M_un1_f (fun p k=>by rw [M_uG]; rfl) p a q b
  --> this : ip (lc M_um (M_uG p) fun i => lc M_un (M_uC0 i) M_ugf) (lc M_um (M_uG q) fun i => lc M_un (M_uC0 i) M_ugf) = dl p q * M_unr p
  have e p x : M_uorb p x=lc M_um (M_uG p) (fun p=>lc M_un (M_uC0 p) M_ugf) x/√(M_unr p) := by rw [←lclc]; simp only [M_uorb,lc,M_uC]; /-> ⊢ ∑ i ∈ range M_un, (∑ k ∈ range M_um, M_uG p k * M_uC0 k i) / √(M_unr p) * M_ugf i x = (∑ x_1 ∈ range M_un, (∑ k ∈ range M_um, M_uG p k * M_uC0 k x_1) * M_ugf x_1 x) / √(M_unr p) -/ sr
  simp only [ip,e,div_mul_div_comm,integral_div] at this ⊢
  --> this : ∫ (x : Space), lc M_um (M_uG p) (fun i => lc M_un (M_uC0 i) M_ugf) x * lc M_um (M_uG q) (fun i => lc M_un (M_uC0 i) M_ugf) x = dl p q * M_unr p
  --> ⊢ (∫ (a : Space), lc M_um (M_uG p) (fun p => lc M_un (M_uC0 p) M_ugf) a * lc M_um (M_uG q) (fun p => lc M_un (M_uC0 p) M_ugf) a) / (√(M_unr p) * √(M_unr q)) = dl p q
  rw [this,dle]; split_ifs with h
  --> h : p = q  ⊢ 1 * M_unr p / (√(M_unr p) * √(M_unr q)) = 1
  · rw [←h,mul_self_sqrt (M_un1_f p a).le]; /-> ⊢ 1 * M_unr p / M_unr p = 1 -/ simp [(M_un1_f p a).ne']
  --> h : ¬p = q  ⊢ 0 * M_unr p / (√(M_unr p) * √(M_unr q)) = 0
  · simp
lemma M_uHe (p q) : AF M_htau M_hVV (M_uorb p) (M_uorb q)=M_uH p q := by
  rw [AFs,M_uorb,AFlc M_hVb (fun i _=>M_ugw i) (M_uow p)]; refine sum_congr rfl fun b h=>congrArg _ ?_
  --> b : ℕ;  h : b ∈ range M_un  ⊢ AF M_htau M_hVV (M_ugf b) (M_uorb p) = M_uH1 p b
  rw [AFs,M_uorb,AFlc M_hVb (fun i _=>M_ugw i) (M_ugw b)]; refine sum_congr rfl fun a k=>congrArg _ ?_
  --> a : ℕ;  k : a ∈ range M_un  ⊢ AF M_htau M_hVV (M_ugf a) (M_ugf b) = M_uHp a b
  rw [M_haop (mem_range.1 k) (M_ugw b),←M_hit3 (mem_range.1 h)]; /-> ⊢ ∑ j ∈ range (3 + M_hnv), M_hcf j * ip (M_hF3 (M_hia a j)) (M_hF3 (M_hia b 3)) = M_uHp a b -/ simp only [M_hF3i,M_uHp,M_uo3]
lemma M_bounds : M_lo≤(molecule M_N 7 nuclei).groundEnergy ∧ (molecule M_N 7 nuclei).groundEnergy≤M_hi := by
  refine ⟨Real.le_sInf (by rintro _ ⟨f,s,rfl⟩; exact M_lower s) (by norm_num [M_lo]),le_trans ?_ M_ufin_f.2⟩
  --> ⊢ … ≤ (M_uE1 + M_uE2 + M_uE3 + M_uE4 + M_uE5) / M_utn + (M_en - ↑M_N * ∑ B ∈ range M_na, M_urc B - ↑M_N * (↑M_N - 1) / 2 * M_uec)
  have t1 i j a b : M_uT j i a b= -M_uT i j a b := by simp only [M_uT,add_comm (M_uss j)]; /-> ⊢ (if M_uss i + M_uss j = M_uss (M_N + a) + M_uss (M_N + b) then M_ut1 j i a b - M_ut1 i j a b else 0) = -if M_uss i + M_uss j = M_uss (M_N + a) + M_uss (M_N + b) then M_ut1 i j a b - M_ut1 j i a b else 0 -/ split_ifs <;> ring
  have t2 i j a b : M_uT i j b a= -M_uT i j a b := by simp only [M_uT,M_ut1,add_comm (M_uss (M_N+b))]; /-> ⊢ (if M_uss i + M_uss j = M_uss (M_N + a) + M_uss (M_N + b) then M_ut i j b a - M_ut i j a b - (M_ut j i b a - M_ut j i a b) else 0) = -if M_uss i + M_uss j = M_uss (M_N + a) + M_uss (M_N + b) then M_ut i j a b - M_ut i j b a - (M_ut j i a b - M_ut j i b a) else 0 -/ split_ifs <;> ring
  have H f (s:(molecule M_N 7 nuclei).IsState f) := (sub_le_sub_right (csInf_le ⟨M_lo,by rintro _ ⟨f,s,rfl⟩; exact M_lower s⟩ ⟨f,s,rfl⟩ : (molecule M_N 7 nuclei).groundEnergy≤(molecule M_N 7 nuclei).energy f) _).trans
    (upfin M_nuc s (g:=fun B=>GS M_hnv (M_urw B) M_hvt) (rc:=M_urc) (V:=M_hVV) (GVc _ _ _ _) (GWc M_unk M_ukw M_ukt) (fun _=>GSc _ _ _) M_ur2_f.2.1 (fun x y p=>radc (g:=M_g) (K:=12000) M_ur2_f M_gp p)
      (fun B h r p=>radc (g:=M_g) (K:=12000) ⟨(M_ur1_f B h).1,le_rfl,(M_ur1_f B h).2.2⟩ M_gp p) M_ur3_f (mask (fun j h=>(M_ha1_f.2.2 j h).2) _ _ _))
  --> H : ∀ (f : (Fin M_N → Space) → ℝ), (molecule M_N 7 nuclei).IsState f → sInf ((molecule M_N 7 nuclei).energy '' {ψ | (molecule M_N 7 nuclei).IsState ψ}) - (nuclearRepulsion nuclei - ↑M_N * ∑ B ∈ range M_na, M_urc B - ↑M_N * (↑M_N - 1) / 2 * M_uec) ≤ M_htau * KK f + ∫ (x : Fin M_N → Space), pot M_hVV (GW M_unk M_ukw M_ukt) x * f x ^ 2
  have := upper M_uow M_uon M_hVb (GWbd M_ur2_f.1) (GWs _ _ _) H M_uHe M_uher (nv:=M_uv) (Nat.add_sub_cancel' M_us1_f.1) M_us1_f.2
    (by simp only [fun u=>Fin.sum_univ_eq_sum_range (fun i=>FK.dd (if i<7 then (0:Fin 2) else 1) u) M_N]; simp only [M_N,sum_range_succ,sum_range_zero]; norm_num [M_u0,M_u1,FK.dd]) (fun i j a b=>M_uT i j a b) (fun _ _ _ _=>t1 ..) (fun _ _ _ _=>t2 ..) fun i j a b=>or_iff_not_imp_right.2 fun h=>if_neg h
  obtain ⟨a,b⟩:=ecn M_N M_uv M_uT t1 t2 M_uh M_uV (fun i j k l=>by unfold M_uhh; simp only [skz] : ∀i j k l,M_uhh i j k l=∑a∈range M_uv,∑b∈range a,M_uT i j a b*M_uT k l a b) (th:=M_uth) (tn:=M_utn) (tp:=M_utp) (fun _ _=>rfl) rfl (fun _ _=>by simp only [M_utp,skz])
    (fun p a q b r c s d=>by
      --> p : ℕ;  a : p < M_uv;  q : ℕ;  b : q < M_uv;  r : ℕ;  c : r < M_uv;  s : ℕ;  d : s < M_uv
      --> ⊢ M_uV (M_N + p) (M_N + q) (M_N + r) (M_N + s) = M_uV (M_N + q) (M_N + p) (M_N + s) (M_N + r)
      have k x (h:x<M_uv) := (M_us1_f.2.2.2 (M_N+x) (by unfold M_uv at h; omega)).1
      --> k : ∀ x < M_uv, M_uso (M_N + x) < M_um
      exact if_congr and_comm ((M_uher _ (k p a) _ (k r c) _ (k q b) _ (k s d)).e.symm.trans ((M_uher _ (k q b) _ (k s d) _ (k p a) _ (k r c)).sw (GWs _ _ _)).e) rfl)
  --> a : (FK.tn fun i j a b => M_uT ↑i ↑j ↑a ↑b) = M_utn
  have := this.trans_eq b
  rw [a,M_ene] at this
  rw [←sub_le_iff_le_add,le_div_iff₀ M_ufin_f.1]
  --> ⊢ (… - …) * M_utn ≤ M_uE1 + M_uE2 + M_uE3 + M_uE4 + M_uE5
  simpa only [M_uE1,M_uE2,M_uE3,M_uE4,M_uE5,M_ulad,M_uW,skz,Particles.groundEnergy] using this

lemma N_cz0 : N_cz 0=0 := rfl
lemma N_cz1 (i) : N_cz (i+1)=N_nz i := rfl
lemma N_gp (i) : 0<N_g i := exp_pos _
lemma N_nuc : Nuc nitrogen N_na N_nZ N_nz := fun g=>by simp [nitrogen,N_na,N_nZ,N_nz,zp,sum_range_succ,add_assoc]
lemma N_ene : nuclearRepulsion nitrogen=N_en := by
  have := zpn; unfold zp at this
  --> this : ∀ (a b : ℝ), ‖!₂[0, 0, a] - !₂[0, 0, b]‖ = |a - b|
  simp only [nitrogen,nuclearRepulsion,List.map,this] <;> norm_num [N_en,N_na,N_nZ,N_nz,sum_range_succ]

lemma N_lpap (i) : 0<N_lpa i := by unfold N_lpa; /-> ⊢ 0 < max (N_lpr i) (1 / 1024) -/ positivity
def N_lgf (i:ℕ) := gd (N_lpa i) (N_cz (N_lpl i 3)) (N_lpl i) 0 0 0
lemma N_lgw (i) : W1 (N_lgf i) := gdW (N_lpap i) _ _ _ _ _

def N_lF (i:ℕ) := hs (N_lfp i) (N_lfz i) (N_lfn i) (N_lfE i)
lemma N_lfpp (i) : 0<N_lfp i := by unfold N_lfp N_lfa N_lfb; /-> ⊢ 0 < max (N_lfr i 0) (1 / 1024) + max (N_lfr i 1) 0 -/ positivity
lemma N_lFn (i) : Ni (N_lF i) := (hspg _ _ _ _).ni (N_lfpp i)
lemma N_lFe {i a l z b m w d} (h:N_lok i a l z b m w d=1) : N_lF i=deriv^[d] (fun x=>pr a l (N_cz z) x*pr b m (N_cz w) x) ∧ N_lfp i=a+b := by
  obtain ⟨rfl,rfl,rfl,rfl,rfl,rfl,rfl⟩:=ite1 h; /-> h : N_lok i (N_lfa i) (N_lfl i 0) (N_lfl i 3) (N_lfb i) (N_lfl i 1) (N_lfl i 4) (N_lfl i 2) = 1  ⊢ (N_lF i = deriv^[N_lfl i 2] fun x => pr (N_lfa i) (N_lfl i 0) (N_cz (N_lfl i 3)) x * pr (N_lfb i) (N_lfl i 1) (N_cz (N_lfl i 4)) x) ∧ N_lfp i = N_lfa i + N_lfb i -/ exact ⟨prpr (N_lfpp i) _ _ _ _ _,rfl⟩
lemma N_lOoe (i j) : N_lOo i j=∫x,N_lF i x*N_lF j x := (hshs (add_pos (N_lfpp i) (N_lfpp j)) _ _ _ _ _ _).symm
lemma N_lKke {t i j} (a:0<N_lfp i+2*t) (b:0<N_lfp j+2*t) : N_lKk t i j=J1 t (N_lF i) (N_lF j) := (Jhs (N_lfpp i) (N_lfpp j) a b _ _ _ _ _ _).symm
def N_lF3 (a:ℕ→ℕ) := sep (N_lF (a 0)) (N_lF (a 1)) (N_lF (a 2))
lemma N_lF3n (a) : Ni (N_lF3 a) := (N_lFn _).sep (N_lFn _) (N_lFn _)
lemma N_lF3i (a b) : ip (N_lF3 a) (N_lF3 b)=N_lOo (a 0) (b 0)*N_lOo (a 1) (b 1)*N_lOo (a 2) (b 2) := by
  simpa only [J3,Jd,if_true,N_lOoe,ip,N_lF3] using J3sep le_rfl (N_lFn (a 0)) (N_lFn (a 1)) (N_lFn (a 2)) (N_lFn (b 0)) (N_lFn (b 1)) (N_lFn (b 2))

def N_lorb (p:ℕ) := lc N_ln (N_lC p) N_lgf
lemma N_low (p) : W1 (N_lorb p) := lcW (fun i _=>N_lgw i) _

lemma N_lZ0me (a b c d) : N_lZ0m a b c d=N_lZ0 a b c d := …  -- left out, as it's much like another proof

lemma N_lR0me (a b c d) : N_lR0m a b c d=N_lR0 a b c d := …  -- left out, as it's much like another proof

lemma N_lR1me (a b c d) : N_lR1m a b c d=N_lR1 a b c d := …  -- left out, as it's much like another proof

lemma N_lR2me (a b c d) : N_lR2m a b c d=N_lR2 a b c d := …  -- left out, as it's much like another proof

lemma N_lR3me (a b c d) : N_lR3m a b c d=N_lR3 a b c d := …  -- left out, as it's much like another proof

lemma N_lR4me (a b c d) : N_lR4m a b c d=N_lR4 a b c d := …  -- left out, as it's much like another proof

lemma N_lh0 {a b c d} (ha:a<N_ln) (hb:b≤ a) (hc:c<N_ln) (hd:d≤ c) : HE (GW N_lnk N_lkw N_lkt) (N_lgf a) (N_lgf b) (N_lgf c) (N_lgf d) (N_lR0 a b c d) ∧ (xr (N_lpb a) (N_lpb b)≠xr (N_lpb c) (N_lpb d) → N_lR0 a b c d=0) := by
  have A {a b} (ha:a<N_ln) (hb:b≤ a) k (hk:k<3) : N_lF (N_lpx a b k+if k=2 then N_lnx else 0)=(fun x=>pr (N_lpa a) (N_lpl a k) (N_cz (N_lpc a k)) x*pr (N_lpa b) (N_lpl b k) (N_cz (N_lpc b k)) x) ∧ ∀t∈range N_lnk,0<N_lfp (N_lpx a b k+if k=2 then N_lnx else 0)+2*N_lkt t := by
    obtain h|h:=(N_le1_f a ha b (by omega) k hk).2 <;> rw [(N_lFe h).1,(N_lFe h).2] <;> exact ⟨by ext; simp [mul_comm],fun t m=>by linarith [N_le2_f a ha t (mem_range.1 m),N_le2_f b (by omega) t (mem_range.1 m)]⟩
  have x:=A ha hb 0 (by omega); have y:=A ha hb 1 (by omega); have z:=A ha hb 2 (by omega)
  --> x : (N_lF (N_lpx a b 0 + if 0 = 2 then N_lnx else 0) = fun x => pr (N_lpa a) (N_lpl a 0) (N_cz (N_lpc a 0)) x * pr (N_lpa b) (N_lpl b 0) (N_cz (N_lpc b 0)) x) ∧ ∀ t ∈ range N_lnk, 0 < N_lfp (N_lpx a b 0 + if 0 = 2 then N_lnx else 0) + 2 * N_lkt t
  --> y : (N_lF (N_lpx a b 1 + if 1 = 2 then N_lnx else 0) = fun x => pr (N_lpa a) (N_lpl a 1) (N_cz (N_lpc a 1)) x * pr (N_lpa b) (N_lpl b 1) (N_cz (N_lpc b 1)) x) ∧ ∀ t ∈ range N_lnk, 0 < N_lfp (N_lpx a b 1 + if 1 = 2 then N_lnx else 0) + 2 * N_lkt t
  --> z : (N_lF (N_lpx a b 2 + if 2 = 2 then N_lnx else 0) = fun x => pr (N_lpa a) (N_lpl a 2) (N_cz (N_lpc a 2)) x * pr (N_lpa b) (N_lpl b 2) (N_cz (N_lpc b 2)) x) ∧ ∀ t ∈ range N_lnk, 0 < N_lfp (N_lpx a b 2 + if 2 = 2 then N_lnx else 0) + 2 * N_lkt t
  have x':=A hc hd 0 (by omega); have y':=A hc hd 1 (by omega); have z':=A hc hd 2 (by omega)
  --> x' : (N_lF (N_lpx c d 0 + if 0 = 2 then N_lnx else 0) = fun x => pr (N_lpa c) (N_lpl c 0) (N_cz (N_lpc c 0)) x * pr (N_lpa d) (N_lpl d 0) (N_cz (N_lpc d 0)) x) ∧ ∀ t ∈ range N_lnk, 0 < N_lfp (N_lpx c d 0 + if 0 = 2 then N_lnx else 0) + 2 * N_lkt t
  --> y' : (N_lF (N_lpx c d 1 + if 1 = 2 then N_lnx else 0) = fun x => pr (N_lpa c) (N_lpl c 1) (N_cz (N_lpc c 1)) x * pr (N_lpa d) (N_lpl d 1) (N_cz (N_lpc d 1)) x) ∧ ∀ t ∈ range N_lnk, 0 < N_lfp (N_lpx c d 1 + if 1 = 2 then N_lnx else 0) + 2 * N_lkt t
  --> z' : (N_lF (N_lpx c d 2 + if 2 = 2 then N_lnx else 0) = fun x => pr (N_lpa c) (N_lpl c 2) (N_cz (N_lpc c 2)) x * pr (N_lpa d) (N_lpl d 2) (N_cz (N_lpc d 2)) x) ∧ ∀ t ∈ range N_lnk, 0 < N_lfp (N_lpx c d 2 + if 2 = 2 then N_lnx else 0) + 2 * N_lkt t
  clear A
  simp only [N_lpc,Nat.reduceEqDiff,if_true,if_false,add_zero,N_cz0] at x y z x' y' z'
  --> x : (N_lF (N_lpx a b 0) = fun x => pr (N_lpa a) (N_lpl a 0) 0 x * pr (N_lpa b) (N_lpl b 0) 0 x) ∧ ∀ t ∈ range N_lnk, 0 < N_lfp (N_lpx a b 0) + 2 * N_lkt t
  --> y : (N_lF (N_lpx a b 1) = fun x => pr (N_lpa a) (N_lpl a 1) 0 x * pr (N_lpa b) (N_lpl b 1) 0 x) ∧ ∀ t ∈ range N_lnk, 0 < N_lfp (N_lpx a b 1) + 2 * N_lkt t
  --> z : (N_lF (N_lpx a b 2 + N_lnx) = fun x => pr (N_lpa a) (N_lpl a 2) (N_cz (N_lpl a 3)) x * pr (N_lpa b) (N_lpl b 2) (N_cz (N_lpl b 3)) x) ∧ ∀ t ∈ range N_lnk, 0 < N_lfp (N_lpx a b 2 + N_lnx) + 2 * N_lkt t
  --> x' : (N_lF (N_lpx c d 0) = fun x => pr (N_lpa c) (N_lpl c 0) 0 x * pr (N_lpa d) (N_lpl d 0) 0 x) ∧ ∀ t ∈ range N_lnk, 0 < N_lfp (N_lpx c d 0) + 2 * N_lkt t
  --> y' : (N_lF (N_lpx c d 1) = fun x => pr (N_lpa c) (N_lpl c 1) 0 x * pr (N_lpa d) (N_lpl d 1) 0 x) ∧ ∀ t ∈ range N_lnk, 0 < N_lfp (N_lpx c d 1) + 2 * N_lkt t
  --> z' : (N_lF (N_lpx c d 2 + N_lnx) = fun x => pr (N_lpa c) (N_lpl c 2) (N_cz (N_lpl c 3)) x * pr (N_lpa d) (N_lpl d 2) (N_cz (N_lpl d 3)) x) ∧ ∀ t ∈ range N_lnk, 0 < N_lfp (N_lpx c d 2 + N_lnx) + 2 * N_lkt t
  have O {i t} (h:0<N_lfp i+2*t) : OK t (N_lF i) := (hspg _ _ _ _).ok (N_lfpp i) h
  have E : N_lR0 a b c d=∑t∈range N_lnk,N_lkw t*(J1 (N_lkt t) (N_lF (N_lpx a b 0)) (N_lF (N_lpx c d 0))*J1 (N_lkt t) (N_lF (N_lpx a b 1)) (N_lF (N_lpx c d 1))*J1 (N_lkt t) (N_lF (N_lpx a b 2+N_lnx)) (N_lF (N_lpx c d 2+N_lnx))) := by
    refine sum_congr rfl fun t m=>?_
    --> t : ℕ;  m : t ∈ range N_lnk
    --> ⊢ N_lTX (max (N_lpx a b 0) (N_lpx c d 0)) (min (N_lpx a b 0) (N_lpx c d 0)) t * N_lTX (max (N_lpx a b 1) (N_lpx c d 1)) (min (N_lpx a b 1) (N_lpx c d 1)) t * N_lZ0m (max (N_lpx a b 2) (N_lpx c d 2)) 0 (min (N_lpx a b 2) (N_lpx c d 2)) t = …
    rw [N_lZ0me,N_lZ0,mxm (fun i j=>N_lZ1 i j t) (by simp only [N_lZ1,N_lKke (z.2 t m) (z'.2 t m),N_lKke (z'.2 t m) (z.2 t m),J1s (O (z.2 t m)) (O (z'.2 t m))])]
    --> ⊢ … * N_lZ1 (N_lpx a b 2) (N_lpx c d 2) t = …
    have X {i j} (a:0<N_lfp i+2*N_lkt t) (b:0<N_lfp j+2*N_lkt t) : N_lTX (max i j) (min i j) t=J1 (N_lkt t) (N_lF i) (N_lF j) := by
      rw [N_lTX,if_pos min_le_max,mxm (N_lKk (N_lkt t)) (by rw [N_lKke a b,N_lKke b a,J1s (O a) (O b)]),N_lKke a b]
    rw [N_lZ1,X (x.2 t m) (x'.2 t m),X (y.2 t m) (y'.2 t m),N_lKke (z.2 t m) (z'.2 t m)]; /-> ⊢ … * (N_lkw t * …) = N_lkw t * (J1 (N_lkt t) (N_lF (N_lpx a b 0)) (N_lF (N_lpx c d 0)) * J1 (N_lkt t) (N_lF (N_lpx a b 1)) (N_lF (N_lpx c d 1)) * J1 (N_lkt t) (N_lF (N_lpx a b 2 + N_lnx)) (N_lF (N_lpx c d 2 + N_lnx))) -/ ring
  rw [E]; constructor
  --> ⊢ HE (GW N_lnk N_lkw N_lkt) (N_lgf a) (N_lgf b) (N_lgf c) (N_lgf d) (∑ t ∈ range N_lnk, N_lkw t * (J1 (N_lkt t) (N_lF (N_lpx a b 0)) (N_lF (N_lpx c d 0)) * J1 (N_lkt t) (N_lF (N_lpx a b 1)) (N_lF (N_lpx c d 1)) * J1 (N_lkt t) (N_lF (N_lpx a b 2 + N_lnx)) (N_lF (N_lpx c d 2 + N_lnx))))
  · refine (HI.sum _ fun t m=>(sepJ (O (x.2 t m)) (O (y.2 t m)) (O (z.2 t m)) (O (x'.2 t m)) (O (y'.2 t m)) (O (z'.2 t m))).cm (N_lkw t)).cg (fun w=>?_) rfl
    --> w : Space × Space
    --> ⊢ GW N_lnk N_lkw N_lkt w * (N_lgf a w.1 * N_lgf b w.1 * (N_lgf c w.2 * N_lgf d w.2)) = ∑ i ∈ range N_lnk, N_lkw i * (G3 (N_lkt i) w.1 w.2 * (sep (N_lF (N_lpx a b 0)) (N_lF (N_lpx a b 1)) (N_lF (N_lpx a b 2 + N_lnx)) w.1 * sep (N_lF (N_lpx c d 0)) (N_lF (N_lpx c d 1)) (N_lF (N_lpx c d 2 + N_lnx)) w.2))
    simp only [x.1,y.1,z.1,x'.1,y'.1,z'.1,N_lgf,gd,sep,GW,GS,G3,Function.iterate_zero,id]; sr
  --> ⊢ … → ∑ t ∈ range N_lnk, N_lkw t * (J1 (N_lkt t) (N_lF (N_lpx a b 0)) (N_lF (N_lpx c d 0)) * J1 (N_lkt t) (N_lF (N_lpx a b 1)) (N_lF (N_lpx c d 1)) * J1 (N_lkt t) (N_lF (N_lpx a b 2 + N_lnx)) (N_lF (N_lpx c d 2 + N_lnx))) = 0
  · intro h; refine sum_eq_zero fun t _=>?_
    --> h : xr (N_lpb a) (N_lpb b) ≠ xr (N_lpb c) (N_lpb d);  t : ℕ;  x✝ : t ∈ range N_lnk
    obtain k|k:=xro h
    --> k : (N_lpl a 0 + N_lpl b 0 + (N_lpl c 0 + N_lpl d 0)) % 2 = 1
    · rw [x.1,x'.1,Jodd _ (prn2 _ _ _ _) (prn2 _ _ _ _) k]; /-> ⊢ N_lkw t * (0 * … * …) = 0 -/ ring
    --> k : (N_lpl a 1 + N_lpl b 1 + (N_lpl c 1 + N_lpl d 1)) % 2 = 1
    · rw [mul_comm (J1 _ _ _),y.1,y'.1,Jodd _ (prn2 _ _ _ _) (prn2 _ _ _ _) k]; ring
lemma N_lher : ∀p<N_lm,∀q<N_lm,∀r<N_lm,∀s<N_lm,HE (GW N_lnk N_lkw N_lkt) (N_lorb p) (N_lorb q) (N_lorb r) (N_lorb s) (N_ler p q r s) := by
  have := eriT (GWs N_lnk N_lkw N_lkt) (f:=N_lgf) (lb:=N_lpb) (C:=N_lC) (R0:=N_lR0) (fun _ _ _ _ a b c d=>N_lh0 a b c d) N_le3_f (R1:=N_lR1) (R2:=N_lR2) (R3:=N_lR3) (R4:=N_lR4)
    (by intros; simp only [N_lR1,N_lQ0,N_lR0me,can]) (by intros; simp only [N_lR2,N_lR1me]) (by intros; simp only [N_lR3,N_lR2me]) (by intros; /-> r✝ s✝ p✝ q✝ : ℕ  ⊢ N_lR4 r✝ s✝ p✝ q✝ = ∑ u ∈ range (N_lcn q✝), N_lC q✝ (N_llo q✝ + u) * N_lR3 r✝ s✝ p✝ (N_llo q✝ + u) -/ simp only [N_lR4,N_lR3me])
  --> this : ∀ p < N_lm, ∀ q < N_lm, ∀ r < N_lm, ∀ s < N_lm, HE (GW N_lnk N_lkw N_lkt) (lc N_ln (N_lC p) N_lgf) (lc N_ln (N_lC q) N_lgf) (lc N_ln (N_lC r) N_lgf) (lc N_ln (N_lC s) N_lgf) (if xr (N_lsy p) (N_lsy q) = xr (N_lsy r) (N_lsy s) then can N_lR4 (max p q) (min p q) (max r s) (min r s) else 0)
  simpa only [N_ler,N_lQ4,N_lR4me,can,N_lorb] using this

lemma N_opap (i) : 0<N_opa i := by unfold N_opa; /-> ⊢ 0 < max (N_opr i) (1 / 1024) -/ positivity
def N_ogf (i:ℕ) := gd (N_opa i) (N_cz (N_opl i 3)) (N_opl i) 0 0 0
lemma N_ogw (i) : W1 (N_ogf i) := gdW (N_opap i) _ _ _ _ _

def N_oF (i:ℕ) := hs (N_ofp i) (N_ofz i) (N_ofn i) (N_ofE i)
lemma N_ofpp (i) : 0<N_ofp i := by unfold N_ofp N_ofa N_ofb; /-> ⊢ 0 < max (N_ofr i 0) (1 / 1024) + max (N_ofr i 1) 0 -/ positivity
lemma N_oFn (i) : Ni (N_oF i) := (hspg _ _ _ _).ni (N_ofpp i)
lemma N_oFe {i a l z b m w d} (h:N_ook i a l z b m w d=1) : N_oF i=deriv^[d] (fun x=>pr a l (N_cz z) x*pr b m (N_cz w) x) ∧ N_ofp i=a+b := by
  obtain ⟨rfl,rfl,rfl,rfl,rfl,rfl,rfl⟩:=ite1 h; /-> h : N_ook i (N_ofa i) (N_ofl i 0) (N_ofl i 3) (N_ofb i) (N_ofl i 1) (N_ofl i 4) (N_ofl i 2) = 1  ⊢ (N_oF i = deriv^[N_ofl i 2] fun x => pr (N_ofa i) (N_ofl i 0) (N_cz (N_ofl i 3)) x * pr (N_ofb i) (N_ofl i 1) (N_cz (N_ofl i 4)) x) ∧ N_ofp i = N_ofa i + N_ofb i -/ exact ⟨prpr (N_ofpp i) _ _ _ _ _,rfl⟩
lemma N_oOoe (i j) : N_oOo i j=∫x,N_oF i x*N_oF j x := (hshs (add_pos (N_ofpp i) (N_ofpp j)) _ _ _ _ _ _).symm
lemma N_oKke {t i j} (a:0<N_ofp i+2*t) (b:0<N_ofp j+2*t) : N_oKk t i j=J1 t (N_oF i) (N_oF j) := (Jhs (N_ofpp i) (N_ofpp j) a b _ _ _ _ _ _).symm
def N_oF3 (a:ℕ→ℕ) := sep (N_oF (a 0)) (N_oF (a 1)) (N_oF (a 2))
lemma N_oF3n (a) : Ni (N_oF3 a) := (N_oFn _).sep (N_oFn _) (N_oFn _)
lemma N_oF3i (a b) : ip (N_oF3 a) (N_oF3 b)=N_oOo (a 0) (b 0)*N_oOo (a 1) (b 1)*N_oOo (a 2) (b 2) := by
  simpa only [J3,Jd,if_true,N_oOoe,ip,N_oF3] using J3sep le_rfl (N_oFn (a 0)) (N_oFn (a 1)) (N_oFn (a 2)) (N_oFn (b 0)) (N_oFn (b 1)) (N_oFn (b 2))

def N_oVV := GV N_onv N_ovc N_ovt fun j=>N_nz (N_ovA j)
lemma N_oVb : Bd N_oVV := GVbd (fun j h=>(N_oa1_f.2.2 j h).1) _ _
lemma N_oitv {i j} (h:i<N_on) (k:j<N_onv) : N_oF3 (N_oia i (3+j))=fun x=>G3 (N_ovt j) x (zp (N_nz (N_ovA j)))*N_ogf i x := by
  have e u (l:u<3) := (N_oFe ((N_oa2_f i h u l).2 j k)).1
  --> e : ∀ u < 3, N_oF (N_oia i (3 + j) u) = deriv^[0] fun x => pr (N_opa i) (N_opl i u) (N_cz (N_opc i u)) x * pr (N_ovt j) 0 (N_cz (if u = 2 then N_ovA j + 1 else 0)) x
  rw [N_oF3,e 0 (by omega),e 1 (by omega),e 2 (by omega)]; ext x; simp [sep,N_ogf,gd,G3e,N_opc,N_cz0,N_cz1,pr,zp]; ring
lemma N_oit3 {i} (h:i<N_on) : N_oF3 (N_oia i 3)=N_ogf i := by simpa [G3,N_oa1_f.2.1] using N_oitv h N_oa1_f.1
lemma N_oaop {i g} (h:i<N_on) (w:W1 g) : AF N_otau N_oVV (N_ogf i) g=∑j∈range (3+N_onv),N_ocf j*ip (N_oF3 (N_oia i j)) g := by
  rw [N_ogf,N_oVV,AFgd (N_opap i) (fun j h=>(N_oa1_f.2.2 j h).1) w,sum_range_add]; refine congrArg₂ _ ?_ ?_
  --> ⊢ -N_otau * ip (gd (N_opa i) (N_cz (N_opl i 3)) (N_opl i) 2 0 0) g + -N_otau * ip (gd (N_opa i) (N_cz (N_opl i 3)) (N_opl i) 0 2 0) g + -N_otau * ip (gd (N_opa i) (N_cz (N_opl i 3)) (N_opl i) 0 0 2) g = ∑ x ∈ range 3, N_ocf x * ip (N_oF3 (N_oia i x)) g
  · have e j u (k:j<3) (l:u<3) := (N_oFe ((N_oa2_f i h u l).1 j k)).1
    --> e : ∀ (j u : ℕ), j < 3 → u < 3 → N_oF (N_oia i j u) = deriv^[if j = u then 2 else 0] fun x => pr (N_opa i) (N_opl i u) (N_cz (N_opc i u)) x * pr 0 0 (N_cz 0) x
    simp [sum_range_succ,N_oF3,e,N_ocf,gd,N_opc,N_cz0]
  --> ⊢ ∑ j ∈ range N_onv, N_ovc j * ip (fun x => G3 (N_ovt j) x (zp (N_nz (N_ovA j))) * gd (N_opa i) (N_cz (N_opl i 3)) (N_opl i) 0 0 0 x) g = ∑ x ∈ range N_onv, N_ocf (3 + x) * ip (N_oF3 (N_oia i (3 + x))) g
  · sc; rw [N_oitv h (mem_range.1 ‹_›)]; /-> x✝ : x✝¹ ∈ range N_onv  ⊢ N_ovc x✝¹ * ip (fun x => G3 (N_ovt x✝¹) x (zp (N_nz (N_ovA x✝¹))) * …) g = N_ocf (3 + x✝¹) * ip (fun x => G3 (N_ovt x✝¹) x (zp (N_nz (N_ovA x✝¹))) * N_ogf i x) g -/ simp [N_ocf,N_ogf]

lemma N_oG0me (a b c d) : N_oG0m a b c d=N_oG0 a b c d := …  -- left out, as it's much like another proof

lemma N_oPme (a b c d) : N_oPm a b c d=N_oP a b c d := …  -- left out, as it's much like another proof

lemma N_oQme (a b c d) : N_oQm a b c d=N_oQ a b c d := …  -- left out, as it's much like another proof

lemma N_oBme (a b c d) : N_oBm a b c d=N_oB a b c d := …  -- left out, as it's much like another proof

lemma N_ostp {s} (h:s∈range N_ons) : 0≤N_ost s := (N_oc1_f.2.2.2.2.2 s (mem_range.1 h)).1
lemma N_oGe {s} (h:s∈range N_ons) (i j) : N_oG i j s=Jd (N_ost s) (N_oF i) (N_oF j) := by
  have p i : 0<N_ofp i+2*N_ost s := by linarith [N_ofpp i,N_ostp h]
  rw [N_oG,N_oG0me,N_oG0,N_oOoe,N_oKke (p _) (p _)]; /-> ⊢ (if N_ost s = 0 then ∫ (x : ℝ), N_oF (max i j) x * N_oF (min i j) x else J1 (N_ost s) (N_oF (max i j)) (N_oF (min i j))) = Jd (N_ost s) (N_oF i) (N_oF j) -/ exact mxm (fun i j=>Jd (N_ost s) (N_oF i) (N_oF j)) (Jds (N_ostp h) (N_oFn _) (N_oFn _))
lemma N_ooie (a b:ℕ→ℕ) : N_ooi (a 0) (a 1) (a 2) (b 0) (b 1) (b 2)=ip (N_oF3 a) (N_oF3 b) := by
  simp only [N_ooi,N_oF3i,N_oOoe,N_oGe (mem_range.2 N_oc1_f.2.2.2.2.1),Jd,N_oc1_f.1,if_true]
lemma N_oipe {i} (h:i<N_ln) : N_oF3 (N_oip i)=N_lgf i := by
  have e u (l:u<3) := (N_oFe (N_oc3_f i h u l)).1
  --> e : ∀ u < 3, N_oF (N_oip i u) = deriv^[0] fun x => pr (N_lpa i) (N_lpl i u) (N_cz (N_lpc i u)) x * pr 0 0 (N_cz 0) x
  simp [N_oF3,e,N_lgf,gd,N_lpc,N_cz0]
lemma N_obes (c:ℕ→ℝ) : ∫y,lc N_lm c N_lorb y^2≤∑p∈range N_lm,c p^2 := by
  have := psdq N_oc7_f c; rw [Qsub,Qdl,sub_nonneg] at this
  --> this : Qf N_lm (fun p q => ∑ b ∈ range N_ln, N_lC q b * N_oOu p b) c ≤ ∑ i ∈ range N_lm, c i ^ 2
  refine le_trans (le_of_eq ?_) this
  --> ⊢ ∫ (y : Space), lc N_lm c N_lorb y ^ 2 = Qf N_lm (fun p q => ∑ b ∈ range N_ln, N_lC q b * N_oOu p b) c
  simp only [pow_two]
  --> ⊢ ∫ (y : Space), lc N_lm c N_lorb y * lc N_lm c N_lorb y = …
  refine (ipl N_low (lcW (fun i _=>N_low i) c) fun p _=>ipr N_low (N_low p) fun q _=>ipr N_lgw (N_low p) fun b h=>(?_:_=N_oOu p b)).trans ?_
  --> p : ℕ;  x✝¹ : p < N_lm;  q : ℕ;  x✝ : q < N_lm;  b : ℕ;  h : b < N_ln
  --> ⊢ ip (N_lorb p) (N_lgf b) = N_oOu p b
  · exact ipl N_lgw (N_lgw b) fun a k=>by rw [N_ooie (N_oip a) (N_oip b),N_oipe h,N_oipe k]
  --> ⊢ ∑ i ∈ range N_lm, c i * ∑ i_1 ∈ range N_lm, c i_1 * ∑ i_2 ∈ range N_ln, N_lC i_1 i_2 * N_oOu i i_2 = …
  · unfold Qf; sc; rw [mul_sum]; sc; /-> x✝³ : ℕ;  x✝² : x✝³ ∈ range N_lm;  x✝¹ : ℕ;  x✝ : x✝¹ ∈ range N_lm  ⊢ c x✝³ * (c x✝¹ * ∑ i ∈ range N_ln, N_lC x✝¹ i * N_oOu x✝³ i) = c x✝³ * … x✝³ x✝¹ * c x✝¹ -/ ring
lemma N_okey (g) (w:W1 g) (z:∀k<N_on,AF N_otau N_oVV (N_ogf k) g=0) : ∑i∈range N_lm,(∑p∈range N_lm,N_oL i p*ip (N_lorb p) g)^2≤AF N_otau N_oVV g g := by
  obtain ⟨s0,e0,th,ka,n0,sp⟩:=N_oc1_f
  --> s0 : N_ost 0 = 0;  e0 : 0 ≤ N_oeps;  th : 0 < N_otau - N_oeps;  ka : 0 < N_oka;  n0 : 0 < N_ons
  --> sp : ∀ s < N_ons, 0 ≤ N_ost s ∧ 0 ≤ N_osw s
  have T := tree w (c:=N_ovc) (t:=N_ovt) (z:=fun j=>N_nz (N_ovA j)) (sb:=N_osb) (L:=N_otL) (a:=N_ota) (b:=N_otb) (a':=N_oba) (b':=N_obb) (ty:=N_otr 0) (l:=N_otr 1) (r:=N_otr 2) (lo:=N_otr 3) (up:=N_otr 4) e0 N_ot1_f N_ot2_f N_ot3_f
  --> T : N_oka * ip g g ≤ AF N_oeps (GV N_onv N_ovc N_ovt fun j => N_nz (N_ovA j)) g g + ∑ j ∈ range N_onb, (N_osb j * ip (cub (N_oba j) (N_obb j)) g) ^ 2
  obtain ⟨e,B,y,sy,ye,Be,H⟩:=dual (fun j h=>(sp j h).1) th ka (kern (g:=N_oug) s0 n0 sp th ka (by simp [N_oug]) (fun i=>by simp only [N_oug]; exact div_nonneg (sub_nonneg.2 (one_le_exp (by positivity))) (by norm_num)) N_oc2_f) w
  --> e : (Space → ℝ) → VV;  B : VV →ₗ[ℝ] VV →ₗ[ℝ] ℝ;  y : VV →ₗ[ℝ] ℝ;  sy : ∀ (u v : VV), (B u) v = (B v) u
  --> ye : ∀ {f : Space → ℝ}, Ni f → y (e f) = ip f g
  --> Be : ∀ {f k : Space → ℝ}, Ni f → Ni k → (B (e f)) (e k) = ∑ j ∈ range N_ons, N_osw j * J3 (N_ost j) f k
  --> H : ∀ (v : VV), 2 * y v ≤ (N_otau - N_oeps) * KE g g + N_oka * ip g g + (B v) v
  have gi (a b:ℕ→ℕ) : B (e (N_oF3 a)) (e (N_oF3 b))=N_ogi (a 0) (a 1) (a 2) (b 0) (b 1) (b 2) := by
    rw [Be (N_oF3n _) (N_oF3n _),N_ogi]; refine sum_congr rfl fun s h=>?_
    --> s : ℕ;  h : s ∈ range N_ons
    --> ⊢ N_osw s * J3 (N_ost s) (N_oF3 a) (N_oF3 b) = N_osw s * (N_oG (a 0) (b 0) s * N_oG (a 1) (b 1) s * N_oG (a 2) (b 2) s)
    simp only [N_oGe h,N_oF3,J3sep (N_ostp h) (N_oFn _) (N_oFn _) (N_oFn _) (N_oFn _) (N_oFn _) (N_oFn _)]
  let f b := N_osb b•e (cub (N_oba b) (N_obb b))
  have bg {b} (h:b<N_onb) (a:ℕ→ℕ) : B (f b) (e (N_oF3 a))=N_obg b (a 0) (a 1) (a 2) := by
    simp only [f,map_smul,LinearMap.smul_apply,smul_eq_mul]
    --> ⊢ N_osb b * (B (e (cub (N_oba b) (N_obb b)))) (e (N_oF3 a)) = N_obg b (a 0) (a 1) (a 2)
    rw [Be (boxni _ _) (N_oF3n _),N_obg]; refine congrArg _ (sum_congr rfl fun s m=>?_)
    --> s : ℕ;  m : s ∈ range N_ons
    --> ⊢ N_osw s * J3 (N_ost s) (cub (N_oba b) (N_obb b)) (N_oF3 a) = N_osw s * (N_oQm (N_obi b 0) 0 (a 0) s * N_oQm (N_obi b 1) 0 (a 1) s * N_oQm (N_obi b 2) 0 (a 2) s)
    have q k i (l:k<3:=by omega) : N_oQm (N_obi b k) 0 i s=Jd (N_ost s) (bx (N_oba b k) (N_obb b k)) (N_oF i) := by
      rw [N_oF,Jbh (N_ostp m) (N_ot0_f b h k l) (N_ofpp i)]; simp only [N_oQme,N_oQ,N_oPme,N_oP,N_oph,BH,N_oba,N_obb]; split_ifs <;> sr
    rw [q 0 _,q 1 _,q 2 _,cub,N_oF3,J3sep (N_ostp m) (bxni _ _) (bxni _ _) (bxni _ _) (N_oFn _) (N_oFn _) (N_oFn _)]
  let a k := vc (3+N_onv) N_ocf fun j=>e (N_oF3 (N_oia k j))
  let Y r := vc N_on (N_oY r) a
  let u i := if i<N_onb then f i else vc N_ln (N_oLC (i-N_onb)) fun b=>e (N_oF3 (N_oip b))
  have ga (b:ℕ→ℕ) l : B (e (N_oF3 b)) (a l)=N_oga (b 0) (b 1) (b 2) l := vc1 _ fun j _=>gi _ _
  have aa k l (h:k<N_on) (m:l≤ k) : B (a k) (a l)=N_oaa k l := by
    rw [N_oaa,vc2 B fun j _=>ga (N_oia k j) l]; split_ifs with q; /-> q : l ≤ k ∧ N_opb k = N_opb l  ⊢ ∑ i ∈ range (3 + N_onv), N_ocf i * N_oga (N_oia k i 0) (N_oia k i 1) (N_oia k i 2) l = ∑ i ∈ range (3 + N_onv), N_ocf i * N_oga (N_oia k i 0) (N_oia k i 1) (N_oia k i 2) l -/ rfl
    --> q : ¬(l ≤ k ∧ N_opb k = N_opb l)
    --> ⊢ ∑ i ∈ range (3 + N_onv), N_ocf i * N_oga (N_oia k i 0) (N_oia k i 1) (N_oia k i 2) l = 0
    refine sum_eq_zero fun i x=>mul_eq_zero_of_right _ (sum_eq_zero fun j y=>mul_eq_zero_of_right _ (sum_eq_zero fun s z=>?_))
    --> ye : ∀ {f : Space → ℝ}, Ni f → y✝ (e f) = ip f g
    --> H : ∀ (v : VV), 2 * y✝ v ≤ (N_otau - N_oeps) * KE g g + N_oka * ip g g + (B v) v;  i : ℕ
    --> x : i ∈ range (3 + N_onv);  j : ℕ;  y : j ∈ range (3 + N_onv);  s : ℕ;  z : s ∈ range N_ons
    --> ⊢ N_osw s * (N_oG (N_oia k i 0) (N_oia l j 0) s * N_oG (N_oia k i 1) (N_oia l j 1) s * N_oG (N_oia k i 2) (N_oia l j 2) s) = 0
    rw [mem_range] at x y z
    --> x : i < 3 + N_onv;  y : j < 3 + N_onv;  z : s < N_ons
    have p d (o:d<2) : N_opl k d%2=N_opl l d%2 ∨ N_oG (N_oia k i d) (N_oia l j d) s=0 := by
      obtain ⟨a,b⟩:=N_oc5_f k h i x d o; obtain ⟨c,f⟩:=N_oc5_f l (by omega) j y d o
      --> bg : ∀ {b : ℕ}, b < N_onb → ∀ (a : ℕ → ℕ), (B (f✝ b)) (e (N_oF3 a)) = N_obg b (a 0) (a 1) (a 2)
      --> ga : ∀ (b : ℕ → ℕ) (l : ℕ), (B (e (N_oF3 b))) (a✝ l) = N_oga (b 0) (b 1) (b 2) l
      --> a : N_oia k i d < N_onx;  b : N_ofl (N_oia k i d) 0 = N_opl k d;  c : N_oia l j d < N_onx
      --> f : N_ofl (N_oia l j d) 0 = N_opl l d
      rw [←b,←f]; /-> ⊢ N_ofl (N_oia k i d) 0 % 2 = N_ofl (N_oia l j d) 0 % 2 ∨ N_oG (N_oia k i d) (N_oia l j d) s = 0 -/ exact (N_oc4_f _ a _ c).imp id fun h=>h s z
    obtain v|v:=p 0 (by omega); swap; rw [v]; /-> v : N_oG (N_oia k i 0) (N_oia l j 0) s = 0  ⊢ N_osw s * (0 * N_oG (N_oia k i 1) (N_oia l j 1) s * N_oG (N_oia k i 2) (N_oia l j 2) s) = 0 -/ ring
    --> v : N_opl k 0 % 2 = N_opl l 0 % 2
    obtain v'|v':=p 1 (by omega); swap; rw [v']; /-> v' : N_oG (N_oia k i 1) (N_oia l j 1) s = 0  ⊢ N_osw s * (N_oG (N_oia k i 0) (N_oia l j 0) s * 0 * N_oG (N_oia k i 2) (N_oia l j 2) s) = 0 -/ ring
    --> v' : N_opl k 1 % 2 = N_opl l 1 % 2
    exact (q ⟨m,by simp only [N_opb,v,v']⟩).elim
  have yy r s : B (Y r) (Y s)=N_oyy r s := vc1 _ fun l h=>vc2 B fun k m=>by rw [←aa _ _ (max_lt m h) min_le_max,mxm (fun i j=>B (a i) (a j)) (sy _ _)]
  have Ga i l : B (u i) (a l)=N_oGa i l := by
    simp only [u,N_oGa]; split_ifs with h
    --> h : i < N_onb
    --> ⊢ (B (f i)) (a l) = ∑ j ∈ range (3 + N_onv), N_ocf j * N_obg i (N_oia l j 0) (N_oia l j 1) (N_oia l j 2)
    · exact vc1 _ fun j _=>bg h _
    --> h : ¬i < N_onb
    --> ⊢ (B (vc N_ln (N_oLC (i - N_onb)) fun b => e (N_oF3 (N_oip b)))) (a l) = ∑ a ∈ range N_ln, N_oLC (i - N_onb) a * N_oua a l
    · exact vc2 B fun b _=>ga _ _
  have Gu i b : B (u i) (e (N_oF3 (N_oip b)))=N_oGu i b := by
    simp only [u,N_oGu]; split_ifs with h
    --> h : i < N_onb  ⊢ (B (f i)) (e (N_oF3 (N_oip b))) = N_obg i (N_oip b 0) (N_oip b 1) (N_oip b 2)
    · exact bg h _
    --> h : ¬i < N_onb
    --> ⊢ (B (vc N_ln (N_oLC (i - N_onb)) fun b => e (N_oF3 (N_oip b)))) (e (N_oF3 (N_oip b))) = ∑ a ∈ range N_ln, N_oLC (i - N_onb) a * N_ouu a b
    · exact vc2 B fun b _=>gi _ _
  have Gg i j (l:j≤ i) : B (u i) (u j)=N_oGg i j := by
    rw [N_oGg]; split_ifs with h
    --> h : i < N_onb
    --> ⊢ (B (u i)) (u j) = N_osb i * (N_osb j * ∑ s ∈ range N_ons, N_osw s * (N_oBm (N_obi i 0) 0 (N_obi j 0) s * N_oBm (N_obi i 1) 0 (N_obi j 1) s * N_oBm (N_obi i 2) 0 (N_obi j 2) s))
    · have h':=l.trans_lt h
      --> h' : j < N_onb
      simp only [u,h,h',if_true,f,map_smul,LinearMap.smul_apply,smul_eq_mul]
      --> ⊢ N_osb j * (N_osb i * (B (e (cub (N_oba i) (N_obb i)))) (e (cub (N_oba j) (N_obb j)))) = …
      rw [Be (boxni _ _) (boxni _ _),mul_left_comm]; refine congrArg _ (congrArg _ (sum_congr rfl fun s m=>?_))
      --> s : ℕ;  m : s ∈ range N_ons
      --> ⊢ N_osw s * J3 (N_ost s) (cub (N_oba i) (N_obb i)) (cub (N_oba j) (N_obb j)) = …
      have q k (l:k<3:=by omega) := Jbb (N_ostp m) (N_ot0_f i h k l) (N_ot0_f j h' k l)
      --> q : ∀ (k : ℕ), autoParam (k < 3) N_okey._auto_1_26 → Jd (N_ost s) (bx (N_oba i k) (N_obb i k)) (bx (N_oba j k) (N_obb j k)) = bbx (N_ost s) (N_oba i k) (N_obb i k) (N_oba j k) (N_obb j k)
      rw [cub,cub,J3sep (N_ostp m) (bxni _ _) (bxni _ _) (bxni _ _) (bxni _ _) (bxni _ _) (bxni _ _),q 0,q 1,q 2]; /-> ⊢ N_osw s * (bbx (N_ost s) (N_oba i 0) (N_obb i 0) (N_oba j 0) (N_obb j 0) * bbx (N_ost s) (N_oba i 1) (N_obb i 1) (N_oba j 1) (N_obb j 1) * bbx (N_ost s) (N_oba i 2) (N_obb i 2) (N_oba j 2) (N_obb j 2)) = … -/ simp only [N_oBme,N_oB,N_oba,N_obb]
    --> h : ¬i < N_onb  ⊢ (B (u i)) (u j) = ∑ b ∈ range N_ln, N_oLC (i - N_onb) b * N_oGu j b
    · rw [sy,show u i=_ from if_neg h]; /-> ⊢ (B (u j)) (vc N_ln (N_oLC (i - N_onb)) fun b => e (N_oF3 (N_oip b))) = … -/ exact vc1 _ fun b _=>Gu j b
  have ya k (h:k<N_on) : y (a k)=0 := by rw [←z k h,N_oaop h w]; /-> ⊢ y (a k) = ∑ j ∈ range (3 + N_onv), N_ocf j * ip (N_oF3 (N_oia k j)) g -/ exact vc1 y fun j _=>ye (N_oF3n _)
  have yY r : y (Y r)=0 := (vc1 y ya).trans (by simp)
  have G := gram B y sy H u (fun i=>vc (N_ork i) (N_oX i) Y) (fun i=>(vc1 y fun r _=>yY r).trans (by simp)) N_oc9_f fun i _ j _=>by
    --> i : ℕ;  x✝¹ : i < N_onb + N_lm;  j : ℕ;  x✝ : j < N_onb + N_lm
    --> ⊢ dl i j - N_oGg (max i j) (min i j) + ∑ r ∈ range (N_ork i), N_oX i r * N_oHh j r = dl i j - (B (u i)) (u j) + (B (vc (N_ork i) (N_oX i) Y)) (2 • u j - vc (N_ork j) (N_oX j) Y)
    beta_reduce
    rw [←Gg _ _ min_le_max,mxm (fun i j=>B (u i) (u j)) (sy _ _)]; refine congrArg _ (Eq.symm (vc2 B fun r _=>?_))
    --> r : ℕ;  x✝ : r < N_ork i  ⊢ (B (Y r)) (2 • u j - vc (N_ork j) (N_oX j) Y) = N_oHh j r
    rw [map_sub,map_smul,sy,sy (Y r),vc2 B fun s _=>yy s r,vc1 (B (u j)) fun l _=>Ga j l]; /-> ⊢ 2 • ∑ i ∈ range N_on, N_oY r i * N_oGa j i - ∑ i ∈ range (N_ork j), N_oX j i * N_oyy i r = N_oHh j r -/ rfl
  --> G : ∑ i ∈ range (N_onb + N_lm), y (u i) ^ 2 ≤ (N_otau - N_oeps) * KE g g + N_oka * ip g g
  have y1 i (h:i∈range N_onb) : y (u i)^2=(N_osb i*ip (cub (N_oba i) (N_obb i)) g)^2 := by simp only [u,mem_range.1 h,if_true,f,map_smul,ye (boxni _ _),smul_eq_mul]
  have y2 i : y (u (N_onb+i))=∑p∈range N_lm,N_oL i p*ip (N_lorb p) g := by
    rw [show u (N_onb+i)=_ from if_neg (by omega),vc1 y fun b h=>(ye (N_oF3n _)).trans (congrArg (ip · g) (N_oipe h))]
    --> ⊢ ∑ i_1 ∈ range N_ln, N_oLC (N_onb + i - N_onb) i_1 * ip (N_lgf i_1) g = …
    simp only [Nat.add_sub_cancel_left,N_oLC,mvv,N_lorb,ipl N_lgw w fun _ _=>rfl]
  rw [sum_range_add,sum_congr rfl y1] at G; simp only [y2] at G
  --> G : ∑ x ∈ range N_onb, (N_osb x * ip (cub (N_oba x) (N_obb x)) g) ^ 2 + ∑ x ∈ range N_lm, (∑ p ∈ range N_lm, N_oL x p * ip (N_lorb p) g) ^ 2 ≤ …
  simp only [AF,N_oVV] at T ⊢; /-> T : N_oka * ip g g ≤ (N_oeps * KE g g + ∫ (x : Space), GV N_onv N_ovc N_ovt (fun j => N_nz (N_ovA j)) x * (g x * g x)) + …  ⊢ … ≤ N_otau * KE g g + ∫ (x : Space), GV N_onv N_ovc N_ovt (fun j => N_nz (N_ovA j)) x * (g x * g x) -/ linear_combination G+T
lemma N_oone : One' N_lm N_lorb N_lh N_otau N_oVV := oneb (A:=N_oA) (S:=N_oS) (L:=N_oL) N_ogw N_low N_oVb
  (fun k a l b=>by rw [N_oaop a (N_ogw l),←N_oit3 b]; /-> ⊢ N_oA k l = ∑ j ∈ range (3 + N_onv), N_ocf j * ip (N_oF3 (N_oia k j)) (N_oF3 (N_oia l 3)) -/ simp only [N_oA,←N_ooie])
  (fun p l h=>(ipl N_lgw (N_ogw l) fun a k=>by rw [←N_oipe k,←N_oit3 h,←N_ooie,N_oSu]).symm) N_oc6_f (by norm_num) N_oc8_f N_okey

lemma N_pomp {u} (h:0≤ u) : 0<GS N_lnk N_lkw N_lkt u := by
  obtain ⟨a,b,c,d⟩:=N_pp2_f
  --> a : 0 < N_po0;  b : 0 < N_po1;  c : ∀ i < N_pK, 0 < N_po i
  --> d : ∀ j < N_lnk, 0 ≤ N_lkt j ∨ 0 ≤ N_lkw j
  obtain k|k:=le_total u (N_pg 0)
  --> k : u ≤ N_pg 0
  · exact a.trans_le (GSm 0 h k)
  --> k : N_pg 0 ≤ u
  obtain k|⟨i,k,x,y⟩:=cover N_pg k N_pK
  --> k : N_pg N_pK ≤ u
  · exact b.trans_le (GSt d (exp_pos _).le k)
  --> i : ℕ;  k : i < N_pK;  x : N_pg i ≤ u;  y : u ≤ N_pg (i + 1)
  · exact (c i k).trans_le (GSm _ x y)
lemma N_pome {r} (h:0< r) : 1/GS N_lnk N_lkw N_lkt (r^2)-N_pec≤GS N_pnw N_pww N_pwt (r^2)+1/r+0/r^2 := by
  obtain ⟨a,b,c,d⟩:=N_pp2_f
  --> a : 0 < N_po0;  b : 0 < N_po1;  c : ∀ i < N_pK, 0 < N_po i
  --> d : ∀ j < N_lnk, 0 ≤ N_lkt j ∨ 0 ≤ N_lkw j
  exact rad (g:=N_pg) (d:=fun i=>1/N_po i-N_pec) (K:=N_pK) ⟨N_pr2_f.1,le_rfl,by simpa only [Nat.cast_zero,Nat.cast_one,Nat.min_zero,min_eq_right (zero_le_one' ℝ)] using N_pr2_f.2.2⟩ (d0:=1/N_po0-N_pec) (d1:=1/N_po1-N_pec) (fun _=>exp_pos _) h (fun k=>sub_le_sub_right (one_div_le_one_div_of_le a (GSm 0 (sq_nonneg _) k)) _)
    (fun k=>sub_le_sub_right (one_div_le_one_div_of_le b (GSt d (exp_pos _).le k)) _) fun i k x y=>sub_le_sub_right (one_div_le_one_div_of_le (c i k) (GSm _ x y)) _
lemma N_pscr (x) : ∑B∈range N_na,GS N_pn (N_prw B) N_put (‖x-zp (N_nz B)‖^2)= -N_oVV x+∑k∈range N_pnw,N_pw k*∑s∈range N_pns,N_pq k s*g3 (N_pa k) (N_pb k s) (‖x-zp (N_nz (N_pA s))‖^2) := by
  refine (mask (A:=N_puA) (fun j h=>?_) N_puw N_put N_nz x).trans ?_
  --> j : ℕ;  h : j < N_pn  ⊢ N_puA j < N_na
  · unfold N_puA; split_ifs with k
    --> k : j < N_onv  ⊢ N_ovA j < N_na
    · exact (N_oa1_f.2.2 j k).2
    --> k : ¬j < N_onv  ⊢ N_pA ((j - N_onv) % N_pns) < N_na
    · exact N_pp1_f.2 _ (Nat.mod_lt _ (Nat.pos_of_ne_zero fun z=>k (by simpa [N_pn,z] using h)))
  --> ⊢ GV N_pn N_puw N_put (fun j => N_nz (N_puA j)) x = …
  rw [GV,N_pn,sum_range_add]; refine congrArg₂ _ ?_ ?_
  --> ⊢ ∑ x_1 ∈ range N_onv, N_puw x_1 * G3 (N_put x_1) x (zp (N_nz (N_puA x_1))) = -N_oVV x
  · rw [N_oVV,GV,←sum_neg_distrib]; refine sum_congr rfl fun j m=>?_; /-> j : ℕ;  m : j ∈ range N_onv  ⊢ N_puw j * G3 (N_put j) x (zp (N_nz (N_puA j))) = -(N_ovc j * G3 (N_ovt j) x (zp (N_nz (N_ovA j)))) -/ simp [N_puw,N_put,N_puA,mem_range.1 m]
  --> ⊢ ∑ x_1 ∈ range (N_pnw * N_pns), N_puw (N_onv + x_1) * G3 (N_put (N_onv + x_1)) x (zp (N_nz (N_puA (N_onv + x_1)))) = …
  · simp only [mul_sum]; rw [←sdm]; sc; simp [N_puw,N_put,N_puA,N_psw,N_pst,g3,G3]; /-> x✝¹ : ℕ;  x✝ : x✝¹ ∈ range (N_pnw * N_pns)  ⊢ (long) -/ ring
lemma N_pons (x:Fin N_N→Space) : ∑i,∑B∈range N_na,GS N_pn (N_prw B) N_put (‖x i-zp (N_nz B)‖^2)+∑i,N_oVV (x i)+∑i,∑j∈Iio i,GW N_pnw N_pww N_pwt (x i,x j)≤N_pc := by
  have e u : GS N_pnw N_pww N_pwt u= -∑k∈range N_pnw,N_pw k*g3 (N_pa k) (N_pa k) u := by simp only [GS,N_pww,N_pwt,g3]; /-> ⊢ ∑ j ∈ range N_pnw, -(N_pw j * √(π / (N_pa j + N_pa j)) ^ 3) * rexp (-(N_pa j * N_pa j / (N_pa j + N_pa j)) * u) = -∑ k ∈ range N_pnw, N_pw k * (√(π / (N_pa k + N_pa k)) ^ 3 * rexp (-(N_pa k * N_pa k / (N_pa k + N_pa k)) * u)) -/ sr
  have := onsum x (w:=N_pw) (a:=N_pa) (b:=N_pb) N_pq (fun s=>zp (N_nz (N_pA s))) N_pp1_f.1
  --> this : ∑ i, ∑ k ∈ range N_pnw, N_pw k * ∑ s ∈ range N_pns, N_pq k s * g3 (N_pa k) (N_pb k s) (‖x i - zp (N_nz (N_pA s))‖ ^ 2) - ∑ k ∈ range N_pnw, N_pw k * ((↑N_N * g3 (N_pa k) (N_pa k) 0 + ∑ s ∈ range N_pns, ∑ r ∈ range N_pns, N_pq k s * N_pq k r * g3 (N_pb k s) (N_pb k r) (‖zp (N_nz (N_pA s)) - zp (N_nz (N_pA r))‖ ^ 2)) / 2) ≤ ∑ i, ∑ j < i, ∑ k ∈ range N_pnw, N_pw k * g3 (N_pa k) (N_pa k) (‖x i - x j‖ ^ 2)
  simp only [zpn,sq_abs] at this
  --> this : … - ∑ x ∈ range N_pnw, N_pw x * ((↑N_N * g3 (N_pa x) (N_pa x) 0 + ∑ x_1 ∈ range N_pns, ∑ x_2 ∈ range N_pns, N_pq x x_1 * N_pq x x_2 * g3 (N_pb x x_1) (N_pb x x_2) ((N_nz (N_pA x_1) - N_nz (N_pA x_2)) ^ 2)) / 2) ≤ …
  simp only [N_pscr,GW,e,sum_add_distrib,sum_neg_distrib,N_pc]; linear_combination this

lemma N_zSKme (a b c d) : N_zSKm a b c d=N_zSK a b c d := …  -- left out, as it's much like another proof

lemma N_zTKme (a b c d) : N_zTKm a b c d=N_zTK a b c d := …  -- left out, as it's much like another proof

lemma N_zSke (a b c d) : ∑g∈range 4,∑k∈range (N_zSn g),N_zSb g k a b*N_zSb g k c d=N_zSk a b c d := by
  rw [sum_eq_single_of_mem _ (mem_range.2 (xr4 (N_lsy a) (N_lsy b))) fun g _ h=>sum_eq_zero fun k _=>by simp only [N_zSb,h.symm,false_and,if_false,zero_mul]]
  --> ⊢ ∑ x ∈ range (N_zSn (xr (N_lsy a) (N_lsy b))), N_zSb (xr (N_lsy a) (N_lsy b)) x a b * N_zSb (xr (N_lsy a) (N_lsy b)) x c d = N_zSk a b c d
  simp only [N_zSk,N_zSKme,N_zSK,N_zSb,true_and]
  by_cases h:xr (N_lsy c) (N_lsy d)=xr (N_lsy a) (N_lsy b)
  --> h : xr (N_lsy c) (N_lsy d) = xr (N_lsy a) (N_lsy b)  ⊢ (long)
  · by_cases p:1<N_zac a+N_zac b <;> by_cases q:1<N_zac c+N_zac d <;> simp only [h,p,q] <;> simp [mul_comm]
  --> h : ¬xr (N_lsy c) (N_lsy d) = xr (N_lsy a) (N_lsy b)  ⊢ (long)
  · simp [h,Ne.symm h]

lemma N_zTke (a b c d) : ∑g∈range 4,∑k∈range (N_zTn g),N_zTb g k a b*N_zTb g k c d=N_zTk a b c d := by
  rw [sum_eq_single_of_mem _ (mem_range.2 (xr4 (N_lsy a) (N_lsy b))) fun g _ h=>sum_eq_zero fun k _=>by simp only [N_zTb,h.symm,false_and,if_false,zero_mul]]
  --> ⊢ ∑ x ∈ range (N_zTn (xr (N_lsy a) (N_lsy b))), N_zTb (xr (N_lsy a) (N_lsy b)) x a b * N_zTb (xr (N_lsy a) (N_lsy b)) x c d = N_zTk a b c d
  simp only [N_zTk,N_zTKme,N_zTK,N_zTb,true_and]
  by_cases h:xr (N_lsy c) (N_lsy d)=xr (N_lsy a) (N_lsy b)
  --> h : xr (N_lsy c) (N_lsy d) = xr (N_lsy a) (N_lsy b)  ⊢ (long)
  · by_cases p:1<N_zac a+N_zac b <;> by_cases q:1<N_zac c+N_zac d <;> simp only [h,p,q] <;> simp [mul_comm]
  --> h : ¬xr (N_lsy c) (N_lsy d) = xr (N_lsy a) (N_lsy b)  ⊢ (long)
  · simp [h,Ne.symm h]

lemma N_zWe (b) (h:b<8) (I) (i:I<N_zn b) (J) : N_zW b I J=∑k∈range (N_zn b),(∑l∈range (N_zn b),N_zar b I l*N_zyr b k l)*N_zar b J k :=
  natmm (N_za b I) (N_za b J) (N_zc0 b I) (N_zy b) N_zsa N_zsz fun k l=>⟨N_zz5_f b h I i k l,if_pos ⟨i,l⟩⟩
lemma N_zbaz : Baz N_lm N_lorb N_zZ0 fun z=>1/GW N_lnk N_lkw N_lkt z := by
  refine baz (sy:=N_lsy) (n:=N_zn) (P:=N_zp) (Q:=N_zq) (ix:=N_zI) (s:=N_zs) (d:=N_zd) (O:=N_zO) N_low (GWc _ _ _) (fun z=>N_pomp (sq_nonneg _)) (fun p a q b r c s d=>N_lher p a r c q b s d)
    (fun p a q b r c s d=>⟨(N_lher q b s d p a r c).e.symm.trans ((N_lher p a r c q b s d).sw (GWs _ _ _)).e,fun h=>if_neg (xrp h).1⟩)
    (fun p a q b r c s d=>⟨add_comm _ _,fun h=>?_⟩) N_zz3_f N_zz4_f fun b h=>blk1 (a:=N_zar b) (y:=N_zyr b) (W:=N_zW b) (fun i j=>by simp only [N_zar,N_za,max_comm,min_comm]) (fun i j=>by simp only [N_zyr,N_zy,max_comm,min_comm]) (fun I i J _=>N_zWe b h I i J) (N_zz6_f b h) (by norm_num)
  --> p : ℕ;  a : p < N_lm;  q : ℕ;  b : q < N_lm;  r : ℕ;  c : r < N_lm;  s : ℕ;  d : s < N_lm
  --> h : xr (N_lsy p) (N_lsy q) ≠ xr (N_lsy r) (N_lsy s)
  --> ⊢ (fun p q r s => N_zZ0 p q r s + N_zZ0 q p s r) p q r s = 0
  have k p q r s (a:p<N_lm) (c:r<N_lm) (h:xr (N_lsy p) (N_lsy q)≠xr (N_lsy r) (N_lsy s)) : N_zZ0 p q r s=0 := by
    rw [N_zZ0,N_zSk,if_neg fun k=>(xrp h).2.1 k.1,N_zTk,if_neg fun k=>(xrp h).2.1 k.1,N_zTk,if_neg fun k=>(xrp h).2.2 k.1,dle]
    --> ⊢ 0 - 0 - 2 * 0 - (if q = s then 1 else 0) * N_zA p r = 0
    obtain e|e:=N_zz1_f.2.2.2 p a r c
    --> e : N_lsy p = N_lsy r
    · rw [if_neg fun k=>h (by rw [e,k])]; /-> ⊢ 0 - 0 - 2 * 0 - 0 * N_zA p r = 0 -/ ring
    --> e : N_zA p r = 0
    · rw [e]; ring
  beta_reduce; /-> ⊢ N_zZ0 p q r s + N_zZ0 q p s r = 0 -/ rw [k p q r s a c h,k q p s r b d (by rwa [xrs,xrs (N_lsy s)]),add_zero]
lemma N_lower {f} (st:(molecule N_N 4 nitrogen).IsState f) : N_lo≤(molecule N_N 4 nitrogen).energy f := by
  have C := mkCert (N:=N_N) (m:=N_lm) N_zSn N_zTn N_zc N_zl N_zSb N_zTb N_zz1_f.1
  simp only [N_zSke,N_zTke] at C
  have vc : Continuous fun z=>1/GW N_lnk N_lkw N_lkt z := continuous_const.div (GWc _ _ _) fun z=>(N_pomp (sq_nonneg _)).ne'
  have A := mbv (h:=N_lh) (Z:=N_zZ0) C (psdc N_zz2_f fun p q=>by simp only [←N_zSke,←N_zTke,N_zA]; rw [s3c N_zSn,s3c N_zTn]; simp only [sum_add_distrib,←mul_sum]) (fun p=>(N_low p).n) N_obes N_oVb vc N_oone N_zbaz st.1 st.2.1 st.2.2.1
  --> A : 0 ≤ ((∑ g ∈ range 4, ∑ k ∈ range (N_zSn g), N_zc g k ^ 2 + N_zv * ↑N_N) * ∫ (x : Fin N_N → Space), f x ^ 2) + ∑ i, ((N_otau * Ki f i + ∫ (x : Fin N_N → Space), N_oVV (x i) * f x ^ 2) + ∑ j < i, ∫ (x : Fin N_N → Space), 1 / GW N_lnk N_lkw N_lkt (x i, x j) * f x ^ 2)
  refine N_zfin_f.trans (le_trans (le_of_eq ?_) (lowfin N_nuc st (g:=fun B=>GS N_pn (N_prw B) N_put) (GVc _ _ _ _) vc (GWc N_pnw N_pww N_pwt) (fun _=>GSc _ _ _) A (fun x y h=>N_pome h)
    (fun B h=>⟨(N_pr1_f B h).2.1,fun r p=>radc (g:=N_g) (K:=12000) (N_pr1_f B h) N_gp p⟩) N_pr3_f N_pons))
  --> ⊢ N_en + ↑N_N * ∑ B ∈ range N_na, N_prc B - ↑N_N * (↑N_N - 1) / 2 * N_pec - N_pc - (∑ g ∈ range 4, ∑ k ∈ range (N_zSn g), N_zc g k ^ 2 + N_zv * ↑N_N) = nuclearRepulsion nitrogen + ↑N_N * ∑ B ∈ range N_na, N_prc B - ↑N_N * (↑N_N - 1) / 2 * N_pec - N_pc - (∑ g ∈ range 4, ∑ k ∈ range (N_zSn g), N_zc g k ^ 2 + N_zv * ↑N_N)
  rw [N_ene]

lemma N_upap (i) : 0<N_upa i := by unfold N_upa; /-> ⊢ 0 < max (N_upr i) (1 / 1024) -/ positivity
def N_ugf (i:ℕ) := gd (N_upa i) (N_cz (N_upl i 3)) (N_upl i) 0 0 0
lemma N_ugw (i) : W1 (N_ugf i) := gdW (N_upap i) _ _ _ _ _

def N_uF (i:ℕ) := hs (N_ufp i) (N_ufz i) (N_ufn i) (N_ufE i)
lemma N_ufpp (i) : 0<N_ufp i := by unfold N_ufp N_ufa N_ufb; /-> ⊢ 0 < max (N_ufr i 0) (1 / 1024) + max (N_ufr i 1) 0 -/ positivity
lemma N_uFn (i) : Ni (N_uF i) := (hspg _ _ _ _).ni (N_ufpp i)
lemma N_uFe {i a l z b m w d} (h:N_uok i a l z b m w d=1) : N_uF i=deriv^[d] (fun x=>pr a l (N_cz z) x*pr b m (N_cz w) x) ∧ N_ufp i=a+b := by
  obtain ⟨rfl,rfl,rfl,rfl,rfl,rfl,rfl⟩:=ite1 h; /-> h : N_uok i (N_ufa i) (N_ufl i 0) (N_ufl i 3) (N_ufb i) (N_ufl i 1) (N_ufl i 4) (N_ufl i 2) = 1  ⊢ (N_uF i = deriv^[N_ufl i 2] fun x => pr (N_ufa i) (N_ufl i 0) (N_cz (N_ufl i 3)) x * pr (N_ufb i) (N_ufl i 1) (N_cz (N_ufl i 4)) x) ∧ N_ufp i = N_ufa i + N_ufb i -/ exact ⟨prpr (N_ufpp i) _ _ _ _ _,rfl⟩
lemma N_uOoe (i j) : N_uOo i j=∫x,N_uF i x*N_uF j x := (hshs (add_pos (N_ufpp i) (N_ufpp j)) _ _ _ _ _ _).symm
lemma N_uKke {t i j} (a:0<N_ufp i+2*t) (b:0<N_ufp j+2*t) : N_uKk t i j=J1 t (N_uF i) (N_uF j) := (Jhs (N_ufpp i) (N_ufpp j) a b _ _ _ _ _ _).symm
def N_uF3 (a:ℕ→ℕ) := sep (N_uF (a 0)) (N_uF (a 1)) (N_uF (a 2))
lemma N_uF3n (a) : Ni (N_uF3 a) := (N_uFn _).sep (N_uFn _) (N_uFn _)
lemma N_uF3i (a b) : ip (N_uF3 a) (N_uF3 b)=N_uOo (a 0) (b 0)*N_uOo (a 1) (b 1)*N_uOo (a 2) (b 2) := by
  simpa only [J3,Jd,if_true,N_uOoe,ip,N_uF3] using J3sep le_rfl (N_uFn (a 0)) (N_uFn (a 1)) (N_uFn (a 2)) (N_uFn (b 0)) (N_uFn (b 1)) (N_uFn (b 2))

def N_uorb (p:ℕ) := lc N_un (N_uC p) N_ugf
lemma N_uow (p) : W1 (N_uorb p) := lcW (fun i _=>N_ugw i) _

lemma N_uZ0me (a b c d) : N_uZ0m a b c d=N_uZ0 a b c d := …  -- left out, as it's much like another proof

lemma N_uR0me (a b c d) : N_uR0m a b c d=N_uR0 a b c d := …  -- left out, as it's much like another proof

lemma N_uR1me (a b c d) : N_uR1m a b c d=N_uR1 a b c d := …  -- left out, as it's much like another proof

lemma N_uR2me (a b c d) : N_uR2m a b c d=N_uR2 a b c d := …  -- left out, as it's much like another proof

lemma N_uR3me (a b c d) : N_uR3m a b c d=N_uR3 a b c d := …  -- left out, as it's much like another proof

lemma N_uR4me (a b c d) : N_uR4m a b c d=N_uR4 a b c d := …  -- left out, as it's much like another proof

lemma N_uh0 {a b c d} (ha:a<N_un) (hb:b≤ a) (hc:c<N_un) (hd:d≤ c) : HE (GW N_unk N_ukw N_ukt) (N_ugf a) (N_ugf b) (N_ugf c) (N_ugf d) (N_uR0 a b c d) ∧ (xr (N_upb a) (N_upb b)≠xr (N_upb c) (N_upb d) → N_uR0 a b c d=0) := by
  have A {a b} (ha:a<N_un) (hb:b≤ a) k (hk:k<3) : N_uF (N_upx a b k+if k=2 then N_unx else 0)=(fun x=>pr (N_upa a) (N_upl a k) (N_cz (N_upc a k)) x*pr (N_upa b) (N_upl b k) (N_cz (N_upc b k)) x) ∧ ∀t∈range N_unk,0<N_ufp (N_upx a b k+if k=2 then N_unx else 0)+2*N_ukt t := by
    obtain h|h:=(N_ue1_f a ha b (by omega) k hk).2 <;> rw [(N_uFe h).1,(N_uFe h).2] <;> exact ⟨by ext; simp [mul_comm],fun t m=>by linarith [N_ue2_f a ha t (mem_range.1 m),N_ue2_f b (by omega) t (mem_range.1 m)]⟩
  have x:=A ha hb 0 (by omega); have y:=A ha hb 1 (by omega); have z:=A ha hb 2 (by omega)
  --> x : (N_uF (N_upx a b 0 + if 0 = 2 then N_unx else 0) = fun x => pr (N_upa a) (N_upl a 0) (N_cz (N_upc a 0)) x * pr (N_upa b) (N_upl b 0) (N_cz (N_upc b 0)) x) ∧ ∀ t ∈ range N_unk, 0 < N_ufp (N_upx a b 0 + if 0 = 2 then N_unx else 0) + 2 * N_ukt t
  --> y : (N_uF (N_upx a b 1 + if 1 = 2 then N_unx else 0) = fun x => pr (N_upa a) (N_upl a 1) (N_cz (N_upc a 1)) x * pr (N_upa b) (N_upl b 1) (N_cz (N_upc b 1)) x) ∧ ∀ t ∈ range N_unk, 0 < N_ufp (N_upx a b 1 + if 1 = 2 then N_unx else 0) + 2 * N_ukt t
  --> z : (N_uF (N_upx a b 2 + if 2 = 2 then N_unx else 0) = fun x => pr (N_upa a) (N_upl a 2) (N_cz (N_upc a 2)) x * pr (N_upa b) (N_upl b 2) (N_cz (N_upc b 2)) x) ∧ ∀ t ∈ range N_unk, 0 < N_ufp (N_upx a b 2 + if 2 = 2 then N_unx else 0) + 2 * N_ukt t
  have x':=A hc hd 0 (by omega); have y':=A hc hd 1 (by omega); have z':=A hc hd 2 (by omega)
  --> x' : (N_uF (N_upx c d 0 + if 0 = 2 then N_unx else 0) = fun x => pr (N_upa c) (N_upl c 0) (N_cz (N_upc c 0)) x * pr (N_upa d) (N_upl d 0) (N_cz (N_upc d 0)) x) ∧ ∀ t ∈ range N_unk, 0 < N_ufp (N_upx c d 0 + if 0 = 2 then N_unx else 0) + 2 * N_ukt t
  --> y' : (N_uF (N_upx c d 1 + if 1 = 2 then N_unx else 0) = fun x => pr (N_upa c) (N_upl c 1) (N_cz (N_upc c 1)) x * pr (N_upa d) (N_upl d 1) (N_cz (N_upc d 1)) x) ∧ ∀ t ∈ range N_unk, 0 < N_ufp (N_upx c d 1 + if 1 = 2 then N_unx else 0) + 2 * N_ukt t
  --> z' : (N_uF (N_upx c d 2 + if 2 = 2 then N_unx else 0) = fun x => pr (N_upa c) (N_upl c 2) (N_cz (N_upc c 2)) x * pr (N_upa d) (N_upl d 2) (N_cz (N_upc d 2)) x) ∧ ∀ t ∈ range N_unk, 0 < N_ufp (N_upx c d 2 + if 2 = 2 then N_unx else 0) + 2 * N_ukt t
  clear A
  simp only [N_upc,Nat.reduceEqDiff,if_true,if_false,add_zero,N_cz0] at x y z x' y' z'
  --> x : (N_uF (N_upx a b 0) = fun x => pr (N_upa a) (N_upl a 0) 0 x * pr (N_upa b) (N_upl b 0) 0 x) ∧ ∀ t ∈ range N_unk, 0 < N_ufp (N_upx a b 0) + 2 * N_ukt t
  --> y : (N_uF (N_upx a b 1) = fun x => pr (N_upa a) (N_upl a 1) 0 x * pr (N_upa b) (N_upl b 1) 0 x) ∧ ∀ t ∈ range N_unk, 0 < N_ufp (N_upx a b 1) + 2 * N_ukt t
  --> z : (N_uF (N_upx a b 2 + N_unx) = fun x => pr (N_upa a) (N_upl a 2) (N_cz (N_upl a 3)) x * pr (N_upa b) (N_upl b 2) (N_cz (N_upl b 3)) x) ∧ ∀ t ∈ range N_unk, 0 < N_ufp (N_upx a b 2 + N_unx) + 2 * N_ukt t
  --> x' : (N_uF (N_upx c d 0) = fun x => pr (N_upa c) (N_upl c 0) 0 x * pr (N_upa d) (N_upl d 0) 0 x) ∧ ∀ t ∈ range N_unk, 0 < N_ufp (N_upx c d 0) + 2 * N_ukt t
  --> y' : (N_uF (N_upx c d 1) = fun x => pr (N_upa c) (N_upl c 1) 0 x * pr (N_upa d) (N_upl d 1) 0 x) ∧ ∀ t ∈ range N_unk, 0 < N_ufp (N_upx c d 1) + 2 * N_ukt t
  --> z' : (N_uF (N_upx c d 2 + N_unx) = fun x => pr (N_upa c) (N_upl c 2) (N_cz (N_upl c 3)) x * pr (N_upa d) (N_upl d 2) (N_cz (N_upl d 3)) x) ∧ ∀ t ∈ range N_unk, 0 < N_ufp (N_upx c d 2 + N_unx) + 2 * N_ukt t
  have O {i t} (h:0<N_ufp i+2*t) : OK t (N_uF i) := (hspg _ _ _ _).ok (N_ufpp i) h
  have E : N_uR0 a b c d=∑t∈range N_unk,N_ukw t*(J1 (N_ukt t) (N_uF (N_upx a b 0)) (N_uF (N_upx c d 0))*J1 (N_ukt t) (N_uF (N_upx a b 1)) (N_uF (N_upx c d 1))*J1 (N_ukt t) (N_uF (N_upx a b 2+N_unx)) (N_uF (N_upx c d 2+N_unx))) := by
    refine sum_congr rfl fun t m=>?_
    --> t : ℕ;  m : t ∈ range N_unk
    --> ⊢ N_uTX (max (N_upx a b 0) (N_upx c d 0)) (min (N_upx a b 0) (N_upx c d 0)) t * N_uTX (max (N_upx a b 1) (N_upx c d 1)) (min (N_upx a b 1) (N_upx c d 1)) t * N_uZ0m (max (N_upx a b 2) (N_upx c d 2)) 0 (min (N_upx a b 2) (N_upx c d 2)) t = …
    rw [N_uZ0me,N_uZ0,mxm (fun i j=>N_uZ1 i j t) (by simp only [N_uZ1,N_uKke (z.2 t m) (z'.2 t m),N_uKke (z'.2 t m) (z.2 t m),J1s (O (z.2 t m)) (O (z'.2 t m))])]
    --> ⊢ … * N_uZ1 (N_upx a b 2) (N_upx c d 2) t = …
    have X {i j} (a:0<N_ufp i+2*N_ukt t) (b:0<N_ufp j+2*N_ukt t) : N_uTX (max i j) (min i j) t=J1 (N_ukt t) (N_uF i) (N_uF j) := by
      rw [N_uTX,if_pos min_le_max,mxm (N_uKk (N_ukt t)) (by rw [N_uKke a b,N_uKke b a,J1s (O a) (O b)]),N_uKke a b]
    rw [N_uZ1,X (x.2 t m) (x'.2 t m),X (y.2 t m) (y'.2 t m),N_uKke (z.2 t m) (z'.2 t m)]; /-> ⊢ … * (N_ukw t * …) = N_ukw t * (J1 (N_ukt t) (N_uF (N_upx a b 0)) (N_uF (N_upx c d 0)) * J1 (N_ukt t) (N_uF (N_upx a b 1)) (N_uF (N_upx c d 1)) * J1 (N_ukt t) (N_uF (N_upx a b 2 + N_unx)) (N_uF (N_upx c d 2 + N_unx))) -/ ring
  rw [E]; constructor
  --> ⊢ HE (GW N_unk N_ukw N_ukt) (N_ugf a) (N_ugf b) (N_ugf c) (N_ugf d) (∑ t ∈ range N_unk, N_ukw t * (J1 (N_ukt t) (N_uF (N_upx a b 0)) (N_uF (N_upx c d 0)) * J1 (N_ukt t) (N_uF (N_upx a b 1)) (N_uF (N_upx c d 1)) * J1 (N_ukt t) (N_uF (N_upx a b 2 + N_unx)) (N_uF (N_upx c d 2 + N_unx))))
  · refine (HI.sum _ fun t m=>(sepJ (O (x.2 t m)) (O (y.2 t m)) (O (z.2 t m)) (O (x'.2 t m)) (O (y'.2 t m)) (O (z'.2 t m))).cm (N_ukw t)).cg (fun w=>?_) rfl
    --> w : Space × Space
    --> ⊢ GW N_unk N_ukw N_ukt w * (N_ugf a w.1 * N_ugf b w.1 * (N_ugf c w.2 * N_ugf d w.2)) = ∑ i ∈ range N_unk, N_ukw i * (G3 (N_ukt i) w.1 w.2 * (sep (N_uF (N_upx a b 0)) (N_uF (N_upx a b 1)) (N_uF (N_upx a b 2 + N_unx)) w.1 * sep (N_uF (N_upx c d 0)) (N_uF (N_upx c d 1)) (N_uF (N_upx c d 2 + N_unx)) w.2))
    simp only [x.1,y.1,z.1,x'.1,y'.1,z'.1,N_ugf,gd,sep,GW,GS,G3,Function.iterate_zero,id]; sr
  --> ⊢ … → ∑ t ∈ range N_unk, N_ukw t * (J1 (N_ukt t) (N_uF (N_upx a b 0)) (N_uF (N_upx c d 0)) * J1 (N_ukt t) (N_uF (N_upx a b 1)) (N_uF (N_upx c d 1)) * J1 (N_ukt t) (N_uF (N_upx a b 2 + N_unx)) (N_uF (N_upx c d 2 + N_unx))) = 0
  · intro h; refine sum_eq_zero fun t _=>?_
    --> h : xr (N_upb a) (N_upb b) ≠ xr (N_upb c) (N_upb d);  t : ℕ;  x✝ : t ∈ range N_unk
    obtain k|k:=xro h
    --> k : (N_upl a 0 + N_upl b 0 + (N_upl c 0 + N_upl d 0)) % 2 = 1
    · rw [x.1,x'.1,Jodd _ (prn2 _ _ _ _) (prn2 _ _ _ _) k]; /-> ⊢ N_ukw t * (0 * … * …) = 0 -/ ring
    --> k : (N_upl a 1 + N_upl b 1 + (N_upl c 1 + N_upl d 1)) % 2 = 1
    · rw [mul_comm (J1 _ _ _),y.1,y'.1,Jodd _ (prn2 _ _ _ _) (prn2 _ _ _ _) k]; ring
lemma N_uher : ∀p<N_um,∀q<N_um,∀r<N_um,∀s<N_um,HE (GW N_unk N_ukw N_ukt) (N_uorb p) (N_uorb q) (N_uorb r) (N_uorb s) (N_uer p q r s) := by
  have := eriT (GWs N_unk N_ukw N_ukt) (f:=N_ugf) (lb:=N_upb) (C:=N_uC) (R0:=N_uR0) (fun _ _ _ _ a b c d=>N_uh0 a b c d) N_ue3_f (R1:=N_uR1) (R2:=N_uR2) (R3:=N_uR3) (R4:=N_uR4)
    (by intros; simp only [N_uR1,N_uQ0,N_uR0me,can]) (by intros; simp only [N_uR2,N_uR1me]) (by intros; simp only [N_uR3,N_uR2me]) (by intros; /-> r✝ s✝ p✝ q✝ : ℕ  ⊢ N_uR4 r✝ s✝ p✝ q✝ = ∑ u ∈ range (N_ucn q✝), N_uC q✝ (N_ulo q✝ + u) * N_uR3 r✝ s✝ p✝ (N_ulo q✝ + u) -/ simp only [N_uR4,N_uR3me])
  --> this : ∀ p < N_um, ∀ q < N_um, ∀ r < N_um, ∀ s < N_um, HE (GW N_unk N_ukw N_ukt) (lc N_un (N_uC p) N_ugf) (lc N_un (N_uC q) N_ugf) (lc N_un (N_uC r) N_ugf) (lc N_un (N_uC s) N_ugf) (if xr (N_usy p) (N_usy q) = xr (N_usy r) (N_usy s) then can N_uR4 (max p q) (min p q) (max r s) (min r s) else 0)
  simpa only [N_uer,N_uQ4,N_uR4me,can,N_uorb] using this

def N_hF (i:ℕ) := hs (N_hfp i) (N_hfz i) (N_hfn i) (N_hfE i)
lemma N_hfpp (i) : 0<N_hfp i := by unfold N_hfp N_hfa N_hfb; /-> ⊢ 0 < max (N_hfr i 0) (1 / 1024) + max (N_hfr i 1) 0 -/ positivity
lemma N_hFn (i) : Ni (N_hF i) := (hspg _ _ _ _).ni (N_hfpp i)
lemma N_hFe {i a l z b m w d} (h:N_hok i a l z b m w d=1) : N_hF i=deriv^[d] (fun x=>pr a l (N_cz z) x*pr b m (N_cz w) x) ∧ N_hfp i=a+b := by
  obtain ⟨rfl,rfl,rfl,rfl,rfl,rfl,rfl⟩:=ite1 h; /-> h : N_hok i (N_hfa i) (N_hfl i 0) (N_hfl i 3) (N_hfb i) (N_hfl i 1) (N_hfl i 4) (N_hfl i 2) = 1  ⊢ (N_hF i = deriv^[N_hfl i 2] fun x => pr (N_hfa i) (N_hfl i 0) (N_cz (N_hfl i 3)) x * pr (N_hfb i) (N_hfl i 1) (N_cz (N_hfl i 4)) x) ∧ N_hfp i = N_hfa i + N_hfb i -/ exact ⟨prpr (N_hfpp i) _ _ _ _ _,rfl⟩
lemma N_hOoe (i j) : N_hOo i j=∫x,N_hF i x*N_hF j x := (hshs (add_pos (N_hfpp i) (N_hfpp j)) _ _ _ _ _ _).symm
lemma N_hKke {t i j} (a:0<N_hfp i+2*t) (b:0<N_hfp j+2*t) : N_hKk t i j=J1 t (N_hF i) (N_hF j) := (Jhs (N_hfpp i) (N_hfpp j) a b _ _ _ _ _ _).symm
def N_hF3 (a:ℕ→ℕ) := sep (N_hF (a 0)) (N_hF (a 1)) (N_hF (a 2))
lemma N_hF3n (a) : Ni (N_hF3 a) := (N_hFn _).sep (N_hFn _) (N_hFn _)
lemma N_hF3i (a b) : ip (N_hF3 a) (N_hF3 b)=N_hOo (a 0) (b 0)*N_hOo (a 1) (b 1)*N_hOo (a 2) (b 2) := by
  simpa only [J3,Jd,if_true,N_hOoe,ip,N_hF3] using J3sep le_rfl (N_hFn (a 0)) (N_hFn (a 1)) (N_hFn (a 2)) (N_hFn (b 0)) (N_hFn (b 1)) (N_hFn (b 2))

def N_hVV := GV N_hnv N_hvc N_hvt fun j=>N_nz (N_hvA j)
lemma N_hVb : Bd N_hVV := GVbd (fun j h=>(N_ha1_f.2.2 j h).1) _ _
lemma N_hitv {i j} (h:i<N_un) (k:j<N_hnv) : N_hF3 (N_hia i (3+j))=fun x=>G3 (N_hvt j) x (zp (N_nz (N_hvA j)))*N_ugf i x := by
  have e u (l:u<3) := (N_hFe ((N_ha2_f i h u l).2 j k)).1
  --> e : ∀ u < 3, N_hF (N_hia i (3 + j) u) = deriv^[0] fun x => pr (N_upa i) (N_upl i u) (N_cz (N_upc i u)) x * pr (N_hvt j) 0 (N_cz (if u = 2 then N_hvA j + 1 else 0)) x
  rw [N_hF3,e 0 (by omega),e 1 (by omega),e 2 (by omega)]; ext x; simp [sep,N_ugf,gd,G3e,N_upc,N_cz0,N_cz1,pr,zp]; ring
lemma N_hit3 {i} (h:i<N_un) : N_hF3 (N_hia i 3)=N_ugf i := by simpa [G3,N_ha1_f.2.1] using N_hitv h N_ha1_f.1
lemma N_haop {i g} (h:i<N_un) (w:W1 g) : AF N_htau N_hVV (N_ugf i) g=∑j∈range (3+N_hnv),N_hcf j*ip (N_hF3 (N_hia i j)) g := by
  rw [N_ugf,N_hVV,AFgd (N_upap i) (fun j h=>(N_ha1_f.2.2 j h).1) w,sum_range_add]; refine congrArg₂ _ ?_ ?_
  --> ⊢ -N_htau * ip (gd (N_upa i) (N_cz (N_upl i 3)) (N_upl i) 2 0 0) g + -N_htau * ip (gd (N_upa i) (N_cz (N_upl i 3)) (N_upl i) 0 2 0) g + -N_htau * ip (gd (N_upa i) (N_cz (N_upl i 3)) (N_upl i) 0 0 2) g = ∑ x ∈ range 3, N_hcf x * ip (N_hF3 (N_hia i x)) g
  · have e j u (k:j<3) (l:u<3) := (N_hFe ((N_ha2_f i h u l).1 j k)).1
    --> e : ∀ (j u : ℕ), j < 3 → u < 3 → N_hF (N_hia i j u) = deriv^[if j = u then 2 else 0] fun x => pr (N_upa i) (N_upl i u) (N_cz (N_upc i u)) x * pr 0 0 (N_cz 0) x
    simp [sum_range_succ,N_hF3,e,N_hcf,gd,N_upc,N_cz0]
  --> ⊢ ∑ j ∈ range N_hnv, N_hvc j * ip (fun x => G3 (N_hvt j) x (zp (N_nz (N_hvA j))) * gd (N_upa i) (N_cz (N_upl i 3)) (N_upl i) 0 0 0 x) g = ∑ x ∈ range N_hnv, N_hcf (3 + x) * ip (N_hF3 (N_hia i (3 + x))) g
  · sc; rw [N_hitv h (mem_range.1 ‹_›)]; /-> x✝ : x✝¹ ∈ range N_hnv  ⊢ N_hvc x✝¹ * ip (fun x => G3 (N_hvt x✝¹) x (zp (N_nz (N_hvA x✝¹))) * …) g = N_hcf (3 + x✝¹) * ip (fun x => G3 (N_hvt x✝¹) x (zp (N_nz (N_hvA x✝¹))) * N_ugf i x) g -/ simp [N_hcf,N_ugf]

lemma N_uon : ∀p<N_um,∀q<N_um,ip (N_uorb p) (N_uorb q)=dl p q := fun p a q b=>by
  --> ⊢ ip (N_uorb p) (N_uorb q) = dl p q
  have w p := lcW (n:=N_un) (fun i _=>N_ugw i) (N_uC0 p)
  --> w : ∀ (p : ℕ), W1 (lc N_un (N_uC0 p) N_ugf)
  have := gsch w (G:=N_uG) (S:=N_uS0) (r:=N_unr) (fun p q=>ipr N_ugw (w p) fun b h=>ipl N_ugw (N_ugw b) fun a k=>by rw [←N_hit3 h,←N_hit3 k,N_hF3i]; rfl) (fun _=>rfl) N_un1_f (fun p k=>by rw [N_uG]; rfl) p a q b
  --> this : ip (lc N_um (N_uG p) fun i => lc N_un (N_uC0 i) N_ugf) (lc N_um (N_uG q) fun i => lc N_un (N_uC0 i) N_ugf) = dl p q * N_unr p
  have e p x : N_uorb p x=lc N_um (N_uG p) (fun p=>lc N_un (N_uC0 p) N_ugf) x/√(N_unr p) := by rw [←lclc]; simp only [N_uorb,lc,N_uC]; /-> ⊢ ∑ i ∈ range N_un, (∑ k ∈ range N_um, N_uG p k * N_uC0 k i) / √(N_unr p) * N_ugf i x = (∑ x_1 ∈ range N_un, (∑ k ∈ range N_um, N_uG p k * N_uC0 k x_1) * N_ugf x_1 x) / √(N_unr p) -/ sr
  simp only [ip,e,div_mul_div_comm,integral_div] at this ⊢
  --> this : ∫ (x : Space), lc N_um (N_uG p) (fun i => lc N_un (N_uC0 i) N_ugf) x * lc N_um (N_uG q) (fun i => lc N_un (N_uC0 i) N_ugf) x = dl p q * N_unr p
  --> ⊢ (∫ (a : Space), lc N_um (N_uG p) (fun p => lc N_un (N_uC0 p) N_ugf) a * lc N_um (N_uG q) (fun p => lc N_un (N_uC0 p) N_ugf) a) / (√(N_unr p) * √(N_unr q)) = dl p q
  rw [this,dle]; split_ifs with h
  --> h : p = q  ⊢ 1 * N_unr p / (√(N_unr p) * √(N_unr q)) = 1
  · rw [←h,mul_self_sqrt (N_un1_f p a).le]; /-> ⊢ 1 * N_unr p / N_unr p = 1 -/ simp [(N_un1_f p a).ne']
  --> h : ¬p = q  ⊢ 0 * N_unr p / (√(N_unr p) * √(N_unr q)) = 0
  · simp
lemma N_uHe (p q) : AF N_htau N_hVV (N_uorb p) (N_uorb q)=N_uH p q := by
  rw [AFs,N_uorb,AFlc N_hVb (fun i _=>N_ugw i) (N_uow p)]; refine sum_congr rfl fun b h=>congrArg _ ?_
  --> b : ℕ;  h : b ∈ range N_un  ⊢ AF N_htau N_hVV (N_ugf b) (N_uorb p) = N_uH1 p b
  rw [AFs,N_uorb,AFlc N_hVb (fun i _=>N_ugw i) (N_ugw b)]; refine sum_congr rfl fun a k=>congrArg _ ?_
  --> a : ℕ;  k : a ∈ range N_un  ⊢ AF N_htau N_hVV (N_ugf a) (N_ugf b) = N_uHp a b
  rw [N_haop (mem_range.1 k) (N_ugw b),←N_hit3 (mem_range.1 h)]; /-> ⊢ ∑ j ∈ range (3 + N_hnv), N_hcf j * ip (N_hF3 (N_hia a j)) (N_hF3 (N_hia b 3)) = N_uHp a b -/ simp only [N_hF3i,N_uHp,N_uo3]
lemma N_bounds : N_lo≤(molecule N_N 4 nitrogen).groundEnergy ∧ (molecule N_N 4 nitrogen).groundEnergy≤N_hi := by
  refine ⟨Real.le_sInf (by rintro _ ⟨f,s,rfl⟩; exact N_lower s) (by norm_num [N_lo]),le_trans ?_ N_ufin_f.2⟩
  --> ⊢ … ≤ (N_uE1 + N_uE2 + N_uE3 + N_uE4 + N_uE5) / N_utn + (N_en - ↑N_N * ∑ B ∈ range N_na, N_urc B - ↑N_N * (↑N_N - 1) / 2 * N_uec)
  have t1 i j a b : N_uT j i a b= -N_uT i j a b := by simp only [N_uT,add_comm (N_uss j)]; /-> ⊢ (if N_uss i + N_uss j = N_uss (N_N + a) + N_uss (N_N + b) then N_ut1 j i a b - N_ut1 i j a b else 0) = -if N_uss i + N_uss j = N_uss (N_N + a) + N_uss (N_N + b) then N_ut1 i j a b - N_ut1 j i a b else 0 -/ split_ifs <;> ring
  have t2 i j a b : N_uT i j b a= -N_uT i j a b := by simp only [N_uT,N_ut1,add_comm (N_uss (N_N+b))]; /-> ⊢ (if N_uss i + N_uss j = N_uss (N_N + a) + N_uss (N_N + b) then N_ut i j b a - N_ut i j a b - (N_ut j i b a - N_ut j i a b) else 0) = -if N_uss i + N_uss j = N_uss (N_N + a) + N_uss (N_N + b) then N_ut i j a b - N_ut i j b a - (N_ut j i a b - N_ut j i b a) else 0 -/ split_ifs <;> ring
  have H f (s:(molecule N_N 4 nitrogen).IsState f) := (sub_le_sub_right (csInf_le ⟨N_lo,by rintro _ ⟨f,s,rfl⟩; exact N_lower s⟩ ⟨f,s,rfl⟩ : (molecule N_N 4 nitrogen).groundEnergy≤(molecule N_N 4 nitrogen).energy f) _).trans
    (upfin N_nuc s (g:=fun B=>GS N_hnv (N_urw B) N_hvt) (rc:=N_urc) (V:=N_hVV) (GVc _ _ _ _) (GWc N_unk N_ukw N_ukt) (fun _=>GSc _ _ _) N_ur2_f.2.1 (fun x y p=>radc (g:=N_g) (K:=12000) N_ur2_f N_gp p)
      (fun B h r p=>radc (g:=N_g) (K:=12000) ⟨(N_ur1_f B h).1,le_rfl,(N_ur1_f B h).2.2⟩ N_gp p) N_ur3_f (mask (fun j h=>(N_ha1_f.2.2 j h).2) _ _ _))
  --> H : ∀ (f : (Fin N_N → Space) → ℝ), (molecule N_N 4 nitrogen).IsState f → sInf ((molecule N_N 4 nitrogen).energy '' {ψ | (molecule N_N 4 nitrogen).IsState ψ}) - (nuclearRepulsion nitrogen - ↑N_N * ∑ B ∈ range N_na, N_urc B - ↑N_N * (↑N_N - 1) / 2 * N_uec) ≤ N_htau * KK f + ∫ (x : Fin N_N → Space), pot N_hVV (GW N_unk N_ukw N_ukt) x * f x ^ 2
  have := upper N_uow N_uon N_hVb (GWbd N_ur2_f.1) (GWs _ _ _) H N_uHe N_uher (nv:=N_uv) (Nat.add_sub_cancel' N_us1_f.1) N_us1_f.2
    (by simp only [fun u=>Fin.sum_univ_eq_sum_range (fun i=>FK.dd (if i<4 then (0:Fin 2) else 1) u) N_N]; simp only [N_N,sum_range_succ,sum_range_zero]; norm_num [N_u0,N_u1,FK.dd]) (fun i j a b=>N_uT i j a b) (fun _ _ _ _=>t1 ..) (fun _ _ _ _=>t2 ..) fun i j a b=>or_iff_not_imp_right.2 fun h=>if_neg h
  obtain ⟨a,b⟩:=ecn N_N N_uv N_uT t1 t2 N_uh N_uV (fun i j k l=>by unfold N_uhh; simp only [skz] : ∀i j k l,N_uhh i j k l=∑a∈range N_uv,∑b∈range a,N_uT i j a b*N_uT k l a b) (th:=N_uth) (tn:=N_utn) (tp:=N_utp) (fun _ _=>rfl) rfl (fun _ _=>by simp only [N_utp,skz])
    (fun p a q b r c s d=>by
      --> p : ℕ;  a : p < N_uv;  q : ℕ;  b : q < N_uv;  r : ℕ;  c : r < N_uv;  s : ℕ;  d : s < N_uv
      --> ⊢ N_uV (N_N + p) (N_N + q) (N_N + r) (N_N + s) = N_uV (N_N + q) (N_N + p) (N_N + s) (N_N + r)
      have k x (h:x<N_uv) := (N_us1_f.2.2.2 (N_N+x) (by unfold N_uv at h; omega)).1
      --> k : ∀ x < N_uv, N_uso (N_N + x) < N_um
      exact if_congr and_comm ((N_uher _ (k p a) _ (k r c) _ (k q b) _ (k s d)).e.symm.trans ((N_uher _ (k q b) _ (k s d) _ (k p a) _ (k r c)).sw (GWs _ _ _)).e) rfl)
  --> a : (FK.tn fun i j a b => N_uT ↑i ↑j ↑a ↑b) = N_utn
  have := this.trans_eq b
  rw [a,N_ene] at this
  rw [←sub_le_iff_le_add,le_div_iff₀ N_ufin_f.1]
  --> ⊢ (… - …) * N_utn ≤ N_uE1 + N_uE2 + N_uE3 + N_uE4 + N_uE5
  simpa only [N_uE1,N_uE2,N_uE3,N_uE4,N_uE5,N_ulad,N_uW,skz,Particles.groundEnergy] using this

lemma C_cz0 : C_cz 0=0 := rfl
lemma C_cz1 (i) : C_cz (i+1)=C_nz i := rfl
lemma C_gp (i) : 0<C_g i := exp_pos _
lemma C_nuc : Nuc carbon C_na C_nZ C_nz := fun g=>by simp [carbon,C_na,C_nZ,C_nz,zp,sum_range_succ,add_assoc]
lemma C_ene : nuclearRepulsion carbon=C_en := by
  have := zpn; unfold zp at this
  --> this : ∀ (a b : ℝ), ‖!₂[0, 0, a] - !₂[0, 0, b]‖ = |a - b|
  simp only [carbon,nuclearRepulsion,List.map,this] <;> norm_num [C_en,C_na,C_nZ,C_nz,sum_range_succ]

lemma C_lpap (i) : 0<C_lpa i := by unfold C_lpa; /-> ⊢ 0 < max (C_lpr i) (1 / 1024) -/ positivity
def C_lgf (i:ℕ) := gd (C_lpa i) (C_cz (C_lpl i 3)) (C_lpl i) 0 0 0
lemma C_lgw (i) : W1 (C_lgf i) := gdW (C_lpap i) _ _ _ _ _

def C_lF (i:ℕ) := hs (C_lfp i) (C_lfz i) (C_lfn i) (C_lfE i)
lemma C_lfpp (i) : 0<C_lfp i := by unfold C_lfp C_lfa C_lfb; positivity
lemma C_lFn (i) : Ni (C_lF i) := (hspg _ _ _ _).ni (C_lfpp i)
lemma C_lFe {i a l z b m w d} (h:C_lok i a l z b m w d=1) : C_lF i=deriv^[d] (fun x=>pr a l (C_cz z) x*pr b m (C_cz w) x) ∧ C_lfp i=a+b := by
  obtain ⟨rfl,rfl,rfl,rfl,rfl,rfl,rfl⟩:=ite1 h; exact ⟨prpr (C_lfpp i) _ _ _ _ _,rfl⟩
lemma C_lOoe (i j) : C_lOo i j=∫x,C_lF i x*C_lF j x := (hshs (add_pos (C_lfpp i) (C_lfpp j)) _ _ _ _ _ _).symm
lemma C_lKke {t i j} (a:0<C_lfp i+2*t) (b:0<C_lfp j+2*t) : C_lKk t i j=J1 t (C_lF i) (C_lF j) := (Jhs (C_lfpp i) (C_lfpp j) a b _ _ _ _ _ _).symm
def C_lF3 (a:ℕ→ℕ) := sep (C_lF (a 0)) (C_lF (a 1)) (C_lF (a 2))
lemma C_lF3n (a) : Ni (C_lF3 a) := (C_lFn _).sep (C_lFn _) (C_lFn _)
lemma C_lF3i (a b) : ip (C_lF3 a) (C_lF3 b)=C_lOo (a 0) (b 0)*C_lOo (a 1) (b 1)*C_lOo (a 2) (b 2) := …  -- left out, as it's much like another proof

def C_lorb (p:ℕ) := lc C_ln (C_lC p) C_lgf
lemma C_low (p) : W1 (C_lorb p) := lcW (fun i _=>C_lgw i) _

lemma C_lZ0me (a b c d) : C_lZ0m a b c d=C_lZ0 a b c d := …  -- left out, as it's much like another proof

lemma C_lR0me (a b c d) : C_lR0m a b c d=C_lR0 a b c d := …  -- left out, as it's much like another proof

lemma C_lR1me (a b c d) : C_lR1m a b c d=C_lR1 a b c d := …  -- left out, as it's much like another proof

lemma C_lR2me (a b c d) : C_lR2m a b c d=C_lR2 a b c d := …  -- left out, as it's much like another proof

lemma C_lR3me (a b c d) : C_lR3m a b c d=C_lR3 a b c d := …  -- left out, as it's much like another proof

lemma C_lR4me (a b c d) : C_lR4m a b c d=C_lR4 a b c d := …  -- left out, as it's much like another proof

lemma C_lh0 {a b c d} (ha:a<C_ln) (hb:b≤ a) (hc:c<C_ln) (hd:d≤ c) : HE (GW C_lnk C_lkw C_lkt) (C_lgf a) (C_lgf b) (C_lgf c) (C_lgf d) (C_lR0 a b c d) ∧ (xr (C_lpb a) (C_lpb b)≠xr (C_lpb c) (C_lpb d) → C_lR0 a b c d=0) := by
  have A {a b} (ha:a<C_ln) (hb:b≤ a) k (hk:k<3) : C_lF (C_lpx a b k+if k=2 then C_lnx else 0)=(fun x=>pr (C_lpa a) (C_lpl a k) (C_cz (C_lpc a k)) x*pr (C_lpa b) (C_lpl b k) (C_cz (C_lpc b k)) x) ∧ ∀t∈range C_lnk,0<C_lfp (C_lpx a b k+if k=2 then C_lnx else 0)+2*C_lkt t := by
    obtain h|h:=(C_le1_f a ha b (by omega) k hk).2 <;> rw [(C_lFe h).1,(C_lFe h).2] <;> exact ⟨by ext; simp [mul_comm],fun t m=>by linarith [C_le2_f a ha t (mem_range.1 m),C_le2_f b (by omega) t (mem_range.1 m)]⟩
  have x:=A ha hb 0 (by omega); have y:=A ha hb 1 (by omega); have z:=A ha hb 2 (by omega)
  --> x : (C_lF (C_lpx a b 0 + if 0 = 2 then C_lnx else 0) = fun x => pr (C_lpa a) (C_lpl a 0) (C_cz (C_lpc a 0)) x * pr (C_lpa b) (C_lpl b 0) (C_cz (C_lpc b 0)) x) ∧ ∀ t ∈ range C_lnk, 0 < C_lfp (C_lpx a b 0 + if 0 = 2 then C_lnx else 0) + 2 * C_lkt t
  --> y : (C_lF (C_lpx a b 1 + if 1 = 2 then C_lnx else 0) = fun x => pr (C_lpa a) (C_lpl a 1) (C_cz (C_lpc a 1)) x * pr (C_lpa b) (C_lpl b 1) (C_cz (C_lpc b 1)) x) ∧ ∀ t ∈ range C_lnk, 0 < C_lfp (C_lpx a b 1 + if 1 = 2 then C_lnx else 0) + 2 * C_lkt t
  --> z : (C_lF (C_lpx a b 2 + if 2 = 2 then C_lnx else 0) = fun x => pr (C_lpa a) (C_lpl a 2) (C_cz (C_lpc a 2)) x * pr (C_lpa b) (C_lpl b 2) (C_cz (C_lpc b 2)) x) ∧ ∀ t ∈ range C_lnk, 0 < C_lfp (C_lpx a b 2 + if 2 = 2 then C_lnx else 0) + 2 * C_lkt t
  have x':=A hc hd 0 (by omega); have y':=A hc hd 1 (by omega); have z':=A hc hd 2 (by omega)
  --> x' : (C_lF (C_lpx c d 0 + if 0 = 2 then C_lnx else 0) = fun x => pr (C_lpa c) (C_lpl c 0) (C_cz (C_lpc c 0)) x * pr (C_lpa d) (C_lpl d 0) (C_cz (C_lpc d 0)) x) ∧ ∀ t ∈ range C_lnk, 0 < C_lfp (C_lpx c d 0 + if 0 = 2 then C_lnx else 0) + 2 * C_lkt t
  --> y' : (C_lF (C_lpx c d 1 + if 1 = 2 then C_lnx else 0) = fun x => pr (C_lpa c) (C_lpl c 1) (C_cz (C_lpc c 1)) x * pr (C_lpa d) (C_lpl d 1) (C_cz (C_lpc d 1)) x) ∧ ∀ t ∈ range C_lnk, 0 < C_lfp (C_lpx c d 1 + if 1 = 2 then C_lnx else 0) + 2 * C_lkt t
  --> z' : (C_lF (C_lpx c d 2 + if 2 = 2 then C_lnx else 0) = fun x => pr (C_lpa c) (C_lpl c 2) (C_cz (C_lpc c 2)) x * pr (C_lpa d) (C_lpl d 2) (C_cz (C_lpc d 2)) x) ∧ ∀ t ∈ range C_lnk, 0 < C_lfp (C_lpx c d 2 + if 2 = 2 then C_lnx else 0) + 2 * C_lkt t
  clear A
  simp only [C_lpc,Nat.reduceEqDiff,if_true,if_false,add_zero,C_cz0] at x y z x' y' z'
  --> x : (C_lF (C_lpx a b 0) = fun x => pr (C_lpa a) (C_lpl a 0) 0 x * pr (C_lpa b) (C_lpl b 0) 0 x) ∧ ∀ t ∈ range C_lnk, 0 < C_lfp (C_lpx a b 0) + 2 * C_lkt t
  --> y : (C_lF (C_lpx a b 1) = fun x => pr (C_lpa a) (C_lpl a 1) 0 x * pr (C_lpa b) (C_lpl b 1) 0 x) ∧ ∀ t ∈ range C_lnk, 0 < C_lfp (C_lpx a b 1) + 2 * C_lkt t
  --> z : (C_lF (C_lpx a b 2 + C_lnx) = fun x => pr (C_lpa a) (C_lpl a 2) (C_cz (C_lpl a 3)) x * pr (C_lpa b) (C_lpl b 2) (C_cz (C_lpl b 3)) x) ∧ ∀ t ∈ range C_lnk, 0 < C_lfp (C_lpx a b 2 + C_lnx) + 2 * C_lkt t
  --> x' : (C_lF (C_lpx c d 0) = fun x => pr (C_lpa c) (C_lpl c 0) 0 x * pr (C_lpa d) (C_lpl d 0) 0 x) ∧ ∀ t ∈ range C_lnk, 0 < C_lfp (C_lpx c d 0) + 2 * C_lkt t
  --> y' : (C_lF (C_lpx c d 1) = fun x => pr (C_lpa c) (C_lpl c 1) 0 x * pr (C_lpa d) (C_lpl d 1) 0 x) ∧ ∀ t ∈ range C_lnk, 0 < C_lfp (C_lpx c d 1) + 2 * C_lkt t
  --> z' : (C_lF (C_lpx c d 2 + C_lnx) = fun x => pr (C_lpa c) (C_lpl c 2) (C_cz (C_lpl c 3)) x * pr (C_lpa d) (C_lpl d 2) (C_cz (C_lpl d 3)) x) ∧ ∀ t ∈ range C_lnk, 0 < C_lfp (C_lpx c d 2 + C_lnx) + 2 * C_lkt t
  have O {i t} (h:0<C_lfp i+2*t) : OK t (C_lF i) := (hspg _ _ _ _).ok (C_lfpp i) h
  have E : C_lR0 a b c d=∑t∈range C_lnk,C_lkw t*(J1 (C_lkt t) (C_lF (C_lpx a b 0)) (C_lF (C_lpx c d 0))*J1 (C_lkt t) (C_lF (C_lpx a b 1)) (C_lF (C_lpx c d 1))*J1 (C_lkt t) (C_lF (C_lpx a b 2+C_lnx)) (C_lF (C_lpx c d 2+C_lnx))) := by
    refine sum_congr rfl fun t m=>?_
    --> t : ℕ;  m : t ∈ range C_lnk
    --> ⊢ C_lTX (max (C_lpx a b 0) (C_lpx c d 0)) (min (C_lpx a b 0) (C_lpx c d 0)) t * C_lTX (max (C_lpx a b 1) (C_lpx c d 1)) (min (C_lpx a b 1) (C_lpx c d 1)) t * C_lZ0m (max (C_lpx a b 2) (C_lpx c d 2)) 0 (min (C_lpx a b 2) (C_lpx c d 2)) t = …
    rw [C_lZ0me,C_lZ0,mxm (fun i j=>C_lZ1 i j t) (by simp only [C_lZ1,C_lKke (z.2 t m) (z'.2 t m),C_lKke (z'.2 t m) (z.2 t m),J1s (O (z.2 t m)) (O (z'.2 t m))])]
    --> ⊢ … * C_lZ1 (C_lpx a b 2) (C_lpx c d 2) t = …
    have X {i j} (a:0<C_lfp i+2*C_lkt t) (b:0<C_lfp j+2*C_lkt t) : C_lTX (max i j) (min i j) t=J1 (C_lkt t) (C_lF i) (C_lF j) := by
      rw [C_lTX,if_pos min_le_max,mxm (C_lKk (C_lkt t)) (by rw [C_lKke a b,C_lKke b a,J1s (O a) (O b)]),C_lKke a b]
    rw [C_lZ1,X (x.2 t m) (x'.2 t m),X (y.2 t m) (y'.2 t m),C_lKke (z.2 t m) (z'.2 t m)]; /-> ⊢ … * (C_lkw t * …) = C_lkw t * (J1 (C_lkt t) (C_lF (C_lpx a b 0)) (C_lF (C_lpx c d 0)) * J1 (C_lkt t) (C_lF (C_lpx a b 1)) (C_lF (C_lpx c d 1)) * J1 (C_lkt t) (C_lF (C_lpx a b 2 + C_lnx)) (C_lF (C_lpx c d 2 + C_lnx))) -/ ring
  rw [E]; constructor
  --> ⊢ HE (GW C_lnk C_lkw C_lkt) (C_lgf a) (C_lgf b) (C_lgf c) (C_lgf d) (∑ t ∈ range C_lnk, C_lkw t * (J1 (C_lkt t) (C_lF (C_lpx a b 0)) (C_lF (C_lpx c d 0)) * J1 (C_lkt t) (C_lF (C_lpx a b 1)) (C_lF (C_lpx c d 1)) * J1 (C_lkt t) (C_lF (C_lpx a b 2 + C_lnx)) (C_lF (C_lpx c d 2 + C_lnx))))
  · refine (HI.sum _ fun t m=>(sepJ (O (x.2 t m)) (O (y.2 t m)) (O (z.2 t m)) (O (x'.2 t m)) (O (y'.2 t m)) (O (z'.2 t m))).cm (C_lkw t)).cg (fun w=>?_) rfl
    --> w : Space × Space
    --> ⊢ GW C_lnk C_lkw C_lkt w * (C_lgf a w.1 * C_lgf b w.1 * (C_lgf c w.2 * C_lgf d w.2)) = ∑ i ∈ range C_lnk, C_lkw i * (G3 (C_lkt i) w.1 w.2 * (sep (C_lF (C_lpx a b 0)) (C_lF (C_lpx a b 1)) (C_lF (C_lpx a b 2 + C_lnx)) w.1 * sep (C_lF (C_lpx c d 0)) (C_lF (C_lpx c d 1)) (C_lF (C_lpx c d 2 + C_lnx)) w.2))
    simp only [x.1,y.1,z.1,x'.1,y'.1,z'.1,C_lgf,gd,sep,GW,GS,G3,Function.iterate_zero,id]; sr
  --> ⊢ … → ∑ t ∈ range C_lnk, C_lkw t * (J1 (C_lkt t) (C_lF (C_lpx a b 0)) (C_lF (C_lpx c d 0)) * J1 (C_lkt t) (C_lF (C_lpx a b 1)) (C_lF (C_lpx c d 1)) * J1 (C_lkt t) (C_lF (C_lpx a b 2 + C_lnx)) (C_lF (C_lpx c d 2 + C_lnx))) = 0
  · intro h; refine sum_eq_zero fun t _=>?_
    --> h : xr (C_lpb a) (C_lpb b) ≠ xr (C_lpb c) (C_lpb d);  t : ℕ;  x✝ : t ∈ range C_lnk
    obtain k|k:=xro h
    --> k : (C_lpl a 0 + C_lpl b 0 + (C_lpl c 0 + C_lpl d 0)) % 2 = 1
    · rw [x.1,x'.1,Jodd _ (prn2 _ _ _ _) (prn2 _ _ _ _) k]; /-> ⊢ C_lkw t * (0 * … * …) = 0 -/ ring
    --> k : (C_lpl a 1 + C_lpl b 1 + (C_lpl c 1 + C_lpl d 1)) % 2 = 1
    · rw [mul_comm (J1 _ _ _),y.1,y'.1,Jodd _ (prn2 _ _ _ _) (prn2 _ _ _ _) k]; ring
lemma C_lher : ∀p<C_lm,∀q<C_lm,∀r<C_lm,∀s<C_lm,HE (GW C_lnk C_lkw C_lkt) (C_lorb p) (C_lorb q) (C_lorb r) (C_lorb s) (C_ler p q r s) := by
  have := eriT (GWs C_lnk C_lkw C_lkt) (f:=C_lgf) (lb:=C_lpb) (C:=C_lC) (R0:=C_lR0) (fun _ _ _ _ a b c d=>C_lh0 a b c d) C_le3_f (R1:=C_lR1) (R2:=C_lR2) (R3:=C_lR3) (R4:=C_lR4)
    (by intros; simp only [C_lR1,C_lQ0,C_lR0me,can]) (by intros; simp only [C_lR2,C_lR1me]) (by intros; simp only [C_lR3,C_lR2me]) (by intros; /-> r✝ s✝ p✝ q✝ : ℕ  ⊢ C_lR4 r✝ s✝ p✝ q✝ = ∑ u ∈ range (C_lcn q✝), C_lC q✝ (C_llo q✝ + u) * C_lR3 r✝ s✝ p✝ (C_llo q✝ + u) -/ simp only [C_lR4,C_lR3me])
  --> this : ∀ p < C_lm, ∀ q < C_lm, ∀ r < C_lm, ∀ s < C_lm, HE (GW C_lnk C_lkw C_lkt) (lc C_ln (C_lC p) C_lgf) (lc C_ln (C_lC q) C_lgf) (lc C_ln (C_lC r) C_lgf) (lc C_ln (C_lC s) C_lgf) (if xr (C_lsy p) (C_lsy q) = xr (C_lsy r) (C_lsy s) then can C_lR4 (max p q) (min p q) (max r s) (min r s) else 0)
  simpa only [C_ler,C_lQ4,C_lR4me,can,C_lorb] using this

lemma C_opap (i) : 0<C_opa i := by unfold C_opa; /-> ⊢ 0 < max (C_opr i) (1 / 1024) -/ positivity
def C_ogf (i:ℕ) := gd (C_opa i) (C_cz (C_opl i 3)) (C_opl i) 0 0 0
lemma C_ogw (i) : W1 (C_ogf i) := gdW (C_opap i) _ _ _ _ _

def C_oF (i:ℕ) := hs (C_ofp i) (C_ofz i) (C_ofn i) (C_ofE i)
lemma C_ofpp (i) : 0<C_ofp i := by unfold C_ofp C_ofa C_ofb; positivity
lemma C_oFn (i) : Ni (C_oF i) := (hspg _ _ _ _).ni (C_ofpp i)
lemma C_oFe {i a l z b m w d} (h:C_ook i a l z b m w d=1) : C_oF i=deriv^[d] (fun x=>pr a l (C_cz z) x*pr b m (C_cz w) x) ∧ C_ofp i=a+b := by
  obtain ⟨rfl,rfl,rfl,rfl,rfl,rfl,rfl⟩:=ite1 h; exact ⟨prpr (C_ofpp i) _ _ _ _ _,rfl⟩
lemma C_oOoe (i j) : C_oOo i j=∫x,C_oF i x*C_oF j x := (hshs (add_pos (C_ofpp i) (C_ofpp j)) _ _ _ _ _ _).symm
lemma C_oKke {t i j} (a:0<C_ofp i+2*t) (b:0<C_ofp j+2*t) : C_oKk t i j=J1 t (C_oF i) (C_oF j) := (Jhs (C_ofpp i) (C_ofpp j) a b _ _ _ _ _ _).symm
def C_oF3 (a:ℕ→ℕ) := sep (C_oF (a 0)) (C_oF (a 1)) (C_oF (a 2))
lemma C_oF3n (a) : Ni (C_oF3 a) := (C_oFn _).sep (C_oFn _) (C_oFn _)
lemma C_oF3i (a b) : ip (C_oF3 a) (C_oF3 b)=C_oOo (a 0) (b 0)*C_oOo (a 1) (b 1)*C_oOo (a 2) (b 2) := …  -- left out, as it's much like another proof

def C_oVV := GV C_onv C_ovc C_ovt fun j=>C_nz (C_ovA j)
lemma C_oVb : Bd C_oVV := GVbd (fun j h=>(C_oa1_f.2.2 j h).1) _ _
lemma C_oitv {i j} (h:i<C_on) (k:j<C_onv) : C_oF3 (C_oia i (3+j))=fun x=>G3 (C_ovt j) x (zp (C_nz (C_ovA j)))*C_ogf i x := by
  have e u (l:u<3) := (C_oFe ((C_oa2_f i h u l).2 j k)).1
  --> e : ∀ u < 3, C_oF (C_oia i (3 + j) u) = deriv^[0] fun x => pr (C_opa i) (C_opl i u) (C_cz (C_opc i u)) x * pr (C_ovt j) 0 (C_cz (if u = 2 then C_ovA j + 1 else 0)) x
  rw [C_oF3,e 0 (by omega),e 1 (by omega),e 2 (by omega)]; ext x; simp [sep,C_ogf,gd,G3e,C_opc,C_cz0,C_cz1,pr,zp]; ring
lemma C_oit3 {i} (h:i<C_on) : C_oF3 (C_oia i 3)=C_ogf i := by simpa [G3,C_oa1_f.2.1] using C_oitv h C_oa1_f.1
lemma C_oaop {i g} (h:i<C_on) (w:W1 g) : AF C_otau C_oVV (C_ogf i) g=∑j∈range (3+C_onv),C_ocf j*ip (C_oF3 (C_oia i j)) g := by
  rw [C_ogf,C_oVV,AFgd (C_opap i) (fun j h=>(C_oa1_f.2.2 j h).1) w,sum_range_add]; refine congrArg₂ _ ?_ ?_
  --> ⊢ -C_otau * ip (gd (C_opa i) (C_cz (C_opl i 3)) (C_opl i) 2 0 0) g + -C_otau * ip (gd (C_opa i) (C_cz (C_opl i 3)) (C_opl i) 0 2 0) g + -C_otau * ip (gd (C_opa i) (C_cz (C_opl i 3)) (C_opl i) 0 0 2) g = ∑ x ∈ range 3, C_ocf x * ip (C_oF3 (C_oia i x)) g
  · have e j u (k:j<3) (l:u<3) := (C_oFe ((C_oa2_f i h u l).1 j k)).1
    --> e : ∀ (j u : ℕ), j < 3 → u < 3 → C_oF (C_oia i j u) = deriv^[if j = u then 2 else 0] fun x => pr (C_opa i) (C_opl i u) (C_cz (C_opc i u)) x * pr 0 0 (C_cz 0) x
    simp [sum_range_succ,C_oF3,e,C_ocf,gd,C_opc,C_cz0]
  --> ⊢ ∑ j ∈ range C_onv, C_ovc j * ip (fun x => G3 (C_ovt j) x (zp (C_nz (C_ovA j))) * gd (C_opa i) (C_cz (C_opl i 3)) (C_opl i) 0 0 0 x) g = ∑ x ∈ range C_onv, C_ocf (3 + x) * ip (C_oF3 (C_oia i (3 + x))) g
  · sc; rw [C_oitv h (mem_range.1 ‹_›)]; /-> x✝ : x✝¹ ∈ range C_onv  ⊢ C_ovc x✝¹ * ip (fun x => G3 (C_ovt x✝¹) x (zp (C_nz (C_ovA x✝¹))) * …) g = C_ocf (3 + x✝¹) * ip (fun x => G3 (C_ovt x✝¹) x (zp (C_nz (C_ovA x✝¹))) * C_ogf i x) g -/ simp [C_ocf,C_ogf]

lemma C_oG0me (a b c d) : C_oG0m a b c d=C_oG0 a b c d := …  -- left out, as it's much like another proof

lemma C_oPme (a b c d) : C_oPm a b c d=C_oP a b c d := …  -- left out, as it's much like another proof

lemma C_oQme (a b c d) : C_oQm a b c d=C_oQ a b c d := …  -- left out, as it's much like another proof

lemma C_oBme (a b c d) : C_oBm a b c d=C_oB a b c d := …  -- left out, as it's much like another proof

lemma C_ostp {s} (h:s∈range C_ons) : 0≤C_ost s := (C_oc1_f.2.2.2.2.2 s (mem_range.1 h)).1
lemma C_oGe {s} (h:s∈range C_ons) (i j) : C_oG i j s=Jd (C_ost s) (C_oF i) (C_oF j) := by
  have p i : 0<C_ofp i+2*C_ost s := by linarith [C_ofpp i,C_ostp h]
  rw [C_oG,C_oG0me,C_oG0,C_oOoe,C_oKke (p _) (p _)]; /-> ⊢ (if C_ost s = 0 then ∫ (x : ℝ), C_oF (max i j) x * C_oF (min i j) x else J1 (C_ost s) (C_oF (max i j)) (C_oF (min i j))) = Jd (C_ost s) (C_oF i) (C_oF j) -/ exact mxm (fun i j=>Jd (C_ost s) (C_oF i) (C_oF j)) (Jds (C_ostp h) (C_oFn _) (C_oFn _))
lemma C_ooie (a b:ℕ→ℕ) : C_ooi (a 0) (a 1) (a 2) (b 0) (b 1) (b 2)=ip (C_oF3 a) (C_oF3 b) := by
  simp only [C_ooi,C_oF3i,C_oOoe,C_oGe (mem_range.2 C_oc1_f.2.2.2.2.1),Jd,C_oc1_f.1,if_true]
lemma C_oipe {i} (h:i<C_ln) : C_oF3 (C_oip i)=C_lgf i := by
  have e u (l:u<3) := (C_oFe (C_oc3_f i h u l)).1
  --> e : ∀ u < 3, C_oF (C_oip i u) = deriv^[0] fun x => pr (C_lpa i) (C_lpl i u) (C_cz (C_lpc i u)) x * pr 0 0 (C_cz 0) x
  simp [C_oF3,e,C_lgf,gd,C_lpc,C_cz0]
lemma C_obes (c:ℕ→ℝ) : ∫y,lc C_lm c C_lorb y^2≤∑p∈range C_lm,c p^2 := by
  have := psdq C_oc7_f c; rw [Qsub,Qdl,sub_nonneg] at this
  --> this : Qf C_lm (fun p q => ∑ b ∈ range C_ln, C_lC q b * C_oOu p b) c ≤ ∑ i ∈ range C_lm, c i ^ 2
  refine le_trans (le_of_eq ?_) this
  --> ⊢ ∫ (y : Space), lc C_lm c C_lorb y ^ 2 = Qf C_lm (fun p q => ∑ b ∈ range C_ln, C_lC q b * C_oOu p b) c
  simp only [pow_two]
  --> ⊢ ∫ (y : Space), lc C_lm c C_lorb y * lc C_lm c C_lorb y = …
  refine (ipl C_low (lcW (fun i _=>C_low i) c) fun p _=>ipr C_low (C_low p) fun q _=>ipr C_lgw (C_low p) fun b h=>(?_:_=C_oOu p b)).trans ?_
  --> p : ℕ;  x✝¹ : p < C_lm;  q : ℕ;  x✝ : q < C_lm;  b : ℕ;  h : b < C_ln
  --> ⊢ ip (C_lorb p) (C_lgf b) = C_oOu p b
  · exact ipl C_lgw (C_lgw b) fun a k=>by rw [C_ooie (C_oip a) (C_oip b),C_oipe h,C_oipe k]
  --> ⊢ ∑ i ∈ range C_lm, c i * ∑ i_1 ∈ range C_lm, c i_1 * ∑ i_2 ∈ range C_ln, C_lC i_1 i_2 * C_oOu i i_2 = …
  · unfold Qf; sc; rw [mul_sum]; sc; /-> x✝³ : ℕ;  x✝² : x✝³ ∈ range C_lm;  x✝¹ : ℕ;  x✝ : x✝¹ ∈ range C_lm  ⊢ c x✝³ * (c x✝¹ * ∑ i ∈ range C_ln, C_lC x✝¹ i * C_oOu x✝³ i) = c x✝³ * … x✝³ x✝¹ * c x✝¹ -/ ring
lemma C_okey (g) (w:W1 g) (z:∀k<C_on,AF C_otau C_oVV (C_ogf k) g=0) : ∑i∈range C_lm,(∑p∈range C_lm,C_oL i p*ip (C_lorb p) g)^2≤AF C_otau C_oVV g g := by
  obtain ⟨s0,e0,th,ka,n0,sp⟩:=C_oc1_f
  --> s0 : C_ost 0 = 0;  e0 : 0 ≤ C_oeps;  th : 0 < C_otau - C_oeps;  ka : 0 < C_oka;  n0 : 0 < C_ons
  --> sp : ∀ s < C_ons, 0 ≤ C_ost s ∧ 0 ≤ C_osw s
  have T := tree w (c:=C_ovc) (t:=C_ovt) (z:=fun j=>C_nz (C_ovA j)) (sb:=C_osb) (L:=C_otL) (a:=C_ota) (b:=C_otb) (a':=C_oba) (b':=C_obb) (ty:=C_otr 0) (l:=C_otr 1) (r:=C_otr 2) (lo:=C_otr 3) (up:=C_otr 4) e0 C_ot1_f C_ot2_f C_ot3_f
  --> T : C_oka * ip g g ≤ AF C_oeps (GV C_onv C_ovc C_ovt fun j => C_nz (C_ovA j)) g g + ∑ j ∈ range C_onb, (C_osb j * ip (cub (C_oba j) (C_obb j)) g) ^ 2
  obtain ⟨e,B,y,sy,ye,Be,H⟩:=dual (fun j h=>(sp j h).1) th ka (kern (g:=C_oug) s0 n0 sp th ka (by simp [C_oug]) (fun i=>by simp only [C_oug]; exact div_nonneg (sub_nonneg.2 (one_le_exp (by positivity))) (by norm_num)) C_oc2_f) w
  --> e : (Space → ℝ) → VV;  B : VV →ₗ[ℝ] VV →ₗ[ℝ] ℝ;  y : VV →ₗ[ℝ] ℝ;  sy : ∀ (u v : VV), (B u) v = (B v) u
  --> ye : ∀ {f : Space → ℝ}, Ni f → y (e f) = ip f g
  --> Be : ∀ {f k : Space → ℝ}, Ni f → Ni k → (B (e f)) (e k) = ∑ j ∈ range C_ons, C_osw j * J3 (C_ost j) f k
  --> H : ∀ (v : VV), 2 * y v ≤ (C_otau - C_oeps) * KE g g + C_oka * ip g g + (B v) v
  have gi (a b:ℕ→ℕ) : B (e (C_oF3 a)) (e (C_oF3 b))=C_ogi (a 0) (a 1) (a 2) (b 0) (b 1) (b 2) := by
    rw [Be (C_oF3n _) (C_oF3n _),C_ogi]; refine sum_congr rfl fun s h=>?_
    --> s : ℕ;  h : s ∈ range C_ons
    --> ⊢ C_osw s * J3 (C_ost s) (C_oF3 a) (C_oF3 b) = C_osw s * (C_oG (a 0) (b 0) s * C_oG (a 1) (b 1) s * C_oG (a 2) (b 2) s)
    simp only [C_oGe h,C_oF3,J3sep (C_ostp h) (C_oFn _) (C_oFn _) (C_oFn _) (C_oFn _) (C_oFn _) (C_oFn _)]
  let f b := C_osb b•e (cub (C_oba b) (C_obb b))
  have bg {b} (h:b<C_onb) (a:ℕ→ℕ) : B (f b) (e (C_oF3 a))=C_obg b (a 0) (a 1) (a 2) := by
    simp only [f,map_smul,LinearMap.smul_apply,smul_eq_mul]
    --> ⊢ C_osb b * (B (e (cub (C_oba b) (C_obb b)))) (e (C_oF3 a)) = C_obg b (a 0) (a 1) (a 2)
    rw [Be (boxni _ _) (C_oF3n _),C_obg]; refine congrArg _ (sum_congr rfl fun s m=>?_)
    --> s : ℕ;  m : s ∈ range C_ons
    --> ⊢ C_osw s * J3 (C_ost s) (cub (C_oba b) (C_obb b)) (C_oF3 a) = C_osw s * (C_oQm (C_obi b 0) 0 (a 0) s * C_oQm (C_obi b 1) 0 (a 1) s * C_oQm (C_obi b 2) 0 (a 2) s)
    have q k i (l:k<3:=by omega) : C_oQm (C_obi b k) 0 i s=Jd (C_ost s) (bx (C_oba b k) (C_obb b k)) (C_oF i) := by
      rw [C_oF,Jbh (C_ostp m) (C_ot0_f b h k l) (C_ofpp i)]; simp only [C_oQme,C_oQ,C_oPme,C_oP,C_oph,BH,C_oba,C_obb]; split_ifs <;> sr
    rw [q 0 _,q 1 _,q 2 _,cub,C_oF3,J3sep (C_ostp m) (bxni _ _) (bxni _ _) (bxni _ _) (C_oFn _) (C_oFn _) (C_oFn _)]
  let a k := vc (3+C_onv) C_ocf fun j=>e (C_oF3 (C_oia k j))
  let Y r := vc C_on (C_oY r) a
  let u i := if i<C_onb then f i else vc C_ln (C_oLC (i-C_onb)) fun b=>e (C_oF3 (C_oip b))
  have ga (b:ℕ→ℕ) l : B (e (C_oF3 b)) (a l)=C_oga (b 0) (b 1) (b 2) l := vc1 _ fun j _=>gi _ _
  have aa k l (h:k<C_on) (m:l≤ k) : B (a k) (a l)=C_oaa k l := by
    rw [C_oaa,vc2 B fun j _=>ga (C_oia k j) l]; split_ifs with q; /-> q : l ≤ k ∧ C_opb k = C_opb l  ⊢ ∑ i ∈ range (3 + C_onv), C_ocf i * C_oga (C_oia k i 0) (C_oia k i 1) (C_oia k i 2) l = ∑ i ∈ range (3 + C_onv), C_ocf i * C_oga (C_oia k i 0) (C_oia k i 1) (C_oia k i 2) l -/ rfl
    --> q : ¬(l ≤ k ∧ C_opb k = C_opb l)
    --> ⊢ ∑ i ∈ range (3 + C_onv), C_ocf i * C_oga (C_oia k i 0) (C_oia k i 1) (C_oia k i 2) l = 0
    refine sum_eq_zero fun i x=>mul_eq_zero_of_right _ (sum_eq_zero fun j y=>mul_eq_zero_of_right _ (sum_eq_zero fun s z=>?_))
    --> ye : ∀ {f : Space → ℝ}, Ni f → y✝ (e f) = ip f g
    --> H : ∀ (v : VV), 2 * y✝ v ≤ (C_otau - C_oeps) * KE g g + C_oka * ip g g + (B v) v;  i : ℕ
    --> x : i ∈ range (3 + C_onv);  j : ℕ;  y : j ∈ range (3 + C_onv);  s : ℕ;  z : s ∈ range C_ons
    --> ⊢ C_osw s * (C_oG (C_oia k i 0) (C_oia l j 0) s * C_oG (C_oia k i 1) (C_oia l j 1) s * C_oG (C_oia k i 2) (C_oia l j 2) s) = 0
    rw [mem_range] at x y z
    --> x : i < 3 + C_onv;  y : j < 3 + C_onv;  z : s < C_ons
    have p d (o:d<2) : C_opl k d%2=C_opl l d%2 ∨ C_oG (C_oia k i d) (C_oia l j d) s=0 := by
      obtain ⟨a,b⟩:=C_oc5_f k h i x d o; obtain ⟨c,f⟩:=C_oc5_f l (by omega) j y d o
      --> bg : ∀ {b : ℕ}, b < C_onb → ∀ (a : ℕ → ℕ), (B (f✝ b)) (e (C_oF3 a)) = C_obg b (a 0) (a 1) (a 2)
      --> ga : ∀ (b : ℕ → ℕ) (l : ℕ), (B (e (C_oF3 b))) (a✝ l) = C_oga (b 0) (b 1) (b 2) l
      --> a : C_oia k i d < C_onx;  b : C_ofl (C_oia k i d) 0 = C_opl k d;  c : C_oia l j d < C_onx
      --> f : C_ofl (C_oia l j d) 0 = C_opl l d
      rw [←b,←f]; /-> ⊢ C_ofl (C_oia k i d) 0 % 2 = C_ofl (C_oia l j d) 0 % 2 ∨ C_oG (C_oia k i d) (C_oia l j d) s = 0 -/ exact (C_oc4_f _ a _ c).imp id fun h=>h s z
    obtain v|v:=p 0 (by omega); swap; rw [v]; /-> v : C_oG (C_oia k i 0) (C_oia l j 0) s = 0  ⊢ C_osw s * (0 * C_oG (C_oia k i 1) (C_oia l j 1) s * C_oG (C_oia k i 2) (C_oia l j 2) s) = 0 -/ ring
    --> v : C_opl k 0 % 2 = C_opl l 0 % 2
    obtain v'|v':=p 1 (by omega); swap; rw [v']; /-> v' : C_oG (C_oia k i 1) (C_oia l j 1) s = 0  ⊢ C_osw s * (C_oG (C_oia k i 0) (C_oia l j 0) s * 0 * C_oG (C_oia k i 2) (C_oia l j 2) s) = 0 -/ ring
    --> v' : C_opl k 1 % 2 = C_opl l 1 % 2
    exact (q ⟨m,by simp only [C_opb,v,v']⟩).elim
  have yy r s : B (Y r) (Y s)=C_oyy r s := vc1 _ fun l h=>vc2 B fun k m=>by rw [←aa _ _ (max_lt m h) min_le_max,mxm (fun i j=>B (a i) (a j)) (sy _ _)]
  have Ga i l : B (u i) (a l)=C_oGa i l := by
    simp only [u,C_oGa]; split_ifs with h
    --> h : i < C_onb
    --> ⊢ (B (f i)) (a l) = ∑ j ∈ range (3 + C_onv), C_ocf j * C_obg i (C_oia l j 0) (C_oia l j 1) (C_oia l j 2)
    · exact vc1 _ fun j _=>bg h _
    --> h : ¬i < C_onb
    --> ⊢ (B (vc C_ln (C_oLC (i - C_onb)) fun b => e (C_oF3 (C_oip b)))) (a l) = ∑ a ∈ range C_ln, C_oLC (i - C_onb) a * C_oua a l
    · exact vc2 B fun b _=>ga _ _
  have Gu i b : B (u i) (e (C_oF3 (C_oip b)))=C_oGu i b := by
    simp only [u,C_oGu]; split_ifs with h
    --> h : i < C_onb  ⊢ (B (f i)) (e (C_oF3 (C_oip b))) = C_obg i (C_oip b 0) (C_oip b 1) (C_oip b 2)
    · exact bg h _
    --> h : ¬i < C_onb
    --> ⊢ (B (vc C_ln (C_oLC (i - C_onb)) fun b => e (C_oF3 (C_oip b)))) (e (C_oF3 (C_oip b))) = ∑ a ∈ range C_ln, C_oLC (i - C_onb) a * C_ouu a b
    · exact vc2 B fun b _=>gi _ _
  have Gg i j (l:j≤ i) : B (u i) (u j)=C_oGg i j := by
    rw [C_oGg]; split_ifs with h
    --> h : i < C_onb
    --> ⊢ (B (u i)) (u j) = C_osb i * (C_osb j * ∑ s ∈ range C_ons, C_osw s * (C_oBm (C_obi i 0) 0 (C_obi j 0) s * C_oBm (C_obi i 1) 0 (C_obi j 1) s * C_oBm (C_obi i 2) 0 (C_obi j 2) s))
    · have h':=l.trans_lt h
      --> h' : j < C_onb
      simp only [u,h,h',if_true,f,map_smul,LinearMap.smul_apply,smul_eq_mul]
      --> ⊢ C_osb j * (C_osb i * (B (e (cub (C_oba i) (C_obb i)))) (e (cub (C_oba j) (C_obb j)))) = …
      rw [Be (boxni _ _) (boxni _ _),mul_left_comm]; refine congrArg _ (congrArg _ (sum_congr rfl fun s m=>?_))
      --> s : ℕ;  m : s ∈ range C_ons
      --> ⊢ C_osw s * J3 (C_ost s) (cub (C_oba i) (C_obb i)) (cub (C_oba j) (C_obb j)) = …
      have q k (l:k<3:=by omega) := Jbb (C_ostp m) (C_ot0_f i h k l) (C_ot0_f j h' k l)
      --> q : ∀ (k : ℕ), autoParam (k < 3) C_okey._auto_1_26 → Jd (C_ost s) (bx (C_oba i k) (C_obb i k)) (bx (C_oba j k) (C_obb j k)) = bbx (C_ost s) (C_oba i k) (C_obb i k) (C_oba j k) (C_obb j k)
      rw [cub,cub,J3sep (C_ostp m) (bxni _ _) (bxni _ _) (bxni _ _) (bxni _ _) (bxni _ _) (bxni _ _),q 0,q 1,q 2]; /-> ⊢ C_osw s * (bbx (C_ost s) (C_oba i 0) (C_obb i 0) (C_oba j 0) (C_obb j 0) * bbx (C_ost s) (C_oba i 1) (C_obb i 1) (C_oba j 1) (C_obb j 1) * bbx (C_ost s) (C_oba i 2) (C_obb i 2) (C_oba j 2) (C_obb j 2)) = … -/ simp only [C_oBme,C_oB,C_oba,C_obb]
    --> h : ¬i < C_onb  ⊢ (B (u i)) (u j) = ∑ b ∈ range C_ln, C_oLC (i - C_onb) b * C_oGu j b
    · rw [sy,show u i=_ from if_neg h]; /-> ⊢ (B (u j)) (vc C_ln (C_oLC (i - C_onb)) fun b => e (C_oF3 (C_oip b))) = … -/ exact vc1 _ fun b _=>Gu j b
  have ya k (h:k<C_on) : y (a k)=0 := by rw [←z k h,C_oaop h w]; /-> ⊢ y (a k) = ∑ j ∈ range (3 + C_onv), C_ocf j * ip (C_oF3 (C_oia k j)) g -/ exact vc1 y fun j _=>ye (C_oF3n _)
  have yY r : y (Y r)=0 := (vc1 y ya).trans (by simp)
  have G := gram B y sy H u (fun i=>vc (C_ork i) (C_oX i) Y) (fun i=>(vc1 y fun r _=>yY r).trans (by simp)) C_oc9_f fun i _ j _=>by
    --> i : ℕ;  x✝¹ : i < C_onb + C_lm;  j : ℕ;  x✝ : j < C_onb + C_lm
    --> ⊢ dl i j - C_oGg (max i j) (min i j) + ∑ r ∈ range (C_ork i), C_oX i r * C_oHh j r = dl i j - (B (u i)) (u j) + (B (vc (C_ork i) (C_oX i) Y)) (2 • u j - vc (C_ork j) (C_oX j) Y)
    beta_reduce
    rw [←Gg _ _ min_le_max,mxm (fun i j=>B (u i) (u j)) (sy _ _)]; refine congrArg _ (Eq.symm (vc2 B fun r _=>?_))
    --> r : ℕ;  x✝ : r < C_ork i  ⊢ (B (Y r)) (2 • u j - vc (C_ork j) (C_oX j) Y) = C_oHh j r
    rw [map_sub,map_smul,sy,sy (Y r),vc2 B fun s _=>yy s r,vc1 (B (u j)) fun l _=>Ga j l]; /-> ⊢ 2 • ∑ i ∈ range C_on, C_oY r i * C_oGa j i - ∑ i ∈ range (C_ork j), C_oX j i * C_oyy i r = C_oHh j r -/ rfl
  --> G : ∑ i ∈ range (C_onb + C_lm), y (u i) ^ 2 ≤ (C_otau - C_oeps) * KE g g + C_oka * ip g g
  have y1 i (h:i∈range C_onb) : y (u i)^2=(C_osb i*ip (cub (C_oba i) (C_obb i)) g)^2 := by simp only [u,mem_range.1 h,if_true,f,map_smul,ye (boxni _ _),smul_eq_mul]
  have y2 i : y (u (C_onb+i))=∑p∈range C_lm,C_oL i p*ip (C_lorb p) g := by
    rw [show u (C_onb+i)=_ from if_neg (by omega),vc1 y fun b h=>(ye (C_oF3n _)).trans (congrArg (ip · g) (C_oipe h))]
    --> ⊢ ∑ i_1 ∈ range C_ln, C_oLC (C_onb + i - C_onb) i_1 * ip (C_lgf i_1) g = …
    simp only [Nat.add_sub_cancel_left,C_oLC,mvv,C_lorb,ipl C_lgw w fun _ _=>rfl]
  rw [sum_range_add,sum_congr rfl y1] at G; simp only [y2] at G
  --> G : ∑ x ∈ range C_onb, (C_osb x * ip (cub (C_oba x) (C_obb x)) g) ^ 2 + ∑ x ∈ range C_lm, (∑ p ∈ range C_lm, C_oL x p * ip (C_lorb p) g) ^ 2 ≤ …
  simp only [AF,C_oVV] at T ⊢; /-> T : C_oka * ip g g ≤ (C_oeps * KE g g + ∫ (x : Space), GV C_onv C_ovc C_ovt (fun j => C_nz (C_ovA j)) x * (g x * g x)) + …  ⊢ … ≤ C_otau * KE g g + ∫ (x : Space), GV C_onv C_ovc C_ovt (fun j => C_nz (C_ovA j)) x * (g x * g x) -/ linear_combination G+T
lemma C_oone : One' C_lm C_lorb C_lh C_otau C_oVV := oneb (A:=C_oA) (S:=C_oS) (L:=C_oL) C_ogw C_low C_oVb
  (fun k a l b=>by rw [C_oaop a (C_ogw l),←C_oit3 b]; /-> ⊢ C_oA k l = ∑ j ∈ range (3 + C_onv), C_ocf j * ip (C_oF3 (C_oia k j)) (C_oF3 (C_oia l 3)) -/ simp only [C_oA,←C_ooie])
  (fun p l h=>(ipl C_lgw (C_ogw l) fun a k=>by rw [←C_oipe k,←C_oit3 h,←C_ooie,C_oSu]).symm) C_oc6_f (by norm_num) C_oc8_f C_okey

lemma C_pomp {u} (h:0≤ u) : 0<GS C_lnk C_lkw C_lkt u := by
  obtain ⟨a,b,c,d⟩:=C_pp2_f
  --> a : 0 < C_po0;  b : 0 < C_po1;  c : ∀ i < C_pK, 0 < C_po i
  --> d : ∀ j < C_lnk, 0 ≤ C_lkt j ∨ 0 ≤ C_lkw j
  obtain k|k:=le_total u (C_pg 0)
  --> k : u ≤ C_pg 0
  · exact a.trans_le (GSm 0 h k)
  --> k : C_pg 0 ≤ u
  obtain k|⟨i,k,x,y⟩:=cover C_pg k C_pK
  --> k : C_pg C_pK ≤ u
  · exact b.trans_le (GSt d (exp_pos _).le k)
  --> i : ℕ;  k : i < C_pK;  x : C_pg i ≤ u;  y : u ≤ C_pg (i + 1)
  · exact (c i k).trans_le (GSm _ x y)
lemma C_pome {r} (h:0< r) : 1/GS C_lnk C_lkw C_lkt (r^2)-C_pec≤GS C_pnw C_pww C_pwt (r^2)+1/r+0/r^2 := by
  obtain ⟨a,b,c,d⟩:=C_pp2_f
  --> a : 0 < C_po0;  b : 0 < C_po1;  c : ∀ i < C_pK, 0 < C_po i
  --> d : ∀ j < C_lnk, 0 ≤ C_lkt j ∨ 0 ≤ C_lkw j
  exact rad (g:=C_pg) (d:=fun i=>1/C_po i-C_pec) (K:=C_pK) ⟨C_pr2_f.1,le_rfl,by simpa only [Nat.cast_zero,Nat.cast_one,Nat.min_zero,min_eq_right (zero_le_one' ℝ)] using C_pr2_f.2.2⟩ (d0:=1/C_po0-C_pec) (d1:=1/C_po1-C_pec) (fun _=>exp_pos _) h (fun k=>sub_le_sub_right (one_div_le_one_div_of_le a (GSm 0 (sq_nonneg _) k)) _)
    (fun k=>sub_le_sub_right (one_div_le_one_div_of_le b (GSt d (exp_pos _).le k)) _) fun i k x y=>sub_le_sub_right (one_div_le_one_div_of_le (c i k) (GSm _ x y)) _
lemma C_pscr (x) : ∑B∈range C_na,GS C_pn (C_prw B) C_put (‖x-zp (C_nz B)‖^2)= -C_oVV x+∑k∈range C_pnw,C_pw k*∑s∈range C_pns,C_pq k s*g3 (C_pa k) (C_pb k s) (‖x-zp (C_nz (C_pA s))‖^2) := by
  refine (mask (A:=C_puA) (fun j h=>?_) C_puw C_put C_nz x).trans ?_
  --> j : ℕ;  h : j < C_pn  ⊢ C_puA j < C_na
  · unfold C_puA; split_ifs with k
    --> k : j < C_onv  ⊢ C_ovA j < C_na
    · exact (C_oa1_f.2.2 j k).2
    --> k : ¬j < C_onv  ⊢ C_pA ((j - C_onv) % C_pns) < C_na
    · exact C_pp1_f.2 _ (Nat.mod_lt _ (Nat.pos_of_ne_zero fun z=>k (by simpa [C_pn,z] using h)))
  --> ⊢ GV C_pn C_puw C_put (fun j => C_nz (C_puA j)) x = …
  rw [GV,C_pn,sum_range_add]; refine congrArg₂ _ ?_ ?_
  --> ⊢ ∑ x_1 ∈ range C_onv, C_puw x_1 * G3 (C_put x_1) x (zp (C_nz (C_puA x_1))) = -C_oVV x
  · rw [C_oVV,GV,←sum_neg_distrib]; refine sum_congr rfl fun j m=>?_; /-> j : ℕ;  m : j ∈ range C_onv  ⊢ C_puw j * G3 (C_put j) x (zp (C_nz (C_puA j))) = -(C_ovc j * G3 (C_ovt j) x (zp (C_nz (C_ovA j)))) -/ simp [C_puw,C_put,C_puA,mem_range.1 m]
  --> ⊢ ∑ x_1 ∈ range (C_pnw * C_pns), C_puw (C_onv + x_1) * G3 (C_put (C_onv + x_1)) x (zp (C_nz (C_puA (C_onv + x_1)))) = …
  · simp only [mul_sum]; rw [←sdm]; sc; simp [C_puw,C_put,C_puA,C_psw,C_pst,g3,G3]; /-> x✝¹ : ℕ;  x✝ : x✝¹ ∈ range (C_pnw * C_pns)  ⊢ (long) -/ ring
lemma C_pons (x:Fin C_N→Space) : ∑i,∑B∈range C_na,GS C_pn (C_prw B) C_put (‖x i-zp (C_nz B)‖^2)+∑i,C_oVV (x i)+∑i,∑j∈Iio i,GW C_pnw C_pww C_pwt (x i,x j)≤C_pc := by
  have e u : GS C_pnw C_pww C_pwt u= -∑k∈range C_pnw,C_pw k*g3 (C_pa k) (C_pa k) u := by simp only [GS,C_pww,C_pwt,g3]; /-> ⊢ ∑ j ∈ range C_pnw, -(C_pw j * √(π / (C_pa j + C_pa j)) ^ 3) * rexp (-(C_pa j * C_pa j / (C_pa j + C_pa j)) * u) = -∑ k ∈ range C_pnw, C_pw k * (√(π / (C_pa k + C_pa k)) ^ 3 * rexp (-(C_pa k * C_pa k / (C_pa k + C_pa k)) * u)) -/ sr
  have := onsum x (w:=C_pw) (a:=C_pa) (b:=C_pb) C_pq (fun s=>zp (C_nz (C_pA s))) C_pp1_f.1
  --> this : ∑ i, ∑ k ∈ range C_pnw, C_pw k * ∑ s ∈ range C_pns, C_pq k s * g3 (C_pa k) (C_pb k s) (‖x i - zp (C_nz (C_pA s))‖ ^ 2) - ∑ k ∈ range C_pnw, C_pw k * ((↑C_N * g3 (C_pa k) (C_pa k) 0 + ∑ s ∈ range C_pns, ∑ r ∈ range C_pns, C_pq k s * C_pq k r * g3 (C_pb k s) (C_pb k r) (‖zp (C_nz (C_pA s)) - zp (C_nz (C_pA r))‖ ^ 2)) / 2) ≤ ∑ i, ∑ j < i, ∑ k ∈ range C_pnw, C_pw k * g3 (C_pa k) (C_pa k) (‖x i - x j‖ ^ 2)
  simp only [zpn,sq_abs] at this
  --> this : … - ∑ x ∈ range C_pnw, C_pw x * ((↑C_N * g3 (C_pa x) (C_pa x) 0 + ∑ x_1 ∈ range C_pns, ∑ x_2 ∈ range C_pns, C_pq x x_1 * C_pq x x_2 * g3 (C_pb x x_1) (C_pb x x_2) ((C_nz (C_pA x_1) - C_nz (C_pA x_2)) ^ 2)) / 2) ≤ …
  simp only [C_pscr,GW,e,sum_add_distrib,sum_neg_distrib,C_pc]; linear_combination this

lemma C_zSKme (a b c d) : C_zSKm a b c d=C_zSK a b c d := …  -- left out, as it's much like another proof

lemma C_zTKme (a b c d) : C_zTKm a b c d=C_zTK a b c d := …  -- left out, as it's much like another proof

lemma C_zSke (a b c d) : ∑g∈range 4,∑k∈range (C_zSn g),C_zSb g k a b*C_zSb g k c d=C_zSk a b c d := by
  rw [sum_eq_single_of_mem _ (mem_range.2 (xr4 (C_lsy a) (C_lsy b))) fun g _ h=>sum_eq_zero fun k _=>by simp only [C_zSb,h.symm,false_and,if_false,zero_mul]]
  --> ⊢ ∑ x ∈ range (C_zSn (xr (C_lsy a) (C_lsy b))), C_zSb (xr (C_lsy a) (C_lsy b)) x a b * C_zSb (xr (C_lsy a) (C_lsy b)) x c d = C_zSk a b c d
  simp only [C_zSk,C_zSKme,C_zSK,C_zSb,true_and]
  by_cases h:xr (C_lsy c) (C_lsy d)=xr (C_lsy a) (C_lsy b)
  --> h : xr (C_lsy c) (C_lsy d) = xr (C_lsy a) (C_lsy b)  ⊢ (long)
  · by_cases p:1<C_zac a+C_zac b <;> by_cases q:1<C_zac c+C_zac d <;> simp only [h,p,q] <;> simp [mul_comm]
  --> h : ¬xr (C_lsy c) (C_lsy d) = xr (C_lsy a) (C_lsy b)  ⊢ (long)
  · simp [h,Ne.symm h]

lemma C_zTke (a b c d) : ∑g∈range 4,∑k∈range (C_zTn g),C_zTb g k a b*C_zTb g k c d=C_zTk a b c d := by
  rw [sum_eq_single_of_mem _ (mem_range.2 (xr4 (C_lsy a) (C_lsy b))) fun g _ h=>sum_eq_zero fun k _=>by simp only [C_zTb,h.symm,false_and,if_false,zero_mul]]
  --> ⊢ ∑ x ∈ range (C_zTn (xr (C_lsy a) (C_lsy b))), C_zTb (xr (C_lsy a) (C_lsy b)) x a b * C_zTb (xr (C_lsy a) (C_lsy b)) x c d = C_zTk a b c d
  simp only [C_zTk,C_zTKme,C_zTK,C_zTb,true_and]
  by_cases h:xr (C_lsy c) (C_lsy d)=xr (C_lsy a) (C_lsy b)
  --> h : xr (C_lsy c) (C_lsy d) = xr (C_lsy a) (C_lsy b)  ⊢ (long)
  · by_cases p:1<C_zac a+C_zac b <;> by_cases q:1<C_zac c+C_zac d <;> simp only [h,p,q] <;> simp [mul_comm]
  --> h : ¬xr (C_lsy c) (C_lsy d) = xr (C_lsy a) (C_lsy b)  ⊢ (long)
  · simp [h,Ne.symm h]

lemma C_zWe (b) (h:b<8) (I) (i:I<C_zn b) (J) : C_zW b I J=∑k∈range (C_zn b),(∑l∈range (C_zn b),C_zar b I l*C_zyr b k l)*C_zar b J k :=
  natmm (C_za b I) (C_za b J) (C_zc0 b I) (C_zy b) C_zsa C_zsz fun k l=>⟨C_zz5_f b h I i k l,if_pos ⟨i,l⟩⟩
lemma C_zbaz : Baz C_lm C_lorb C_zZ0 fun z=>1/GW C_lnk C_lkw C_lkt z := by
  refine baz (sy:=C_lsy) (n:=C_zn) (P:=C_zp) (Q:=C_zq) (ix:=C_zI) (s:=C_zs) (d:=C_zd) (O:=C_zO) C_low (GWc _ _ _) (fun z=>C_pomp (sq_nonneg _)) (fun p a q b r c s d=>C_lher p a r c q b s d)
    (fun p a q b r c s d=>⟨(C_lher q b s d p a r c).e.symm.trans ((C_lher p a r c q b s d).sw (GWs _ _ _)).e,fun h=>if_neg (xrp h).1⟩)
    (fun p a q b r c s d=>⟨add_comm _ _,fun h=>?_⟩) C_zz3_f C_zz4_f fun b h=>blk1 (a:=C_zar b) (y:=C_zyr b) (W:=C_zW b) (fun i j=>by simp only [C_zar,C_za,max_comm,min_comm]) (fun i j=>by simp only [C_zyr,C_zy,max_comm,min_comm]) (fun I i J _=>C_zWe b h I i J) (C_zz6_f b h) (by norm_num)
  --> p : ℕ;  a : p < C_lm;  q : ℕ;  b : q < C_lm;  r : ℕ;  c : r < C_lm;  s : ℕ;  d : s < C_lm
  --> h : xr (C_lsy p) (C_lsy q) ≠ xr (C_lsy r) (C_lsy s)
  --> ⊢ (fun p q r s => C_zZ0 p q r s + C_zZ0 q p s r) p q r s = 0
  have k p q r s (a:p<C_lm) (c:r<C_lm) (h:xr (C_lsy p) (C_lsy q)≠xr (C_lsy r) (C_lsy s)) : C_zZ0 p q r s=0 := by
    rw [C_zZ0,C_zSk,if_neg fun k=>(xrp h).2.1 k.1,C_zTk,if_neg fun k=>(xrp h).2.1 k.1,C_zTk,if_neg fun k=>(xrp h).2.2 k.1,dle]
    --> ⊢ 0 - 0 - 2 * 0 - (if q = s then 1 else 0) * C_zA p r = 0
    obtain e|e:=C_zz1_f.2.2.2 p a r c
    --> e : C_lsy p = C_lsy r
    · rw [if_neg fun k=>h (by rw [e,k])]; /-> ⊢ 0 - 0 - 2 * 0 - 0 * C_zA p r = 0 -/ ring
    --> e : C_zA p r = 0
    · rw [e]; ring
  beta_reduce; /-> ⊢ C_zZ0 p q r s + C_zZ0 q p s r = 0 -/ rw [k p q r s a c h,k q p s r b d (by rwa [xrs,xrs (C_lsy s)]),add_zero]
lemma C_lower {f} (st:(molecule C_N 3 carbon).IsState f) : C_lo≤(molecule C_N 3 carbon).energy f := by
  have C := mkCert (N:=C_N) (m:=C_lm) C_zSn C_zTn C_zc C_zl C_zSb C_zTb C_zz1_f.1
  simp only [C_zSke,C_zTke] at C
  have vc : Continuous fun z=>1/GW C_lnk C_lkw C_lkt z := continuous_const.div (GWc _ _ _) fun z=>(C_pomp (sq_nonneg _)).ne'
  have A := mbv (h:=C_lh) (Z:=C_zZ0) C (psdc C_zz2_f fun p q=>by simp only [←C_zSke,←C_zTke,C_zA]; rw [s3c C_zSn,s3c C_zTn]; simp only [sum_add_distrib,←mul_sum]) (fun p=>(C_low p).n) C_obes C_oVb vc C_oone C_zbaz st.1 st.2.1 st.2.2.1
  --> A : 0 ≤ ((∑ g ∈ range 4, ∑ k ∈ range (C_zSn g), C_zc g k ^ 2 + C_zv * ↑C_N) * ∫ (x : Fin C_N → Space), f x ^ 2) + ∑ i, ((C_otau * Ki f i + ∫ (x : Fin C_N → Space), C_oVV (x i) * f x ^ 2) + ∑ j < i, ∫ (x : Fin C_N → Space), 1 / GW C_lnk C_lkw C_lkt (x i, x j) * f x ^ 2)
  refine C_zfin_f.trans (le_trans (le_of_eq ?_) (lowfin C_nuc st (g:=fun B=>GS C_pn (C_prw B) C_put) (GVc _ _ _ _) vc (GWc C_pnw C_pww C_pwt) (fun _=>GSc _ _ _) A (fun x y h=>C_pome h)
    (fun B h=>⟨(C_pr1_f B h).2.1,fun r p=>radc (g:=C_g) (K:=12000) (C_pr1_f B h) C_gp p⟩) C_pr3_f C_pons))
  --> ⊢ C_en + ↑C_N * ∑ B ∈ range C_na, C_prc B - ↑C_N * (↑C_N - 1) / 2 * C_pec - C_pc - (∑ g ∈ range 4, ∑ k ∈ range (C_zSn g), C_zc g k ^ 2 + C_zv * ↑C_N) = nuclearRepulsion carbon + ↑C_N * ∑ B ∈ range C_na, C_prc B - ↑C_N * (↑C_N - 1) / 2 * C_pec - C_pc - (∑ g ∈ range 4, ∑ k ∈ range (C_zSn g), C_zc g k ^ 2 + C_zv * ↑C_N)
  rw [C_ene]

lemma C_upap (i) : 0<C_upa i := by unfold C_upa; positivity
def C_ugf (i:ℕ) := gd (C_upa i) (C_cz (C_upl i 3)) (C_upl i) 0 0 0
lemma C_ugw (i) : W1 (C_ugf i) := gdW (C_upap i) _ _ _ _ _

def C_uF (i:ℕ) := hs (C_ufp i) (C_ufz i) (C_ufn i) (C_ufE i)
lemma C_ufpp (i) : 0<C_ufp i := by unfold C_ufp C_ufa C_ufb; positivity
lemma C_uFn (i) : Ni (C_uF i) := (hspg _ _ _ _).ni (C_ufpp i)
lemma C_uFe {i a l z b m w d} (h:C_uok i a l z b m w d=1) : C_uF i=deriv^[d] (fun x=>pr a l (C_cz z) x*pr b m (C_cz w) x) ∧ C_ufp i=a+b := by
  obtain ⟨rfl,rfl,rfl,rfl,rfl,rfl,rfl⟩:=ite1 h; exact ⟨prpr (C_ufpp i) _ _ _ _ _,rfl⟩
lemma C_uOoe (i j) : C_uOo i j=∫x,C_uF i x*C_uF j x := (hshs (add_pos (C_ufpp i) (C_ufpp j)) _ _ _ _ _ _).symm
lemma C_uKke {t i j} (a:0<C_ufp i+2*t) (b:0<C_ufp j+2*t) : C_uKk t i j=J1 t (C_uF i) (C_uF j) := (Jhs (C_ufpp i) (C_ufpp j) a b _ _ _ _ _ _).symm
def C_uF3 (a:ℕ→ℕ) := sep (C_uF (a 0)) (C_uF (a 1)) (C_uF (a 2))
lemma C_uF3n (a) : Ni (C_uF3 a) := (C_uFn _).sep (C_uFn _) (C_uFn _)
lemma C_uF3i (a b) : ip (C_uF3 a) (C_uF3 b)=C_uOo (a 0) (b 0)*C_uOo (a 1) (b 1)*C_uOo (a 2) (b 2) := …  -- left out, as it's much like another proof

def C_uorb (p:ℕ) := lc C_un (C_uC p) C_ugf
lemma C_uow (p) : W1 (C_uorb p) := lcW (fun i _=>C_ugw i) _

lemma C_uZ0me (a b c d) : C_uZ0m a b c d=C_uZ0 a b c d := …  -- left out, as it's much like another proof

lemma C_uR0me (a b c d) : C_uR0m a b c d=C_uR0 a b c d := …  -- left out, as it's much like another proof

lemma C_uR1me (a b c d) : C_uR1m a b c d=C_uR1 a b c d := …  -- left out, as it's much like another proof

lemma C_uR2me (a b c d) : C_uR2m a b c d=C_uR2 a b c d := …  -- left out, as it's much like another proof

lemma C_uR3me (a b c d) : C_uR3m a b c d=C_uR3 a b c d := …  -- left out, as it's much like another proof

lemma C_uR4me (a b c d) : C_uR4m a b c d=C_uR4 a b c d := …  -- left out, as it's much like another proof

lemma C_uh0 {a b c d} (ha:a<C_un) (hb:b≤ a) (hc:c<C_un) (hd:d≤ c) : HE (GW C_unk C_ukw C_ukt) (C_ugf a) (C_ugf b) (C_ugf c) (C_ugf d) (C_uR0 a b c d) ∧ (xr (C_upb a) (C_upb b)≠xr (C_upb c) (C_upb d) → C_uR0 a b c d=0) := by
  have A {a b} (ha:a<C_un) (hb:b≤ a) k (hk:k<3) : C_uF (C_upx a b k+if k=2 then C_unx else 0)=(fun x=>pr (C_upa a) (C_upl a k) (C_cz (C_upc a k)) x*pr (C_upa b) (C_upl b k) (C_cz (C_upc b k)) x) ∧ ∀t∈range C_unk,0<C_ufp (C_upx a b k+if k=2 then C_unx else 0)+2*C_ukt t := by
    obtain h|h:=(C_ue1_f a ha b (by omega) k hk).2 <;> rw [(C_uFe h).1,(C_uFe h).2] <;> exact ⟨by ext; simp [mul_comm],fun t m=>by linarith [C_ue2_f a ha t (mem_range.1 m),C_ue2_f b (by omega) t (mem_range.1 m)]⟩
  have x:=A ha hb 0 (by omega); have y:=A ha hb 1 (by omega); have z:=A ha hb 2 (by omega)
  --> x : (C_uF (C_upx a b 0 + if 0 = 2 then C_unx else 0) = fun x => pr (C_upa a) (C_upl a 0) (C_cz (C_upc a 0)) x * pr (C_upa b) (C_upl b 0) (C_cz (C_upc b 0)) x) ∧ ∀ t ∈ range C_unk, 0 < C_ufp (C_upx a b 0 + if 0 = 2 then C_unx else 0) + 2 * C_ukt t
  --> y : (C_uF (C_upx a b 1 + if 1 = 2 then C_unx else 0) = fun x => pr (C_upa a) (C_upl a 1) (C_cz (C_upc a 1)) x * pr (C_upa b) (C_upl b 1) (C_cz (C_upc b 1)) x) ∧ ∀ t ∈ range C_unk, 0 < C_ufp (C_upx a b 1 + if 1 = 2 then C_unx else 0) + 2 * C_ukt t
  --> z : (C_uF (C_upx a b 2 + if 2 = 2 then C_unx else 0) = fun x => pr (C_upa a) (C_upl a 2) (C_cz (C_upc a 2)) x * pr (C_upa b) (C_upl b 2) (C_cz (C_upc b 2)) x) ∧ ∀ t ∈ range C_unk, 0 < C_ufp (C_upx a b 2 + if 2 = 2 then C_unx else 0) + 2 * C_ukt t
  have x':=A hc hd 0 (by omega); have y':=A hc hd 1 (by omega); have z':=A hc hd 2 (by omega)
  --> x' : (C_uF (C_upx c d 0 + if 0 = 2 then C_unx else 0) = fun x => pr (C_upa c) (C_upl c 0) (C_cz (C_upc c 0)) x * pr (C_upa d) (C_upl d 0) (C_cz (C_upc d 0)) x) ∧ ∀ t ∈ range C_unk, 0 < C_ufp (C_upx c d 0 + if 0 = 2 then C_unx else 0) + 2 * C_ukt t
  --> y' : (C_uF (C_upx c d 1 + if 1 = 2 then C_unx else 0) = fun x => pr (C_upa c) (C_upl c 1) (C_cz (C_upc c 1)) x * pr (C_upa d) (C_upl d 1) (C_cz (C_upc d 1)) x) ∧ ∀ t ∈ range C_unk, 0 < C_ufp (C_upx c d 1 + if 1 = 2 then C_unx else 0) + 2 * C_ukt t
  --> z' : (C_uF (C_upx c d 2 + if 2 = 2 then C_unx else 0) = fun x => pr (C_upa c) (C_upl c 2) (C_cz (C_upc c 2)) x * pr (C_upa d) (C_upl d 2) (C_cz (C_upc d 2)) x) ∧ ∀ t ∈ range C_unk, 0 < C_ufp (C_upx c d 2 + if 2 = 2 then C_unx else 0) + 2 * C_ukt t
  clear A
  simp only [C_upc,Nat.reduceEqDiff,if_true,if_false,add_zero,C_cz0] at x y z x' y' z'
  --> x : (C_uF (C_upx a b 0) = fun x => pr (C_upa a) (C_upl a 0) 0 x * pr (C_upa b) (C_upl b 0) 0 x) ∧ ∀ t ∈ range C_unk, 0 < C_ufp (C_upx a b 0) + 2 * C_ukt t
  --> y : (C_uF (C_upx a b 1) = fun x => pr (C_upa a) (C_upl a 1) 0 x * pr (C_upa b) (C_upl b 1) 0 x) ∧ ∀ t ∈ range C_unk, 0 < C_ufp (C_upx a b 1) + 2 * C_ukt t
  --> z : (C_uF (C_upx a b 2 + C_unx) = fun x => pr (C_upa a) (C_upl a 2) (C_cz (C_upl a 3)) x * pr (C_upa b) (C_upl b 2) (C_cz (C_upl b 3)) x) ∧ ∀ t ∈ range C_unk, 0 < C_ufp (C_upx a b 2 + C_unx) + 2 * C_ukt t
  --> x' : (C_uF (C_upx c d 0) = fun x => pr (C_upa c) (C_upl c 0) 0 x * pr (C_upa d) (C_upl d 0) 0 x) ∧ ∀ t ∈ range C_unk, 0 < C_ufp (C_upx c d 0) + 2 * C_ukt t
  --> y' : (C_uF (C_upx c d 1) = fun x => pr (C_upa c) (C_upl c 1) 0 x * pr (C_upa d) (C_upl d 1) 0 x) ∧ ∀ t ∈ range C_unk, 0 < C_ufp (C_upx c d 1) + 2 * C_ukt t
  --> z' : (C_uF (C_upx c d 2 + C_unx) = fun x => pr (C_upa c) (C_upl c 2) (C_cz (C_upl c 3)) x * pr (C_upa d) (C_upl d 2) (C_cz (C_upl d 3)) x) ∧ ∀ t ∈ range C_unk, 0 < C_ufp (C_upx c d 2 + C_unx) + 2 * C_ukt t
  have O {i t} (h:0<C_ufp i+2*t) : OK t (C_uF i) := (hspg _ _ _ _).ok (C_ufpp i) h
  have E : C_uR0 a b c d=∑t∈range C_unk,C_ukw t*(J1 (C_ukt t) (C_uF (C_upx a b 0)) (C_uF (C_upx c d 0))*J1 (C_ukt t) (C_uF (C_upx a b 1)) (C_uF (C_upx c d 1))*J1 (C_ukt t) (C_uF (C_upx a b 2+C_unx)) (C_uF (C_upx c d 2+C_unx))) := by
    refine sum_congr rfl fun t m=>?_
    --> t : ℕ;  m : t ∈ range C_unk
    --> ⊢ C_uTX (max (C_upx a b 0) (C_upx c d 0)) (min (C_upx a b 0) (C_upx c d 0)) t * C_uTX (max (C_upx a b 1) (C_upx c d 1)) (min (C_upx a b 1) (C_upx c d 1)) t * C_uZ0m (max (C_upx a b 2) (C_upx c d 2)) 0 (min (C_upx a b 2) (C_upx c d 2)) t = …
    rw [C_uZ0me,C_uZ0,mxm (fun i j=>C_uZ1 i j t) (by simp only [C_uZ1,C_uKke (z.2 t m) (z'.2 t m),C_uKke (z'.2 t m) (z.2 t m),J1s (O (z.2 t m)) (O (z'.2 t m))])]
    --> ⊢ … * C_uZ1 (C_upx a b 2) (C_upx c d 2) t = …
    have X {i j} (a:0<C_ufp i+2*C_ukt t) (b:0<C_ufp j+2*C_ukt t) : C_uTX (max i j) (min i j) t=J1 (C_ukt t) (C_uF i) (C_uF j) := by
      rw [C_uTX,if_pos min_le_max,mxm (C_uKk (C_ukt t)) (by rw [C_uKke a b,C_uKke b a,J1s (O a) (O b)]),C_uKke a b]
    rw [C_uZ1,X (x.2 t m) (x'.2 t m),X (y.2 t m) (y'.2 t m),C_uKke (z.2 t m) (z'.2 t m)]; /-> ⊢ … * (C_ukw t * …) = C_ukw t * (J1 (C_ukt t) (C_uF (C_upx a b 0)) (C_uF (C_upx c d 0)) * J1 (C_ukt t) (C_uF (C_upx a b 1)) (C_uF (C_upx c d 1)) * J1 (C_ukt t) (C_uF (C_upx a b 2 + C_unx)) (C_uF (C_upx c d 2 + C_unx))) -/ ring
  rw [E]; constructor
  --> ⊢ HE (GW C_unk C_ukw C_ukt) (C_ugf a) (C_ugf b) (C_ugf c) (C_ugf d) (∑ t ∈ range C_unk, C_ukw t * (J1 (C_ukt t) (C_uF (C_upx a b 0)) (C_uF (C_upx c d 0)) * J1 (C_ukt t) (C_uF (C_upx a b 1)) (C_uF (C_upx c d 1)) * J1 (C_ukt t) (C_uF (C_upx a b 2 + C_unx)) (C_uF (C_upx c d 2 + C_unx))))
  · refine (HI.sum _ fun t m=>(sepJ (O (x.2 t m)) (O (y.2 t m)) (O (z.2 t m)) (O (x'.2 t m)) (O (y'.2 t m)) (O (z'.2 t m))).cm (C_ukw t)).cg (fun w=>?_) rfl
    --> w : Space × Space
    --> ⊢ GW C_unk C_ukw C_ukt w * (C_ugf a w.1 * C_ugf b w.1 * (C_ugf c w.2 * C_ugf d w.2)) = ∑ i ∈ range C_unk, C_ukw i * (G3 (C_ukt i) w.1 w.2 * (sep (C_uF (C_upx a b 0)) (C_uF (C_upx a b 1)) (C_uF (C_upx a b 2 + C_unx)) w.1 * sep (C_uF (C_upx c d 0)) (C_uF (C_upx c d 1)) (C_uF (C_upx c d 2 + C_unx)) w.2))
    simp only [x.1,y.1,z.1,x'.1,y'.1,z'.1,C_ugf,gd,sep,GW,GS,G3,Function.iterate_zero,id]; sr
  --> ⊢ … → ∑ t ∈ range C_unk, C_ukw t * (J1 (C_ukt t) (C_uF (C_upx a b 0)) (C_uF (C_upx c d 0)) * J1 (C_ukt t) (C_uF (C_upx a b 1)) (C_uF (C_upx c d 1)) * J1 (C_ukt t) (C_uF (C_upx a b 2 + C_unx)) (C_uF (C_upx c d 2 + C_unx))) = 0
  · intro h; refine sum_eq_zero fun t _=>?_
    --> h : xr (C_upb a) (C_upb b) ≠ xr (C_upb c) (C_upb d);  t : ℕ;  x✝ : t ∈ range C_unk
    obtain k|k:=xro h
    --> k : (C_upl a 0 + C_upl b 0 + (C_upl c 0 + C_upl d 0)) % 2 = 1
    · rw [x.1,x'.1,Jodd _ (prn2 _ _ _ _) (prn2 _ _ _ _) k]; /-> ⊢ C_ukw t * (0 * … * …) = 0 -/ ring
    --> k : (C_upl a 1 + C_upl b 1 + (C_upl c 1 + C_upl d 1)) % 2 = 1
    · rw [mul_comm (J1 _ _ _),y.1,y'.1,Jodd _ (prn2 _ _ _ _) (prn2 _ _ _ _) k]; ring
lemma C_uher : ∀p<C_um,∀q<C_um,∀r<C_um,∀s<C_um,HE (GW C_unk C_ukw C_ukt) (C_uorb p) (C_uorb q) (C_uorb r) (C_uorb s) (C_uer p q r s) := by
  have := eriT (GWs C_unk C_ukw C_ukt) (f:=C_ugf) (lb:=C_upb) (C:=C_uC) (R0:=C_uR0) (fun _ _ _ _ a b c d=>C_uh0 a b c d) C_ue3_f (R1:=C_uR1) (R2:=C_uR2) (R3:=C_uR3) (R4:=C_uR4)
    (by intros; simp only [C_uR1,C_uQ0,C_uR0me,can]) (by intros; simp only [C_uR2,C_uR1me]) (by intros; simp only [C_uR3,C_uR2me]) (by intros; /-> r✝ s✝ p✝ q✝ : ℕ  ⊢ C_uR4 r✝ s✝ p✝ q✝ = ∑ u ∈ range (C_ucn q✝), C_uC q✝ (C_ulo q✝ + u) * C_uR3 r✝ s✝ p✝ (C_ulo q✝ + u) -/ simp only [C_uR4,C_uR3me])
  --> this : ∀ p < C_um, ∀ q < C_um, ∀ r < C_um, ∀ s < C_um, HE (GW C_unk C_ukw C_ukt) (lc C_un (C_uC p) C_ugf) (lc C_un (C_uC q) C_ugf) (lc C_un (C_uC r) C_ugf) (lc C_un (C_uC s) C_ugf) (if xr (C_usy p) (C_usy q) = xr (C_usy r) (C_usy s) then can C_uR4 (max p q) (min p q) (max r s) (min r s) else 0)
  simpa only [C_uer,C_uQ4,C_uR4me,can,C_uorb] using this

def C_hF (i:ℕ) := hs (C_hfp i) (C_hfz i) (C_hfn i) (C_hfE i)
lemma C_hfpp (i) : 0<C_hfp i := by unfold C_hfp C_hfa C_hfb; positivity
lemma C_hFn (i) : Ni (C_hF i) := (hspg _ _ _ _).ni (C_hfpp i)
lemma C_hFe {i a l z b m w d} (h:C_hok i a l z b m w d=1) : C_hF i=deriv^[d] (fun x=>pr a l (C_cz z) x*pr b m (C_cz w) x) ∧ C_hfp i=a+b := by
  obtain ⟨rfl,rfl,rfl,rfl,rfl,rfl,rfl⟩:=ite1 h; exact ⟨prpr (C_hfpp i) _ _ _ _ _,rfl⟩
lemma C_hOoe (i j) : C_hOo i j=∫x,C_hF i x*C_hF j x := (hshs (add_pos (C_hfpp i) (C_hfpp j)) _ _ _ _ _ _).symm
lemma C_hKke {t i j} (a:0<C_hfp i+2*t) (b:0<C_hfp j+2*t) : C_hKk t i j=J1 t (C_hF i) (C_hF j) := (Jhs (C_hfpp i) (C_hfpp j) a b _ _ _ _ _ _).symm
def C_hF3 (a:ℕ→ℕ) := sep (C_hF (a 0)) (C_hF (a 1)) (C_hF (a 2))
lemma C_hF3n (a) : Ni (C_hF3 a) := (C_hFn _).sep (C_hFn _) (C_hFn _)
lemma C_hF3i (a b) : ip (C_hF3 a) (C_hF3 b)=C_hOo (a 0) (b 0)*C_hOo (a 1) (b 1)*C_hOo (a 2) (b 2) := …  -- left out, as it's much like another proof

def C_hVV := GV C_hnv C_hvc C_hvt fun j=>C_nz (C_hvA j)
lemma C_hVb : Bd C_hVV := GVbd (fun j h=>(C_ha1_f.2.2 j h).1) _ _
lemma C_hitv {i j} (h:i<C_un) (k:j<C_hnv) : C_hF3 (C_hia i (3+j))=fun x=>G3 (C_hvt j) x (zp (C_nz (C_hvA j)))*C_ugf i x := by
  have e u (l:u<3) := (C_hFe ((C_ha2_f i h u l).2 j k)).1
  --> e : ∀ u < 3, C_hF (C_hia i (3 + j) u) = deriv^[0] fun x => pr (C_upa i) (C_upl i u) (C_cz (C_upc i u)) x * pr (C_hvt j) 0 (C_cz (if u = 2 then C_hvA j + 1 else 0)) x
  rw [C_hF3,e 0 (by omega),e 1 (by omega),e 2 (by omega)]; ext x; simp [sep,C_ugf,gd,G3e,C_upc,C_cz0,C_cz1,pr,zp]; ring
lemma C_hit3 {i} (h:i<C_un) : C_hF3 (C_hia i 3)=C_ugf i := by simpa [G3,C_ha1_f.2.1] using C_hitv h C_ha1_f.1
lemma C_haop {i g} (h:i<C_un) (w:W1 g) : AF C_htau C_hVV (C_ugf i) g=∑j∈range (3+C_hnv),C_hcf j*ip (C_hF3 (C_hia i j)) g := by
  rw [C_ugf,C_hVV,AFgd (C_upap i) (fun j h=>(C_ha1_f.2.2 j h).1) w,sum_range_add]; refine congrArg₂ _ ?_ ?_
  --> ⊢ -C_htau * ip (gd (C_upa i) (C_cz (C_upl i 3)) (C_upl i) 2 0 0) g + -C_htau * ip (gd (C_upa i) (C_cz (C_upl i 3)) (C_upl i) 0 2 0) g + -C_htau * ip (gd (C_upa i) (C_cz (C_upl i 3)) (C_upl i) 0 0 2) g = ∑ x ∈ range 3, C_hcf x * ip (C_hF3 (C_hia i x)) g
  · have e j u (k:j<3) (l:u<3) := (C_hFe ((C_ha2_f i h u l).1 j k)).1
    --> e : ∀ (j u : ℕ), j < 3 → u < 3 → C_hF (C_hia i j u) = deriv^[if j = u then 2 else 0] fun x => pr (C_upa i) (C_upl i u) (C_cz (C_upc i u)) x * pr 0 0 (C_cz 0) x
    simp [sum_range_succ,C_hF3,e,C_hcf,gd,C_upc,C_cz0]
  --> ⊢ ∑ j ∈ range C_hnv, C_hvc j * ip (fun x => G3 (C_hvt j) x (zp (C_nz (C_hvA j))) * gd (C_upa i) (C_cz (C_upl i 3)) (C_upl i) 0 0 0 x) g = ∑ x ∈ range C_hnv, C_hcf (3 + x) * ip (C_hF3 (C_hia i (3 + x))) g
  · sc; rw [C_hitv h (mem_range.1 ‹_›)]; /-> x✝ : x✝¹ ∈ range C_hnv  ⊢ C_hvc x✝¹ * ip (fun x => G3 (C_hvt x✝¹) x (zp (C_nz (C_hvA x✝¹))) * …) g = C_hcf (3 + x✝¹) * ip (fun x => G3 (C_hvt x✝¹) x (zp (C_nz (C_hvA x✝¹))) * C_ugf i x) g -/ simp [C_hcf,C_ugf]

lemma C_uon : ∀p<C_um,∀q<C_um,ip (C_uorb p) (C_uorb q)=dl p q := fun p a q b=>by
  --> ⊢ ip (C_uorb p) (C_uorb q) = dl p q
  have w p := lcW (n:=C_un) (fun i _=>C_ugw i) (C_uC0 p)
  --> w : ∀ (p : ℕ), W1 (lc C_un (C_uC0 p) C_ugf)
  have := gsch w (G:=C_uG) (S:=C_uS0) (r:=C_unr) (fun p q=>ipr C_ugw (w p) fun b h=>ipl C_ugw (C_ugw b) fun a k=>by rw [←C_hit3 h,←C_hit3 k,C_hF3i]; rfl) (fun _=>rfl) C_un1_f (fun p k=>by rw [C_uG]; rfl) p a q b
  --> this : ip (lc C_um (C_uG p) fun i => lc C_un (C_uC0 i) C_ugf) (lc C_um (C_uG q) fun i => lc C_un (C_uC0 i) C_ugf) = dl p q * C_unr p
  have e p x : C_uorb p x=lc C_um (C_uG p) (fun p=>lc C_un (C_uC0 p) C_ugf) x/√(C_unr p) := by rw [←lclc]; simp only [C_uorb,lc,C_uC]; /-> ⊢ ∑ i ∈ range C_un, (∑ k ∈ range C_um, C_uG p k * C_uC0 k i) / √(C_unr p) * C_ugf i x = (∑ x_1 ∈ range C_un, (∑ k ∈ range C_um, C_uG p k * C_uC0 k x_1) * C_ugf x_1 x) / √(C_unr p) -/ sr
  simp only [ip,e,div_mul_div_comm,integral_div] at this ⊢
  --> this : ∫ (x : Space), lc C_um (C_uG p) (fun i => lc C_un (C_uC0 i) C_ugf) x * lc C_um (C_uG q) (fun i => lc C_un (C_uC0 i) C_ugf) x = dl p q * C_unr p
  --> ⊢ (∫ (a : Space), lc C_um (C_uG p) (fun p => lc C_un (C_uC0 p) C_ugf) a * lc C_um (C_uG q) (fun p => lc C_un (C_uC0 p) C_ugf) a) / (√(C_unr p) * √(C_unr q)) = dl p q
  rw [this,dle]; split_ifs with h
  --> h : p = q  ⊢ 1 * C_unr p / (√(C_unr p) * √(C_unr q)) = 1
  · rw [←h,mul_self_sqrt (C_un1_f p a).le]; /-> ⊢ 1 * C_unr p / C_unr p = 1 -/ simp [(C_un1_f p a).ne']
  --> h : ¬p = q  ⊢ 0 * C_unr p / (√(C_unr p) * √(C_unr q)) = 0
  · simp
lemma C_uHe (p q) : AF C_htau C_hVV (C_uorb p) (C_uorb q)=C_uH p q := by
  rw [AFs,C_uorb,AFlc C_hVb (fun i _=>C_ugw i) (C_uow p)]; refine sum_congr rfl fun b h=>congrArg _ ?_
  --> b : ℕ;  h : b ∈ range C_un  ⊢ AF C_htau C_hVV (C_ugf b) (C_uorb p) = C_uH1 p b
  rw [AFs,C_uorb,AFlc C_hVb (fun i _=>C_ugw i) (C_ugw b)]; refine sum_congr rfl fun a k=>congrArg _ ?_
  --> a : ℕ;  k : a ∈ range C_un  ⊢ AF C_htau C_hVV (C_ugf a) (C_ugf b) = C_uHp a b
  rw [C_haop (mem_range.1 k) (C_ugw b),←C_hit3 (mem_range.1 h)]; /-> ⊢ ∑ j ∈ range (3 + C_hnv), C_hcf j * ip (C_hF3 (C_hia a j)) (C_hF3 (C_hia b 3)) = C_uHp a b -/ simp only [C_hF3i,C_uHp,C_uo3]
lemma C_bounds : C_lo≤(molecule C_N 3 carbon).groundEnergy ∧ (molecule C_N 3 carbon).groundEnergy≤C_hi := by
  refine ⟨Real.le_sInf (by rintro _ ⟨f,s,rfl⟩; exact C_lower s) (by norm_num [C_lo]),le_trans ?_ C_ufin_f.2⟩
  --> ⊢ … ≤ (C_uE1 + C_uE2 + C_uE3 + C_uE4 + C_uE5) / C_utn + (C_en - ↑C_N * ∑ B ∈ range C_na, C_urc B - ↑C_N * (↑C_N - 1) / 2 * C_uec)
  have t1 i j a b : C_uT j i a b= -C_uT i j a b := by simp only [C_uT,add_comm (C_uss j)]; /-> ⊢ (if C_uss i + C_uss j = C_uss (C_N + a) + C_uss (C_N + b) then C_ut1 j i a b - C_ut1 i j a b else 0) = -if C_uss i + C_uss j = C_uss (C_N + a) + C_uss (C_N + b) then C_ut1 i j a b - C_ut1 j i a b else 0 -/ split_ifs <;> ring
  have t2 i j a b : C_uT i j b a= -C_uT i j a b := by simp only [C_uT,C_ut1,add_comm (C_uss (C_N+b))]; /-> ⊢ (if C_uss i + C_uss j = C_uss (C_N + a) + C_uss (C_N + b) then C_ut i j b a - C_ut i j a b - (C_ut j i b a - C_ut j i a b) else 0) = -if C_uss i + C_uss j = C_uss (C_N + a) + C_uss (C_N + b) then C_ut i j a b - C_ut i j b a - (C_ut j i a b - C_ut j i b a) else 0 -/ split_ifs <;> ring
  have H f (s:(molecule C_N 3 carbon).IsState f) := (sub_le_sub_right (csInf_le ⟨C_lo,by rintro _ ⟨f,s,rfl⟩; exact C_lower s⟩ ⟨f,s,rfl⟩ : (molecule C_N 3 carbon).groundEnergy≤(molecule C_N 3 carbon).energy f) _).trans
    (upfin C_nuc s (g:=fun B=>GS C_hnv (C_urw B) C_hvt) (rc:=C_urc) (V:=C_hVV) (GVc _ _ _ _) (GWc C_unk C_ukw C_ukt) (fun _=>GSc _ _ _) C_ur2_f.2.1 (fun x y p=>radc (g:=C_g) (K:=12000) C_ur2_f C_gp p)
      (fun B h r p=>radc (g:=C_g) (K:=12000) ⟨(C_ur1_f B h).1,le_rfl,(C_ur1_f B h).2.2⟩ C_gp p) C_ur3_f (mask (fun j h=>(C_ha1_f.2.2 j h).2) _ _ _))
  --> H : ∀ (f : (Fin C_N → Space) → ℝ), (molecule C_N 3 carbon).IsState f → sInf ((molecule C_N 3 carbon).energy '' {ψ | (molecule C_N 3 carbon).IsState ψ}) - (nuclearRepulsion carbon - ↑C_N * ∑ B ∈ range C_na, C_urc B - ↑C_N * (↑C_N - 1) / 2 * C_uec) ≤ C_htau * KK f + ∫ (x : Fin C_N → Space), pot C_hVV (GW C_unk C_ukw C_ukt) x * f x ^ 2
  have := upper C_uow C_uon C_hVb (GWbd C_ur2_f.1) (GWs _ _ _) H C_uHe C_uher (nv:=C_uv) (Nat.add_sub_cancel' C_us1_f.1) C_us1_f.2
    (by simp only [fun u=>Fin.sum_univ_eq_sum_range (fun i=>FK.dd (if i<3 then (0:Fin 2) else 1) u) C_N]; simp only [C_N,sum_range_succ,sum_range_zero]; norm_num [C_u0,C_u1,FK.dd]) (fun i j a b=>C_uT i j a b) (fun _ _ _ _=>t1 ..) (fun _ _ _ _=>t2 ..) fun i j a b=>or_iff_not_imp_right.2 fun h=>if_neg h
  obtain ⟨a,b⟩:=ecn C_N C_uv C_uT t1 t2 C_uh C_uV (fun i j k l=>by unfold C_uhh; simp only [skz] : ∀i j k l,C_uhh i j k l=∑a∈range C_uv,∑b∈range a,C_uT i j a b*C_uT k l a b) (th:=C_uth) (tn:=C_utn) (tp:=C_utp) (fun _ _=>rfl) rfl (fun _ _=>by simp only [C_utp,skz])
    (fun p a q b r c s d=>by
      --> p : ℕ;  a : p < C_uv;  q : ℕ;  b : q < C_uv;  r : ℕ;  c : r < C_uv;  s : ℕ;  d : s < C_uv
      --> ⊢ C_uV (C_N + p) (C_N + q) (C_N + r) (C_N + s) = C_uV (C_N + q) (C_N + p) (C_N + s) (C_N + r)
      have k x (h:x<C_uv) := (C_us1_f.2.2.2 (C_N+x) (by unfold C_uv at h; omega)).1
      --> k : ∀ x < C_uv, C_uso (C_N + x) < C_um
      exact if_congr and_comm ((C_uher _ (k p a) _ (k r c) _ (k q b) _ (k s d)).e.symm.trans ((C_uher _ (k q b) _ (k s d) _ (k p a) _ (k r c)).sw (GWs _ _ _)).e) rfl)
  --> a : (FK.tn fun i j a b => C_uT ↑i ↑j ↑a ↑b) = C_utn
  have := this.trans_eq b
  rw [a,C_ene] at this
  rw [←sub_le_iff_le_add,le_div_iff₀ C_ufin_f.1]
  --> ⊢ (… - …) * C_utn ≤ C_uE1 + C_uE2 + C_uE3 + C_uE4 + C_uE5
  simpa only [C_uE1,C_uE2,C_uE3,C_uE4,C_uE5,C_ulad,C_uW,skz,Particles.groundEnergy] using this

lemma H_cz0 : H_cz 0=0 := rfl
lemma H_cz1 (i) : H_cz (i+1)=H_nz i := rfl
lemma H_gp (i) : 0<H_g i := exp_pos _
lemma H_nuc : Nuc hydrogen H_na H_nZ H_nz := fun g=>by simp [hydrogen,H_na,H_nZ,H_nz,zp,sum_range_succ,add_assoc]
lemma H_ene : nuclearRepulsion hydrogen=H_en := by
  have := zpn; unfold zp at this
  --> this : ∀ (a b : ℝ), ‖!₂[0, 0, a] - !₂[0, 0, b]‖ = |a - b|
  simp only [hydrogen,nuclearRepulsion,List.map,this] <;> norm_num [H_en,H_na,H_nZ,H_nz,sum_range_succ]

lemma H_lpap (i) : 0<H_lpa i := by unfold H_lpa; positivity
def H_lgf (i:ℕ) := gd (H_lpa i) (H_cz (H_lpl i 3)) (H_lpl i) 0 0 0
lemma H_lgw (i) : W1 (H_lgf i) := gdW (H_lpap i) _ _ _ _ _

def H_lF (i:ℕ) := hs (H_lfp i) (H_lfz i) (H_lfn i) (H_lfE i)
lemma H_lfpp (i) : 0<H_lfp i := by unfold H_lfp H_lfa H_lfb; positivity
lemma H_lFn (i) : Ni (H_lF i) := (hspg _ _ _ _).ni (H_lfpp i)
lemma H_lFe {i a l z b m w d} (h:H_lok i a l z b m w d=1) : H_lF i=deriv^[d] (fun x=>pr a l (H_cz z) x*pr b m (H_cz w) x) ∧ H_lfp i=a+b := by
  obtain ⟨rfl,rfl,rfl,rfl,rfl,rfl,rfl⟩:=ite1 h; exact ⟨prpr (H_lfpp i) _ _ _ _ _,rfl⟩
lemma H_lOoe (i j) : H_lOo i j=∫x,H_lF i x*H_lF j x := (hshs (add_pos (H_lfpp i) (H_lfpp j)) _ _ _ _ _ _).symm
lemma H_lKke {t i j} (a:0<H_lfp i+2*t) (b:0<H_lfp j+2*t) : H_lKk t i j=J1 t (H_lF i) (H_lF j) := (Jhs (H_lfpp i) (H_lfpp j) a b _ _ _ _ _ _).symm
def H_lF3 (a:ℕ→ℕ) := sep (H_lF (a 0)) (H_lF (a 1)) (H_lF (a 2))
lemma H_lF3n (a) : Ni (H_lF3 a) := (H_lFn _).sep (H_lFn _) (H_lFn _)
lemma H_lF3i (a b) : ip (H_lF3 a) (H_lF3 b)=H_lOo (a 0) (b 0)*H_lOo (a 1) (b 1)*H_lOo (a 2) (b 2) := …  -- left out, as it's much like another proof

def H_lorb (p:ℕ) := lc H_ln (H_lC p) H_lgf
lemma H_low (p) : W1 (H_lorb p) := lcW (fun i _=>H_lgw i) _

lemma H_lZ0me (a b c d) : H_lZ0m a b c d=H_lZ0 a b c d := …  -- left out, as it's much like another proof

lemma H_lR0me (a b c d) : H_lR0m a b c d=H_lR0 a b c d := …  -- left out, as it's much like another proof

lemma H_lR1me (a b c d) : H_lR1m a b c d=H_lR1 a b c d := …  -- left out, as it's much like another proof

lemma H_lR2me (a b c d) : H_lR2m a b c d=H_lR2 a b c d := …  -- left out, as it's much like another proof

lemma H_lR3me (a b c d) : H_lR3m a b c d=H_lR3 a b c d := …  -- left out, as it's much like another proof

lemma H_lR4me (a b c d) : H_lR4m a b c d=H_lR4 a b c d := …  -- left out, as it's much like another proof

lemma H_lh0 {a b c d} (ha:a<H_ln) (hb:b≤ a) (hc:c<H_ln) (hd:d≤ c) : HE (GW H_lnk H_lkw H_lkt) (H_lgf a) (H_lgf b) (H_lgf c) (H_lgf d) (H_lR0 a b c d) ∧ (xr (H_lpb a) (H_lpb b)≠xr (H_lpb c) (H_lpb d) → H_lR0 a b c d=0) := by
  have A {a b} (ha:a<H_ln) (hb:b≤ a) k (hk:k<3) : H_lF (H_lpx a b k+if k=2 then H_lnx else 0)=(fun x=>pr (H_lpa a) (H_lpl a k) (H_cz (H_lpc a k)) x*pr (H_lpa b) (H_lpl b k) (H_cz (H_lpc b k)) x) ∧ ∀t∈range H_lnk,0<H_lfp (H_lpx a b k+if k=2 then H_lnx else 0)+2*H_lkt t := by
    obtain h|h:=(H_le1_f a ha b (by omega) k hk).2 <;> rw [(H_lFe h).1,(H_lFe h).2] <;> exact ⟨by ext; simp [mul_comm],fun t m=>by linarith [H_le2_f a ha t (mem_range.1 m),H_le2_f b (by omega) t (mem_range.1 m)]⟩
  have x:=A ha hb 0 (by omega); have y:=A ha hb 1 (by omega); have z:=A ha hb 2 (by omega)
  --> x : (H_lF (H_lpx a b 0 + if 0 = 2 then H_lnx else 0) = fun x => pr (H_lpa a) (H_lpl a 0) (H_cz (H_lpc a 0)) x * pr (H_lpa b) (H_lpl b 0) (H_cz (H_lpc b 0)) x) ∧ ∀ t ∈ range H_lnk, 0 < H_lfp (H_lpx a b 0 + if 0 = 2 then H_lnx else 0) + 2 * H_lkt t
  --> y : (H_lF (H_lpx a b 1 + if 1 = 2 then H_lnx else 0) = fun x => pr (H_lpa a) (H_lpl a 1) (H_cz (H_lpc a 1)) x * pr (H_lpa b) (H_lpl b 1) (H_cz (H_lpc b 1)) x) ∧ ∀ t ∈ range H_lnk, 0 < H_lfp (H_lpx a b 1 + if 1 = 2 then H_lnx else 0) + 2 * H_lkt t
  --> z : (H_lF (H_lpx a b 2 + if 2 = 2 then H_lnx else 0) = fun x => pr (H_lpa a) (H_lpl a 2) (H_cz (H_lpc a 2)) x * pr (H_lpa b) (H_lpl b 2) (H_cz (H_lpc b 2)) x) ∧ ∀ t ∈ range H_lnk, 0 < H_lfp (H_lpx a b 2 + if 2 = 2 then H_lnx else 0) + 2 * H_lkt t
  have x':=A hc hd 0 (by omega); have y':=A hc hd 1 (by omega); have z':=A hc hd 2 (by omega)
  --> x' : (H_lF (H_lpx c d 0 + if 0 = 2 then H_lnx else 0) = fun x => pr (H_lpa c) (H_lpl c 0) (H_cz (H_lpc c 0)) x * pr (H_lpa d) (H_lpl d 0) (H_cz (H_lpc d 0)) x) ∧ ∀ t ∈ range H_lnk, 0 < H_lfp (H_lpx c d 0 + if 0 = 2 then H_lnx else 0) + 2 * H_lkt t
  --> y' : (H_lF (H_lpx c d 1 + if 1 = 2 then H_lnx else 0) = fun x => pr (H_lpa c) (H_lpl c 1) (H_cz (H_lpc c 1)) x * pr (H_lpa d) (H_lpl d 1) (H_cz (H_lpc d 1)) x) ∧ ∀ t ∈ range H_lnk, 0 < H_lfp (H_lpx c d 1 + if 1 = 2 then H_lnx else 0) + 2 * H_lkt t
  --> z' : (H_lF (H_lpx c d 2 + if 2 = 2 then H_lnx else 0) = fun x => pr (H_lpa c) (H_lpl c 2) (H_cz (H_lpc c 2)) x * pr (H_lpa d) (H_lpl d 2) (H_cz (H_lpc d 2)) x) ∧ ∀ t ∈ range H_lnk, 0 < H_lfp (H_lpx c d 2 + if 2 = 2 then H_lnx else 0) + 2 * H_lkt t
  clear A
  simp only [H_lpc,Nat.reduceEqDiff,if_true,if_false,add_zero,H_cz0] at x y z x' y' z'
  --> x : (H_lF (H_lpx a b 0) = fun x => pr (H_lpa a) (H_lpl a 0) 0 x * pr (H_lpa b) (H_lpl b 0) 0 x) ∧ ∀ t ∈ range H_lnk, 0 < H_lfp (H_lpx a b 0) + 2 * H_lkt t
  --> y : (H_lF (H_lpx a b 1) = fun x => pr (H_lpa a) (H_lpl a 1) 0 x * pr (H_lpa b) (H_lpl b 1) 0 x) ∧ ∀ t ∈ range H_lnk, 0 < H_lfp (H_lpx a b 1) + 2 * H_lkt t
  --> z : (H_lF (H_lpx a b 2 + H_lnx) = fun x => pr (H_lpa a) (H_lpl a 2) (H_cz (H_lpl a 3)) x * pr (H_lpa b) (H_lpl b 2) (H_cz (H_lpl b 3)) x) ∧ ∀ t ∈ range H_lnk, 0 < H_lfp (H_lpx a b 2 + H_lnx) + 2 * H_lkt t
  --> x' : (H_lF (H_lpx c d 0) = fun x => pr (H_lpa c) (H_lpl c 0) 0 x * pr (H_lpa d) (H_lpl d 0) 0 x) ∧ ∀ t ∈ range H_lnk, 0 < H_lfp (H_lpx c d 0) + 2 * H_lkt t
  --> y' : (H_lF (H_lpx c d 1) = fun x => pr (H_lpa c) (H_lpl c 1) 0 x * pr (H_lpa d) (H_lpl d 1) 0 x) ∧ ∀ t ∈ range H_lnk, 0 < H_lfp (H_lpx c d 1) + 2 * H_lkt t
  --> z' : (H_lF (H_lpx c d 2 + H_lnx) = fun x => pr (H_lpa c) (H_lpl c 2) (H_cz (H_lpl c 3)) x * pr (H_lpa d) (H_lpl d 2) (H_cz (H_lpl d 3)) x) ∧ ∀ t ∈ range H_lnk, 0 < H_lfp (H_lpx c d 2 + H_lnx) + 2 * H_lkt t
  have O {i t} (h:0<H_lfp i+2*t) : OK t (H_lF i) := (hspg _ _ _ _).ok (H_lfpp i) h
  have E : H_lR0 a b c d=∑t∈range H_lnk,H_lkw t*(J1 (H_lkt t) (H_lF (H_lpx a b 0)) (H_lF (H_lpx c d 0))*J1 (H_lkt t) (H_lF (H_lpx a b 1)) (H_lF (H_lpx c d 1))*J1 (H_lkt t) (H_lF (H_lpx a b 2+H_lnx)) (H_lF (H_lpx c d 2+H_lnx))) := by
    refine sum_congr rfl fun t m=>?_
    --> t : ℕ;  m : t ∈ range H_lnk
    --> ⊢ H_lTX (max (H_lpx a b 0) (H_lpx c d 0)) (min (H_lpx a b 0) (H_lpx c d 0)) t * H_lTX (max (H_lpx a b 1) (H_lpx c d 1)) (min (H_lpx a b 1) (H_lpx c d 1)) t * H_lZ0m (max (H_lpx a b 2) (H_lpx c d 2)) 0 (min (H_lpx a b 2) (H_lpx c d 2)) t = …
    rw [H_lZ0me,H_lZ0,mxm (fun i j=>H_lZ1 i j t) (by simp only [H_lZ1,H_lKke (z.2 t m) (z'.2 t m),H_lKke (z'.2 t m) (z.2 t m),J1s (O (z.2 t m)) (O (z'.2 t m))])]
    --> ⊢ … * H_lZ1 (H_lpx a b 2) (H_lpx c d 2) t = …
    have X {i j} (a:0<H_lfp i+2*H_lkt t) (b:0<H_lfp j+2*H_lkt t) : H_lTX (max i j) (min i j) t=J1 (H_lkt t) (H_lF i) (H_lF j) := by
      rw [H_lTX,if_pos min_le_max,mxm (H_lKk (H_lkt t)) (by rw [H_lKke a b,H_lKke b a,J1s (O a) (O b)]),H_lKke a b]
    rw [H_lZ1,X (x.2 t m) (x'.2 t m),X (y.2 t m) (y'.2 t m),H_lKke (z.2 t m) (z'.2 t m)]; /-> ⊢ … * (H_lkw t * …) = H_lkw t * (J1 (H_lkt t) (H_lF (H_lpx a b 0)) (H_lF (H_lpx c d 0)) * J1 (H_lkt t) (H_lF (H_lpx a b 1)) (H_lF (H_lpx c d 1)) * J1 (H_lkt t) (H_lF (H_lpx a b 2 + H_lnx)) (H_lF (H_lpx c d 2 + H_lnx))) -/ ring
  rw [E]; constructor
  --> ⊢ HE (GW H_lnk H_lkw H_lkt) (H_lgf a) (H_lgf b) (H_lgf c) (H_lgf d) (∑ t ∈ range H_lnk, H_lkw t * (J1 (H_lkt t) (H_lF (H_lpx a b 0)) (H_lF (H_lpx c d 0)) * J1 (H_lkt t) (H_lF (H_lpx a b 1)) (H_lF (H_lpx c d 1)) * J1 (H_lkt t) (H_lF (H_lpx a b 2 + H_lnx)) (H_lF (H_lpx c d 2 + H_lnx))))
  · refine (HI.sum _ fun t m=>(sepJ (O (x.2 t m)) (O (y.2 t m)) (O (z.2 t m)) (O (x'.2 t m)) (O (y'.2 t m)) (O (z'.2 t m))).cm (H_lkw t)).cg (fun w=>?_) rfl
    --> w : Space × Space
    --> ⊢ GW H_lnk H_lkw H_lkt w * (H_lgf a w.1 * H_lgf b w.1 * (H_lgf c w.2 * H_lgf d w.2)) = ∑ i ∈ range H_lnk, H_lkw i * (G3 (H_lkt i) w.1 w.2 * (sep (H_lF (H_lpx a b 0)) (H_lF (H_lpx a b 1)) (H_lF (H_lpx a b 2 + H_lnx)) w.1 * sep (H_lF (H_lpx c d 0)) (H_lF (H_lpx c d 1)) (H_lF (H_lpx c d 2 + H_lnx)) w.2))
    simp only [x.1,y.1,z.1,x'.1,y'.1,z'.1,H_lgf,gd,sep,GW,GS,G3,Function.iterate_zero,id]; sr
  --> ⊢ … → ∑ t ∈ range H_lnk, H_lkw t * (J1 (H_lkt t) (H_lF (H_lpx a b 0)) (H_lF (H_lpx c d 0)) * J1 (H_lkt t) (H_lF (H_lpx a b 1)) (H_lF (H_lpx c d 1)) * J1 (H_lkt t) (H_lF (H_lpx a b 2 + H_lnx)) (H_lF (H_lpx c d 2 + H_lnx))) = 0
  · intro h; refine sum_eq_zero fun t _=>?_
    --> h : xr (H_lpb a) (H_lpb b) ≠ xr (H_lpb c) (H_lpb d);  t : ℕ;  x✝ : t ∈ range H_lnk
    obtain k|k:=xro h
    --> k : (H_lpl a 0 + H_lpl b 0 + (H_lpl c 0 + H_lpl d 0)) % 2 = 1
    · rw [x.1,x'.1,Jodd _ (prn2 _ _ _ _) (prn2 _ _ _ _) k]; /-> ⊢ H_lkw t * (0 * … * …) = 0 -/ ring
    --> k : (H_lpl a 1 + H_lpl b 1 + (H_lpl c 1 + H_lpl d 1)) % 2 = 1
    · rw [mul_comm (J1 _ _ _),y.1,y'.1,Jodd _ (prn2 _ _ _ _) (prn2 _ _ _ _) k]; ring
lemma H_lher : ∀p<H_lm,∀q<H_lm,∀r<H_lm,∀s<H_lm,HE (GW H_lnk H_lkw H_lkt) (H_lorb p) (H_lorb q) (H_lorb r) (H_lorb s) (H_ler p q r s) := by
  have := eriT (GWs H_lnk H_lkw H_lkt) (f:=H_lgf) (lb:=H_lpb) (C:=H_lC) (R0:=H_lR0) (fun _ _ _ _ a b c d=>H_lh0 a b c d) H_le3_f (R1:=H_lR1) (R2:=H_lR2) (R3:=H_lR3) (R4:=H_lR4)
    (by intros; simp only [H_lR1,H_lQ0,H_lR0me,can]) (by intros; simp only [H_lR2,H_lR1me]) (by intros; simp only [H_lR3,H_lR2me]) (by intros; /-> r✝ s✝ p✝ q✝ : ℕ  ⊢ H_lR4 r✝ s✝ p✝ q✝ = ∑ u ∈ range (H_lcn q✝), H_lC q✝ (H_llo q✝ + u) * H_lR3 r✝ s✝ p✝ (H_llo q✝ + u) -/ simp only [H_lR4,H_lR3me])
  --> this : ∀ p < H_lm, ∀ q < H_lm, ∀ r < H_lm, ∀ s < H_lm, HE (GW H_lnk H_lkw H_lkt) (lc H_ln (H_lC p) H_lgf) (lc H_ln (H_lC q) H_lgf) (lc H_ln (H_lC r) H_lgf) (lc H_ln (H_lC s) H_lgf) (if xr (H_lsy p) (H_lsy q) = xr (H_lsy r) (H_lsy s) then can H_lR4 (max p q) (min p q) (max r s) (min r s) else 0)
  simpa only [H_ler,H_lQ4,H_lR4me,can,H_lorb] using this

lemma H_opap (i) : 0<H_opa i := by unfold H_opa; positivity
def H_ogf (i:ℕ) := gd (H_opa i) (H_cz (H_opl i 3)) (H_opl i) 0 0 0
lemma H_ogw (i) : W1 (H_ogf i) := gdW (H_opap i) _ _ _ _ _

def H_oF (i:ℕ) := hs (H_ofp i) (H_ofz i) (H_ofn i) (H_ofE i)
lemma H_ofpp (i) : 0<H_ofp i := by unfold H_ofp H_ofa H_ofb; positivity
lemma H_oFn (i) : Ni (H_oF i) := (hspg _ _ _ _).ni (H_ofpp i)
lemma H_oFe {i a l z b m w d} (h:H_ook i a l z b m w d=1) : H_oF i=deriv^[d] (fun x=>pr a l (H_cz z) x*pr b m (H_cz w) x) ∧ H_ofp i=a+b := by
  obtain ⟨rfl,rfl,rfl,rfl,rfl,rfl,rfl⟩:=ite1 h; exact ⟨prpr (H_ofpp i) _ _ _ _ _,rfl⟩
lemma H_oOoe (i j) : H_oOo i j=∫x,H_oF i x*H_oF j x := (hshs (add_pos (H_ofpp i) (H_ofpp j)) _ _ _ _ _ _).symm
lemma H_oKke {t i j} (a:0<H_ofp i+2*t) (b:0<H_ofp j+2*t) : H_oKk t i j=J1 t (H_oF i) (H_oF j) := (Jhs (H_ofpp i) (H_ofpp j) a b _ _ _ _ _ _).symm
def H_oF3 (a:ℕ→ℕ) := sep (H_oF (a 0)) (H_oF (a 1)) (H_oF (a 2))
lemma H_oF3n (a) : Ni (H_oF3 a) := (H_oFn _).sep (H_oFn _) (H_oFn _)
lemma H_oF3i (a b) : ip (H_oF3 a) (H_oF3 b)=H_oOo (a 0) (b 0)*H_oOo (a 1) (b 1)*H_oOo (a 2) (b 2) := …  -- left out, as it's much like another proof

def H_oVV := GV H_onv H_ovc H_ovt fun j=>H_nz (H_ovA j)
lemma H_oVb : Bd H_oVV := GVbd (fun j h=>(H_oa1_f.2.2 j h).1) _ _
lemma H_oitv {i j} (h:i<H_on) (k:j<H_onv) : H_oF3 (H_oia i (3+j))=fun x=>G3 (H_ovt j) x (zp (H_nz (H_ovA j)))*H_ogf i x := by
  have e u (l:u<3) := (H_oFe ((H_oa2_f i h u l).2 j k)).1
  --> e : ∀ u < 3, H_oF (H_oia i (3 + j) u) = deriv^[0] fun x => pr (H_opa i) (H_opl i u) (H_cz (H_opc i u)) x * pr (H_ovt j) 0 (H_cz (if u = 2 then H_ovA j + 1 else 0)) x
  rw [H_oF3,e 0 (by omega),e 1 (by omega),e 2 (by omega)]; ext x; simp [sep,H_ogf,gd,G3e,H_opc,H_cz0,H_cz1,pr,zp]; ring
lemma H_oit3 {i} (h:i<H_on) : H_oF3 (H_oia i 3)=H_ogf i := by simpa [G3,H_oa1_f.2.1] using H_oitv h H_oa1_f.1
lemma H_oaop {i g} (h:i<H_on) (w:W1 g) : AF H_otau H_oVV (H_ogf i) g=∑j∈range (3+H_onv),H_ocf j*ip (H_oF3 (H_oia i j)) g := by
  rw [H_ogf,H_oVV,AFgd (H_opap i) (fun j h=>(H_oa1_f.2.2 j h).1) w,sum_range_add]; refine congrArg₂ _ ?_ ?_
  --> ⊢ -H_otau * ip (gd (H_opa i) (H_cz (H_opl i 3)) (H_opl i) 2 0 0) g + -H_otau * ip (gd (H_opa i) (H_cz (H_opl i 3)) (H_opl i) 0 2 0) g + -H_otau * ip (gd (H_opa i) (H_cz (H_opl i 3)) (H_opl i) 0 0 2) g = ∑ x ∈ range 3, H_ocf x * ip (H_oF3 (H_oia i x)) g
  · have e j u (k:j<3) (l:u<3) := (H_oFe ((H_oa2_f i h u l).1 j k)).1
    --> e : ∀ (j u : ℕ), j < 3 → u < 3 → H_oF (H_oia i j u) = deriv^[if j = u then 2 else 0] fun x => pr (H_opa i) (H_opl i u) (H_cz (H_opc i u)) x * pr 0 0 (H_cz 0) x
    simp [sum_range_succ,H_oF3,e,H_ocf,gd,H_opc,H_cz0]
  --> ⊢ ∑ j ∈ range H_onv, H_ovc j * ip (fun x => G3 (H_ovt j) x (zp (H_nz (H_ovA j))) * gd (H_opa i) (H_cz (H_opl i 3)) (H_opl i) 0 0 0 x) g = ∑ x ∈ range H_onv, H_ocf (3 + x) * ip (H_oF3 (H_oia i (3 + x))) g
  · sc; rw [H_oitv h (mem_range.1 ‹_›)]; /-> x✝ : x✝¹ ∈ range H_onv  ⊢ H_ovc x✝¹ * ip (fun x => G3 (H_ovt x✝¹) x (zp (H_nz (H_ovA x✝¹))) * …) g = H_ocf (3 + x✝¹) * ip (fun x => G3 (H_ovt x✝¹) x (zp (H_nz (H_ovA x✝¹))) * H_ogf i x) g -/ simp [H_ocf,H_ogf]

lemma H_oG0me (a b c d) : H_oG0m a b c d=H_oG0 a b c d := …  -- left out, as it's much like another proof

lemma H_oPme (a b c d) : H_oPm a b c d=H_oP a b c d := …  -- left out, as it's much like another proof

lemma H_oQme (a b c d) : H_oQm a b c d=H_oQ a b c d := …  -- left out, as it's much like another proof

lemma H_oBme (a b c d) : H_oBm a b c d=H_oB a b c d := …  -- left out, as it's much like another proof

lemma H_ostp {s} (h:s∈range H_ons) : 0≤H_ost s := (H_oc1_f.2.2.2.2.2 s (mem_range.1 h)).1
lemma H_oGe {s} (h:s∈range H_ons) (i j) : H_oG i j s=Jd (H_ost s) (H_oF i) (H_oF j) := by
  have p i : 0<H_ofp i+2*H_ost s := by linarith [H_ofpp i,H_ostp h]
  rw [H_oG,H_oG0me,H_oG0,H_oOoe,H_oKke (p _) (p _)]; /-> ⊢ (if H_ost s = 0 then ∫ (x : ℝ), H_oF (max i j) x * H_oF (min i j) x else J1 (H_ost s) (H_oF (max i j)) (H_oF (min i j))) = Jd (H_ost s) (H_oF i) (H_oF j) -/ exact mxm (fun i j=>Jd (H_ost s) (H_oF i) (H_oF j)) (Jds (H_ostp h) (H_oFn _) (H_oFn _))
lemma H_ooie (a b:ℕ→ℕ) : H_ooi (a 0) (a 1) (a 2) (b 0) (b 1) (b 2)=ip (H_oF3 a) (H_oF3 b) := by
  simp only [H_ooi,H_oF3i,H_oOoe,H_oGe (mem_range.2 H_oc1_f.2.2.2.2.1),Jd,H_oc1_f.1,if_true]
lemma H_oipe {i} (h:i<H_ln) : H_oF3 (H_oip i)=H_lgf i := by
  have e u (l:u<3) := (H_oFe (H_oc3_f i h u l)).1
  --> e : ∀ u < 3, H_oF (H_oip i u) = deriv^[0] fun x => pr (H_lpa i) (H_lpl i u) (H_cz (H_lpc i u)) x * pr 0 0 (H_cz 0) x
  simp [H_oF3,e,H_lgf,gd,H_lpc,H_cz0]
lemma H_obes (c:ℕ→ℝ) : ∫y,lc H_lm c H_lorb y^2≤∑p∈range H_lm,c p^2 := by
  have := psdq H_oc7_f c; rw [Qsub,Qdl,sub_nonneg] at this
  --> this : Qf H_lm (fun p q => ∑ b ∈ range H_ln, H_lC q b * H_oOu p b) c ≤ ∑ i ∈ range H_lm, c i ^ 2
  refine le_trans (le_of_eq ?_) this
  --> ⊢ ∫ (y : Space), lc H_lm c H_lorb y ^ 2 = Qf H_lm (fun p q => ∑ b ∈ range H_ln, H_lC q b * H_oOu p b) c
  simp only [pow_two]
  --> ⊢ ∫ (y : Space), lc H_lm c H_lorb y * lc H_lm c H_lorb y = …
  refine (ipl H_low (lcW (fun i _=>H_low i) c) fun p _=>ipr H_low (H_low p) fun q _=>ipr H_lgw (H_low p) fun b h=>(?_:_=H_oOu p b)).trans ?_
  --> p : ℕ;  x✝¹ : p < H_lm;  q : ℕ;  x✝ : q < H_lm;  b : ℕ;  h : b < H_ln
  --> ⊢ ip (H_lorb p) (H_lgf b) = H_oOu p b
  · exact ipl H_lgw (H_lgw b) fun a k=>by rw [H_ooie (H_oip a) (H_oip b),H_oipe h,H_oipe k]
  --> ⊢ ∑ i ∈ range H_lm, c i * ∑ i_1 ∈ range H_lm, c i_1 * ∑ i_2 ∈ range H_ln, H_lC i_1 i_2 * H_oOu i i_2 = …
  · unfold Qf; sc; rw [mul_sum]; sc; /-> x✝³ : ℕ;  x✝² : x✝³ ∈ range H_lm;  x✝¹ : ℕ;  x✝ : x✝¹ ∈ range H_lm  ⊢ c x✝³ * (c x✝¹ * ∑ i ∈ range H_ln, H_lC x✝¹ i * H_oOu x✝³ i) = c x✝³ * … x✝³ x✝¹ * c x✝¹ -/ ring
lemma H_okey (g) (w:W1 g) (z:∀k<H_on,AF H_otau H_oVV (H_ogf k) g=0) : ∑i∈range H_lm,(∑p∈range H_lm,H_oL i p*ip (H_lorb p) g)^2≤AF H_otau H_oVV g g := by
  obtain ⟨s0,e0,th,ka,n0,sp⟩:=H_oc1_f
  --> s0 : H_ost 0 = 0;  e0 : 0 ≤ H_oeps;  th : 0 < H_otau - H_oeps;  ka : 0 < H_oka;  n0 : 0 < H_ons
  --> sp : ∀ s < H_ons, 0 ≤ H_ost s ∧ 0 ≤ H_osw s
  have T := tree w (c:=H_ovc) (t:=H_ovt) (z:=fun j=>H_nz (H_ovA j)) (sb:=H_osb) (L:=H_otL) (a:=H_ota) (b:=H_otb) (a':=H_oba) (b':=H_obb) (ty:=H_otr 0) (l:=H_otr 1) (r:=H_otr 2) (lo:=H_otr 3) (up:=H_otr 4) e0 H_ot1_f H_ot2_f H_ot3_f
  --> T : H_oka * ip g g ≤ AF H_oeps (GV H_onv H_ovc H_ovt fun j => H_nz (H_ovA j)) g g + ∑ j ∈ range H_onb, (H_osb j * ip (cub (H_oba j) (H_obb j)) g) ^ 2
  obtain ⟨e,B,y,sy,ye,Be,H⟩:=dual (fun j h=>(sp j h).1) th ka (kern (g:=H_oug) s0 n0 sp th ka (by simp [H_oug]) (fun i=>by simp only [H_oug]; exact div_nonneg (sub_nonneg.2 (one_le_exp (by positivity))) (by norm_num)) H_oc2_f) w
  --> e : (Space → ℝ) → VV;  B : VV →ₗ[ℝ] VV →ₗ[ℝ] ℝ;  y : VV →ₗ[ℝ] ℝ;  sy : ∀ (u v : VV), (B u) v = (B v) u
  --> ye : ∀ {f : Space → ℝ}, Ni f → y (e f) = ip f g
  --> Be : ∀ {f k : Space → ℝ}, Ni f → Ni k → (B (e f)) (e k) = ∑ j ∈ range H_ons, H_osw j * J3 (H_ost j) f k
  --> H : ∀ (v : VV), 2 * y v ≤ (H_otau - H_oeps) * KE g g + H_oka * ip g g + (B v) v
  have gi (a b:ℕ→ℕ) : B (e (H_oF3 a)) (e (H_oF3 b))=H_ogi (a 0) (a 1) (a 2) (b 0) (b 1) (b 2) := by
    rw [Be (H_oF3n _) (H_oF3n _),H_ogi]; refine sum_congr rfl fun s h=>?_
    --> s : ℕ;  h : s ∈ range H_ons
    --> ⊢ H_osw s * J3 (H_ost s) (H_oF3 a) (H_oF3 b) = H_osw s * (H_oG (a 0) (b 0) s * H_oG (a 1) (b 1) s * H_oG (a 2) (b 2) s)
    simp only [H_oGe h,H_oF3,J3sep (H_ostp h) (H_oFn _) (H_oFn _) (H_oFn _) (H_oFn _) (H_oFn _) (H_oFn _)]
  let f b := H_osb b•e (cub (H_oba b) (H_obb b))
  have bg {b} (h:b<H_onb) (a:ℕ→ℕ) : B (f b) (e (H_oF3 a))=H_obg b (a 0) (a 1) (a 2) := by
    simp only [f,map_smul,LinearMap.smul_apply,smul_eq_mul]
    --> ⊢ H_osb b * (B (e (cub (H_oba b) (H_obb b)))) (e (H_oF3 a)) = H_obg b (a 0) (a 1) (a 2)
    rw [Be (boxni _ _) (H_oF3n _),H_obg]; refine congrArg _ (sum_congr rfl fun s m=>?_)
    --> s : ℕ;  m : s ∈ range H_ons
    --> ⊢ H_osw s * J3 (H_ost s) (cub (H_oba b) (H_obb b)) (H_oF3 a) = H_osw s * (H_oQm (H_obi b 0) 0 (a 0) s * H_oQm (H_obi b 1) 0 (a 1) s * H_oQm (H_obi b 2) 0 (a 2) s)
    have q k i (l:k<3:=by omega) : H_oQm (H_obi b k) 0 i s=Jd (H_ost s) (bx (H_oba b k) (H_obb b k)) (H_oF i) := by
      rw [H_oF,Jbh (H_ostp m) (H_ot0_f b h k l) (H_ofpp i)]; simp only [H_oQme,H_oQ,H_oPme,H_oP,H_oph,BH,H_oba,H_obb]; split_ifs <;> sr
    rw [q 0 _,q 1 _,q 2 _,cub,H_oF3,J3sep (H_ostp m) (bxni _ _) (bxni _ _) (bxni _ _) (H_oFn _) (H_oFn _) (H_oFn _)]
  let a k := vc (3+H_onv) H_ocf fun j=>e (H_oF3 (H_oia k j))
  let Y r := vc H_on (H_oY r) a
  let u i := if i<H_onb then f i else vc H_ln (H_oLC (i-H_onb)) fun b=>e (H_oF3 (H_oip b))
  have ga (b:ℕ→ℕ) l : B (e (H_oF3 b)) (a l)=H_oga (b 0) (b 1) (b 2) l := vc1 _ fun j _=>gi _ _
  have aa k l (h:k<H_on) (m:l≤ k) : B (a k) (a l)=H_oaa k l := by
    rw [H_oaa,vc2 B fun j _=>ga (H_oia k j) l]; split_ifs with q; /-> q : l ≤ k ∧ H_opb k = H_opb l  ⊢ ∑ i ∈ range (3 + H_onv), H_ocf i * H_oga (H_oia k i 0) (H_oia k i 1) (H_oia k i 2) l = ∑ i ∈ range (3 + H_onv), H_ocf i * H_oga (H_oia k i 0) (H_oia k i 1) (H_oia k i 2) l -/ rfl
    --> q : ¬(l ≤ k ∧ H_opb k = H_opb l)
    --> ⊢ ∑ i ∈ range (3 + H_onv), H_ocf i * H_oga (H_oia k i 0) (H_oia k i 1) (H_oia k i 2) l = 0
    refine sum_eq_zero fun i x=>mul_eq_zero_of_right _ (sum_eq_zero fun j y=>mul_eq_zero_of_right _ (sum_eq_zero fun s z=>?_))
    --> ye : ∀ {f : Space → ℝ}, Ni f → y✝ (e f) = ip f g
    --> H : ∀ (v : VV), 2 * y✝ v ≤ (H_otau - H_oeps) * KE g g + H_oka * ip g g + (B v) v;  i : ℕ
    --> x : i ∈ range (3 + H_onv);  j : ℕ;  y : j ∈ range (3 + H_onv);  s : ℕ;  z : s ∈ range H_ons
    --> ⊢ H_osw s * (H_oG (H_oia k i 0) (H_oia l j 0) s * H_oG (H_oia k i 1) (H_oia l j 1) s * H_oG (H_oia k i 2) (H_oia l j 2) s) = 0
    rw [mem_range] at x y z
    --> x : i < 3 + H_onv;  y : j < 3 + H_onv;  z : s < H_ons
    have p d (o:d<2) : H_opl k d%2=H_opl l d%2 ∨ H_oG (H_oia k i d) (H_oia l j d) s=0 := by
      obtain ⟨a,b⟩:=H_oc5_f k h i x d o; obtain ⟨c,f⟩:=H_oc5_f l (by omega) j y d o
      --> bg : ∀ {b : ℕ}, b < H_onb → ∀ (a : ℕ → ℕ), (B (f✝ b)) (e (H_oF3 a)) = H_obg b (a 0) (a 1) (a 2)
      --> ga : ∀ (b : ℕ → ℕ) (l : ℕ), (B (e (H_oF3 b))) (a✝ l) = H_oga (b 0) (b 1) (b 2) l
      --> a : H_oia k i d < H_onx;  b : H_ofl (H_oia k i d) 0 = H_opl k d;  c : H_oia l j d < H_onx
      --> f : H_ofl (H_oia l j d) 0 = H_opl l d
      rw [←b,←f]; /-> ⊢ H_ofl (H_oia k i d) 0 % 2 = H_ofl (H_oia l j d) 0 % 2 ∨ H_oG (H_oia k i d) (H_oia l j d) s = 0 -/ exact (H_oc4_f _ a _ c).imp id fun h=>h s z
    obtain v|v:=p 0 (by omega); swap; rw [v]; /-> v : H_oG (H_oia k i 0) (H_oia l j 0) s = 0  ⊢ H_osw s * (0 * H_oG (H_oia k i 1) (H_oia l j 1) s * H_oG (H_oia k i 2) (H_oia l j 2) s) = 0 -/ ring
    --> v : H_opl k 0 % 2 = H_opl l 0 % 2
    obtain v'|v':=p 1 (by omega); swap; rw [v']; /-> v' : H_oG (H_oia k i 1) (H_oia l j 1) s = 0  ⊢ H_osw s * (H_oG (H_oia k i 0) (H_oia l j 0) s * 0 * H_oG (H_oia k i 2) (H_oia l j 2) s) = 0 -/ ring
    --> v' : H_opl k 1 % 2 = H_opl l 1 % 2
    exact (q ⟨m,by simp only [H_opb,v,v']⟩).elim
  have yy r s : B (Y r) (Y s)=H_oyy r s := vc1 _ fun l h=>vc2 B fun k m=>by rw [←aa _ _ (max_lt m h) min_le_max,mxm (fun i j=>B (a i) (a j)) (sy _ _)]
  have Ga i l : B (u i) (a l)=H_oGa i l := by
    simp only [u,H_oGa]; split_ifs with h
    --> h : i < H_onb
    --> ⊢ (B (f i)) (a l) = ∑ j ∈ range (3 + H_onv), H_ocf j * H_obg i (H_oia l j 0) (H_oia l j 1) (H_oia l j 2)
    · exact vc1 _ fun j _=>bg h _
    --> h : ¬i < H_onb
    --> ⊢ (B (vc H_ln (H_oLC (i - H_onb)) fun b => e (H_oF3 (H_oip b)))) (a l) = ∑ a ∈ range H_ln, H_oLC (i - H_onb) a * H_oua a l
    · exact vc2 B fun b _=>ga _ _
  have Gu i b : B (u i) (e (H_oF3 (H_oip b)))=H_oGu i b := by
    simp only [u,H_oGu]; split_ifs with h
    --> h : i < H_onb  ⊢ (B (f i)) (e (H_oF3 (H_oip b))) = H_obg i (H_oip b 0) (H_oip b 1) (H_oip b 2)
    · exact bg h _
    --> h : ¬i < H_onb
    --> ⊢ (B (vc H_ln (H_oLC (i - H_onb)) fun b => e (H_oF3 (H_oip b)))) (e (H_oF3 (H_oip b))) = ∑ a ∈ range H_ln, H_oLC (i - H_onb) a * H_ouu a b
    · exact vc2 B fun b _=>gi _ _
  have Gg i j (l:j≤ i) : B (u i) (u j)=H_oGg i j := by
    rw [H_oGg]; split_ifs with h
    --> h : i < H_onb
    --> ⊢ (B (u i)) (u j) = H_osb i * (H_osb j * ∑ s ∈ range H_ons, H_osw s * (H_oBm (H_obi i 0) 0 (H_obi j 0) s * H_oBm (H_obi i 1) 0 (H_obi j 1) s * H_oBm (H_obi i 2) 0 (H_obi j 2) s))
    · have h':=l.trans_lt h
      --> h' : j < H_onb
      simp only [u,h,h',if_true,f,map_smul,LinearMap.smul_apply,smul_eq_mul]
      --> ⊢ H_osb j * (H_osb i * (B (e (cub (H_oba i) (H_obb i)))) (e (cub (H_oba j) (H_obb j)))) = …
      rw [Be (boxni _ _) (boxni _ _),mul_left_comm]; refine congrArg _ (congrArg _ (sum_congr rfl fun s m=>?_))
      --> s : ℕ;  m : s ∈ range H_ons
      --> ⊢ H_osw s * J3 (H_ost s) (cub (H_oba i) (H_obb i)) (cub (H_oba j) (H_obb j)) = …
      have q k (l:k<3:=by omega) := Jbb (H_ostp m) (H_ot0_f i h k l) (H_ot0_f j h' k l)
      --> q : ∀ (k : ℕ), autoParam (k < 3) H_okey._auto_1_26 → Jd (H_ost s) (bx (H_oba i k) (H_obb i k)) (bx (H_oba j k) (H_obb j k)) = bbx (H_ost s) (H_oba i k) (H_obb i k) (H_oba j k) (H_obb j k)
      rw [cub,cub,J3sep (H_ostp m) (bxni _ _) (bxni _ _) (bxni _ _) (bxni _ _) (bxni _ _) (bxni _ _),q 0,q 1,q 2]; /-> ⊢ H_osw s * (bbx (H_ost s) (H_oba i 0) (H_obb i 0) (H_oba j 0) (H_obb j 0) * bbx (H_ost s) (H_oba i 1) (H_obb i 1) (H_oba j 1) (H_obb j 1) * bbx (H_ost s) (H_oba i 2) (H_obb i 2) (H_oba j 2) (H_obb j 2)) = … -/ simp only [H_oBme,H_oB,H_oba,H_obb]
    --> h : ¬i < H_onb  ⊢ (B (u i)) (u j) = ∑ b ∈ range H_ln, H_oLC (i - H_onb) b * H_oGu j b
    · rw [sy,show u i=_ from if_neg h]; /-> ⊢ (B (u j)) (vc H_ln (H_oLC (i - H_onb)) fun b => e (H_oF3 (H_oip b))) = … -/ exact vc1 _ fun b _=>Gu j b
  have ya k (h:k<H_on) : y (a k)=0 := by rw [←z k h,H_oaop h w]; /-> ⊢ y (a k) = ∑ j ∈ range (3 + H_onv), H_ocf j * ip (H_oF3 (H_oia k j)) g -/ exact vc1 y fun j _=>ye (H_oF3n _)
  have yY r : y (Y r)=0 := (vc1 y ya).trans (by simp)
  have G := gram B y sy H u (fun i=>vc (H_ork i) (H_oX i) Y) (fun i=>(vc1 y fun r _=>yY r).trans (by simp)) H_oc9_f fun i _ j _=>by
    --> i : ℕ;  x✝¹ : i < H_onb + H_lm;  j : ℕ;  x✝ : j < H_onb + H_lm
    --> ⊢ dl i j - H_oGg (max i j) (min i j) + ∑ r ∈ range (H_ork i), H_oX i r * H_oHh j r = dl i j - (B (u i)) (u j) + (B (vc (H_ork i) (H_oX i) Y)) (2 • u j - vc (H_ork j) (H_oX j) Y)
    beta_reduce
    rw [←Gg _ _ min_le_max,mxm (fun i j=>B (u i) (u j)) (sy _ _)]; refine congrArg _ (Eq.symm (vc2 B fun r _=>?_))
    --> r : ℕ;  x✝ : r < H_ork i  ⊢ (B (Y r)) (2 • u j - vc (H_ork j) (H_oX j) Y) = H_oHh j r
    rw [map_sub,map_smul,sy,sy (Y r),vc2 B fun s _=>yy s r,vc1 (B (u j)) fun l _=>Ga j l]; /-> ⊢ 2 • ∑ i ∈ range H_on, H_oY r i * H_oGa j i - ∑ i ∈ range (H_ork j), H_oX j i * H_oyy i r = H_oHh j r -/ rfl
  --> G : ∑ i ∈ range (H_onb + H_lm), y (u i) ^ 2 ≤ (H_otau - H_oeps) * KE g g + H_oka * ip g g
  have y1 i (h:i∈range H_onb) : y (u i)^2=(H_osb i*ip (cub (H_oba i) (H_obb i)) g)^2 := by simp only [u,mem_range.1 h,if_true,f,map_smul,ye (boxni _ _),smul_eq_mul]
  have y2 i : y (u (H_onb+i))=∑p∈range H_lm,H_oL i p*ip (H_lorb p) g := by
    rw [show u (H_onb+i)=_ from if_neg (by omega),vc1 y fun b h=>(ye (H_oF3n _)).trans (congrArg (ip · g) (H_oipe h))]
    --> ⊢ ∑ i_1 ∈ range H_ln, H_oLC (H_onb + i - H_onb) i_1 * ip (H_lgf i_1) g = …
    simp only [Nat.add_sub_cancel_left,H_oLC,mvv,H_lorb,ipl H_lgw w fun _ _=>rfl]
  rw [sum_range_add,sum_congr rfl y1] at G; simp only [y2] at G
  --> G : ∑ x ∈ range H_onb, (H_osb x * ip (cub (H_oba x) (H_obb x)) g) ^ 2 + ∑ x ∈ range H_lm, (∑ p ∈ range H_lm, H_oL x p * ip (H_lorb p) g) ^ 2 ≤ …
  simp only [AF,H_oVV] at T ⊢; /-> T : H_oka * ip g g ≤ (H_oeps * KE g g + ∫ (x : Space), GV H_onv H_ovc H_ovt (fun j => H_nz (H_ovA j)) x * (g x * g x)) + …  ⊢ … ≤ H_otau * KE g g + ∫ (x : Space), GV H_onv H_ovc H_ovt (fun j => H_nz (H_ovA j)) x * (g x * g x) -/ linear_combination G+T
lemma H_oone : One' H_lm H_lorb H_lh H_otau H_oVV := oneb (A:=H_oA) (S:=H_oS) (L:=H_oL) H_ogw H_low H_oVb
  (fun k a l b=>by rw [H_oaop a (H_ogw l),←H_oit3 b]; /-> ⊢ H_oA k l = ∑ j ∈ range (3 + H_onv), H_ocf j * ip (H_oF3 (H_oia k j)) (H_oF3 (H_oia l 3)) -/ simp only [H_oA,←H_ooie])
  (fun p l h=>(ipl H_lgw (H_ogw l) fun a k=>by rw [←H_oipe k,←H_oit3 h,←H_ooie,H_oSu]).symm) H_oc6_f (by norm_num) H_oc8_f H_okey

lemma H_pomp {u} (h:0≤ u) : 0<GS H_lnk H_lkw H_lkt u := by
  obtain ⟨a,b,c,d⟩:=H_pp2_f
  --> a : 0 < H_po0;  b : 0 < H_po1;  c : ∀ i < H_pK, 0 < H_po i
  --> d : ∀ j < H_lnk, 0 ≤ H_lkt j ∨ 0 ≤ H_lkw j
  obtain k|k:=le_total u (H_pg 0)
  --> k : u ≤ H_pg 0
  · exact a.trans_le (GSm 0 h k)
  --> k : H_pg 0 ≤ u
  obtain k|⟨i,k,x,y⟩:=cover H_pg k H_pK
  --> k : H_pg H_pK ≤ u
  · exact b.trans_le (GSt d (exp_pos _).le k)
  --> i : ℕ;  k : i < H_pK;  x : H_pg i ≤ u;  y : u ≤ H_pg (i + 1)
  · exact (c i k).trans_le (GSm _ x y)
lemma H_pome {r} (h:0< r) : 1/GS H_lnk H_lkw H_lkt (r^2)-H_pec≤GS H_pnw H_pww H_pwt (r^2)+1/r+0/r^2 := by
  obtain ⟨a,b,c,d⟩:=H_pp2_f
  --> a : 0 < H_po0;  b : 0 < H_po1;  c : ∀ i < H_pK, 0 < H_po i
  --> d : ∀ j < H_lnk, 0 ≤ H_lkt j ∨ 0 ≤ H_lkw j
  exact rad (g:=H_pg) (d:=fun i=>1/H_po i-H_pec) (K:=H_pK) ⟨H_pr2_f.1,le_rfl,by simpa only [Nat.cast_zero,Nat.cast_one,Nat.min_zero,min_eq_right (zero_le_one' ℝ)] using H_pr2_f.2.2⟩ (d0:=1/H_po0-H_pec) (d1:=1/H_po1-H_pec) (fun _=>exp_pos _) h (fun k=>sub_le_sub_right (one_div_le_one_div_of_le a (GSm 0 (sq_nonneg _) k)) _)
    (fun k=>sub_le_sub_right (one_div_le_one_div_of_le b (GSt d (exp_pos _).le k)) _) fun i k x y=>sub_le_sub_right (one_div_le_one_div_of_le (c i k) (GSm _ x y)) _
lemma H_pscr (x) : ∑B∈range H_na,GS H_pn (H_prw B) H_put (‖x-zp (H_nz B)‖^2)= -H_oVV x+∑k∈range H_pnw,H_pw k*∑s∈range H_pns,H_pq k s*g3 (H_pa k) (H_pb k s) (‖x-zp (H_nz (H_pA s))‖^2) := by
  refine (mask (A:=H_puA) (fun j h=>?_) H_puw H_put H_nz x).trans ?_
  --> j : ℕ;  h : j < H_pn  ⊢ H_puA j < H_na
  · unfold H_puA; split_ifs with k
    --> k : j < H_onv  ⊢ H_ovA j < H_na
    · exact (H_oa1_f.2.2 j k).2
    --> k : ¬j < H_onv  ⊢ H_pA ((j - H_onv) % H_pns) < H_na
    · exact H_pp1_f.2 _ (Nat.mod_lt _ (Nat.pos_of_ne_zero fun z=>k (by simpa [H_pn,z] using h)))
  --> ⊢ GV H_pn H_puw H_put (fun j => H_nz (H_puA j)) x = …
  rw [GV,H_pn,sum_range_add]; refine congrArg₂ _ ?_ ?_
  --> ⊢ ∑ x_1 ∈ range H_onv, H_puw x_1 * G3 (H_put x_1) x (zp (H_nz (H_puA x_1))) = -H_oVV x
  · rw [H_oVV,GV,←sum_neg_distrib]; refine sum_congr rfl fun j m=>?_; /-> j : ℕ;  m : j ∈ range H_onv  ⊢ H_puw j * G3 (H_put j) x (zp (H_nz (H_puA j))) = -(H_ovc j * G3 (H_ovt j) x (zp (H_nz (H_ovA j)))) -/ simp [H_puw,H_put,H_puA,mem_range.1 m]
  --> ⊢ ∑ x_1 ∈ range (H_pnw * H_pns), H_puw (H_onv + x_1) * G3 (H_put (H_onv + x_1)) x (zp (H_nz (H_puA (H_onv + x_1)))) = …
  · simp only [mul_sum]; rw [←sdm]; sc; simp [H_puw,H_put,H_puA,H_psw,H_pst,g3,G3]; /-> x✝¹ : ℕ;  x✝ : x✝¹ ∈ range (H_pnw * H_pns)  ⊢ (long) -/ ring
lemma H_pons (x:Fin H_N→Space) : ∑i,∑B∈range H_na,GS H_pn (H_prw B) H_put (‖x i-zp (H_nz B)‖^2)+∑i,H_oVV (x i)+∑i,∑j∈Iio i,GW H_pnw H_pww H_pwt (x i,x j)≤H_pc := by
  have e u : GS H_pnw H_pww H_pwt u= -∑k∈range H_pnw,H_pw k*g3 (H_pa k) (H_pa k) u := by simp only [GS,H_pww,H_pwt,g3]; /-> ⊢ ∑ j ∈ range H_pnw, -(H_pw j * √(π / (H_pa j + H_pa j)) ^ 3) * rexp (-(H_pa j * H_pa j / (H_pa j + H_pa j)) * u) = -∑ k ∈ range H_pnw, H_pw k * (√(π / (H_pa k + H_pa k)) ^ 3 * rexp (-(H_pa k * H_pa k / (H_pa k + H_pa k)) * u)) -/ sr
  have := onsum x (w:=H_pw) (a:=H_pa) (b:=H_pb) H_pq (fun s=>zp (H_nz (H_pA s))) H_pp1_f.1
  --> this : ∑ i, ∑ k ∈ range H_pnw, H_pw k * ∑ s ∈ range H_pns, H_pq k s * g3 (H_pa k) (H_pb k s) (‖x i - zp (H_nz (H_pA s))‖ ^ 2) - ∑ k ∈ range H_pnw, H_pw k * ((↑H_N * g3 (H_pa k) (H_pa k) 0 + ∑ s ∈ range H_pns, ∑ r ∈ range H_pns, H_pq k s * H_pq k r * g3 (H_pb k s) (H_pb k r) (‖zp (H_nz (H_pA s)) - zp (H_nz (H_pA r))‖ ^ 2)) / 2) ≤ ∑ i, ∑ j < i, ∑ k ∈ range H_pnw, H_pw k * g3 (H_pa k) (H_pa k) (‖x i - x j‖ ^ 2)
  simp only [zpn,sq_abs] at this
  --> this : … - ∑ x ∈ range H_pnw, H_pw x * ((↑H_N * g3 (H_pa x) (H_pa x) 0 + ∑ x_1 ∈ range H_pns, ∑ x_2 ∈ range H_pns, H_pq x x_1 * H_pq x x_2 * g3 (H_pb x x_1) (H_pb x x_2) ((H_nz (H_pA x_1) - H_nz (H_pA x_2)) ^ 2)) / 2) ≤ …
  simp only [H_pscr,GW,e,sum_add_distrib,sum_neg_distrib,H_pc]; linear_combination this

lemma H_zSKme (a b c d) : H_zSKm a b c d=H_zSK a b c d := …  -- left out, as it's much like another proof

lemma H_zTKme (a b c d) : H_zTKm a b c d=H_zTK a b c d := …  -- left out, as it's much like another proof

lemma H_zSke (a b c d) : ∑g∈range 4,∑k∈range (H_zSn g),H_zSb g k a b*H_zSb g k c d=H_zSk a b c d := by
  rw [sum_eq_single_of_mem _ (mem_range.2 (xr4 (H_lsy a) (H_lsy b))) fun g _ h=>sum_eq_zero fun k _=>by simp only [H_zSb,h.symm,false_and,if_false,zero_mul]]
  --> ⊢ ∑ x ∈ range (H_zSn (xr (H_lsy a) (H_lsy b))), H_zSb (xr (H_lsy a) (H_lsy b)) x a b * H_zSb (xr (H_lsy a) (H_lsy b)) x c d = H_zSk a b c d
  simp only [H_zSk,H_zSKme,H_zSK,H_zSb,true_and]
  by_cases h:xr (H_lsy c) (H_lsy d)=xr (H_lsy a) (H_lsy b)
  --> h : xr (H_lsy c) (H_lsy d) = xr (H_lsy a) (H_lsy b)  ⊢ (long)
  · by_cases p:1<H_zac a+H_zac b <;> by_cases q:1<H_zac c+H_zac d <;> simp only [h,p,q] <;> simp [mul_comm]
  --> h : ¬xr (H_lsy c) (H_lsy d) = xr (H_lsy a) (H_lsy b)  ⊢ (long)
  · simp [h,Ne.symm h]

lemma H_zTke (a b c d) : ∑g∈range 4,∑k∈range (H_zTn g),H_zTb g k a b*H_zTb g k c d=H_zTk a b c d := by
  rw [sum_eq_single_of_mem _ (mem_range.2 (xr4 (H_lsy a) (H_lsy b))) fun g _ h=>sum_eq_zero fun k _=>by simp only [H_zTb,h.symm,false_and,if_false,zero_mul]]
  --> ⊢ ∑ x ∈ range (H_zTn (xr (H_lsy a) (H_lsy b))), H_zTb (xr (H_lsy a) (H_lsy b)) x a b * H_zTb (xr (H_lsy a) (H_lsy b)) x c d = H_zTk a b c d
  simp only [H_zTk,H_zTKme,H_zTK,H_zTb,true_and]
  by_cases h:xr (H_lsy c) (H_lsy d)=xr (H_lsy a) (H_lsy b)
  --> h : xr (H_lsy c) (H_lsy d) = xr (H_lsy a) (H_lsy b)  ⊢ (long)
  · by_cases p:1<H_zac a+H_zac b <;> by_cases q:1<H_zac c+H_zac d <;> simp only [h,p,q] <;> simp [mul_comm]
  --> h : ¬xr (H_lsy c) (H_lsy d) = xr (H_lsy a) (H_lsy b)  ⊢ (long)
  · simp [h,Ne.symm h]

lemma H_zWe (b) (h:b<8) (I) (i:I<H_zn b) (J) : H_zW b I J=∑k∈range (H_zn b),(∑l∈range (H_zn b),H_zar b I l*H_zyr b k l)*H_zar b J k :=
  natmm (H_za b I) (H_za b J) (H_zc0 b I) (H_zy b) H_zsa H_zsz fun k l=>⟨H_zz5_f b h I i k l,if_pos ⟨i,l⟩⟩
lemma H_zbaz : Baz H_lm H_lorb H_zZ0 fun z=>1/GW H_lnk H_lkw H_lkt z := by
  refine baz (sy:=H_lsy) (n:=H_zn) (P:=H_zp) (Q:=H_zq) (ix:=H_zI) (s:=H_zs) (d:=H_zd) (O:=H_zO) H_low (GWc _ _ _) (fun z=>H_pomp (sq_nonneg _)) (fun p a q b r c s d=>H_lher p a r c q b s d)
    (fun p a q b r c s d=>⟨(H_lher q b s d p a r c).e.symm.trans ((H_lher p a r c q b s d).sw (GWs _ _ _)).e,fun h=>if_neg (xrp h).1⟩)
    (fun p a q b r c s d=>⟨add_comm _ _,fun h=>?_⟩) H_zz3_f H_zz4_f fun b h=>blk1 (a:=H_zar b) (y:=H_zyr b) (W:=H_zW b) (fun i j=>by simp only [H_zar,H_za,max_comm,min_comm]) (fun i j=>by simp only [H_zyr,H_zy,max_comm,min_comm]) (fun I i J _=>H_zWe b h I i J) (H_zz6_f b h) (by norm_num)
  --> p : ℕ;  a : p < H_lm;  q : ℕ;  b : q < H_lm;  r : ℕ;  c : r < H_lm;  s : ℕ;  d : s < H_lm
  --> h : xr (H_lsy p) (H_lsy q) ≠ xr (H_lsy r) (H_lsy s)
  --> ⊢ (fun p q r s => H_zZ0 p q r s + H_zZ0 q p s r) p q r s = 0
  have k p q r s (a:p<H_lm) (c:r<H_lm) (h:xr (H_lsy p) (H_lsy q)≠xr (H_lsy r) (H_lsy s)) : H_zZ0 p q r s=0 := by
    rw [H_zZ0,H_zSk,if_neg fun k=>(xrp h).2.1 k.1,H_zTk,if_neg fun k=>(xrp h).2.1 k.1,H_zTk,if_neg fun k=>(xrp h).2.2 k.1,dle]
    --> ⊢ 0 - 0 - 2 * 0 - (if q = s then 1 else 0) * H_zA p r = 0
    obtain e|e:=H_zz1_f.2.2.2 p a r c
    --> e : H_lsy p = H_lsy r
    · rw [if_neg fun k=>h (by rw [e,k])]; /-> ⊢ 0 - 0 - 2 * 0 - 0 * H_zA p r = 0 -/ ring
    --> e : H_zA p r = 0
    · rw [e]; ring
  beta_reduce; /-> ⊢ H_zZ0 p q r s + H_zZ0 q p s r = 0 -/ rw [k p q r s a c h,k q p s r b d (by rwa [xrs,xrs (H_lsy s)]),add_zero]
lemma H_lower {f} (st:(molecule H_N 1 hydrogen).IsState f) : H_lo≤(molecule H_N 1 hydrogen).energy f := by
  have C := mkCert (N:=H_N) (m:=H_lm) H_zSn H_zTn H_zc H_zl H_zSb H_zTb H_zz1_f.1
  simp only [H_zSke,H_zTke] at C
  have vc : Continuous fun z=>1/GW H_lnk H_lkw H_lkt z := continuous_const.div (GWc _ _ _) fun z=>(H_pomp (sq_nonneg _)).ne'
  have A := mbv (h:=H_lh) (Z:=H_zZ0) C (psdc H_zz2_f fun p q=>by simp only [←H_zSke,←H_zTke,H_zA]; rw [s3c H_zSn,s3c H_zTn]; simp only [sum_add_distrib,←mul_sum]) (fun p=>(H_low p).n) H_obes H_oVb vc H_oone H_zbaz st.1 st.2.1 st.2.2.1
  --> A : 0 ≤ ((∑ g ∈ range 4, ∑ k ∈ range (H_zSn g), H_zc g k ^ 2 + H_zv * ↑H_N) * ∫ (x : Fin H_N → Space), f x ^ 2) + ∑ i, ((H_otau * Ki f i + ∫ (x : Fin H_N → Space), H_oVV (x i) * f x ^ 2) + ∑ j < i, ∫ (x : Fin H_N → Space), 1 / GW H_lnk H_lkw H_lkt (x i, x j) * f x ^ 2)
  refine H_zfin_f.trans (le_trans (le_of_eq ?_) (lowfin H_nuc st (g:=fun B=>GS H_pn (H_prw B) H_put) (GVc _ _ _ _) vc (GWc H_pnw H_pww H_pwt) (fun _=>GSc _ _ _) A (fun x y h=>H_pome h)
    (fun B h=>⟨(H_pr1_f B h).2.1,fun r p=>radc (g:=H_g) (K:=12000) (H_pr1_f B h) H_gp p⟩) H_pr3_f H_pons))
  --> ⊢ H_en + ↑H_N * ∑ B ∈ range H_na, H_prc B - ↑H_N * (↑H_N - 1) / 2 * H_pec - H_pc - (∑ g ∈ range 4, ∑ k ∈ range (H_zSn g), H_zc g k ^ 2 + H_zv * ↑H_N) = nuclearRepulsion hydrogen + ↑H_N * ∑ B ∈ range H_na, H_prc B - ↑H_N * (↑H_N - 1) / 2 * H_pec - H_pc - (∑ g ∈ range 4, ∑ k ∈ range (H_zSn g), H_zc g k ^ 2 + H_zv * ↑H_N)
  rw [H_ene]

lemma H_upap (i) : 0<H_upa i := by unfold H_upa; positivity
def H_ugf (i:ℕ) := gd (H_upa i) (H_cz (H_upl i 3)) (H_upl i) 0 0 0
lemma H_ugw (i) : W1 (H_ugf i) := gdW (H_upap i) _ _ _ _ _

def H_uF (i:ℕ) := hs (H_ufp i) (H_ufz i) (H_ufn i) (H_ufE i)
lemma H_ufpp (i) : 0<H_ufp i := by unfold H_ufp H_ufa H_ufb; positivity
lemma H_uFn (i) : Ni (H_uF i) := (hspg _ _ _ _).ni (H_ufpp i)
lemma H_uFe {i a l z b m w d} (h:H_uok i a l z b m w d=1) : H_uF i=deriv^[d] (fun x=>pr a l (H_cz z) x*pr b m (H_cz w) x) ∧ H_ufp i=a+b := by
  obtain ⟨rfl,rfl,rfl,rfl,rfl,rfl,rfl⟩:=ite1 h; exact ⟨prpr (H_ufpp i) _ _ _ _ _,rfl⟩
lemma H_uOoe (i j) : H_uOo i j=∫x,H_uF i x*H_uF j x := (hshs (add_pos (H_ufpp i) (H_ufpp j)) _ _ _ _ _ _).symm
lemma H_uKke {t i j} (a:0<H_ufp i+2*t) (b:0<H_ufp j+2*t) : H_uKk t i j=J1 t (H_uF i) (H_uF j) := (Jhs (H_ufpp i) (H_ufpp j) a b _ _ _ _ _ _).symm
def H_uF3 (a:ℕ→ℕ) := sep (H_uF (a 0)) (H_uF (a 1)) (H_uF (a 2))
lemma H_uF3n (a) : Ni (H_uF3 a) := (H_uFn _).sep (H_uFn _) (H_uFn _)
lemma H_uF3i (a b) : ip (H_uF3 a) (H_uF3 b)=H_uOo (a 0) (b 0)*H_uOo (a 1) (b 1)*H_uOo (a 2) (b 2) := …  -- left out, as it's much like another proof

def H_uorb (p:ℕ) := lc H_un (H_uC p) H_ugf
lemma H_uow (p) : W1 (H_uorb p) := lcW (fun i _=>H_ugw i) _

lemma H_uZ0me (a b c d) : H_uZ0m a b c d=H_uZ0 a b c d := …  -- left out, as it's much like another proof

lemma H_uR0me (a b c d) : H_uR0m a b c d=H_uR0 a b c d := …  -- left out, as it's much like another proof

lemma H_uR1me (a b c d) : H_uR1m a b c d=H_uR1 a b c d := …  -- left out, as it's much like another proof

lemma H_uR2me (a b c d) : H_uR2m a b c d=H_uR2 a b c d := …  -- left out, as it's much like another proof

lemma H_uR3me (a b c d) : H_uR3m a b c d=H_uR3 a b c d := …  -- left out, as it's much like another proof

lemma H_uR4me (a b c d) : H_uR4m a b c d=H_uR4 a b c d := …  -- left out, as it's much like another proof

lemma H_uh0 {a b c d} (ha:a<H_un) (hb:b≤ a) (hc:c<H_un) (hd:d≤ c) : HE (GW H_unk H_ukw H_ukt) (H_ugf a) (H_ugf b) (H_ugf c) (H_ugf d) (H_uR0 a b c d) ∧ (xr (H_upb a) (H_upb b)≠xr (H_upb c) (H_upb d) → H_uR0 a b c d=0) := by
  have A {a b} (ha:a<H_un) (hb:b≤ a) k (hk:k<3) : H_uF (H_upx a b k+if k=2 then H_unx else 0)=(fun x=>pr (H_upa a) (H_upl a k) (H_cz (H_upc a k)) x*pr (H_upa b) (H_upl b k) (H_cz (H_upc b k)) x) ∧ ∀t∈range H_unk,0<H_ufp (H_upx a b k+if k=2 then H_unx else 0)+2*H_ukt t := by
    obtain h|h:=(H_ue1_f a ha b (by omega) k hk).2 <;> rw [(H_uFe h).1,(H_uFe h).2] <;> exact ⟨by ext; simp [mul_comm],fun t m=>by linarith [H_ue2_f a ha t (mem_range.1 m),H_ue2_f b (by omega) t (mem_range.1 m)]⟩
  have x:=A ha hb 0 (by omega); have y:=A ha hb 1 (by omega); have z:=A ha hb 2 (by omega)
  --> x : (H_uF (H_upx a b 0 + if 0 = 2 then H_unx else 0) = fun x => pr (H_upa a) (H_upl a 0) (H_cz (H_upc a 0)) x * pr (H_upa b) (H_upl b 0) (H_cz (H_upc b 0)) x) ∧ ∀ t ∈ range H_unk, 0 < H_ufp (H_upx a b 0 + if 0 = 2 then H_unx else 0) + 2 * H_ukt t
  --> y : (H_uF (H_upx a b 1 + if 1 = 2 then H_unx else 0) = fun x => pr (H_upa a) (H_upl a 1) (H_cz (H_upc a 1)) x * pr (H_upa b) (H_upl b 1) (H_cz (H_upc b 1)) x) ∧ ∀ t ∈ range H_unk, 0 < H_ufp (H_upx a b 1 + if 1 = 2 then H_unx else 0) + 2 * H_ukt t
  --> z : (H_uF (H_upx a b 2 + if 2 = 2 then H_unx else 0) = fun x => pr (H_upa a) (H_upl a 2) (H_cz (H_upc a 2)) x * pr (H_upa b) (H_upl b 2) (H_cz (H_upc b 2)) x) ∧ ∀ t ∈ range H_unk, 0 < H_ufp (H_upx a b 2 + if 2 = 2 then H_unx else 0) + 2 * H_ukt t
  have x':=A hc hd 0 (by omega); have y':=A hc hd 1 (by omega); have z':=A hc hd 2 (by omega)
  --> x' : (H_uF (H_upx c d 0 + if 0 = 2 then H_unx else 0) = fun x => pr (H_upa c) (H_upl c 0) (H_cz (H_upc c 0)) x * pr (H_upa d) (H_upl d 0) (H_cz (H_upc d 0)) x) ∧ ∀ t ∈ range H_unk, 0 < H_ufp (H_upx c d 0 + if 0 = 2 then H_unx else 0) + 2 * H_ukt t
  --> y' : (H_uF (H_upx c d 1 + if 1 = 2 then H_unx else 0) = fun x => pr (H_upa c) (H_upl c 1) (H_cz (H_upc c 1)) x * pr (H_upa d) (H_upl d 1) (H_cz (H_upc d 1)) x) ∧ ∀ t ∈ range H_unk, 0 < H_ufp (H_upx c d 1 + if 1 = 2 then H_unx else 0) + 2 * H_ukt t
  --> z' : (H_uF (H_upx c d 2 + if 2 = 2 then H_unx else 0) = fun x => pr (H_upa c) (H_upl c 2) (H_cz (H_upc c 2)) x * pr (H_upa d) (H_upl d 2) (H_cz (H_upc d 2)) x) ∧ ∀ t ∈ range H_unk, 0 < H_ufp (H_upx c d 2 + if 2 = 2 then H_unx else 0) + 2 * H_ukt t
  clear A
  simp only [H_upc,Nat.reduceEqDiff,if_true,if_false,add_zero,H_cz0] at x y z x' y' z'
  --> x : (H_uF (H_upx a b 0) = fun x => pr (H_upa a) (H_upl a 0) 0 x * pr (H_upa b) (H_upl b 0) 0 x) ∧ ∀ t ∈ range H_unk, 0 < H_ufp (H_upx a b 0) + 2 * H_ukt t
  --> y : (H_uF (H_upx a b 1) = fun x => pr (H_upa a) (H_upl a 1) 0 x * pr (H_upa b) (H_upl b 1) 0 x) ∧ ∀ t ∈ range H_unk, 0 < H_ufp (H_upx a b 1) + 2 * H_ukt t
  --> z : (H_uF (H_upx a b 2 + H_unx) = fun x => pr (H_upa a) (H_upl a 2) (H_cz (H_upl a 3)) x * pr (H_upa b) (H_upl b 2) (H_cz (H_upl b 3)) x) ∧ ∀ t ∈ range H_unk, 0 < H_ufp (H_upx a b 2 + H_unx) + 2 * H_ukt t
  --> x' : (H_uF (H_upx c d 0) = fun x => pr (H_upa c) (H_upl c 0) 0 x * pr (H_upa d) (H_upl d 0) 0 x) ∧ ∀ t ∈ range H_unk, 0 < H_ufp (H_upx c d 0) + 2 * H_ukt t
  --> y' : (H_uF (H_upx c d 1) = fun x => pr (H_upa c) (H_upl c 1) 0 x * pr (H_upa d) (H_upl d 1) 0 x) ∧ ∀ t ∈ range H_unk, 0 < H_ufp (H_upx c d 1) + 2 * H_ukt t
  --> z' : (H_uF (H_upx c d 2 + H_unx) = fun x => pr (H_upa c) (H_upl c 2) (H_cz (H_upl c 3)) x * pr (H_upa d) (H_upl d 2) (H_cz (H_upl d 3)) x) ∧ ∀ t ∈ range H_unk, 0 < H_ufp (H_upx c d 2 + H_unx) + 2 * H_ukt t
  have O {i t} (h:0<H_ufp i+2*t) : OK t (H_uF i) := (hspg _ _ _ _).ok (H_ufpp i) h
  have E : H_uR0 a b c d=∑t∈range H_unk,H_ukw t*(J1 (H_ukt t) (H_uF (H_upx a b 0)) (H_uF (H_upx c d 0))*J1 (H_ukt t) (H_uF (H_upx a b 1)) (H_uF (H_upx c d 1))*J1 (H_ukt t) (H_uF (H_upx a b 2+H_unx)) (H_uF (H_upx c d 2+H_unx))) := by
    refine sum_congr rfl fun t m=>?_
    --> t : ℕ;  m : t ∈ range H_unk
    --> ⊢ H_uTX (max (H_upx a b 0) (H_upx c d 0)) (min (H_upx a b 0) (H_upx c d 0)) t * H_uTX (max (H_upx a b 1) (H_upx c d 1)) (min (H_upx a b 1) (H_upx c d 1)) t * H_uZ0m (max (H_upx a b 2) (H_upx c d 2)) 0 (min (H_upx a b 2) (H_upx c d 2)) t = …
    rw [H_uZ0me,H_uZ0,mxm (fun i j=>H_uZ1 i j t) (by simp only [H_uZ1,H_uKke (z.2 t m) (z'.2 t m),H_uKke (z'.2 t m) (z.2 t m),J1s (O (z.2 t m)) (O (z'.2 t m))])]
    --> ⊢ … * H_uZ1 (H_upx a b 2) (H_upx c d 2) t = …
    have X {i j} (a:0<H_ufp i+2*H_ukt t) (b:0<H_ufp j+2*H_ukt t) : H_uTX (max i j) (min i j) t=J1 (H_ukt t) (H_uF i) (H_uF j) := by
      rw [H_uTX,if_pos min_le_max,mxm (H_uKk (H_ukt t)) (by rw [H_uKke a b,H_uKke b a,J1s (O a) (O b)]),H_uKke a b]
    rw [H_uZ1,X (x.2 t m) (x'.2 t m),X (y.2 t m) (y'.2 t m),H_uKke (z.2 t m) (z'.2 t m)]; /-> ⊢ … * (H_ukw t * …) = H_ukw t * (J1 (H_ukt t) (H_uF (H_upx a b 0)) (H_uF (H_upx c d 0)) * J1 (H_ukt t) (H_uF (H_upx a b 1)) (H_uF (H_upx c d 1)) * J1 (H_ukt t) (H_uF (H_upx a b 2 + H_unx)) (H_uF (H_upx c d 2 + H_unx))) -/ ring
  rw [E]; constructor
  --> ⊢ HE (GW H_unk H_ukw H_ukt) (H_ugf a) (H_ugf b) (H_ugf c) (H_ugf d) (∑ t ∈ range H_unk, H_ukw t * (J1 (H_ukt t) (H_uF (H_upx a b 0)) (H_uF (H_upx c d 0)) * J1 (H_ukt t) (H_uF (H_upx a b 1)) (H_uF (H_upx c d 1)) * J1 (H_ukt t) (H_uF (H_upx a b 2 + H_unx)) (H_uF (H_upx c d 2 + H_unx))))
  · refine (HI.sum _ fun t m=>(sepJ (O (x.2 t m)) (O (y.2 t m)) (O (z.2 t m)) (O (x'.2 t m)) (O (y'.2 t m)) (O (z'.2 t m))).cm (H_ukw t)).cg (fun w=>?_) rfl
    --> w : Space × Space
    --> ⊢ GW H_unk H_ukw H_ukt w * (H_ugf a w.1 * H_ugf b w.1 * (H_ugf c w.2 * H_ugf d w.2)) = ∑ i ∈ range H_unk, H_ukw i * (G3 (H_ukt i) w.1 w.2 * (sep (H_uF (H_upx a b 0)) (H_uF (H_upx a b 1)) (H_uF (H_upx a b 2 + H_unx)) w.1 * sep (H_uF (H_upx c d 0)) (H_uF (H_upx c d 1)) (H_uF (H_upx c d 2 + H_unx)) w.2))
    simp only [x.1,y.1,z.1,x'.1,y'.1,z'.1,H_ugf,gd,sep,GW,GS,G3,Function.iterate_zero,id]; sr
  --> ⊢ … → ∑ t ∈ range H_unk, H_ukw t * (J1 (H_ukt t) (H_uF (H_upx a b 0)) (H_uF (H_upx c d 0)) * J1 (H_ukt t) (H_uF (H_upx a b 1)) (H_uF (H_upx c d 1)) * J1 (H_ukt t) (H_uF (H_upx a b 2 + H_unx)) (H_uF (H_upx c d 2 + H_unx))) = 0
  · intro h; refine sum_eq_zero fun t _=>?_
    --> h : xr (H_upb a) (H_upb b) ≠ xr (H_upb c) (H_upb d);  t : ℕ;  x✝ : t ∈ range H_unk
    obtain k|k:=xro h
    --> k : (H_upl a 0 + H_upl b 0 + (H_upl c 0 + H_upl d 0)) % 2 = 1
    · rw [x.1,x'.1,Jodd _ (prn2 _ _ _ _) (prn2 _ _ _ _) k]; /-> ⊢ H_ukw t * (0 * … * …) = 0 -/ ring
    --> k : (H_upl a 1 + H_upl b 1 + (H_upl c 1 + H_upl d 1)) % 2 = 1
    · rw [mul_comm (J1 _ _ _),y.1,y'.1,Jodd _ (prn2 _ _ _ _) (prn2 _ _ _ _) k]; ring
lemma H_uher : ∀p<H_um,∀q<H_um,∀r<H_um,∀s<H_um,HE (GW H_unk H_ukw H_ukt) (H_uorb p) (H_uorb q) (H_uorb r) (H_uorb s) (H_uer p q r s) := by
  have := eriT (GWs H_unk H_ukw H_ukt) (f:=H_ugf) (lb:=H_upb) (C:=H_uC) (R0:=H_uR0) (fun _ _ _ _ a b c d=>H_uh0 a b c d) H_ue3_f (R1:=H_uR1) (R2:=H_uR2) (R3:=H_uR3) (R4:=H_uR4)
    (by intros; simp only [H_uR1,H_uQ0,H_uR0me,can]) (by intros; simp only [H_uR2,H_uR1me]) (by intros; simp only [H_uR3,H_uR2me]) (by intros; /-> r✝ s✝ p✝ q✝ : ℕ  ⊢ H_uR4 r✝ s✝ p✝ q✝ = ∑ u ∈ range (H_ucn q✝), H_uC q✝ (H_ulo q✝ + u) * H_uR3 r✝ s✝ p✝ (H_ulo q✝ + u) -/ simp only [H_uR4,H_uR3me])
  --> this : ∀ p < H_um, ∀ q < H_um, ∀ r < H_um, ∀ s < H_um, HE (GW H_unk H_ukw H_ukt) (lc H_un (H_uC p) H_ugf) (lc H_un (H_uC q) H_ugf) (lc H_un (H_uC r) H_ugf) (lc H_un (H_uC s) H_ugf) (if xr (H_usy p) (H_usy q) = xr (H_usy r) (H_usy s) then can H_uR4 (max p q) (min p q) (max r s) (min r s) else 0)
  simpa only [H_uer,H_uQ4,H_uR4me,can,H_uorb] using this

def H_hF (i:ℕ) := hs (H_hfp i) (H_hfz i) (H_hfn i) (H_hfE i)
lemma H_hfpp (i) : 0<H_hfp i := by unfold H_hfp H_hfa H_hfb; positivity
lemma H_hFn (i) : Ni (H_hF i) := (hspg _ _ _ _).ni (H_hfpp i)
lemma H_hFe {i a l z b m w d} (h:H_hok i a l z b m w d=1) : H_hF i=deriv^[d] (fun x=>pr a l (H_cz z) x*pr b m (H_cz w) x) ∧ H_hfp i=a+b := by
  obtain ⟨rfl,rfl,rfl,rfl,rfl,rfl,rfl⟩:=ite1 h; exact ⟨prpr (H_hfpp i) _ _ _ _ _,rfl⟩
lemma H_hOoe (i j) : H_hOo i j=∫x,H_hF i x*H_hF j x := (hshs (add_pos (H_hfpp i) (H_hfpp j)) _ _ _ _ _ _).symm
lemma H_hKke {t i j} (a:0<H_hfp i+2*t) (b:0<H_hfp j+2*t) : H_hKk t i j=J1 t (H_hF i) (H_hF j) := (Jhs (H_hfpp i) (H_hfpp j) a b _ _ _ _ _ _).symm
def H_hF3 (a:ℕ→ℕ) := sep (H_hF (a 0)) (H_hF (a 1)) (H_hF (a 2))
lemma H_hF3n (a) : Ni (H_hF3 a) := (H_hFn _).sep (H_hFn _) (H_hFn _)
lemma H_hF3i (a b) : ip (H_hF3 a) (H_hF3 b)=H_hOo (a 0) (b 0)*H_hOo (a 1) (b 1)*H_hOo (a 2) (b 2) := …  -- left out, as it's much like another proof

def H_hVV := GV H_hnv H_hvc H_hvt fun j=>H_nz (H_hvA j)
lemma H_hVb : Bd H_hVV := GVbd (fun j h=>(H_ha1_f.2.2 j h).1) _ _
lemma H_hitv {i j} (h:i<H_un) (k:j<H_hnv) : H_hF3 (H_hia i (3+j))=fun x=>G3 (H_hvt j) x (zp (H_nz (H_hvA j)))*H_ugf i x := by
  have e u (l:u<3) := (H_hFe ((H_ha2_f i h u l).2 j k)).1
  --> e : ∀ u < 3, H_hF (H_hia i (3 + j) u) = deriv^[0] fun x => pr (H_upa i) (H_upl i u) (H_cz (H_upc i u)) x * pr (H_hvt j) 0 (H_cz (if u = 2 then H_hvA j + 1 else 0)) x
  rw [H_hF3,e 0 (by omega),e 1 (by omega),e 2 (by omega)]; ext x; simp [sep,H_ugf,gd,G3e,H_upc,H_cz0,H_cz1,pr,zp]; ring
lemma H_hit3 {i} (h:i<H_un) : H_hF3 (H_hia i 3)=H_ugf i := by simpa [G3,H_ha1_f.2.1] using H_hitv h H_ha1_f.1
lemma H_haop {i g} (h:i<H_un) (w:W1 g) : AF H_htau H_hVV (H_ugf i) g=∑j∈range (3+H_hnv),H_hcf j*ip (H_hF3 (H_hia i j)) g := by
  rw [H_ugf,H_hVV,AFgd (H_upap i) (fun j h=>(H_ha1_f.2.2 j h).1) w,sum_range_add]; refine congrArg₂ _ ?_ ?_
  --> ⊢ -H_htau * ip (gd (H_upa i) (H_cz (H_upl i 3)) (H_upl i) 2 0 0) g + -H_htau * ip (gd (H_upa i) (H_cz (H_upl i 3)) (H_upl i) 0 2 0) g + -H_htau * ip (gd (H_upa i) (H_cz (H_upl i 3)) (H_upl i) 0 0 2) g = ∑ x ∈ range 3, H_hcf x * ip (H_hF3 (H_hia i x)) g
  · have e j u (k:j<3) (l:u<3) := (H_hFe ((H_ha2_f i h u l).1 j k)).1
    --> e : ∀ (j u : ℕ), j < 3 → u < 3 → H_hF (H_hia i j u) = deriv^[if j = u then 2 else 0] fun x => pr (H_upa i) (H_upl i u) (H_cz (H_upc i u)) x * pr 0 0 (H_cz 0) x
    simp [sum_range_succ,H_hF3,e,H_hcf,gd,H_upc,H_cz0]
  --> ⊢ ∑ j ∈ range H_hnv, H_hvc j * ip (fun x => G3 (H_hvt j) x (zp (H_nz (H_hvA j))) * gd (H_upa i) (H_cz (H_upl i 3)) (H_upl i) 0 0 0 x) g = ∑ x ∈ range H_hnv, H_hcf (3 + x) * ip (H_hF3 (H_hia i (3 + x))) g
  · sc; rw [H_hitv h (mem_range.1 ‹_›)]; /-> x✝ : x✝¹ ∈ range H_hnv  ⊢ H_hvc x✝¹ * ip (fun x => G3 (H_hvt x✝¹) x (zp (H_nz (H_hvA x✝¹))) * …) g = H_hcf (3 + x✝¹) * ip (fun x => G3 (H_hvt x✝¹) x (zp (H_nz (H_hvA x✝¹))) * H_ugf i x) g -/ simp [H_hcf,H_ugf]

lemma H_uon : ∀p<H_um,∀q<H_um,ip (H_uorb p) (H_uorb q)=dl p q := fun p a q b=>by
  --> ⊢ ip (H_uorb p) (H_uorb q) = dl p q
  have w p := lcW (n:=H_un) (fun i _=>H_ugw i) (H_uC0 p)
  --> w : ∀ (p : ℕ), W1 (lc H_un (H_uC0 p) H_ugf)
  have := gsch w (G:=H_uG) (S:=H_uS0) (r:=H_unr) (fun p q=>ipr H_ugw (w p) fun b h=>ipl H_ugw (H_ugw b) fun a k=>by rw [←H_hit3 h,←H_hit3 k,H_hF3i]; rfl) (fun _=>rfl) H_un1_f (fun p k=>by rw [H_uG]; rfl) p a q b
  --> this : ip (lc H_um (H_uG p) fun i => lc H_un (H_uC0 i) H_ugf) (lc H_um (H_uG q) fun i => lc H_un (H_uC0 i) H_ugf) = dl p q * H_unr p
  have e p x : H_uorb p x=lc H_um (H_uG p) (fun p=>lc H_un (H_uC0 p) H_ugf) x/√(H_unr p) := by rw [←lclc]; simp only [H_uorb,lc,H_uC]; /-> ⊢ ∑ i ∈ range H_un, (∑ k ∈ range H_um, H_uG p k * H_uC0 k i) / √(H_unr p) * H_ugf i x = (∑ x_1 ∈ range H_un, (∑ k ∈ range H_um, H_uG p k * H_uC0 k x_1) * H_ugf x_1 x) / √(H_unr p) -/ sr
  simp only [ip,e,div_mul_div_comm,integral_div] at this ⊢
  --> this : ∫ (x : Space), lc H_um (H_uG p) (fun i => lc H_un (H_uC0 i) H_ugf) x * lc H_um (H_uG q) (fun i => lc H_un (H_uC0 i) H_ugf) x = dl p q * H_unr p
  --> ⊢ (∫ (a : Space), lc H_um (H_uG p) (fun p => lc H_un (H_uC0 p) H_ugf) a * lc H_um (H_uG q) (fun p => lc H_un (H_uC0 p) H_ugf) a) / (√(H_unr p) * √(H_unr q)) = dl p q
  rw [this,dle]; split_ifs with h
  --> h : p = q  ⊢ 1 * H_unr p / (√(H_unr p) * √(H_unr q)) = 1
  · rw [←h,mul_self_sqrt (H_un1_f p a).le]; /-> ⊢ 1 * H_unr p / H_unr p = 1 -/ simp [(H_un1_f p a).ne']
  --> h : ¬p = q  ⊢ 0 * H_unr p / (√(H_unr p) * √(H_unr q)) = 0
  · simp
lemma H_uHe (p q) : AF H_htau H_hVV (H_uorb p) (H_uorb q)=H_uH p q := by
  rw [AFs,H_uorb,AFlc H_hVb (fun i _=>H_ugw i) (H_uow p)]; refine sum_congr rfl fun b h=>congrArg _ ?_
  --> b : ℕ;  h : b ∈ range H_un  ⊢ AF H_htau H_hVV (H_ugf b) (H_uorb p) = H_uH1 p b
  rw [AFs,H_uorb,AFlc H_hVb (fun i _=>H_ugw i) (H_ugw b)]; refine sum_congr rfl fun a k=>congrArg _ ?_
  --> a : ℕ;  k : a ∈ range H_un  ⊢ AF H_htau H_hVV (H_ugf a) (H_ugf b) = H_uHp a b
  rw [H_haop (mem_range.1 k) (H_ugw b),←H_hit3 (mem_range.1 h)]; /-> ⊢ ∑ j ∈ range (3 + H_hnv), H_hcf j * ip (H_hF3 (H_hia a j)) (H_hF3 (H_hia b 3)) = H_uHp a b -/ simp only [H_hF3i,H_uHp,H_uo3]
lemma H_bounds : H_lo≤(molecule H_N 1 hydrogen).groundEnergy ∧ (molecule H_N 1 hydrogen).groundEnergy≤H_hi := by
  refine ⟨Real.le_sInf (by rintro _ ⟨f,s,rfl⟩; exact H_lower s) (by norm_num [H_lo]),le_trans ?_ H_ufin_f.2⟩
  --> ⊢ … ≤ (H_uE1 + H_uE2 + H_uE3 + H_uE4 + H_uE5) / H_utn + (H_en - ↑H_N * ∑ B ∈ range H_na, H_urc B - ↑H_N * (↑H_N - 1) / 2 * H_uec)
  have t1 i j a b : H_uT j i a b= -H_uT i j a b := by simp only [H_uT,add_comm (H_uss j)]; /-> ⊢ (if H_uss i + H_uss j = H_uss (H_N + a) + H_uss (H_N + b) then H_ut1 j i a b - H_ut1 i j a b else 0) = -if H_uss i + H_uss j = H_uss (H_N + a) + H_uss (H_N + b) then H_ut1 i j a b - H_ut1 j i a b else 0 -/ split_ifs <;> ring
  have t2 i j a b : H_uT i j b a= -H_uT i j a b := by simp only [H_uT,H_ut1,add_comm (H_uss (H_N+b))]; /-> ⊢ (if H_uss i + H_uss j = H_uss (H_N + a) + H_uss (H_N + b) then H_ut i j b a - H_ut i j a b - (H_ut j i b a - H_ut j i a b) else 0) = -if H_uss i + H_uss j = H_uss (H_N + a) + H_uss (H_N + b) then H_ut i j a b - H_ut i j b a - (H_ut j i a b - H_ut j i b a) else 0 -/ split_ifs <;> ring
  have H f (s:(molecule H_N 1 hydrogen).IsState f) := (sub_le_sub_right (csInf_le ⟨H_lo,by rintro _ ⟨f,s,rfl⟩; exact H_lower s⟩ ⟨f,s,rfl⟩ : (molecule H_N 1 hydrogen).groundEnergy≤(molecule H_N 1 hydrogen).energy f) _).trans
    (upfin H_nuc s (g:=fun B=>GS H_hnv (H_urw B) H_hvt) (rc:=H_urc) (V:=H_hVV) (GVc _ _ _ _) (GWc H_unk H_ukw H_ukt) (fun _=>GSc _ _ _) H_ur2_f.2.1 (fun x y p=>radc (g:=H_g) (K:=12000) H_ur2_f H_gp p)
      (fun B h r p=>radc (g:=H_g) (K:=12000) ⟨(H_ur1_f B h).1,le_rfl,(H_ur1_f B h).2.2⟩ H_gp p) H_ur3_f (mask (fun j h=>(H_ha1_f.2.2 j h).2) _ _ _))
  --> H : ∀ (f : (Fin H_N → Space) → ℝ), (molecule H_N 1 hydrogen).IsState f → sInf ((molecule H_N 1 hydrogen).energy '' {ψ | (molecule H_N 1 hydrogen).IsState ψ}) - (nuclearRepulsion hydrogen - ↑H_N * ∑ B ∈ range H_na, H_urc B - ↑H_N * (↑H_N - 1) / 2 * H_uec) ≤ H_htau * KK f + ∫ (x : Fin H_N → Space), pot H_hVV (GW H_unk H_ukw H_ukt) x * f x ^ 2
  have := upper H_uow H_uon H_hVb (GWbd H_ur2_f.1) (GWs _ _ _) H H_uHe H_uher (nv:=H_uv) (Nat.add_sub_cancel' H_us1_f.1) H_us1_f.2
    (by simp only [fun u=>Fin.sum_univ_eq_sum_range (fun i=>FK.dd (if i<1 then (0:Fin 2) else 1) u) H_N]; simp only [H_N,sum_range_succ,sum_range_zero]; norm_num [H_u0,H_u1,FK.dd]) (fun i j a b=>H_uT i j a b) (fun _ _ _ _=>t1 ..) (fun _ _ _ _=>t2 ..) fun i j a b=>or_iff_not_imp_right.2 fun h=>if_neg h
  obtain ⟨a,b⟩:=ecn H_N H_uv H_uT t1 t2 H_uh H_uV (fun i j k l=>by unfold H_uhh; simp only [skz] : ∀i j k l,H_uhh i j k l=∑a∈range H_uv,∑b∈range a,H_uT i j a b*H_uT k l a b) (th:=H_uth) (tn:=H_utn) (tp:=H_utp) (fun _ _=>rfl) rfl (fun _ _=>by simp only [H_utp,skz])
    (fun p a q b r c s d=>by
      --> p : ℕ;  a : p < H_uv;  q : ℕ;  b : q < H_uv;  r : ℕ;  c : r < H_uv;  s : ℕ;  d : s < H_uv
      --> ⊢ H_uV (H_N + p) (H_N + q) (H_N + r) (H_N + s) = H_uV (H_N + q) (H_N + p) (H_N + s) (H_N + r)
      have k x (h:x<H_uv) := (H_us1_f.2.2.2 (H_N+x) (by unfold H_uv at h; omega)).1
      --> k : ∀ x < H_uv, H_uso (H_N + x) < H_um
      exact if_congr and_comm ((H_uher _ (k p a) _ (k r c) _ (k q b) _ (k s d)).e.symm.trans ((H_uher _ (k q b) _ (k s d) _ (k p a) _ (k r c)).sw (GWs _ _ _)).e) rfl)
  --> a : (FK.tn fun i j a b => H_uT ↑i ↑j ↑a ↑b) = H_utn
  have := this.trans_eq b
  rw [a,H_ene] at this
  rw [←sub_le_iff_le_add,le_div_iff₀ H_ufin_f.1]
  --> ⊢ (… - …) * H_utn ≤ H_uE1 + H_uE2 + H_uE3 + H_uE4 + H_uE5
  simpa only [H_uE1,H_uE2,H_uE3,H_uE4,H_uE5,H_ulad,H_uW,skz,Particles.groundEnergy] using this

end
theorem main : Facts → Claim (-0.14363) ∧ ¬Claim (1.416821) := by
  intro F; haveI : Fact Facts := ⟨F⟩
  --> F : Facts
  have H : (-0.50013:ℝ) ≤ (molecule 1 1 hydrogen).groundEnergy ∧ (molecule 1 1 hydrogen).groundEnergy ≤ -0.49998 := H_bounds
  have C : (-38.0678:ℝ) ≤ (molecule 6 3 carbon).groundEnergy ∧ (molecule 6 3 carbon).groundEnergy ≤ -37.8209 := C_bounds
  have N : (-54.8812:ℝ) ≤ (molecule 7 4 nitrogen).groundEnergy ∧ (molecule 7 4 nitrogen).groundEnergy ≤ -54.5575 := N_bounds
  have M : (-94.2952:ℝ) ≤ (molecule 14 7 nuclei).groundEnergy ∧ (molecule 14 7 nuclei).groundEnergy ≤ -93.3055 := M_bounds
  unfold Claim quantity
  --> ⊢ -0.14363 ≤ (molecule 1 1 hydrogen).groundEnergy + (molecule 6 3 carbon).groundEnergy + (molecule 7 4 nitrogen).groundEnergy - (molecule 14 7 nuclei).groundEnergy ∧ ¬1.416821 ≤ (molecule 1 1 hydrogen).groundEnergy + (molecule 6 3 carbon).groundEnergy + (molecule 7 4 nitrogen).groundEnergy - (molecule 14 7 nuclei).groundEnergy
  exact ⟨by linarith only [H.1,C.1,N.1,M.2],not_le.2 (by linarith only [H.2,C.2,N.2,M.1])⟩
```
